# BeBS⁺ in a magnetic field: bounds proved in Lean

## Problem

I want rigorous lower and upper bounds on the ground-state energy of the ion BeBS⁺ (SMILES [Be+][B]=S) in a magnetic field, in hartree. The field is uniform, along z, and of strength 1.3 in atomic units (one unit is 235,052 tesla). It acts on the electrons' motion and on their spins, with g = 2, and the energy is the lowest over all spin states. Otherwise the Hamiltonian is the nonrelativistic Coulomb one, with fixed point nuclei, and the energy includes their repulsion. The Lean file below gives their positions in bohr.

## Result

The exact value is between -451.25981 and -439.95006. The bounds differ by 2.5% of the size of the lower one.

## The claim in Lean 4

```lean
import Mathlib

open MeasureTheory

abbrev Space := EuclideanSpace ℝ (Fin 3)

/-- `N` quantum particles: their masses, their potential energy, and a condition on their wave function. -/
structure Particles (N : ℕ) where
  mass : Fin N → ℝ
  potential : (Fin N → Space) → ℝ
  Allowed : ((Fin N → Space) → ℝ) → Prop

def Particles.IsState {N : ℕ} (S : Particles N) (ψ : (Fin N → Space) → ℝ) : Prop :=
  ContDiff ℝ (⊤ : ℕ∞) ψ ∧ HasCompactSupport ψ ∧ S.Allowed ψ ∧ ∫ x, ψ x ^ 2 = 1

noncomputable def kinetic {N : ℕ} (mass : Fin N → ℝ) (ψ : (Fin N → Space) → ℝ)
    (x : Fin N → Space) : ℝ :=
  ∑ i, ∑ k, fderiv ℝ ψ x (Pi.single i (EuclideanSpace.single k 1)) ^ 2 / (2 * mass i)

noncomputable def Particles.energy {N : ℕ} (S : Particles N) (ψ : (Fin N → Space) → ℝ) : ℝ :=
  ∫ x, (kinetic S.mass ψ x + S.potential x * ψ x ^ 2)

noncomputable def Particles.groundEnergy {N : ℕ} (S : Particles N) : ℝ :=
  sInf (S.energy '' {ψ | S.IsState ψ})

/-- The Pauli principle for electrons, of which the first `up` have spin up and the rest spin down. -/
def Pauli {N : ℕ} (up : ℕ) (ψ : (Fin N → Space) → ℝ) : Prop :=
  ∀ i j : Fin N, i ≠ j → (i.val < up ↔ j.val < up) → ∀ x, ψ (x ∘ Equiv.swap i j) = -ψ x

/-- The Coulomb energy of electrons at `x`, among nuclei given as (charge, position). -/
noncomputable def coulomb {N : ℕ} (nuclei : List (ℝ × Space)) (x : Fin N → Space) : ℝ :=
  ∑ i, ((∑ j ∈ Finset.Iio i, 1 / ‖x i - x j‖) - (nuclei.map fun n => n.1 / ‖x i - n.2‖).sum)

/-- The Coulomb repulsion of the nuclei, with each pair counted once. -/
noncomputable def nuclearRepulsion : List (ℝ × Space) → ℝ
  | [] => 0
  | n :: rest => (rest.map fun m => n.1 * m.1 / ‖n.2 - m.2‖).sum + nuclearRepulsion rest

/-- `N` electrons, `up` of them with spin up, among fixed nuclei. -/
noncomputable def molecule (N up : ℕ) (nuclei : List (ℝ × Space)) : Particles N where
  mass _ := 1
  potential x := coulomb nuclei x + nuclearRepulsion nuclei
  Allowed := Pauli up

/-- The same particles, with a further condition on their wave function. -/
def Particles.restrict {N : ℕ} (S : Particles N) (P : ((Fin N → Space) → ℝ) → Prop) : Particles N :=
  { S with Allowed := fun ψ => S.Allowed ψ ∧ P ψ }

/-- The same particles, with `V` added to their potential energy. -/
def Particles.perturb {N : ℕ} (S : Particles N) (V : (Fin N → Space) → ℝ) : Particles N :=
  { S with potential := fun x => S.potential x + V x }

/-- The energy levels, by the min-max principle. They are counted from 0, with multiplicity. -/
noncomputable def Particles.level {N : ℕ} (S : Particles N) (k : ℕ) : ℝ :=
  sInf {E | ∃ ψ : Fin (k + 1) → (Fin N → Space) → ℝ, ∀ c : Fin (k + 1) → ℝ, ∑ a, c a ^ 2 = 1 →
    S.IsState (∑ a, c a • ψ a) ∧ S.energy (∑ a, c a • ψ a) ≤ E}

noncomputable def mean {N : ℕ} (f ψ : (Fin N → Space) → ℝ) : ℝ :=
  ∫ x, f x * ψ x ^ 2

/-- The value of `A` in the ground state, or its least value if there are several: the lower limit of
`A ψ` as the energy of `ψ` tends to the lowest. -/
noncomputable def Particles.groundValue {N : ℕ} (S : Particles N) (A : ((Fin N → Space) → ℝ) → ℝ) : ℝ :=
  sSup {a | ∃ ε > 0, ∀ ψ, S.IsState ψ → S.energy ψ ≤ S.groundEnergy + ε → a ≤ A ψ}

/-- The lowest energy of particles of charge -1 in a magnetic field with vector potential `A`, without
their spins' energy. The wave function is complex. -/
noncomputable def Particles.magneticEnergy {N : ℕ} (S : Particles N) (A : Space → Space) : ℝ :=
  sInf {E | ∃ ψ : (Fin N → Space) → ℂ, ContDiff ℝ (⊤ : ℕ∞) ψ ∧ HasCompactSupport ψ ∧
    S.Allowed (fun x => (ψ x).re) ∧ S.Allowed (fun x => (ψ x).im) ∧ (∫ x, ‖ψ x‖ ^ 2) = 1 ∧
    E = ∫ x, ((∑ i, ∑ k, ‖fderiv ℝ ψ x (Pi.single i (EuclideanSpace.single k 1)) +
      Complex.I * (A (x i) k : ℝ) * ψ x‖ ^ 2 / (2 * S.mass i)) + S.potential x * ‖ψ x‖ ^ 2)}

/-- The lowest energy in a uniform field `B` along z, if `up` of the `N` electrons have spin along it. -/
noncomputable def energyInField (B : ℝ) (N up : ℕ) (nuclei : List (ℝ × Space)) : ℝ :=
  (molecule N up nuclei).magneticEnergy (fun r => !₂[-B * r 1 / 2, B * r 0 / 2, 0]) +
    B * ((up : ℝ) - (N : ℝ) / 2)

noncomputable def nuclei : List (ℝ × Space) :=
  [(4, !₂[-4.769, 0, 0]), (5, !₂[-1.4, 0, 0]), (16, !₂[1.63, 0, 0])]

noncomputable def quantity : ℝ :=
  ⨅ up : Fin 25, energyInField 1.3 24 up.val nuclei

def Claim (bound : ℝ) : Prop :=
  bound ≤ quantity
```

## Numerical facts

These assertions were checked in ball arithmetic. The proof assumes them, as the proposition `Facts` about exact real numbers, with their definitions in the namespace `Numerics`. A body of `...` stands for an array in the certificate.

```python
bits = 128
def dl(i: Nat, j: Nat, x: Real) -> Real:
    return x if i == j else 0
def gau(a: Real, z: Real, x: Real) -> Real:
    return exp(-a * (x - z) ** 2)
def nx(A: Nat) -> Real:
    return -4.769 if A == 0 else -1.4 if A == 1 else 1.63
def nq(A: Nat) -> Real:
    return 4.0 if A == 0 else 5.0 if A == 1 else 16.0
def sg(d: Nat) -> Real:
    return -1 if d == 1 else 1
def fb(d: Nat, b: Real) -> Real:
    return 0 if d == 1 else b
def fk(d: Nat, b: Real) -> Real:
    return -b if d == 1 else 0
def mom(n: Nat, c: Real, e: Real, u: Real, v: Real, s: Real) -> Real:
    return c * u - e * v if n == 1 else c * (u * u - v * v + s) - e * 2 * u * v if n == 2 else c * u * (u * u - 3 * v * v + 3 * s) - e * v * (3 * u * u - v * v + 3 * s) if n == 3 else c * ((u * u - v * v) * (u * u - v * v + 6 * s) - 4 * u * u * v * v + 3 * s * s) - e * 4 * u * v * (u * u - v * v + 3 * s)
def gi(d: Nat, n: Nat, a: Real, b: Real, k: Real, g: Real, p: Real) -> Real:
    w = 1 / (a + a)
    bw = b * w
    kw = k * w
    t = p + b * kw
    return sqrt(pi / a) * exp(g + (b * bw - k * kw) / 2) * (cos(t) if n == 0 else mom(n, cos(t), sin(t), -kw, bw, -w) if d == 1 else mom(n, cos(t), sin(t), bw, kw, w))
def pa(k: Nat) -> Real: ...
def pz(d: Nat, k: Nat) -> Real: ...
def fc(d: Nat, a: Nat, i: Nat) -> Real: ...
def nuc(d: Nat, i: Nat) -> Real: ...
def nua(d: Nat, i: Nat) -> Real: ...
def nuz(d: Nat, i: Nat) -> Real: ...
def rc(r: Nat, j: Nat) -> Real: ...
def ra(r: Nat, j: Nat) -> Real: ...
def ryc(r: Nat, j: Nat) -> Real: ...
def rya(r: Nat, j: Nat) -> Real: ...
def ryb(r: Nat) -> Real: ...
def rgd(r: Nat) -> Real: ...
def fct(d: Nat, a: Nat) -> Real: ...
def nka() -> Nat: ...
def nba() -> Nat: ...
def fo(a: Nat) -> Nat: ...
def fl(a: Nat) -> Nat: ...
def fp(a: Nat) -> Nat: ...
def fs(a: Nat, i: Nat) -> Nat: ...
def rn(r: Nat) -> Nat: ...
def ryn(r: Nat) -> Nat: ...
def ix(I: Nat, d: Nat) -> Nat: ...
def mm0() -> Nat: ...
def mm1() -> Nat: ...
@table(3, nka())
def pb(d: Nat, k: Nat) -> Real:
    return -pz(d, k) if d == 1 else 2 * pa(k) * pz(d, k)
@table(3, nka())
def pg(d: Nat, k: Nat) -> Real:
    return 0 if d == 1 else -pa(k) * pz(d, k) ** 2
def nun(d: Nat) -> Nat:
    return 4 if d == 0 else 2
@table(3, 4)
def nub(d: Nat, i: Nat) -> Real:
    return 2 * nua(d, i) * nuz(d, i)
@table(3, 4)
def nug(d: Nat, i: Nat) -> Real:
    return -nua(d, i) * nuz(d, i) ** 2
def gw(d: Nat, w: Nat, n: Nat, a: Real, b: Real, k: Real, g: Real, p: Real) -> Real:
    return gi(d, n, a, b, k, g, p) if w == 0 else sum(nuc(d, i) * gi(d, n, nua(d, i) + a, nub(d, i) + b, k, nug(d, i) + g, p) for i in range(nun(d)))
def pm(d: Nat, w: Nat, n: Nat, l: Nat, a: Real, b: Real, k: Real, g: Real, p: Real) -> Real:
    return gw(d, w, n, pa(l) + a, fb(d, pb(d, l)) + b, k - fk(d, pb(d, l)), pg(d, l) + g, p)
def pp(d: Nat, w: Nat, n: Nat, k: Nat, l: Nat, a: Real, b: Real, g: Real) -> Real:
    return pm(d, w, n, k, a + pa(l), b + fb(d, pb(d, l)), fk(d, pb(d, l)), g + pg(d, l), 0)
def hq(d: Nat) -> Real:
    return 169 / 800 if d < 2 else 0
@table(3, 4, nka(), 3)
def vc(d: Nat, v: Nat, k: Nat, n: Nat) -> Real:
    return dl(n, 0, 1) if v == 0 else dl(n, 1, 1) if v == 2 else dl(n, 0, pb(d, k)) - dl(n, 1, 2 * pa(k)) if v == 3 else dl(n, 0, pa(k) - sg(d) * pb(d, k) ** 2 / 2) + dl(n, 1, 2 * sg(d) * pa(k) * pb(d, k)) + dl(n, 2, sg(d) * (hq(d) - 2 * pa(k) ** 2))
@table(3, 4, nka(), 3)
def vs(d: Nat, v: Nat, k: Nat, n: Nat) -> Real:
    return vc(d, v, k, n) * sg(d) ** n
assert all(0 < pa(fo(a) + i) for a in range(nba()) for i in range(fl(a)))  # pos
assert all(0 <= nua(d, i) for d in range(3) for i in range(nun(d)))  # nu
assert all(ix(I, d) < nba() for I in range(mm0() + mm1()) for d in range(3))  # ix
assert all(fs(a, i) < fl(a) and fs(a, fs(a, i)) == i and pa(fo(a) + fs(a, i)) == pa(fo(a) + i) and pz(d, fo(a) + fs(a, i)) == 2 * fct(d, a) - pz(d, fo(a) + i) and fc(d, a, fs(a, i)) == (-1) ** fp(a) * fc(d, a, i) for d in range(3) for a in range(nba()) for i in range(fl(a)))  # sym
def rg(r: Nat) -> Real:
    return abs(rgd(0 if r < 3 else 6 if r == 7 else r))
def e2(d: Nat, u: Real, h: Real, k: Nat, l: Nat, m: Nat, n: Nat) -> Real:
    p = pa(k) + pa(l) + u
    q = pa(m) + pa(n) + u
    b = sg(d) * pb(d, k) + pb(d, l) + h
    c = sg(d) * pb(d, m) + pb(d, n) + h
    t = p * q - u * u
    return pi / sqrt(t) * exp(sg(d) * (b * (q * b + 2 * u * c) + p * c * c) / (4 * t) + (pg(d, k) + pg(d, l) + pg(d, m) + pg(d, n)))
def tha(c: Nat) -> Real: ...
def thk(c: Nat) -> Real: ...
def ctr(c: Nat, d: Nat) -> Real: ...
def tc(j: Nat) -> Real:
    return 1 if j < 3 else -13 / 20 if j == 3 else 13 / 20
def tv(j: Nat, d: Nat) -> Nat:
    return (1 if j == d else 0) if j < 3 else 0 if d == 2 else 2 if j == d + 3 else 3
def enuc() -> Real:
    return 20 / 3.369 + 64 / 6.399 + 80 / 3.03
def cr(c: Nat) -> Nat:
    return 7 if c == 2 else 6
def thl(s: Nat) -> Real:
    return 0 if s == 0 else 3 if s == 1 else -3
@table(3, 3)
def thc(c: Nat, s: Nat) -> Real:
    return thk(c) if s == 0 else tha(c) * exp(-2 * thl(s) * ctr(c, 0))
def cko(c: Nat) -> Nat: ...
def ckn(c: Nat) -> Nat: ...
def ca0(c: Nat) -> Nat: ...
def can(c: Nat) -> Nat: ...
def cnc(c: Nat) -> Nat: ...
def cix(c: Nat, I: Nat, d: Nat) -> Nat: ...
def cnq(c: Nat) -> Nat: ...
def crb(c: Nat, q: Nat) -> Nat: ...
def cln(c: Nat, r: Nat, I: Nat) -> Nat: ...
def ceI(c: Nat, r: Nat, e: Nat) -> Nat: ...
def ceJ(c: Nat, r: Nat, e: Nat) -> Nat: ...
def cg(c: Nat, q: Nat, e: Nat) -> Real: ...
def cy(c: Nat, p: Nat, q: Nat) -> Real: ...
def cep(c: Nat) -> Real: ...
@table(3, 7, 400)
def cst(c: Nat, r: Nat, I: Nat) -> Nat:
    return sum(cln(c, r, J) for J in range(I))
def cne(c: Nat, r: Nat) -> Nat:
    return cst(c, r, cnc(c))
assert nua(1, 0) == 0 and nua(2, 0) == 0 and nuz(1, 1) == 0 and nuz(2, 1) == 0  # nuz
def rl(c: Real, a: Real, s: Real, t: Real) -> Real:
    return max(c, 0) * (exp(-a * s) * (1 - a * (t - s))) + min(c, 0) * exp(-a * t)
def rt(c: Real, a: Real, s: Real) -> Real:
    return c if a == 0 else min(c, 0) * exp(-a * s)
def rbe(r: Nat) -> Real:
    return -1 if r < 3 or r == 9 else 0 if r < 6 else 1
def rnn() -> Nat: ...
def rp(n: Nat) -> Real:
    return exp(9 * (n / rnn() - 0.57) + 80 * (n / rnn() - 0.57) ** 3)
def ry(r: Nat, s: Real, t: Real) -> Real:
    return exp(ryb(r) * s) * min(sum(rl(ryc(r, j), rya(r, j), s, s) for j in range(ryn(r))), sum(rl(ryc(r, j), rya(r, j), s, t) for j in range(ryn(r))))
def ru(r: Nat, s: Real, t: Real, u: Real) -> Real:
    return sum(rl(rc(r, j), ra(r, j), s ** 2, u) for j in range(rn(r))) + (max(rbe(r), 0) * ((3 * t ** 2 - u) / (2 * t ** 3)) + min(rbe(r), 0) * ((s ** 2 + s * t + t ** 2 - u) / (s * t * (s + t))))
def rk(r: Nat, s: Real, t: Real) -> Real:
    y = ry(r, s ** 2, t ** 2)
    return min(min(y, 1), min(ru(r, s, t, s ** 2), ru(r, s, t, t ** 2)) - 1 / y + rg(r) / t ** 2)
def rh(r: Nat, t: Real) -> Real:
    y = ry(r, 0, t ** 2)
    return min(y, (sum(min(rc(r, j), 0) for j in range(rn(r))) - 1 / y) * t ** 2 + min(rbe(r), 0) * t + rg(r))
def rz(r: Nat, s: Real) -> Real:
    y = exp(ryb(r) * s ** 2) * sum(rt(ryc(r, j), rya(r, j), s ** 2) for j in range(ryn(r)))
    k = sum(rt(rc(r, j), ra(r, j), s ** 2) for j in range(rn(r))) - 1 / y
    return min(y, min(k, k * s + rbe(r)))
assert all(0 <= ryb(r) and all(0 <= ra(r, j) for j in range(rn(r))) and all(0 <= rya(r, j) for j in range(ryn(r))) and 0 < rh(r, rp(0)) and 0 < rz(r, rp(rnn())) for r in range(10))  # rad
assert all(0 < rk(r, rp(n), rp(n + 1)) for n in range(rnn()) for r in range(10))  # rad2
def uk0() -> Nat: ...
def ukn() -> Nat: ...
def ua0() -> Nat: ...
def uan() -> Nat: ...
def um() -> Nat: ...
def uix(I: Nat, d: Nat) -> Nat: ...
def uc(s: Nat, p: Nat, I: Nat) -> Real: ...
def o1(d: Nat, v: Nat, a: Nat, b: Nat, e: Real, z: Real) -> Real:
    return sum(fc(d, a, i) * sum(fc(d, b, j) * sum(vs(d, v, fo(a) + i, n) * pp(d, 0, n, fo(a) + i, fo(b) + j, e, 2 * e * z, -e * z ** 2) for n in range(3)) for j in range(fl(b))) for i in range(fl(a)))
@table(3, 4, uan(), uan())
def uo(d: Nat, v: Nat, a: Nat, b: Nat) -> Real:
    return o1(d, v, ua0() + a, ua0() + b, 0, 0)
@table(3, 3, rn(8), uan(), uan())
def uv(d: Nat, A: Nat, t: Nat, a: Nat, b: Nat) -> Real:
    return o1(d, 0, ua0() + a, ua0() + b, ra(8, t), dl(d, 0, nx(A)))
@table(2, 17, 17)
def uov(s: Nat, p: Nat, q: Nat) -> Real:
    return sum(uc(s, p, I) * sum(uc(s, q, J) * prod(uo(d, 0, uix(I, d), uix(J, d)) for d in range(3)) for J in range(um())) for I in range(um()))
@table(18, 2, 17, 17)
def gs(k: Nat, s: Nat, i: Nat, p: Nat) -> Real:
    return dl(i, p, 1) if k == 0 else gs(k - 1, s, i, p) if i < k else gs(k - 1, s, i, p) - sum(gs(k - 1, s, k - 1, q) * sum(gs(k - 1, s, i, r) * uov(s, q, r) for r in range(17)) for q in range(17)) / sum(gs(k - 1, s, k - 1, q) * sum(gs(k - 1, s, k - 1, r) * uov(s, q, r) for r in range(17)) for q in range(17)) * gs(k - 1, s, k - 1, p)
def gd(k: Nat, s: Nat, i: Nat, j: Nat) -> Real:
    return sum(gs(k, s, i, q) * sum(gs(k, s, j, r) * uov(s, q, r) for r in range(17)) for q in range(17))
def us(a: Nat) -> Nat:
    return 0 if a < 7 else 1
def ui(a: Nat) -> Nat:
    return a if a < 7 else a - 7
@table(24, um())
def ucf(a: Nat, I: Nat) -> Real:
    return 1 / sqrt(gd(17, us(a), ui(a), ui(a))) * sum(gs(17, us(a), ui(a), p) * uc(us(a), p, I) for p in range(17))
@table(2, um(), um())
def uds(s: Nat, I: Nat, J: Nat) -> Real:
    return sum(dl(us(a), s, ucf(a, I) * ucf(a, J)) for a in range(24))
@table(um(), um())
def udt(I: Nat, J: Nat) -> Real:
    return sum(ucf(a, I) * ucf(a, J) for a in range(24))
@table(um(), um(), um(), um())
def udd(I: Nat, J: Nat, K: Nat, L: Nat) -> Real:
    return udt(I, J) * udt(K, L) - uds(0, I, L) * uds(0, J, K) - uds(1, I, L) * uds(1, J, K)
def ueeF(t: Nat) -> Real:
    @table(ukn(), ukn(), ukn(), ukn(), 3)
    def wa(k: Nat, l: Nat, m: Nat, n: Nat, d: Nat) -> Real:
        return (e2(d, ra(9, t), 0, uk0() + k, uk0() + l, uk0() + m, uk0() + n)) if l <= k and m <= k and n <= k else 0
    def w0(k: Nat, l: Nat, m: Nat, n: Nat, d: Nat) -> Real:
        return wa(k, l, m, n, d) if l <= k and m <= k and n <= k else wa(l, k, n, m, d) if k <= l and n <= l and m <= l else wa(m, n, k, l, d) if n <= m and k <= m and l <= m else wa(n, m, l, k, d)
    @table(ukn(), ukn(), ukn(), uan(), 3)
    def w1(k: Nat, l: Nat, m: Nat, n: Nat, d: Nat) -> Real:
        return sum(fc(d, ua0() + n, i) * w0(k, l, m, fo(ua0() + n) + i - uk0(), d) for i in range(fl(ua0() + n))) if l <= k else 0
    @table(ukn(), ukn(), uan(), uan(), 3)
    def wb(k: Nat, l: Nat, m: Nat, n: Nat, d: Nat) -> Real:
        return sum(fc(d, ua0() + m, i) * w1(k, l, fo(ua0() + m) + i - uk0(), n, d) for i in range(fl(ua0() + m))) if l <= k else 0
    def w2(k: Nat, l: Nat, m: Nat, n: Nat, d: Nat) -> Real:
        return wb(k, l, m, n, d) if l <= k else wb(l, k, n, m, d)
    @table(ukn(), uan(), uan(), uan(), 3)
    def w3(k: Nat, l: Nat, m: Nat, n: Nat, d: Nat) -> Real:
        return sum(fc(d, ua0() + l, i) * w2(k, fo(ua0() + l) + i - uk0(), m, n, d) for i in range(fl(ua0() + l))) if n <= m else 0
    @table(uan(), uan(), uan(), uan(), 3)
    def we(k: Nat, l: Nat, m: Nat, n: Nat, d: Nat) -> Real:
        return sum(fc(d, ua0() + k, i) * w3(fo(ua0() + k) + i - uk0(), l, m, n, d) for i in range(fl(ua0() + k))) if n <= m else 0
    @table(uan(), uan(), uan(), uan(), 3)
    def w4(k: Nat, l: Nat, m: Nat, n: Nat, d: Nat) -> Real:
        return we(k, l, m, n, d) if n <= m else we(l, k, n, m, d)
    def gg(I: Nat, J: Nat) -> Real:
        return sum(udd(I, J, K, L) * (w4(uix(I, 0), uix(J, 0), uix(K, 0), uix(L, 0), 0) * w4(uix(I, 1), uix(J, 1), uix(K, 1), uix(L, 1), 1) * w4(uix(I, 2), uix(J, 2), uix(K, 2), uix(L, 2), 2)) for K in range(um()) for L in range(um()))
    return sum(2 * sum(gg(I, J) for J in range(I)) + gg(I, I) for I in range(um()))
assert all(ua0() + uix(I, d) < nba() and uk0() <= fo(ua0() + uix(I, d)) for I in range(um()) for d in range(3))  # uix
assert all(0 < gd(k, s, i, i) for k in range(18) for s in range(2) for i in range(17))  # gd
def ukin() -> Real:
    return sum(udt(I, J) * sum(tc(j) * prod(uo(d, tv(j, d), uix(I, d), uix(J, d)) for d in range(3)) for j in range(5)) for I in range(um()) for J in range(um()))
def unuc(A: Nat) -> Real:
    return sum(rc(8, t) * sum(udt(I, J) * prod(uv(d, A, t, uix(I, d), uix(J, d)) for d in range(3)) for I in range(um()) for J in range(um())) for t in range(rn(8)))
def uelF() -> Real:
    return sum(rc(9, s * 6 + t) * ueeF(s * 6 + t) for s in range(3) for t in range(6))
assert rn(9) == 18 and show((1 + 8 * (25 * rg(8) + 24 * rg(9))) * ukin() + (4 * unuc(0) + 5 * unuc(1) + 16 * unuc(2)) + uelF() / 2 + enuc() - 6.5) < -439.95006  # ub
def ychkF(c: Nat) -> Real:
    @table(ckn(c), ckn(c), ckn(c), ckn(c), 3, ryn(cr(c)))
    def wa(k: Nat, l: Nat, m: Nat, n: Nat, d: Nat, t: Nat) -> Real:
        return (sum(ryc(cr(c), t) * thc(c, s) * e2(d, rya(cr(c), t) - ryb(cr(c)), thl(s), cko(c) + k, cko(c) + l, cko(c) + m, cko(c) + n) for s in range(3)) if d == 0 else e2(d, rya(cr(c), t) - ryb(cr(c)), 0, cko(c) + k, cko(c) + l, cko(c) + m, cko(c) + n)) if l <= k and m <= k and n <= k else 0
    def w0(k: Nat, l: Nat, m: Nat, n: Nat, d: Nat, t: Nat) -> Real:
        return wa(k, l, m, n, d, t) if l <= k and m <= k and n <= k else wa(l, k, n, m, d, t) if k <= l and n <= l and m <= l else wa(m, n, k, l, d, t) if n <= m and k <= m and l <= m else wa(n, m, l, k, d, t)
    @table(ckn(c), ckn(c), ckn(c), can(c), 3, ryn(cr(c)))
    def w1(k: Nat, l: Nat, m: Nat, n: Nat, d: Nat, t: Nat) -> Real:
        return sum(fc(d, ca0(c) + n, i) * w0(k, l, m, fo(ca0(c) + n) + i - cko(c), d, t) for i in range(fl(ca0(c) + n))) if l <= k else 0
    @table(ckn(c), ckn(c), can(c), can(c), 3, ryn(cr(c)))
    def wb(k: Nat, l: Nat, m: Nat, n: Nat, d: Nat, t: Nat) -> Real:
        return sum(fc(d, ca0(c) + m, i) * w1(k, l, fo(ca0(c) + m) + i - cko(c), n, d, t) for i in range(fl(ca0(c) + m))) if l <= k else 0
    def w2(k: Nat, l: Nat, m: Nat, n: Nat, d: Nat, t: Nat) -> Real:
        return wb(k, l, m, n, d, t) if l <= k else wb(l, k, n, m, d, t)
    @table(ckn(c), can(c), can(c), can(c), 3, ryn(cr(c)))
    def w3(k: Nat, l: Nat, m: Nat, n: Nat, d: Nat, t: Nat) -> Real:
        return sum(fc(d, ca0(c) + l, i) * w2(k, fo(ca0(c) + l) + i - cko(c), m, n, d, t) for i in range(fl(ca0(c) + l))) if n <= m else 0
    @table(can(c), can(c), can(c), can(c), 3, ryn(cr(c)))
    def we(k: Nat, l: Nat, m: Nat, n: Nat, d: Nat, t: Nat) -> Real:
        return sum(fc(d, ca0(c) + k, i) * w3(fo(ca0(c) + k) + i - cko(c), l, m, n, d, t) for i in range(fl(ca0(c) + k))) if n <= m else 0
    @table(can(c), can(c), can(c), can(c), 3, ryn(cr(c)))
    def w4(k: Nat, l: Nat, m: Nat, n: Nat, d: Nat, t: Nat) -> Real:
        return we(k, l, m, n, d, t) if n <= m else we(l, k, n, m, d, t)
    def blk(r: Nat) -> Real:
        @table(cne(c, r), 3)
        def li(e: Nat, d: Nat) -> Nat:
            return cix(c, ceI(c, r, e), d)
        @table(cne(c, r), 3)
        def lj(e: Nat, d: Nat) -> Nat:
            return cix(c, ceJ(c, r, e), d)
        @table(cne(c, r), cne(c, r))
        def ye(e: Nat, f: Nat) -> Real:
            return sum(w4(li(e, 0), li(f, 0), lj(e, 0), lj(f, 0), 0, t) * w4(li(e, 1), li(f, 1), lj(e, 1), lj(f, 1), 1, t) * w4(li(e, 2), li(f, 2), lj(e, 2), lj(f, 2), 2, t) for t in range(ryn(cr(c)))) if f <= e else 0
        @table(cne(c, r), cne(c, r))
        def yf(e: Nat, f: Nat) -> Real:
            return ye(e, f) if f <= e else ye(f, e)
        @table(cnq(c), cne(c, r))
        def gt(q: Nat, e: Nat) -> Real:
            return cg(c, q, e)
        @table(cne(c, r), cnq(c))
        def yh(e: Nat, q: Nat) -> Real:
            return sum(gt(q, f) * yf(e, f) for f in range(cne(c, r))) if crb(c, q) == r else 0
        return sum(abs((sum(gt(p, e) * yh(e, q) for e in range(cne(c, r))) - cy(c, p, q)) if crb(c, p) == r else 0) for p in range(cnq(c)) for q in range(cnq(c)))
    return sum(blk(r) for r in range(7))
assert all(ca0(c) + cix(c, I, d) < nba() and cko(c) <= fo(ca0(c) + cix(c, I, d)) and fct(d, ca0(c) + cix(c, I, d)) == ctr(c, d) and all(ryb(cr(c)) < pa(fo(ca0(c) + cix(c, I, d)) + i) for i in range(fl(ca0(c) + cix(c, I, d)))) for c in range(3) for I in range(cnc(c)) for d in range(3))  # cf
assert all(ceI(c, r, e) < cnc(c) and ceJ(c, r, e) < cnc(c) and all((fp(ca0(c) + cix(c, ceI(c, r, e), d)) + fp(ca0(c) + cix(c, ceJ(c, r, e), d))) % 2 == r // 2 ** d % 2 for d in range(3)) for c in range(3) for r in range(7) for e in range(cne(c, r)))  # ce
assert all(crb(c, q) < 7 for c in range(3) for q in range(cnq(c)))  # cq
assert all(ceI(c, r, cst(c, r, I) + j) == I for c in range(3) for r in range(7) for I in range(cnc(c)) for j in range(cln(c, r, I)))  # cs
assert all(show(ychkF(c)) <= cep(c) for c in range(3))  # y
def nuu() -> Nat: ...
def nmm() -> Nat: ...
def ud(u: Nat) -> Nat: ...
def un(u: Nat) -> Nat: ...
def md(m: Nat) -> Nat: ...
def ml(m: Nat) -> Nat: ...
def mu(m: Nat, i: Nat) -> Nat: ...
def tm(t: Nat, d: Nat) -> Nat: ...
def ngr() -> Nat: ...
def gl(g: Nat) -> Nat: ...
def en(p: Nat) -> Nat: ...
def et(p: Nat, e: Nat) -> Nat: ...
def ei(p: Nat, e: Nat) -> Nat: ...
def ua(u: Nat) -> Real: ...
def uzd(u: Nat) -> Real: ...
def mc(m: Nat, i: Nat) -> Real: ...
def ec(p: Nat, e: Nat) -> Real: ...
def wz(w: Nat, e: Nat) -> Real: ...
def chem(s: Nat) -> Real: ...
def lc() -> Real: ...
def lq() -> Real: ...
def lk() -> Real: ...
def la(d: Nat) -> Real: ...
def lz() -> Real: ...
def frw(s: Nat) -> Real: ...
def frx(s: Nat) -> Real: ...
def fra(t: Nat) -> Real: ...
def fry(t: Nat) -> Real: ...
def frz(t: Nat) -> Real: ...
def nft() -> Nat: ...
def frl(t: Nat) -> Nat: ...
@table(nuu())
def uz(u: Nat) -> Real:
    return nx(un(u)) if un(u) < 3 else uzd(u)
@table(ngr() + 2)
def gst(g: Nat) -> Nat:
    return sum(gl(h) for h in range(g))
def nv() -> Nat:
    return gst(ngr())
def eu(p: Nat, e: Nat, d: Nat) -> Nat:
    return mu(tm(et(p, e), d), ei(p, e) if d == 0 else 0)
def ea(p: Nat, e: Nat, d: Nat) -> Real:
    return ua(eu(p, e, d))
def ez(p: Nat, e: Nat, d: Nat) -> Real:
    return uz(eu(p, e, d))
assert all(md(m) < 3 and all(ud(mu(m, i)) == md(m) and 0 <= ua(mu(m, i)) for i in range(ml(m))) and (md(m) == 0 or (ml(m) == 2 and 2 * mc(m, 0) == 1 and 2 * mc(m, 1) == 1 and ua(mu(m, 1)) == ua(mu(m, 0)) and uz(mu(m, 1)) == -uz(mu(m, 0)))) for m in range(nmm()))  # m
assert all(tm(t, d) < nmm() and md(tm(t, d)) == d for t in range(nv() + 13) for d in range(3))  # t
assert gl(ngr()) == 1 and ml(tm(nv(), 0)) == 1 and mc(tm(nv(), 0), 0) == 1 and all(ua(mu(tm(nv(), d), 0)) == 0 for d in range(3))  # one
def ht(A: Nat, j: Nat) -> Nat:
    return nv() + (1 + 4 * A + j)
assert all(rn(3 + A) == 5 and ra(3 + A, 4) == 0 and rn(A) == 4 + en(A) and all(ra(3 + A, j) == ra(A, j) and nq(A) * rc(A, j) + rc(3 + A, j) < 0 and ml(tm(ht(A, j), 0)) == 1 and mc(tm(ht(A, j), 0), 0) == 1 and un(mu(tm(ht(A, j), 0), 0)) == A and uz(mu(tm(ht(A, j), 1), 0)) == 0 and uz(mu(tm(ht(A, j), 2), 0)) == 0 and all(ua(mu(tm(ht(A, j), d), 0)) == ra(A, j) for d in range(3)) for j in range(4)) for A in range(3))  # ht
assert all(et(p, e) < nv() and ei(p, e) < ml(tm(et(p, e), 0)) for p in range(13) for e in range(en(p)))  # e
assert all(mc(tm(t, 0), i) == sum(ec(p, e) if et(p, e) == t and ei(p, e) == i else 0 for p in range(13) for e in range(en(p))) for t in range(nv()) for i in range(ml(tm(t, 0))))  # sc
assert all(ec(A, e) == -nq(A) * rc(A, 4 + e) and un(eu(A, e, 0)) == A and ez(A, e, 1) == 0 and ez(A, e, 2) == 0 and all(ea(A, e, d) == ra(A, 4 + e) for d in range(3)) for A in range(3) for e in range(en(A)))  # nuc
assert rn(6) == 7 and rn(7) == 9 and ra(7, 0) == 0 and all(rc(6, j) == rc(7, j) and ra(6, j) == ra(7, j) for j in range(7)) and all(0 < ra(7, l + 1) and rc(7, l + 1) < 0 for l in range(8))  # lev
assert all(ez(3 + l, e, 1) == 0 and ez(3 + l, e, 2) == 0 and all(0 < ea(3 + l, e, d) and ea(3 + l, e, d) < 2 * ra(7, l + 1) for d in range(3)) for l in range(6) for e in range(en(3 + l)))  # har
def hp(t: Real, a: Real) -> Real:
    return 2 * t * a / (2 * t - a)
def hg(t: Real, a: Real, z: Real, b: Real, y: Real) -> Real:
    return sqrt(pi / (hp(t, a) + hp(t, b))) * gau(hp(t, a) * hp(t, b) / (hp(t, a) + hp(t, b)), z, y) * sqrt(pi / (2 * t + 2 * t)) / (sqrt(pi / (hp(t, a) + 2 * t)) * sqrt(pi / (hp(t, b) + 2 * t)))
def eh(l: Nat) -> Real:
    return sum(ec(3 + l, e) * ec(3 + l, f) * prod(hg(ra(7, l + 1), ea(3 + l, e, d), ez(3 + l, e, d), ea(3 + l, f, d), ez(3 + l, f, d)) for d in range(3)) for e in range(en(3 + l)) for f in range(en(3 + l))) / (-2 * rc(7, l + 1))
assert all(en(9 + w) == 56 and en(11 + w) == 56 and all(ec(11 + w, e) <= 0 and ec(9 + w, e) == -2 * ec(11 + w, e) * wz(w, e) and ez(11 + w, e, 1) == ez(11 + w, e // 7 * 7, 1) and ez(11 + w, e, 2) == ez(11 + w, e // 7 * 7, 2) and all(ea(9 + w, e, d) == 2 * ra(7, 7 + w) and ea(11 + w, e, d) == 4 * ra(7, 7 + w) and ez(9 + w, e, d) == ez(11 + w, e, d) for d in range(3)) for e in range(56)) for w in range(2))  # win
def ew(w: Nat) -> Real:
    return sum(-ec(11 + w, e) * wz(w, e) ** 2 for e in range(56))
assert 0 < tha(0) and 0 < tha(1) and 0 < tha(2) and 1 <= thk(0) and 1 <= thk(1) and 1 <= thk(2) and 1 < thc(2, 2) * thc(0, 1) and 1 + thc(2, 2) * thc(0, 1) <= thk(1) * (thc(2, 2) * thc(0, 1) - 1) and thc(2, 2) <= thc(1, 2) * (thc(2, 2) * thc(0, 1) - 1) and thc(0, 1) <= thc(1, 1) * (thc(2, 2) * thc(0, 1) - 1)  # th
def kap() -> Real:
    return 1 - 8 * (25 * rg(0) + 24 * rg(6))
@table(nft() + 1)
def fst(t: Nat) -> Nat:
    return sum(frl(h) for h in range(t))
def gn(G: Nat, d: Nat) -> Nat: ...
def gx(G: Nat, d: Nat, n: Nat) -> Real: ...
def gh(G: Nat, d: Nat, n: Nat) -> Real:
    return max(gx(G, d, n + 1) - gx(G, d, n), gx(G, d, n) - gx(G, d, n - 1))
def nl(G: Nat, d: Nat, a: Real, z: Real, n: Nat) -> Real:
    return gau(a, z, gx(G, d, n)) * max(0, 1 - (a * gh(G, d, n) * (abs(gx(G, d, n) - z) + gh(G, d, n) / 2)) ** 2) if n <= gn(G, d) else 1.0 if a == 0 else 0.0
def nh(G: Nat, d: Nat, a: Real, z: Real, n: Nat) -> Real:
    return gau(a, z, gx(G, d, n)) * exp(a * gh(G, d, n) ** 2 / 4) if n <= gn(G, d) else exp(-a * max(0, min(z - gx(G, d, 0), gx(G, d, gn(G, d)) - z) if d == 0 else gx(G, d, gn(G, d)) - z) ** 2)
def sl(G: Nat, d: Nat, a: Real, z: Real, n: Nat) -> Real:
    return (nl(G, d, a, z, n) + nl(G, d, a, -z, n)) / 2
def sh(G: Nat, d: Nat, a: Real, z: Real, n: Nat) -> Real:
    return (nh(G, d, a, z, n) + nh(G, d, a, -z, n)) / 2
assert all(gx(G, 1, 0) == 0 and gx(G, 2, 0) == 0 for G in range(3))  # gx
def le(t: Nat) -> Real:
    return 1 if t == 0 else -2 * lc() if t == 1 else lc() ** 2
def lw(t: Nat) -> Real:
    return 13 / 20 * le(t) + lc() * (-2 * la(1) * exp(-lq()) if t == 0 else la(0) + la(1) - 2 * la(1) * (lq() - 1) if t == 1 else -lc() * (la(0) + la(1)))
def wc(w: Nat, e: Nat, s: Nat) -> Real:
    return 2 * ec(11 + w, e) * (1 if s == 0 else thc(2, 2) * exp(9 / (4 * ra(7, 7 + w)) - 6 * ez(11 + w, e, 0)))
def wx(w: Nat, e: Nat, s: Nat) -> Real:
    return ez(11 + w, e, 0) - (0 if s == 0 else 3 / (4 * ra(7, 7 + w)))
def sn0(t: Nat) -> Nat:
    return ml(tm(t, 0))
@table(gn(0, 0) + 2, nv())
def xp0(n: Nat, t: Nat) -> Real:
    return sum(max(mc(tm(t, 0), j), 0) * nl(0, 0, ua(mu(tm(t, 0), j)), uz(mu(tm(t, 0), j)), n) for j in range(sn0(t)))
@table(gn(0, 0) + 2, nv())
def xm0(n: Nat, t: Nat) -> Real:
    return sum(min(mc(tm(t, 0), j), 0) * nh(0, 0, ua(mu(tm(t, 0), j)), uz(mu(tm(t, 0), j)), n) for j in range(sn0(t)))
@table(gn(0, 1) + 2, nv())
def yl0a(m: Nat, t: Nat) -> Real:
    return sl(0, 1, ua(mu(tm(t, 1), 0)), uz(mu(tm(t, 1), 0)), m)
@table(gn(0, 2) + 2, nv())
def yl0b(n: Nat, t: Nat) -> Real:
    return sl(0, 2, ua(mu(tm(t, 2), 0)), uz(mu(tm(t, 2), 0)), n)
@table(gn(0, 1) + 2, gn(0, 2) + 2, nv())
def yl0F(m: Nat, n: Nat, t: Nat) -> Real:
    return yl0a(m, t) * yl0b(n, t)
@table(gn(0, 1) + 2, nv())
def yu0a(m: Nat, t: Nat) -> Real:
    return sh(0, 1, ua(mu(tm(t, 1), 0)), uz(mu(tm(t, 1), 0)), m)
@table(gn(0, 2) + 2, nv())
def yu0b(n: Nat, t: Nat) -> Real:
    return sh(0, 2, ua(mu(tm(t, 2), 0)), uz(mu(tm(t, 2), 0)), n)
@table(gn(0, 1) + 2, gn(0, 2) + 2, nv())
def yu0F(m: Nat, n: Nat, t: Nat) -> Real:
    return yu0a(m, t) * yu0b(n, t)
lveps = 0.0000013
def lvl(x: Real) -> Nat:
    L = sum(1 if x * real(10) ** i < 100000007 else 0 for i in range(24))
    return L if x * real(10) ** L < 1100000009 else 0
@table(gn(0, 0) + 2)
def nzxp0(k: Nat) -> Nat:
    return sum(0 if xp0(k, t) == 0 else 1 for t in range(nv()))
@table(gn(0, 0) + 2, nv() // 8 + 1)
def lvxp0(k: Nat, cc: Nat) -> Nat:
    return lvl(sum(abs(xp0(k, cc * 8 + jj)) for jj in range(min(8, nv() - cc * 8))))
@table(gn(0, 1) + 2, gn(0, 2) + 2, nv() // 8 + 1)
def lvyl0(m: Nat, n: Nat, cc: Nat) -> Nat:
    return lvl(sum(abs(yl0F(m, n, cc * 8 + jj)) for jj in range(min(8, nv() - cc * 8))))
@table(gn(0, 0) + 2)
def nzxm0(k: Nat) -> Nat:
    return sum(0 if xm0(k, t) == 0 else 1 for t in range(nv()))
@table(gn(0, 0) + 2, nv() // 8 + 1)
def lvxm0(k: Nat, cc: Nat) -> Nat:
    return lvl(sum(abs(xm0(k, cc * 8 + jj)) for jj in range(min(8, nv() - cc * 8))))
@table(gn(0, 1) + 2, gn(0, 2) + 2, nv() // 8 + 1)
def lvyu0(m: Nat, n: Nat, cc: Nat) -> Nat:
    return lvl(sum(abs(yu0F(m, n, cc * 8 + jj)) for jj in range(min(8, nv() - cc * 8))))
def low0F(k: Nat, m: Nat, n: Nat) -> Real:
    return (0 if nzxp0(k) == 0 else sum(0 if 0 < lvxp0(k, cc) and 0 < lvyl0(m, n, cc) and 24 <= lvxp0(k, cc) + lvyl0(m, n, cc) else sum(xp0(k, cc * 8 + jj) * yl0F(m, n, cc * 8 + jj) for jj in range(min(8, nv() - cc * 8))) for cc in range(nv() // 8 + 1)) - real(nv() // 8 + 1) * lveps) + (0 if nzxm0(k) == 0 else sum(0 if 0 < lvxm0(k, cc) and 0 < lvyu0(m, n, cc) and 24 <= lvxm0(k, cc) + lvyu0(m, n, cc) else sum(xm0(k, cc * 8 + jj) * yu0F(m, n, cc * 8 + jj) for jj in range(min(8, nv() - cc * 8))) for cc in range(nv() // 8 + 1)) - real(nv() // 8 + 1) * lveps)
assert all(0 <= ua(mu(tm(t, 1), 0)) and 0 <= ua(mu(tm(t, 2), 0)) and all(0 <= ua(mu(tm(t, 0), j)) for j in range(sn0(t))) for t in range(nv()))  # sep0
def sn1(t: Nat) -> Nat:
    return frl(t)
@table(gn(0, 0) + 2, nft())
def xp1(n: Nat, t: Nat) -> Real:
    return sum(max(frw(fst(t) + j) * (fra(t) - 13 / 20), 0) * nl(0, 0, fra(t), frx(fst(t) + j), n) for j in range(sn1(t)))
@table(gn(0, 0) + 2, nft())
def xm1(n: Nat, t: Nat) -> Real:
    return sum(min(frw(fst(t) + j) * (fra(t) - 13 / 20), 0) * nh(0, 0, fra(t), frx(fst(t) + j), n) for j in range(sn1(t)))
@table(gn(0, 1) + 2, nft())
def yl1a(m: Nat, t: Nat) -> Real:
    return sl(0, 1, fra(t), fry(t), m)
@table(gn(0, 2) + 2, nft())
def yl1b(n: Nat, t: Nat) -> Real:
    return sl(0, 2, fra(t), frz(t), n)
@table(gn(0, 1) + 2, gn(0, 2) + 2, nft())
def yl1F(m: Nat, n: Nat, t: Nat) -> Real:
    return yl1a(m, t) * yl1b(n, t)
@table(gn(0, 1) + 2, nft())
def yu1a(m: Nat, t: Nat) -> Real:
    return sh(0, 1, fra(t), fry(t), m)
@table(gn(0, 2) + 2, nft())
def yu1b(n: Nat, t: Nat) -> Real:
    return sh(0, 2, fra(t), frz(t), n)
@table(gn(0, 1) + 2, gn(0, 2) + 2, nft())
def yu1F(m: Nat, n: Nat, t: Nat) -> Real:
    return yu1a(m, t) * yu1b(n, t)
@table(gn(0, 0) + 2)
def nzxp1(k: Nat) -> Nat:
    return sum(0 if xp1(k, t) == 0 else 1 for t in range(nft()))
@table(gn(0, 0) + 2, nft() // 8 + 1)
def lvxp1(k: Nat, cc: Nat) -> Nat:
    return lvl(sum(abs(xp1(k, cc * 8 + jj)) for jj in range(min(8, nft() - cc * 8))))
@table(gn(0, 1) + 2, gn(0, 2) + 2, nft() // 8 + 1)
def lvyl1(m: Nat, n: Nat, cc: Nat) -> Nat:
    return lvl(sum(abs(yl1F(m, n, cc * 8 + jj)) for jj in range(min(8, nft() - cc * 8))))
@table(gn(0, 0) + 2)
def nzxm1(k: Nat) -> Nat:
    return sum(0 if xm1(k, t) == 0 else 1 for t in range(nft()))
@table(gn(0, 0) + 2, nft() // 8 + 1)
def lvxm1(k: Nat, cc: Nat) -> Nat:
    return lvl(sum(abs(xm1(k, cc * 8 + jj)) for jj in range(min(8, nft() - cc * 8))))
@table(gn(0, 1) + 2, gn(0, 2) + 2, nft() // 8 + 1)
def lvyu1(m: Nat, n: Nat, cc: Nat) -> Nat:
    return lvl(sum(abs(yu1F(m, n, cc * 8 + jj)) for jj in range(min(8, nft() - cc * 8))))
def low1F(k: Nat, m: Nat, n: Nat) -> Real:
    return (0 if nzxp1(k) == 0 else sum(0 if 0 < lvxp1(k, cc) and 0 < lvyl1(m, n, cc) and 24 <= lvxp1(k, cc) + lvyl1(m, n, cc) else sum(xp1(k, cc * 8 + jj) * yl1F(m, n, cc * 8 + jj) for jj in range(min(8, nft() - cc * 8))) for cc in range(nft() // 8 + 1)) - real(nft() // 8 + 1) * lveps) + (0 if nzxm1(k) == 0 else sum(0 if 0 < lvxm1(k, cc) and 0 < lvyu1(m, n, cc) and 24 <= lvxm1(k, cc) + lvyu1(m, n, cc) else sum(xm1(k, cc * 8 + jj) * yu1F(m, n, cc * 8 + jj) for jj in range(min(8, nft() - cc * 8))) for cc in range(nft() // 8 + 1)) - real(nft() // 8 + 1) * lveps)
assert all(0 <= fra(t) and 0 <= fra(t) and all(0 <= fra(t) for j in range(sn1(t))) for t in range(nft()))  # sep1
def sn2(t: Nat) -> Nat:
    return frl(t)
@table(gn(0, 0) + 2, nft())
def xp2(n: Nat, t: Nat) -> Real:
    return sum(max(-frw(fst(t) + j), 0) * nl(0, 0, fra(t), frx(fst(t) + j), n) for j in range(sn2(t)))
@table(gn(0, 0) + 2, nft())
def xm2(n: Nat, t: Nat) -> Real:
    return sum(min(-frw(fst(t) + j), 0) * nh(0, 0, fra(t), frx(fst(t) + j), n) for j in range(sn2(t)))
# Left out here: 39 repetitive lines, which define yl2a, yl2b, yl2F, yu2a, yu2b, yu2F, nzxp2, lvxp2, lvyl2, nzxm2, lvxm2, lvyu2 and more.

def sn3(t: Nat) -> Nat:
    return 1
@table(gn(0, 0) + 2, 3)
def xp3(n: Nat, t: Nat) -> Real:
    return sum(max(lk() * lw(t), 0) * nl(0, 0, t * la(0), lz(), n) for j in range(sn3(t)))
@table(gn(0, 0) + 2, 3)
def xm3(n: Nat, t: Nat) -> Real:
    return sum(min(lk() * lw(t), 0) * nh(0, 0, t * la(0), lz(), n) for j in range(sn3(t)))
@table(gn(0, 1) + 2, 3)
def yl3a(m: Nat, t: Nat) -> Real:
    return sl(0, 1, t * la(1), 0, m)
@table(gn(0, 2) + 2, 3)
def yl3b(n: Nat, t: Nat) -> Real:
    return sl(0, 2, t * la(2), 0, n)
@table(gn(0, 1) + 2, gn(0, 2) + 2, 3)
def yl3F(m: Nat, n: Nat, t: Nat) -> Real:
    return yl3a(m, t) * yl3b(n, t)
@table(gn(0, 1) + 2, 3)
def yu3a(m: Nat, t: Nat) -> Real:
    return sh(0, 1, t * la(1), 0, m)
@table(gn(0, 2) + 2, 3)
def yu3b(n: Nat, t: Nat) -> Real:
    return sh(0, 2, t * la(2), 0, n)
@table(gn(0, 1) + 2, gn(0, 2) + 2, 3)
def yu3F(m: Nat, n: Nat, t: Nat) -> Real:
    return yu3a(m, t) * yu3b(n, t)
def low3F(k: Nat, m: Nat, n: Nat) -> Real:
    return sum(xp3(k, t) * yl3F(m, n, t) + xm3(k, t) * yu3F(m, n, t) for t in range(3))
assert all(0 <= t * la(1) and 0 <= t * la(2) and all(0 <= t * la(0) for j in range(sn3(t))) for t in range(3))  # sep3
def sn4(t: Nat) -> Nat:
    return 1
@table(gn(0, 0) + 2, 3)
def xp4(n: Nat, t: Nat) -> Real:
    return sum(max(-lk() * le(t), 0) * nl(0, 0, t * la(0), lz(), n) for j in range(sn4(t)))
@table(gn(0, 0) + 2, 3)
def xm4(n: Nat, t: Nat) -> Real:
    return sum(min(-lk() * le(t), 0) * nh(0, 0, t * la(0), lz(), n) for j in range(sn4(t)))
@table(gn(0, 1) + 2, 3)
def yl4a(m: Nat, t: Nat) -> Real:
    return sl(0, 1, t * la(1), 0, m)
@table(gn(0, 2) + 2, 3)
def yl4b(n: Nat, t: Nat) -> Real:
    return sl(0, 2, t * la(2), 0, n)
@table(gn(0, 1) + 2, gn(0, 2) + 2, 3)
def yl4F(m: Nat, n: Nat, t: Nat) -> Real:
    return yl4a(m, t) * yl4b(n, t)
@table(gn(0, 1) + 2, 3)
def yu4a(m: Nat, t: Nat) -> Real:
    return sh(0, 1, t * la(1), 0, m)
@table(gn(0, 2) + 2, 3)
def yu4b(n: Nat, t: Nat) -> Real:
    return sh(0, 2, t * la(2), 0, n)
@table(gn(0, 1) + 2, gn(0, 2) + 2, 3)
def yu4F(m: Nat, n: Nat, t: Nat) -> Real:
    return yu4a(m, t) * yu4b(n, t)
def low4F(k: Nat, m: Nat, n: Nat) -> Real:
    return sum(xp4(k, t) * yl4F(m, n, t) + xm4(k, t) * yu4F(m, n, t) for t in range(3))
assert all(0 <= t * la(1) and 0 <= t * la(2) and all(0 <= t * la(0) for j in range(sn4(t))) for t in range(3))  # sep4
def sn5(t: Nat) -> Nat:
    return 4 if t == 0 else 1
@table(gn(0, 0) + 2, 3)
def xp5(n: Nat, t: Nat) -> Real:
    return sum(max((nuc(0, j) if t == 0 else nuc(t, 1)), 0) * nl(0, 0, dl(t, 0, nua(0, j)), nuz(0, j), n) for j in range(sn5(t)))
@table(gn(0, 0) + 2, 3)
def xm5(n: Nat, t: Nat) -> Real:
    return sum(min((nuc(0, j) if t == 0 else nuc(t, 1)), 0) * nh(0, 0, dl(t, 0, nua(0, j)), nuz(0, j), n) for j in range(sn5(t)))
@table(gn(0, 1) + 2, 3)
def yl5a(m: Nat, t: Nat) -> Real:
    return sl(0, 1, dl(t, 1, nua(1, 1)), 0, m)
@table(gn(0, 2) + 2, 3)
def yl5b(n: Nat, t: Nat) -> Real:
    return sl(0, 2, dl(t, 2, nua(2, 1)), 0, n)
@table(gn(0, 1) + 2, gn(0, 2) + 2, 3)
def yl5F(m: Nat, n: Nat, t: Nat) -> Real:
    return yl5a(m, t) * yl5b(n, t)
@table(gn(0, 1) + 2, 3)
def yu5a(m: Nat, t: Nat) -> Real:
    return sh(0, 1, dl(t, 1, nua(1, 1)), 0, m)
@table(gn(0, 2) + 2, 3)
def yu5b(n: Nat, t: Nat) -> Real:
    return sh(0, 2, dl(t, 2, nua(2, 1)), 0, n)
@table(gn(0, 1) + 2, gn(0, 2) + 2, 3)
def yu5F(m: Nat, n: Nat, t: Nat) -> Real:
    return yu5a(m, t) * yu5b(n, t)
def low5F(k: Nat, m: Nat, n: Nat) -> Real:
    return sum(xp5(k, t) * yl5F(m, n, t) + xm5(k, t) * yu5F(m, n, t) for t in range(3))
assert all(0 <= dl(t, 1, nua(1, 1)) and 0 <= dl(t, 2, nua(2, 1)) and all(0 <= dl(t, 0, nua(0, j)) for j in range(sn5(t))) for t in range(3))  # sep5
def sn6(t: Nat) -> Nat:
    return 14
@table(gn(1, 0) + 2, 8)
def xp6(n: Nat, t: Nat) -> Real:
    return sum(max(wc(0, t * 7 + j // 2, j % 2), 0) * nl(1, 0, 4 * ra(7, 7 + 0), wx(0, t * 7 + j // 2, j % 2), n) for j in range(sn6(t)))
@table(gn(1, 0) + 2, 8)
def xm6(n: Nat, t: Nat) -> Real:
    return sum(min(wc(0, t * 7 + j // 2, j % 2), 0) * nh(1, 0, 4 * ra(7, 7 + 0), wx(0, t * 7 + j // 2, j % 2), n) for j in range(sn6(t)))
@table(gn(1, 1) + 2, 8)
def yl6a(m: Nat, t: Nat) -> Real:
    return sl(1, 1, 4 * ra(7, 7 + 0), ez(11 + 0, t * 7, 1), m)
@table(gn(1, 2) + 2, 8)
def yl6b(n: Nat, t: Nat) -> Real:
    return sl(1, 2, 4 * ra(7, 7 + 0), ez(11 + 0, t * 7, 2), n)
@table(gn(1, 1) + 2, gn(1, 2) + 2, 8)
def yl6F(m: Nat, n: Nat, t: Nat) -> Real:
    return yl6a(m, t) * yl6b(n, t)
@table(gn(1, 1) + 2, 8)
def yu6a(m: Nat, t: Nat) -> Real:
    return sh(1, 1, 4 * ra(7, 7 + 0), ez(11 + 0, t * 7, 1), m)
@table(gn(1, 2) + 2, 8)
def yu6b(n: Nat, t: Nat) -> Real:
    return sh(1, 2, 4 * ra(7, 7 + 0), ez(11 + 0, t * 7, 2), n)
@table(gn(1, 1) + 2, gn(1, 2) + 2, 8)
def yu6F(m: Nat, n: Nat, t: Nat) -> Real:
    return yu6a(m, t) * yu6b(n, t)
def low6F(k: Nat, m: Nat, n: Nat) -> Real:
    return sum(xp6(k, t) * yl6F(m, n, t) + xm6(k, t) * yu6F(m, n, t) for t in range(8))
assert all(0 <= 4 * ra(7, 7 + 0) and 0 <= 4 * ra(7, 7 + 0) and all(0 <= 4 * ra(7, 7 + 0) for j in range(sn6(t))) for t in range(8))  # sep6
assert all(rc(7, 7 + 0) <= low6F(k, m, n) for m in range(gn(1, 1) + 2) for n in range(gn(1, 2) + 2) for k in range(gn(1, 0) + 2))  # cap0
# Left out here: 30 repetitive lines, which define sn7, xp7, xm7, yl7a, yl7b, yl7F, yu7a, yu7b, yu7F, low7F.

assert 0 <= lk() and 0 <= lc() and 0 <= la(0) and la(0) <= la(1) and 0 <= la(2) and chem(1) <= chem(0)  # lan
assert all(0 <= kap() - 8 * (rg(3) + rg(4) + rg(5)) + low2F(k, m, n) + low4F(k, m, n) for m in range(gn(0, 1) + 2) for n in range(gn(0, 2) + 2) for k in range(gn(0, 0) + 2))  # p1
assert all(0.000001 <= low5F(k, m, n) + nuc(1, 0) + nuc(2, 0) and 1 <= (low5F(k, m, n) + nuc(1, 0) + nuc(2, 0)) * (low0F(k, m, n) + low1F(k, m, n) + low3F(k, m, n) - (chem(0) + rc(3, 4) + rc(4, 4) + rc(5, 4))) for m in range(gn(0, 1) + 2) for n in range(gn(0, 2) + 2) for k in range(gn(0, 0) + 2))  # p2
def nk() -> Nat: ...
def nb() -> Nat: ...
@table(nuu())
def ub(u: Nat) -> Real:
    return 2 * ua(u) * uz(u)
@table(nuu())
def ug(u: Nat) -> Real:
    return -ua(u) * uz(u) ** 2
twopi = 2 * pi
half = 1 / 2
def gi0(n: Nat, a: Real, b: Real, g: Real) -> Real:
    w = half / a
    u = b * w
    e = sqrt(twopi * w) * exp(g + b * u * half)
    return e if n == 0 else e * u if n == 1 else e * (u * u + w)
def gix(d: Nat, n: Nat, a: Real, b: Real, k: Real, g: Real) -> Real:
    return gi(d, n, a, b, k, g, 0) if d == 1 or 2 < n else gi0(n, a, b, g)
def ppx(d: Nat, w: Nat, n: Nat, k: Nat, l: Nat, a: Real, b: Real, g: Real, t: Real) -> Real:
    A = pa(k) + (a + pa(l))
    B = fb(d, pb(d, k)) + (b + fb(d, pb(d, l)))
    K = fk(d, pb(d, l)) - fk(d, pb(d, k))
    G = pg(d, k) + (g + pg(d, l))
    return gix(d, n, A, B, K, G) if w == 0 else sum(nuc(d, i) * (t if nua(d, i) == 0 else gix(d, n, nua(d, i) + A, nub(d, i) + B, K, nug(d, i) + G)) for i in range(nun(d)))
@table(nk(), nk(), nuu(), 3)
def qqa(k: Nat, l: Nat, u: Nat, n: Nat) -> Real:
    return ppx(ud(u), 0, n, k, l, ua(u), ub(u), ug(u), 0)
@table(nk(), nk(), nuu(), 3)
def qqb(k: Nat, l: Nat, u: Nat, n: Nat) -> Real:
    return ppx(ud(u), 1, n, k, l, ua(u), ub(u), ug(u), qqa(k, l, u, n))
def qq0F(k: Nat, l: Nat, u: Nat, w: Nat, n: Nat) -> Real:
    return qqa(k, l, u, n) if w == 0 else qqb(k, l, u, n)
@table(nk(), nk(), nmm(), 4, 2)
def qq1F(k: Nat, l: Nat, m: Nat, v: Nat, w: Nat) -> Real:
    return sum(vs(md(m), v, k, n) * sum(mc(m, i) * qq0F(k, l, mu(m, i), w, n) for i in range(ml(m))) for n in range(3))
@table(nk(), nb(), nmm(), 4, 2)
def qq2F(k: Nat, b: Nat, m: Nat, v: Nat, w: Nat) -> Real:
    return sum(fc(md(m), b, i) * qq1F(k, fo(b) + i, m, v, w) for i in range(fl(b)))
@table(nb(), nb(), nmm(), 4, 2)
def qq3F(a: Nat, b: Nat, m: Nat, v: Nat, w: Nat) -> Real:
    return sum(fc(md(m), a, i) * qq2F(fo(a) + i, b, m, v, w) for i in range(fl(a)))
@table(mm0() + mm1(), mm0() + mm1())
def sfF(I: Nat, J: Nat) -> Real:
    return prod(qq3F(ix(I, d), ix(J, d), tm(nv(), d), 0, 0) for d in range(3))
def na0() -> Nat: ...
def hn0() -> Nat: ...
def hs0() -> Nat: ...
def pn0() -> Nat: ...
def pos0(k: Nat) -> Nat: ...
def inv0(k: Nat) -> Nat: ...
def cp0(I: Nat) -> Nat: ...
def qn0(i: Nat, j: Nat) -> Nat: ...
def ql0(i: Nat, j: Nat, t: Nat) -> Nat: ...
def ch0(k: Nat) -> Nat: ...
def ck0(l: Nat, i: Nat, j: Nat) -> Nat: ...
def hc0(m: Nat, I: Nat) -> Real: ...
def cw0(k: Nat, m: Nat) -> Real: ...
def qc0(i: Nat, j: Nat, t: Nat) -> Real: ...
def pe0(k: Nat) -> Real: ...
def pw0(k: Nat) -> Real: ...
def pf0(p: Nat) -> Real: ...
def pv0(k: Nat) -> Real: ...
def pu0(i: Nat, j: Nat, p: Nat) -> Real: ...
def pl0(p: Nat, j: Nat) -> Real: ...
def ps0(i: Nat, j: Nat) -> Real: ...
def zp0(s: Nat, k: Nat, l: Nat) -> Real: ...
def cn0() -> Nat:
    return hs0() + cnc(0)
def n20() -> Nat:
    return hn0() + pn0()
def sp0(k: Nat) -> Nat:
    return pos0(k) % 2
def mo0(k: Nat) -> Nat:
    return pos0(k) // 2
assert n20() <= 2000 and n20() == cn0() * 2 and all(pos0(k) < n20() and inv0(k) < n20() and inv0(pos0(k)) == k and pos0(inv0(k)) == k for k in range(n20()))  # pm0
assert all(cp0(I) < mm0() + mm1() and all(ix(cp0(I), d) == ca0(0) + cix(0, I, d) for d in range(3)) for I in range(cnc(0)))  # cp0
@table(cn0(), mm0() + mm1())
def eb0(m: Nat, I: Nat) -> Real:
    return hc0(m, I) if m < hs0() else dl(I, cp0(m - hs0()), 1)
@table(cn0(), (mm0() + mm1()) // 8 + 1)
def nza0(k: Nat, cc: Nat) -> Nat:
    return sum(0 if eb0(k, cc * 8 + jj) == 0 else 1 for jj in range(min(8, (mm0() + mm1()) - cc * 8)))
@table(cn0(), mm0() + mm1())
def es0F(m: Nat, I: Nat) -> Real:
    return sum(0 if nza0(m, cc) == 0 else sum(eb0(m, cc * 8 + jj) * sfF(I, cc * 8 + jj) for jj in range(min(8, (mm0() + mm1()) - cc * 8))) for cc in range((mm0() + mm1()) // 8 + 1))
@table(cn0(), cn0())
def eg0F(k: Nat, l: Nat) -> Real:
    return sum(eb0(k, I) * es0F(l, I) for I in range(mm0() + mm1()))
@table(n20(), n20())
def ws0(k: Nat, m: Nat) -> Real:
    return cw0(mo0(k), mo0(m)) if sp0(m) == sp0(k) else 0
assert psd(n20(), lambda k, l: sum(ws0(k, m) * ws0(l, m) for m in range(n20())) - dl(sp0(k), sp0(l), eg0F(mo0(k), mo0(l))) - dl(k, l, 0.0000000000001))  # dil0
@table(cn0(), cnc(0))
def wt0(m: Nat, I: Nat) -> Real:
    return cw0(hs0() + I, m)
@table(cnq(0), cn0(), cnc(0))
def ga0(q: Nat, n: Nat, I: Nat) -> Real:
    return sum(cg(0, q, cst(0, crb(0, q), I) + j) * wt0(n, ceJ(0, crb(0, q), cst(0, crb(0, q), I) + j)) for j in range(cln(0, crb(0, q), I)))
@table(cn0(), cnc(0) // 8 + 1)
def nzb0(k: Nat, cc: Nat) -> Nat:
    return sum(0 if wt0(k, cc * 8 + jj) == 0 else 1 for jj in range(min(8, cnc(0) - cc * 8)))
@table(cn0(), cnq(0), cn0())
def gb0F(n: Nat, q: Nat, m: Nat) -> Real:
    return sum(0 if nzb0(m, cc) == 0 else sum(wt0(m, cc * 8 + jj) * ga0(q, n, cc * 8 + jj) for jj in range(min(8, cnc(0) - cc * 8))) for cc in range(cnc(0) // 8 + 1))
@table(cn0(), cn0(), na0(), na0())
def gm0F(m: Nat, n: Nat, i: Nat, j: Nat) -> Real:
    return sum(qc0(i, j, t) * gb0F(n, ql0(i, j, t), m) for t in range(qn0(i, j)))
assert all(ql0(mo0(i), mo0(j), t) < cnq(0) for i in range(hn0()) for j in range(hn0()) for t in range(qn0(mo0(i), mo0(j))))  # ql0
@table(na0(), na0(), na0(), na0())
def ym0(m: Nat, n: Nat, i: Nat, j: Nat) -> Real:
    return sum(qc0(m, n, s) * sum(qc0(i, j, t) * (cy(0, ql0(m, n, s), ql0(i, j, t)) + dl(ql0(m, n, s), ql0(i, j, t), cep(0))) for t in range(qn0(i, j))) for s in range(qn0(m, n)))
def az0F(k: Nat, l: Nat, i: Nat, j: Nat) -> Real:
    return (gm0F(mo0(k), mo0(l), mo0(i), mo0(j)) - ym0(mo0(k), mo0(l), mo0(i), mo0(j)) / 2 if k < hn0() and l < hn0() else gm0F(mo0(k), mo0(l), mo0(i), mo0(j))) if sp0(k) == sp0(i) and sp0(l) == sp0(j) else 0
def aa0F(k: Nat, l: Nat, i: Nat, j: Nat) -> Real:
    return (az0F(k, l, i, j) - az0F(l, k, i, j) - az0F(k, l, j, i) + az0F(l, k, j, i)) / 4
assert all(ch0(k) == ck0(l, i, j) or aa0F(k, l, i, j) == 0 for k in range(n20()) for l in range(n20()) for i in range(hn0()) for j in range(hn0()))  # ch0
assert all(0 < pw0(i) and 0 < pe0(i) and 0 < pv0(i) for i in range(n20()))  # pw0
assert all(0 <= ps0(i, j) and all(0 < pu0(i, j, p) for p in range(pn0())) for i in range(hn0()) for j in range(hn0()))  # pv0
@table(hn0(), hn0(), hn0(), pn0())
def va0F(k: Nat, i: Nat, j: Nat, p: Nat) -> Real:
    return aa0F(hn0() + p, k, i, j)
@table(hn0(), hn0())
def ma0F(k: Nat, n: Nat) -> Real:
    return sum((2 * sum(va0F(k, i, j, p) * va0F(n, i, j, p) for i in range(hn0()) for j in range(hn0())) + 4 * sum(va0F(k, n, j, p) * pl0(p, j) for j in range(hn0()))) / pv0(hn0() + p) for p in range(pn0()))
@table(hn0(), hn0(), hn0(), hn0())
def mb0F(k: Nat, n: Nat, i: Nat, j: Nat) -> Real:
    return 0 if k < hn0() and n < hn0() and i < hn0() and j < hn0() and sum(1 if ck0(m, k, n) == ck0(m, i, j) or ck0(j, m, k) == ck0(n, m, i) else 0 for m in range(hn0())) == 0 else sum((sum(va0F(m, k, n, p) * va0F(m, i, j, p) for m in range(hn0())) - 4 * sum(va0F(j, m, k, p) * va0F(n, m, i, p) for m in range(hn0()))) / pv0(hn0() + p) for p in range(pn0()))
assert psd(hn0() * hn0(), lambda m, n: aa0F(m // hn0(), m % hn0(), n // hn0(), n % hn0()) - mb0F(m // hn0(), m % hn0(), n // hn0(), n % hn0()) + (ps0(m // hn0(), m % hn0()) if m // hn0() == n // hn0() and m % hn0() == n % hn0() else 0) + ((10000000000000.0 if m // hn0() == n // hn0() and m % hn0() == n % hn0() else 0) + (10000000000000.0 if m % hn0() == n // hn0() and m // hn0() == n % hn0() else 0)))  # hh0
@table(hn0(), hn0())
def ka0F(i: Nat, j: Nat) -> Real:
    return sum((aa0F(hn0() + p, hn0() + q, i, j) / (pe0(hn0() + p) + pe0(hn0() + q) + pe0(i) + pe0(j))) ** 2 * (2 * pe0(i) / (pu0(i, j, p) + pu0(i, j, q))) if ch0(hn0() + p) == ck0(hn0() + q, i, j) else 0 for p in range(pn0()) for q in range(pn0()))
kk0F = sum((aa0F(hn0() + p, hn0() + q, i, j) / (pe0(hn0() + p) + pe0(hn0() + q) + pe0(i) + pe0(j))) ** 2 * (2 * pe0(hn0() + p) / (pw0(i) + pw0(j)) + 4 * (pe0(hn0() + p) + pe0(i)) / (pw0(hn0() + q) + pw0(j))) if ch0(hn0() + p) == ck0(hn0() + q, i, j) else 0 for p in range(pn0()) for q in range(pn0()) for i in range(hn0()) for j in range(hn0()))
ee0F = sum(aa0F(hn0() + p, hn0() + q, i, j) ** 2 / (pe0(hn0() + p) + pe0(hn0() + q) + pe0(i) + pe0(j)) if ch0(hn0() + p) == ck0(hn0() + q, i, j) else 0 for p in range(pn0()) for q in range(pn0()) for i in range(hn0()) for j in range(hn0()))
def eta0F(k: Nat) -> Real:
    return pe0(k) + kk0F * pw0(k) + sum(ps0(i, k) for i in range(hn0()))
@table(n20(), n20())
def zz0F(m: Nat, n: Nat) -> Real:
    return (4 * sum(aa0F(m, k, n, k) for k in range(hn0())) + ma0F(n, m) + (eta0F(m) if m == n else 0) if m < hn0() else 4 * sum(aa0F(m, k, n, k) for k in range(hn0())) - 2 * pl0(m - hn0(), n)) if n < hn0() else -(pe0(m) + kk0F * pw0(m) + sum(ka0F(i, j) * pu0(i, j, m - hn0()) for i in range(hn0()) for j in range(hn0())) + (2 * pf0(m - hn0()) - 1) * pv0(m) if m == n else 0)
@table(n20(), n20())
def zs0(k: Nat, l: Nat) -> Real:
    return zp0(sp0(k), mo0(k), mo0(l)) if sp0(l) == sp0(k) else 0
@table(n20(), n20())
def zw0(n: Nat, k: Nat) -> Real:
    return sum(ws0(l, n) * zs0(k, l) for l in range(n20()))
assert psd(n20(), lambda m, n: zz0F(m, n) - sum(ws0(k, m) * zw0(n, k) for k in range(n20())))  # z0
@table(mm0() + mm1(), n20())
def ex0(I: Nat, k: Nat) -> Real:
    return eb0(mo0(k), I)
@table((mm0() + mm1()), n20() // 8 + 1)
def nzc0(k: Nat, cc: Nat) -> Nat:
    return sum(0 if ex0(k, cc * 8 + jj) == 0 else 1 for jj in range(min(8, n20() - cc * 8)))
@table(mm0() + mm1(), n20())
def ze0F(J: Nat, k: Nat) -> Real:
    return sum(0 if nzc0(J, cc) == 0 else sum(ex0(J, cc * 8 + jj) * zs0(k, cc * 8 + jj) for jj in range(min(8, n20() - cc * 8))) for cc in range(n20() // 8 + 1))
def zb0F(s: Nat, I: Nat, J: Nat) -> Real:
    return sum(0 if nzc0(I, cc) == 0 else sum(ex0(I, cc * 8 + jj) * ze0F(J, cc * 8 + jj) if sp0(cc * 8 + jj) == s else 0 for jj in range(min(8, n20() - cc * 8))) for cc in range(n20() // 8 + 1))
cc0F = show(2 * sum(aa0F(k, l, k, l) for k in range(hn0()) for l in range(hn0())) + sum(eta0F(k) for k in range(hn0())) + ee0F + sum(ma0F(k, k) for k in range(hn0())) + sum((1 - pf0(p)) ** 2 * pv0(hn0() + p) + sum(pl0(p, m) ** 2 for m in range(hn0())) / pv0(hn0() + p) for p in range(pn0())))
# Left out here: 227 repetitive lines, which define na1, hn1, hs1, pn1, pos1, inv1, cp1, qn1, ql1, ch1, ck1, hc1 and more.

def wv(s: Nat, k: Nat, I: Nat) -> Real: ...
def xv(k: Nat, I: Nat) -> Real: ...
def nxv() -> Nat: ...
def zrF(s: Nat, I: Nat, J: Nat) -> Real:
    return zb0F(s, I, J) + zb1F(s, I, J) + zb2F(s, I, J) + sum(wv(s, k, I) * wv(s, k, J) for k in range(nw(s)))
@table(2, mm0() + mm1(), mm0() + mm1())
def ztF(s: Nat, I: Nat, J: Nat) -> Real:
    return zrF(s, I, J) if s == 0 else zrF(s, I, J) + (chem(0) - chem(1)) * sum(xv(k, I) * xv(k, J) for k in range(nxv()))
@table(nxv(), mm0() + mm1())
def xsF(l: Nat, I: Nat) -> Real:
    return sum(xv(l, J) * sfF(I, J) for J in range(mm0() + mm1()))
assert psd(nxv(), lambda k, l: dl(k, l, 1) - sum(xv(k, I) * xsF(l, I) for I in range(mm0() + mm1())))  # xv
assert all(ztF(s, I, mm0() + J) == 0 and ztF(s, mm0() + J, I) == 0 for I in range(mm0()) for J in range(mm1()) for s in range(2))  # zt
def wnF(s: Nat, k: Nat) -> Real:
    return sum(wv(s, k, I) * sum(wv(s, k, J) * sfF(I, J) for J in range(mm0() + mm1())) for I in range(mm0() + mm1()))
lowerF = show(enuc() - 276 * rc(7, 0) - sum(eh(l) - 12 * rc(7, l + 1) for l in range(6)) - ew(0) - ew(1) - cc0F - cc1F - cc2F - sum(wnF(s, k) for s in range(2) for k in range(nw(s))))
assert all(-451.25981 <= lowerF + n * chem(1) + (24 - real(n)) * chem(0) + 1.3 * (real(n) - 12) for n in range(25))  # lb
def npr() -> Nat: ...
def pr1(e: Nat) -> Nat: ...
def pr2(e: Nat) -> Nat: ...
def pri(u: Nat, v: Nat) -> Nat: ...
def njb() -> Nat: ...
def jb1(j: Nat) -> Nat: ...
def jb2(j: Nat) -> Nat: ...
def jbi(m: Nat, n: Nat) -> Nat: ...
def nfq() -> Nat: ...
def qd(q: Nat) -> Nat: ...
def qp(q: Nat) -> Nat: ...
def fq(s: Nat, d: Nat, r: Nat) -> Nat: ...
def qa(q: Nat) -> Real: ...
def qz(q: Nat) -> Real: ...
def qo(q: Nat) -> Real: ...
def gth(g: Nat) -> Real: ...
def nkp() -> Nat: ...
def kp1(e: Nat) -> Nat: ...
def kp2(e: Nat) -> Nat: ...
def kpi(k: Nat, l: Nat) -> Nat: ...
def nbp() -> Nat: ...
def same(a: Nat, b: Nat, u: Nat, v: Nat) -> Nat:
    return 1 if (a == u and b == v) or (a == v and b == u) else 0
def jp(k: Nat, l: Nat, e: Nat, w: Nat) -> Real:
    return pp(ud(pr1(e)), w, 0, k, l, ua(pr1(e)) + ua(pr2(e)), ub(pr1(e)) + ub(pr2(e)), ug(pr1(e)) + ug(pr2(e)))
@table(nkp(), npr())
def jja(p: Nat, e: Nat) -> Real:
    return ppx(ud(pr1(e)), 0, 0, kp1(p), kp2(p), ua(pr1(e)) + ua(pr2(e)), ub(pr1(e)) + ub(pr2(e)), ug(pr1(e)) + ug(pr2(e)), 0)
@table(nkp(), npr())
def jjb(p: Nat, e: Nat) -> Real:
    return ppx(ud(pr1(e)), 1, 0, kp1(p), kp2(p), ua(pr1(e)) + ua(pr2(e)), ub(pr1(e)) + ub(pr2(e)), ug(pr1(e)) + ug(pr2(e)), jja(p, e))
def jj0F(p: Nat, e: Nat, w: Nat) -> Real:
    return jja(p, e) if w == 0 else jjb(p, e)
def jf(k: Nat, l: Nat, j: Nat, w: Nat) -> Real:
    return sum(mc(jb1(j), i) * sum(mc(jb2(j), h) * jp(k, l, pri(mu(jb1(j), i), mu(jb2(j), h)), w) for h in range(ml(jb2(j)))) for i in range(ml(jb1(j))))
@table(nkp(), njb(), 2)
def jtF(p: Nat, j: Nat, w: Nat) -> Real:
    return sum(mc(jb1(j), i) * sum(mc(jb2(j), h) * jj0F(p, pri(mu(jb1(j), i), mu(jb2(j), h)), w) for h in range(ml(jb2(j)))) for i in range(ml(jb1(j))))
def jj1F(k: Nat, l: Nat, j: Nat, w: Nat) -> Real:
    return jtF(kpi(k, l), j, w) if same(kp1(kpi(k, l)), kp2(kpi(k, l)), k, l) == 1 else jf(k, l, j, w)
@table(nk(), nb(), njb(), 2)
def jw(k: Nat, b: Nat, j: Nat, w: Nat) -> Real:
    return sum(fc(md(jb1(j)), b, h) * jj1F(k, fo(b) + h, j, w) for h in range(fl(b)))
def jj2F(a: Nat, b: Nat, j: Nat, w: Nat) -> Real:
    return sum(fc(md(jb1(j)), a, i) * jw(fo(a) + i, b, j, w) for i in range(fl(a)))
@table(nbp(), njb(), 2)
def juF(p: Nat, j: Nat, w: Nat) -> Real:
    return jj2F(kp1(p), kp2(p), j, w)
def jj3F(a: Nat, b: Nat, j: Nat, w: Nat) -> Real:
    return juF(kpi(a, b), j, w) if same(kp1(kpi(a, b)), kp2(kpi(a, b)), a, b) == 1 else jj2F(a, b, j, w)
assert all(same(pr1(pri(mu(jb1(j), i), mu(jb2(j), h))), pr2(pri(mu(jb1(j), i), mu(jb2(j), h))), mu(jb1(j), i), mu(jb2(j), h)) == 1 for j in range(njb()) for i in range(ml(jb1(j))) for h in range(ml(jb2(j))))  # pr
@table(nv() + 1, nv() + 1, 3)
def job(s: Nat, t: Nat, d: Nat) -> Nat:
    return jbi(tm(max(s, t), d), tm(min(s, t), d))
assert all(job(gst(g) + s, gst(g) + t, d) < njb() and same(jb1(job(gst(g) + s, gst(g) + t, d)), jb2(job(gst(g) + s, gst(g) + t, d)), tm(gst(g) + s, d), tm(gst(g) + t, d)) == 1 for g in range(ngr() + 1) for s in range(gl(g)) for t in range(gl(g)) for d in range(3))  # jb
@table(nk(), nk(), 3, 2, 5)
def rr0(k: Nat, l: Nat, d: Nat, w: Nat, n: Nat) -> Real:
    return pp(d, w, n, k, l, 0, 0, 0)
@table(nk(), nk(), 3, 4, 4, 2)
def rr1(k: Nat, l: Nat, d: Nat, v: Nat, u: Nat, w: Nat) -> Real:
    return sum(vs(d, v, k, n) * sum(vc(d, u, l, m) * rr0(k, l, d, w, n + m) for m in range(3)) for n in range(3))
@table(nk(), nb(), 3, 4, 4, 2)
def rr2(k: Nat, b: Nat, d: Nat, v: Nat, u: Nat, w: Nat) -> Real:
    return sum(fc(d, b, i) * rr1(k, fo(b) + i, d, v, u, w) for i in range(fl(b)))
@table(nb(), nb(), 3, 4, 4, 2)
def rr3(a: Nat, b: Nat, d: Nat, v: Nat, u: Nat, w: Nat) -> Real:
    return sum(fc(d, a, i) * rr2(fo(a) + i, b, d, v, u, w) for i in range(fl(a)))
def qx(q: Nat, j: Nat) -> Real:
    return qz(q) if qd(q) == 0 else sg(j) * qz(q)
def qk(q: Nat, j: Nat) -> Real:
    return sg(j) * (13 / 20 * qo(q)) if qd(q) == 0 else -13 / 20 * qo(q) if qd(q) == 1 else 0
def qf(q: Nat, j: Nat) -> Real:
    return j * (qp(q) * pi) if qd(q) == 2 else sg(j) * (qp(q) * (pi / 2))
@table(nfq(), 2, 4)
def qt(q: Nat, j: Nat, i: Nat) -> Real:
    return 2 * qa(q) * qx(q, j) if i == 0 else qk(q, j) if i == 1 else -qa(q) * qx(q, j) ** 2 if i == 2 else qf(q, j)
@table(nfq(), nk(), 2, 3)
def ff0(q: Nat, k: Nat, w: Nat, n: Nat) -> Real:
    return sum(pm(qd(q), w, n, k, qa(q), qt(q, j, 0), qt(q, j, 1), qt(q, j, 2), qt(q, j, 3)) for j in range(2))
@table(nfq(), nb(), 4, 2)
def ff1(q: Nat, a: Nat, v: Nat, w: Nat) -> Real:
    return sum(fc(qd(q), a, i) * sum(vs(qd(q), v, fo(a) + i, n) * ff0(q, fo(a) + i, w, n) for n in range(3)) for i in range(fl(a)))
def ffd(p: Nat, q: Nat, w: Nat) -> Real:
    return sum(gw(qd(q), w, 0, qa(p) + qa(q), qt(p, i, 0) + qt(q, j, 0), qt(q, j, 1) - qt(p, i, 1), qt(p, i, 2) + qt(q, j, 2), qt(q, j, 3) - qt(p, i, 3)) for i in range(2) for j in range(2)) if qd(p) == qd(q) else 0
@table(nfq(), nfq(), 2)
def fft(p: Nat, q: Nat, w: Nat) -> Real:
    return ffd(p, q, w) if q <= p + 5 else 0
def ff2F(p: Nat, q: Nat, w: Nat) -> Real:
    return fft(p, q, w) if q <= p + 5 else ffd(p, q, w)
assert all(0 < frw(fst(t) + j) and 13 / 20 < fra(t) and all(all(qd(fq(fst(t) + j, d, r)) == d and qp(fq(fst(t) + j, d, r)) == r and qa(fq(fst(t) + j, d, r)) == fra(t) for d in range(3)) and qz(fq(fst(t) + j, 0, r)) == frx(fst(t) + j) and qo(fq(fst(t) + j, 0, r)) == fry(t) and qz(fq(fst(t) + j, 1, r)) == fry(t) and qo(fq(fst(t) + j, 1, r)) == frx(fst(t) + j) and qz(fq(fst(t) + j, 2, r)) == frz(t) for r in range(2)) for t in range(nft()) for j in range(frl(t)))  # fr
def fi(b: Nat, i: Nat, j: Nat, d: Nat) -> Nat:
    return fq(i // 2, d, j if d == 0 else (i % 2 + j) % 2 if d == 1 else b)
def fg(i: Nat, j: Nat) -> Real:
    return -1 if i % 2 == 0 and j == 1 else 1
def fw(s: Nat) -> Real:
    return frw(s) * ((qa(fq(s, 0, 0)) - 13 / 20) / sqrt(pi / qa(fq(s, 0, 0))) ** 3) / 64
def nf() -> Nat:
    return fst(nft()) * 2
assert all(0 < fw(i // 2) and all(qd(fi(b, i, j, d)) == d and 0 < qa(fi(b, i, j, d)) for b in range(2) for j in range(2) for d in range(3)) for i in range(nf()))  # fi
assert all(0 < gth(g) for g in range(ngr() + 2)) and sum(gth(g) for g in range(ngr() + 2)) <= 1  # gth
@table(3, 4)
def hr(A: Nat, j: Nat) -> Real:
    return -nq(A) * rc(A, j) * rc(3 + A, j) / (nq(A) * rc(A, j) + rc(3 + A, j))
def bl0(k: Nat, I: Nat) -> Real: ...
def bkd0(I: Nat, J: Nat) -> Real: ...
@table(mm0(), 3)
def bx0(I: Nat, d: Nat) -> Nat:
    return ix(0 + I, d)
assert all(fp(bx0(I, 2)) == 0 and fct(2, bx0(I, 2)) == 0 for I in range(mm0()))  # par0
@table(mm0(), mm0())
def bt0F(I: Nat, J: Nat) -> Real:
    return sum(tc(j) * prod(qq3F(bx0(I, d), bx0(J, d), tm(nv(), d), tv(j, d), 0) for d in range(3)) for j in range(5))
assert psd(mm0(), lambda I, J: bt0F(I, J) - dl(I, J, 0.0000000000001))  # bt0
def bnn0(I: Nat, J: Nat) -> Real:
    return sum(tc(i) * sum(tc(j) * (rr3(bx0(I, 0), bx0(J, 0), 0, tv(i, 0), tv(j, 0), 1) * rr3(bx0(I, 1), bx0(J, 1), 1, tv(i, 1), tv(j, 1), 0) * rr3(bx0(I, 2), bx0(J, 2), 2, tv(i, 2), tv(j, 2), 0) + rr3(bx0(I, 0), bx0(J, 0), 0, tv(i, 0), tv(j, 0), 0) * (rr3(bx0(I, 1), bx0(J, 1), 1, tv(i, 1), tv(j, 1), 1) * rr3(bx0(I, 2), bx0(J, 2), 2, tv(i, 2), tv(j, 2), 0) + rr3(bx0(I, 1), bx0(J, 1), 1, tv(i, 1), tv(j, 1), 0) * rr3(bx0(I, 2), bx0(J, 2), 2, tv(i, 2), tv(j, 2), 1))) for j in range(5)) for i in range(5))
@table(mm0(), mm0())
def bn0(I: Nat, J: Nat) -> Real:
    return bnn0(I, J) if J <= I else bnn0(J, I)
@table(mm0(), mm0())
def bm0(k: Nat, I: Nat) -> Real:
    return bl0(k, I)
@table(mm0(), mm0())
def boh0(l: Nat, I: Nat) -> Real:
    return sum(bm0(l, J) * bn0(I, J) for J in range(l + 1)) if I <= l else 0
@table(mm0(), mm0())
def bqh0(k: Nat, l: Nat) -> Real:
    return sum(bm0(k, I) * boh0(l, I) for I in range(k + 1)) if k <= l else 0
@table(mm0(), mm0())
def bq0F(k: Nat, l: Nat) -> Real:
    return bqh0(k, l) if k <= l else bqh0(l, k)
assert psd(mm0(), lambda k, l: dl(k, l, 1) - bq0F(k, l))  # bq0
@table(ngr() + 1, mm0(), mm0())
def bv0F(g: Nat, J: Nat, I: Nat) -> Real:
    return sum(tc(j) * sum((qq3F(bx0(I, 0), bx0(J, 0), tm(gst(g) + t, 0), tv(j, 0), 1) * qq3F(bx0(I, 1), bx0(J, 1), tm(gst(g) + t, 1), tv(j, 1), 0) * qq3F(bx0(I, 2), bx0(J, 2), tm(gst(g) + t, 2), tv(j, 2), 0) + qq3F(bx0(I, 0), bx0(J, 0), tm(gst(g) + t, 0), tv(j, 0), 0) * (qq3F(bx0(I, 1), bx0(J, 1), tm(gst(g) + t, 1), tv(j, 1), 1) * qq3F(bx0(I, 2), bx0(J, 2), tm(gst(g) + t, 2), tv(j, 2), 0) + qq3F(bx0(I, 1), bx0(J, 1), tm(gst(g) + t, 1), tv(j, 1), 0) * qq3F(bx0(I, 2), bx0(J, 2), tm(gst(g) + t, 2), tv(j, 2), 1))) for t in range(gl(g))) for j in range(5))
@table(ngr() + 1, mm0(), mm0())
def bb0F(g: Nat, J: Nat, k: Nat) -> Real:
    return sum(bm0(k, I) * bv0F(g, J, I) for I in range(k + 1))
def bj0F(s: Nat, t: Nat, I: Nat, J: Nat) -> Real:
    return (jj3F(bx0(I, 0), bx0(J, 0), job(s, t, 0), 1) * jj3F(bx0(I, 1), bx0(J, 1), job(s, t, 1), 0) * jj3F(bx0(I, 2), bx0(J, 2), job(s, t, 2), 0) + jj3F(bx0(I, 0), bx0(J, 0), job(s, t, 0), 0) * (jj3F(bx0(I, 1), bx0(J, 1), job(s, t, 1), 1) * jj3F(bx0(I, 2), bx0(J, 2), job(s, t, 2), 0) + jj3F(bx0(I, 1), bx0(J, 1), job(s, t, 1), 0) * jj3F(bx0(I, 2), bx0(J, 2), job(s, t, 2), 1)))
@table(ngr() + 1, mm0(), mm0())
def bg0F(g: Nat, I: Nat, J: Nat) -> Real:
    return sum(2 * sum(bj0F(gst(g) + s, gst(g) + t, I, J) for t in range(s)) + bj0F(gst(g) + s, gst(g) + s, I, J) for s in range(gl(g))) - sum(bb0F(g, I, k) * bb0F(g, J, k) for k in range(mm0())) if J <= I else 0
def br0F(g: Nat, I: Nat, J: Nat) -> Real:
    return bg0F(g, I, J) if J <= I else bg0F(g, J, I)
@table(nf(), mm0())
def bf0(a: Nat, I: Nat) -> Real:
    return sum(tc(i) * sum(fg(a, j) * (ff1(fi(0, a, j, 0), bx0(I, 0), tv(i, 0), 1) * ff1(fi(0, a, j, 1), bx0(I, 1), tv(i, 1), 0) * ff1(fi(0, a, j, 2), bx0(I, 2), tv(i, 2), 0) + ff1(fi(0, a, j, 0), bx0(I, 0), tv(i, 0), 0) * (ff1(fi(0, a, j, 1), bx0(I, 1), tv(i, 1), 1) * ff1(fi(0, a, j, 2), bx0(I, 2), tv(i, 2), 0) + ff1(fi(0, a, j, 1), bx0(I, 1), tv(i, 1), 0) * ff1(fi(0, a, j, 2), bx0(I, 2), tv(i, 2), 1))) for j in range(2)) for i in range(5))
@table(nf(), mm0())
def bc0(a: Nat, k: Nat) -> Real:
    return sum(bm0(k, I) * bf0(a, I) for I in range(k + 1))
@table(nf(), nf())
def bd0F(a: Nat, b: Nat) -> Real:
    return sum(fg(a, i) * sum(fg(b, j) * (ff2F(fi(0, a, i, 0), fi(0, b, j, 0), 1) * ff2F(fi(0, a, i, 1), fi(0, b, j, 1), 0) * ff2F(fi(0, a, i, 2), fi(0, b, j, 2), 0) + ff2F(fi(0, a, i, 0), fi(0, b, j, 0), 0) * (ff2F(fi(0, a, i, 1), fi(0, b, j, 1), 1) * ff2F(fi(0, a, i, 2), fi(0, b, j, 2), 0) + ff2F(fi(0, a, i, 1), fi(0, b, j, 1), 0) * ff2F(fi(0, a, i, 2), fi(0, b, j, 2), 1))) for j in range(2)) for i in range(2)) - sum(bc0(a, k) * bc0(b, k) for k in range(mm0())) if b <= a else 0
assert psd(nf(), lambda a, b: (gth(ngr() + 1) / fw(a // 2) if a == b else 0) - (bd0F(a, b) if b <= a else bd0F(b, a)))  # bd0
@table(mm0(), mm0())
def bk0(J: Nat, I: Nat) -> Real:
    return bkd0(max(I, J), min(I, J))
@table(mm0(), mm0())
def bs0F(I: Nat, J: Nat) -> Real:
    return br0F(ngr(), I, J)
@table(mm0(), mm0())
def b10F(J: Nat, I: Nat) -> Real:
    return sum(bk0(J, K) * bs0F(I, K) for K in range(mm0()))
@table(mm0(), mm0())
def b2h0(I: Nat, J: Nat) -> Real:
    return gth(ngr()) * (2 * bk0(J, I) - sum(bk0(I, K) * b10F(J, K) for K in range(mm0()))) if J <= I else 0
@table(mm0(), mm0())
def b20F(I: Nat, J: Nat) -> Real:
    return b2h0(I, J) if J <= I else b2h0(J, I)
@table(mm0(), mm0())
def b30F(J: Nat, I: Nat) -> Real:
    return sfF(0 + I, 0 + J)
@table(mm0(), mm0())
def b2s0(I: Nat, J: Nat) -> Real:
    return b20F(I, J) + b20F(J, I)
@table(mm0(), mm0())
def b40F(J: Nat, I: Nat) -> Real:
    return sum(b30F(J, K) * b2s0(I, K) for K in range(mm0()))
def bp0F(t: Nat, I: Nat, J: Nat) -> Real:
    return prod(qq3F(bx0(I, d), bx0(J, d), tm(t, d), 0, 0) for d in range(3))
@table(mm0(), mm0())
def b60(I: Nat, J: Nat) -> Real:
    return sum(b30F(I, K) * b40F(J, K) for K in range(mm0())) if J <= I else 0
@table(mm0(), mm0())
def b50F(I: Nat, J: Nat) -> Real:
    return kap() * bt0F(I, J) + (sum(bp0F(t, I, J) for t in range(nv())) + sum(hr(A, j) * bp0F(ht(A, j), I, J) for A in range(3) for j in range(4))) - sum(1 / gth(g) * br0F(g, I, J) for g in range(ngr())) + 1 / 2 * (b60(I, J) if J <= I else b60(J, I))
assert all(psd(mm0() + mm0(), lambda I, J: (b50F(I, J) + chem(0) * b30F(J, I) if J < mm0() else 0) if I < mm0() else -b40F(J, I - mm0()) - dl(I - mm0(), J, 2 * chem(0)) if J < mm0() else ztF(s, 0 + (I - mm0()), 0 + (J - mm0())) + b20F(I - mm0(), J - mm0())) for s in range(2))  # fin0
def bl1(k: Nat, I: Nat) -> Real: ...
def bkd1(I: Nat, J: Nat) -> Real: ...
@table(mm1(), 3)
def bx1(I: Nat, d: Nat) -> Nat:
    return ix(mm0() + I, d)
# Left out here: 61 repetitive lines, which define bt1F, bnn1, bn1, bm1, boh1, bqh1, bq1F, bv1F, bb1F, bj1F, bg1F, br1F and more.

@table(mm1(), mm1())
def b31F(J: Nat, I: Nat) -> Real:
    return sfF(mm0() + I, mm0() + J)
@table(mm1(), mm1())
def b2s1(I: Nat, J: Nat) -> Real:
    return b21F(I, J) + b21F(J, I)
@table(mm1(), mm1())
def b41F(J: Nat, I: Nat) -> Real:
    return sum(b31F(J, K) * b2s1(I, K) for K in range(mm1()))
def bp1F(t: Nat, I: Nat, J: Nat) -> Real:
    return prod(qq3F(bx1(I, d), bx1(J, d), tm(t, d), 0, 0) for d in range(3))
@table(mm1(), mm1())
def b61(I: Nat, J: Nat) -> Real:
    return sum(b31F(I, K) * b41F(J, K) for K in range(mm1())) if J <= I else 0
@table(mm1(), mm1())
def b51F(I: Nat, J: Nat) -> Real:
    return kap() * bt1F(I, J) + (sum(bp1F(t, I, J) for t in range(nv())) + sum(hr(A, j) * bp1F(ht(A, j), I, J) for A in range(3) for j in range(4))) - sum(1 / gth(g) * br1F(g, I, J) for g in range(ngr())) + 1 / 2 * (b61(I, J) if J <= I else b61(J, I))
assert all(psd(mm1() + mm1(), lambda I, J: (b51F(I, J) + chem(0) * b31F(J, I) if J < mm1() else 0) if I < mm1() else -b41F(J, I - mm1()) - dl(I - mm1(), J, 2 * chem(0)) if J < mm1() else ztF(s, mm0() + (I - mm1()), mm0() + (J - mm1())) + b21F(I - mm1(), J - mm1())) for s in range(2))  # fin1
```

## Proof

Comments that start with `-->` or `/->` are Lean's own output: what is new in the first goal and its hypotheses before the next tactic, apart from very long entries. In them, … is a subterm that hasn't changed since that goal or hypothesis was last shown.

```lean
-- Left out here: 127 repetitive declarations (uee, uel, ychk, …, b51).
noncomputable section FastS
open Finset
namespace Numerics
theorem chunk (n : ℕ) (f g : ℕ → ℝ) (h : ∀ k, f k = 0 → g k = 0) :
    ∑ c ∈ range (n / 8 + 1), (if (∑ j ∈ range (min 8 (n - c * 8)), if f (c * 8 + j) = 0 then (0 : ℕ) else 1) = 0 then 0 else ∑ j ∈ range (min 8 (n - c * 8)), g (c * 8 + j)) = ∑ k ∈ range n, g k := by
  have e : ∀ m, ∑ c ∈ range m, ∑ j ∈ range (min 8 (n - c * 8)), g (c * 8 + j) = ∑ k ∈ range (min n (m * 8)), g k := fun m => by
    --> m : ℕ
    --> ⊢ ∑ c ∈ range m, ∑ j ∈ range (min 8 (n - c * 8)), g (c * 8 + j) = ∑ k ∈ range (min n (m * 8)), g k
    induction m with
    --> ⊢ ∑ c ∈ range 0, ∑ j ∈ range (min 8 (n - c * 8)), g (c * 8 + j) = ∑ k ∈ range (min n (0 * 8)), g k
    | zero => simp
    | succ m ih =>
      --> ih : ∑ c ∈ range m, ∑ j ∈ range (min 8 (n - c * 8)), g (c * 8 + j) = ∑ k ∈ range (min n (m * 8)), g k
      --> ⊢ ∑ c ∈ range (m + 1), ∑ j ∈ range (min 8 (n - c * 8)), g (c * 8 + j) = ∑ k ∈ range (min n ((m + 1) * 8)), g k
      rw [sum_range_succ, ih, show min n ((m + 1) * 8) = min n (m * 8) + min 8 (n - m * 8) by omega, sum_range_add]
      --> ⊢ ∑ k ∈ range (min n (m * 8)), g k + ∑ j ∈ range (min 8 (n - m * 8)), g (m * 8 + j) = ∑ x ∈ range (min n (m * 8)), g x + ∑ x ∈ range (min 8 (n - m * 8)), g (min n (m * 8) + x)
      exact congrArg _ (sum_congr rfl fun j hj => congrArg _ (by have := mem_range.1 hj; /-> j : ℕ;  hj : j ∈ range (min 8 (n - m * 8));  this : j < min 8 (n - m * 8)  ⊢ m * 8 + j = min n (m * 8) + j -/ omega))
  refine (sum_congr rfl fun c _ => ?_).trans ((e _).trans (by rw [show min n ((n / 8 + 1) * 8) = n by omega]))
  --> c : ℕ;  x✝ : c ∈ range (n / 8 + 1)
  --> ⊢ (if … then 0 else …) = ∑ j ∈ range (min 8 (n - c * 8)), g (c * 8 + j)
  refine ite_eq_right_iff.2 fun z => (sum_eq_zero fun j hj => h _ ?_).symm
  --> z : (∑ j ∈ range (min 8 (n - c * 8)), if f (c * 8 + j) = 0 then 0 else 1) = 0;  j : ℕ
  --> hj : j ∈ range (min 8 (n - c * 8))  ⊢ f (c * 8 + j) = 0
  simpa using sum_eq_zero_iff.1 z j hj
theorem sym2 (f : ℕ → ℕ → ℝ) (I J : ℕ) : (if J ≤ I then f I J else f J I) = if I ≤ J then f J I else f I J := by
  split_ifs with a b; rw [le_antisymm a b]; rfl; rfl; /-> a : ¬J ≤ I;  h✝ : ¬I ≤ J  ⊢ f J I = f I J -/ omega
theorem fold2 (f : ℕ → ℕ → ℝ) (h : ∀ I J, f I J = f J I) (I J : ℕ) : (if J ≤ I then (if J ≤ I then f I J else 0) else if I ≤ J then f J I else 0) = f I J := by
  split_ifs; rfl; exact h _ _; omega
theorem bil_sym (s t : Finset ℕ) (a b : ℕ → ℝ) (m : ℕ → ℕ → ℝ) (h : ∀ I J, m I J = m J I) : ∑ I ∈ s, a I * ∑ J ∈ t, b J * m I J = ∑ I ∈ t, b I * ∑ J ∈ s, a J * m I J := by
  simp only [mul_sum]; rw [sum_comm]; /-> ⊢ ∑ y ∈ t, ∑ x ∈ s, a x * (b y * m x y) = ∑ x ∈ t, ∑ i ∈ s, b x * (a i * m x i) -/ exact sum_congr rfl fun _ _ => sum_congr rfl fun _ _ => by rw [h, mul_left_comm]
theorem tri (f : ℕ → ℕ → ℝ) (h : ∀ I J, f I J = f J I) (n : ℕ) : ∑ s ∈ range n, (2 * ∑ t ∈ range s, f s t + f s s) = ∑ s ∈ range n, ∑ t ∈ range n, f s t := by
  induction n with
  | zero => simp
  | succ n ih => rw [sum_range_succ, ih]; simp only [sum_range_succ, sum_add_distrib]; rw [sum_congr rfl fun s _ => h s n]; ring
theorem gix_eq (d n : ℕ) (a b x y g : ℝ) : gix d n a b (fk d x - fk d y) g = gi d n a b (fk d x - fk d y) g 0 := by
  unfold gix; split_ifs with h; /-> h : d = 1 ∨ 2 < n  ⊢ gi d n a b (fk d x - fk d y) g 0 = gi d n a b (fk d x - fk d y) g 0 -/ rfl
  --> h : ¬(d = 1 ∨ 2 < n)  ⊢ gi0 n a b g = gi d n a b (fk d x - fk d y) g 0
  have e1 : twopi * (half / a) = Real.pi / a := by unfold twopi half; /-> ⊢ 2 * Real.pi * (1 / 2 / a) = Real.pi / a -/ ring
  have e2 : half / a = 1 / (a + a) := by rw [← two_mul, half]; /-> ⊢ 1 / 2 / a = 1 / (2 * a) -/ ring
  have d1 : ¬d = 1 := by omega
  have n2 : n < 3 := by omega
  simp only [gi0, e1]; simp only [gi, fk, d1, if_false, e2, sub_zero, zero_mul, mul_zero, add_zero, Real.cos_zero, Real.sin_zero]
  rw [show ∀ z : ℝ, z * half = z / 2 from fun z => mul_one_div _ _]
  interval_cases n <;> simp [mom]
theorem ppx_eq (d w n k l : ℕ) (a b g : ℝ) : (if w = 0 then ppx d 0 n k l a b g 0 else ppx d 1 n k l a b g (ppx d 0 n k l a b g 0)) = pp d w n k l a b g := by
  simp only [ppx, pp, pm, gw, gix_eq, if_true, one_ne_zero, if_false]
  refine ite_congr rfl (fun _ => rfl) fun _ => sum_congr rfl fun i _ => congrArg _ (ite_eq_right_iff.2 fun h => ?_)
  --> x✝¹ : ¬w = 0;  i : ℕ;  x✝ : i ∈ range (nun d);  h : nua d i = 0
  --> ⊢ gi d n (pa k + (a + pa l)) (fb d (pb d k) + (b + fb d (pb d l))) (fk d (pb d l) - fk d (pb d k)) (pg d k + (g + pg d l)) 0 = gi d n (nua d i + (pa k + (a + pa l))) (nub d i + (fb d (pb d k) + (b + fb d (pb d l)))) (fk d (pb d l) - fk d (pb d k)) (nug d i + (pg d k + (g + pg d l))) 0
  simp only [nub, nug, h, mul_zero, neg_zero, zero_mul, zero_add]
theorem e2_s2 (d : ℕ) (u h : ℝ) (k l m n : ℕ) : e2 d u h m n k l = e2 d u h k l m n := by
  simp only [e2]; rw [mul_comm (pa m + pa n + u) (pa k + pa l + u)]; exact congrArg _ (congrArg _ (congrArg₂ _ (congrArg₂ _ (by ring) rfl) (by ring)))
theorem e2_s1 (d : ℕ) (u h : ℝ) (k l m n : ℕ) (hh : d = 1 → h = 0) : e2 d u h l k n m = e2 d u h k l m n := by
  simp only [e2]; rw [add_comm (pa l), add_comm (pa n)]; refine congrArg _ (congrArg _ (congrArg₂ _ (congrArg₂ _ ?_ rfl) (by ring)))
  unfold sg; split_ifs with e; rw [hh e]; ring; /-> e : ¬d = 1  ⊢ 1 * ((1 * pb d l + pb d k + h) * ((pa m + pa n + u) * (1 * pb d l + pb d k + h) + 2 * u * (1 * pb d n + pb d m + h)) + (pa k + pa l + u) * (1 * pb d n + pb d m + h) * (1 * pb d n + pb d m + h)) = 1 * ((1 * pb d k + pb d l + h) * ((pa m + pa n + u) * (1 * pb d k + pb d l + h) + 2 * u * (1 * pb d m + pb d n + h)) + (pa k + pa l + u) * (1 * pb d m + pb d n + h) * (1 * pb d m + pb d n + h)) -/ ring
def CT (d a0 k0 a : ℕ) (f : ℕ → ℝ) : ℝ := ∑ i ∈ range (fl (a0 + a)), fc d (a0 + a) i * f (fo (a0 + a) + i - k0)
theorem CT_comm (d a0 k0 a b : ℕ) (f : ℕ → ℕ → ℝ) : CT d a0 k0 a (fun x => CT d a0 k0 b fun y => f x y) = CT d a0 k0 b fun y => CT d a0 k0 a fun x => f x y := by
  simp only [CT, mul_sum]; rw [sum_comm]; /-> ⊢ ∑ y ∈ range (fl (a0 + b)), ∑ x ∈ range (fl (a0 + a)), fc d (a0 + a) x * (fc d (a0 + b) y * f (fo (a0 + a) + x - k0) (fo (a0 + b) + y - k0)) = ∑ x ∈ range (fl (a0 + b)), ∑ i ∈ range (fl (a0 + a)), fc d (a0 + b) x * (fc d (a0 + a) i * f (fo (a0 + a) + i - k0) (fo (a0 + b) + x - k0)) -/ exact sum_congr rfl fun _ _ => sum_congr rfl fun _ _ => mul_left_comm ..
section
variable (C : ℕ → (ℕ → ℝ) → ℝ) (T : ℕ → ℕ → ℕ → ℕ → ℝ) (k l m n : ℕ)
def slow4 : ℝ := C k fun k => C l fun l => C m fun m => C n fun n => T k l m n
def f4a : ℝ := if l ≤ k ∧ m ≤ k ∧ n ≤ k then T k l m n else 0
def f40 : ℝ := if l ≤ k ∧ m ≤ k ∧ n ≤ k then f4a T k l m n else if k ≤ l ∧ n ≤ l ∧ m ≤ l then f4a T l k n m else if n ≤ m ∧ k ≤ m ∧ l ≤ m then f4a T m n k l else f4a T n m l k
def f4b : ℝ := if l ≤ k then C m fun m => if l ≤ k then C n fun n => f40 T k l m n else 0 else 0
def f42 : ℝ := if l ≤ k then f4b C T k l m n else f4b C T l k n m
def f4e : ℝ := if n ≤ m then C k fun k => if n ≤ m then C l fun l => f42 C T k l m n else 0 else 0
def fast4 : ℝ := if n ≤ m then f4e C T k l m n else f4e C T l k n m
end
theorem fast4_eq {C : ℕ → (ℕ → ℝ) → ℝ} {T : ℕ → ℕ → ℕ → ℕ → ℝ} (hc : ∀ a b (f : ℕ → ℕ → ℝ), C a (fun x => C b fun y => f x y) = C b fun y => C a fun x => f x y)
    (s1 : ∀ k l m n, T l k n m = T k l m n) (s2 : ∀ k l m n, T m n k l = T k l m n) (k l m n : ℕ) : fast4 C T k l m n = slow4 C T k l m n := by
  have e0 : ∀ k l m n, f40 T k l m n = T k l m n := fun k l m n => by
    --> ⊢ f40 T k l m n = T k l m n
    unfold f40; split_ifs with a b c
    --> a : l ≤ k ∧ m ≤ k ∧ n ≤ k  ⊢ f4a T k l m n = T k l m n
    exacts [if_pos a, (if_pos b).trans (s1 ..), (if_pos c).trans (s2 ..), (if_pos (by omega)).trans ((s1 ..).trans (s2 ..))]
  have sw : ∀ k l m n, (C n fun n => C m fun m => T l k n m) = C m fun m => C n fun n => T k l m n := fun k l m n => by
    --> ⊢ (C n fun n => C m fun m => T l k n m) = C m fun m => C n fun n => T k l m n
    rw [hc]; /-> ⊢ (C m fun y => C n fun x => T l k x y) = C m fun m => C n fun n => T k l m n -/ exact congrArg _ (funext fun _ => congrArg _ (funext fun _ => s1 ..))
  have e2 : ∀ k l m n, f42 C T k l m n = C m fun m => C n fun n => T k l m n := fun k l m n => by
    --> ⊢ f42 C T k l m n = C m fun m => C n fun n => T k l m n
    by_cases h : l ≤ k
    --> h : l ≤ k
    · simp only [f42, f4b, h, if_true, e0]
    --> h : ¬l ≤ k
    · simp only [f42, f4b, h, le_of_not_ge h, if_true, if_false, e0]; /-> ⊢ (C n fun m_1 => C m fun n => T l k m_1 n) = C m fun m => C n fun n => T k l m n -/ exact sw ..
  by_cases h : n ≤ m
  --> h : n ≤ m
  · simp only [fast4, f4e, h, if_true, e2, slow4]
  --> h : ¬n ≤ m
  · simp only [fast4, f4e, h, le_of_not_ge h, if_true, if_false, e2, slow4]
    --> ⊢ (C l fun k_1 => C k fun l => C n fun m_1 => C m fun n => T k_1 l m_1 n) = C k fun k => C l fun l => C m fun m => C n fun n => T k l m n
    rw [hc]; /-> ⊢ (C k fun y => C l fun x => C n fun m_1 => C m fun n => T x y m_1 n) = … -/ exact congrArg _ (funext fun _ => congrArg _ (funext fun _ => sw ..))
theorem fast4_sym {C : ℕ → (ℕ → ℝ) → ℝ} {T : ℕ → ℕ → ℕ → ℕ → ℝ} (hc : ∀ a b (f : ℕ → ℕ → ℝ), C a (fun x => C b fun y => f x y) = C b fun y => C a fun x => f x y)
    (s1 : ∀ k l m n, T l k n m = T k l m n) (s2 : ∀ k l m n, T m n k l = T k l m n) (k l m n : ℕ) : fast4 C T l k n m = fast4 C T k l m n := by
  rw [fast4_eq hc s1 s2, fast4_eq hc s1 s2, slow4, slow4, hc l k]
  --> ⊢ (C k fun y => C l fun x => C n fun m_1 => C m fun n => T x y m_1 n) = C k fun k => C l fun l => C m fun m => C n fun n => T k l m n
  refine congrArg _ (funext fun _ => congrArg _ (funext fun _ => ?_))
  --> ⊢ (C n fun m_1 => C m fun n => T x✝ x✝¹ m_1 n) = C m fun m => C n fun n => T x✝¹ x✝ m n
  rw [hc n m]; /-> ⊢ (C m fun y => C n fun x => T x✝ x✝¹ x y) = C m fun m => C n fun n => T x✝¹ x✝ m n -/ exact congrArg _ (funext fun _ => congrArg _ (funext fun _ => s1 ..))
def ubg (w : ℕ → ℕ → ℕ → ℕ → ℕ → ℝ) (I J : ℕ) : ℝ := ∑ K ∈ range um, ∑ L ∈ range um, udd I J K L *
  (w (uix I 0) (uix J 0) (uix K 0) (uix L 0) 0 * w (uix I 1) (uix J 1) (uix K 1) (uix L 1) 1 * w (uix I 2) (uix J 2) (uix K 2) (uix L 2) 2)
theorem ub_tri (w : ℕ → ℕ → ℕ → ℕ → ℕ → ℝ) (h : ∀ k l m n d, w l k n m d = w k l m n d) :
    ∑ I ∈ range um, (2 * ∑ J ∈ range I, ubg w I J + ubg w I I) = ∑ I ∈ range um, ∑ J ∈ range um, ubg w I J := by
  refine tri (ubg w) (fun I J => ?_) _
  --> I J : ℕ  ⊢ ubg w I J = ubg w J I
  have a : ∀ I J, udt I J = udt J I := fun I J => sum_congr rfl fun _ _ => mul_comm _ _
  have b : ∀ s I J, uds s I J = uds s J I := fun s I J => sum_congr rfl fun _ _ => congrArg _ (mul_comm _ _)
  unfold ubg; rw [sum_comm]; refine sum_congr rfl fun K _ => sum_congr rfl fun L _ => ?_
  --> K : ℕ;  x✝¹ : K ∈ range um;  L : ℕ;  x✝ : L ∈ range um
  --> ⊢ udd I J L K * (w (uix I 0) (uix J 0) (uix L 0) (uix K 0) 0 * w (uix I 1) (uix J 1) (uix L 1) (uix K 1) 1 * w (uix I 2) (uix J 2) (uix L 2) (uix K 2) 2) = udd J I K L * (w (uix J 0) (uix I 0) (uix K 0) (uix L 0) 0 * w (uix J 1) (uix I 1) (uix K 1) (uix L 1) 1 * w (uix J 2) (uix I 2) (uix K 2) (uix L 2) 2)
  rw [h (uix I 0) (uix J 0) _ _ 0, h (uix I 1) (uix J 1) _ _ 1, h (uix I 2) (uix J 2) _ _ 2, udd, udd, a J I, a L K]; /-> ⊢ (udt I J * udt K L - uds 0 I K * uds 0 J L - uds 1 I K * uds 1 J L) * … = (udt I J * udt K L - uds 0 J L * uds 0 I K - uds 1 J L * uds 1 I K) * (w (uix I 0) (uix J 0) (uix L 0) (uix K 0) 0 * w (uix I 1) (uix J 1) (uix L 1) (uix K 1) 1 * w (uix I 2) (uix J 2) (uix L 2) (uix K 2) 2) -/ ring
theorem lvl_lt (x : ℝ) (h : 0 < lvl x) : x * 10 ^ lvl x ≤ 1100000009 := by
  obtain ⟨L, e⟩ : ∃ L : ℕ, lvl x = if x * ((10 : ℕ) : ℝ) ^ L < 1100000009 then L else 0 := ⟨_, rfl⟩
  split_ifs at e with c
  --> c : x * ↑10 ^ L < 1100000009;  e : lvl x = L
  · rw [e]; /-> ⊢ x * 10 ^ L ≤ 1100000009 -/ exact_mod_cast c.le
  --> c : ¬x * ↑10 ^ L < 1100000009;  e : lvl x = 0
  · omega
theorem chunkle (n : ℕ) (f g : ℕ → ℝ) : (if (∑ t ∈ range n, if f t = 0 then (0 : ℕ) else 1) = 0 then 0 else
    (∑ c ∈ range (n / 8 + 1), if 0 < lvl (∑ j ∈ range (min 8 (n - c * 8)), |f (c * 8 + j)|) ∧ 0 < lvl (∑ j ∈ range (min 8 (n - c * 8)), |g (c * 8 + j)|) ∧
      24 ≤ lvl (∑ j ∈ range (min 8 (n - c * 8)), |f (c * 8 + j)|) + lvl (∑ j ∈ range (min 8 (n - c * 8)), |g (c * 8 + j)|) then 0
      else ∑ j ∈ range (min 8 (n - c * 8)), f (c * 8 + j) * g (c * 8 + j)) - ((n / 8 + 1 : ℕ) : ℝ) * lveps) ≤ ∑ t ∈ range n, f t * g t := by
  split_ifs with z
  --> z : (∑ t ∈ range n, if f t = 0 then 0 else 1) = 0  ⊢ 0 ≤ ∑ t ∈ range n, f t * g t
  · refine (sum_eq_zero fun t ht => mul_eq_zero_of_left ?_ _).ge
    --> t : ℕ;  ht : t ∈ range n  ⊢ f t = 0
    simpa using sum_eq_zero_iff.1 z t ht
  --> z : ¬(∑ t ∈ range n, if f t = 0 then 0 else 1) = 0  ⊢ … ≤ ∑ t ∈ range n, f t * g t
  have e : ∀ m, ∑ c ∈ range m, ∑ j ∈ range (min 8 (n - c * 8)), f (c * 8 + j) * g (c * 8 + j) = ∑ k ∈ range (min n (m * 8)), f k * g k := fun m => by
    --> m : ℕ  ⊢ ∑ c ∈ range m, … = ∑ k ∈ range (min n (m * 8)), f k * g k
    induction m with
    --> ⊢ ∑ c ∈ range 0, … = ∑ k ∈ range (min n (0 * 8)), f k * g k
    | zero => simp
    | succ m ih =>
      --> ih : ∑ c ∈ range m, ∑ j ∈ range (min 8 (n - c * 8)), f (c * 8 + j) * g (c * 8 + j) = ∑ k ∈ range (min n (m * 8)), f k * g k
      --> ⊢ ∑ c ∈ range (m + 1), … = ∑ k ∈ range (min n ((m + 1) * 8)), f k * g k
      rw [sum_range_succ, ih, show min n ((m + 1) * 8) = min n (m * 8) + min 8 (n - m * 8) by omega, sum_range_add]
      --> ⊢ ∑ k ∈ range (min n (m * 8)), f k * g k + ∑ j ∈ range (min 8 (n - m * 8)), f (m * 8 + j) * g (m * 8 + j) = ∑ x ∈ range (min n (m * 8)), f x * g x + ∑ x ∈ range (min 8 (n - m * 8)), f (min n (m * 8) + x) * g (min n (m * 8) + x)
      exact congrArg _ (sum_congr rfl fun j hj => congrArg (fun k => f k * g k) (by have := mem_range.1 hj; omega))
  replace e := e (n / 8 + 1)
  --> e : ∑ c ∈ range (n / 8 + 1), … = ∑ k ∈ range (min n ((n / 8 + 1) * 8)), f k * g k
  rw [show min n ((n / 8 + 1) * 8) = n by omega] at e
  --> e : … = ∑ k ∈ range n, f k * g k
  rw [← e, show ((n / 8 + 1 : ℕ) : ℝ) * lveps = ∑ _c ∈ range (n / 8 + 1), lveps by rw [sum_const, card_range, nsmul_eq_mul], ← sum_sub_distrib]
  --> ⊢ ∑ x ∈ range (n / 8 + 1), ((if 0 < lvl (∑ j ∈ range (min 8 (n - x * 8)), |f (x * 8 + j)|) ∧ 0 < lvl (∑ j ∈ range (min 8 (n - x * 8)), |g (x * 8 + j)|) ∧ 24 ≤ lvl (∑ j ∈ range (min 8 (n - x * 8)), |f (x * 8 + j)|) + lvl (∑ j ∈ range (min 8 (n - x * 8)), |g (x * 8 + j)|) then 0 else ∑ j ∈ range (min 8 (n - x * 8)), f (x * 8 + j) * g (x * 8 + j)) - lveps) ≤ ∑ c ∈ range (n / 8 + 1), …
  refine sum_le_sum fun c _ => ?_
  --> c : ℕ;  x✝ : c ∈ range (n / 8 + 1)
  --> ⊢ (if 0 < lvl (∑ j ∈ range (min 8 (n - c * 8)), |f (c * 8 + j)|) ∧ 0 < lvl (∑ j ∈ range (min 8 (n - c * 8)), |g (c * 8 + j)|) ∧ 24 ≤ lvl (∑ j ∈ range (min 8 (n - c * 8)), |f (c * 8 + j)|) + lvl (∑ j ∈ range (min 8 (n - c * 8)), |g (c * 8 + j)|) then 0 else …) - lveps ≤ ∑ j ∈ range (min 8 (n - c * 8)), f (c * 8 + j) * g (c * 8 + j)
  generalize range (min 8 (n - c * 8)) = s
  --> s : Finset ℕ
  --> ⊢ (if 0 < lvl (∑ j ∈ s, |f (c * 8 + j)|) ∧ 0 < lvl (∑ j ∈ s, |g (c * 8 + j)|) ∧ 24 ≤ lvl (∑ j ∈ s, |f (c * 8 + j)|) + lvl (∑ j ∈ s, |g (c * 8 + j)|) then 0 else ∑ j ∈ s, f (c * 8 + j) * g (c * 8 + j)) - lveps ≤ ∑ j ∈ s, f (c * 8 + j) * g (c * 8 + j)
  have l0 : lveps = 13 / 10000000 := by unfold lveps; /-> ⊢ 13e-7 = 13 / 10000000 -/ norm_num
  split_ifs with h; swap; /-> h : ¬(0 < lvl (∑ j ∈ s, |f (c * 8 + j)|) ∧ 0 < lvl (∑ j ∈ s, |g (c * 8 + j)|) ∧ 24 ≤ lvl (∑ j ∈ s, |f (c * 8 + j)|) + lvl (∑ j ∈ s, |g (c * 8 + j)|))  ⊢ ∑ j ∈ s, f (c * 8 + j) * g (c * 8 + j) - lveps ≤ ∑ j ∈ s, f (c * 8 + j) * g (c * 8 + j) -/ linarith only [l0]
  --> h : 0 < lvl (∑ j ∈ s, |f (c * 8 + j)|) ∧ 0 < lvl (∑ j ∈ s, |g (c * 8 + j)|) ∧ 24 ≤ lvl (∑ j ∈ s, |f (c * 8 + j)|) + lvl (∑ j ∈ s, |g (c * 8 + j)|)
  --> ⊢ 0 - lveps ≤ ∑ j ∈ s, f (c * 8 + j) * g (c * 8 + j)
  have f0 : 0 ≤ ∑ j ∈ s, |f (c * 8 + j)| := by positivity
  have g0 : 0 ≤ ∑ j ∈ s, |g (c * 8 + j)| := by positivity
  have b : -∑ j ∈ s, f (c * 8 + j) * g (c * 8 + j) ≤ (∑ j ∈ s, |f (c * 8 + j)|) * ∑ j ∈ s, |g (c * 8 + j)| := by
    rw [sum_mul, ← sum_neg_distrib]
    --> ⊢ ∑ x ∈ s, -(f (c * 8 + x) * g (c * 8 + x)) ≤ ∑ i ∈ s, |f (c * 8 + i)| * ∑ j ∈ s, |g (c * 8 + j)|
    exact sum_le_sum fun j hj => (neg_le_abs _).trans ((abs_mul _ _).le.trans (mul_le_mul_of_nonneg_left (single_le_sum (f := fun j => |g (c * 8 + j)|) (fun _ _ => abs_nonneg _) hj) (abs_nonneg _)))
  generalize ∑ j ∈ s, |f (c * 8 + j)| = x at h f0 b
  --> x : ℝ
  --> h : 0 < lvl x ∧ 0 < lvl (∑ j ∈ s, |g (c * 8 + j)|) ∧ 24 ≤ lvl x + lvl (∑ j ∈ s, |g (c * 8 + j)|)
  --> f0 : 0 ≤ x;  b : -∑ j ∈ s, f (c * 8 + j) * g (c * 8 + j) ≤ x * ∑ j ∈ s, |g (c * 8 + j)|
  generalize ∑ j ∈ s, |g (c * 8 + j)| = y at h g0 b
  --> y : ℝ;  h : 0 < lvl x ∧ 0 < lvl y ∧ 24 ≤ lvl x + lvl y;  g0 : 0 ≤ y
  --> b : -∑ j ∈ s, f (c * 8 + j) * g (c * 8 + j) ≤ x * y
  have p := mul_le_mul (lvl_lt x h.1) (lvl_lt y h.2.1) (by positivity) (by norm_num)
  --> p : x * 10 ^ lvl x * (y * 10 ^ lvl y) ≤ 1100000009 * 1100000009
  have q := mul_le_mul_of_nonneg_left (pow_le_pow_right₀ (by norm_num : (1 : ℝ) ≤ 10) h.2.2) (mul_nonneg f0 g0)
  --> q : x * y * 10 ^ 24 ≤ x * y * 10 ^ (lvl x + lvl y)
  rw [mul_mul_mul_comm, ← pow_add] at p
  --> p : x * y * 10 ^ (lvl x + lvl y) ≤ 1100000009 * 1100000009
  have r := q.trans p
  --> r : x * y * 10 ^ 24 ≤ 1100000009 * 1100000009
  norm_num at r; /-> r : x * y * 1000000000000000000000000 ≤ 1210000019800000081 -/ linarith only [r, b, l0]

-- Left out here: 10 repetitive declarations (F_pos, F_nu, F_ix, …, F_gd).
theorem uel_fe [Fact Facts] : @uelF = @uel := by
  unfold uelF uel
  --> ⊢ ∑ s ∈ range 3, ∑ t ∈ range 6, rc 9 (s * 6 + t) * ueeF (s * 6 + t) = ∑ s ∈ range 3, ∑ t ∈ range 6, rc 9 (s * 6 + t) * uee (s * 6 + t)
  rewrite [uee_fe]
  --> ⊢ … = ∑ s ∈ range 3, ∑ t ∈ range 6, rc 9 (s * 6 + t) * uee (s * 6 + t)
  rfl

-- Left out here: 19 repetitive declarations (F_ub, ychk_fe, F_cf, …, F_gx).
theorem yl0_fe [Fact Facts] : @yl0F = @yl0 := by
  unfold yl0F yl0
  --> ⊢ (fun m n t => yl0a m t * yl0b n t) = fun m n t => sl 0 1 (ua (mu (tm t 1) 0)) (uz (mu (tm t 1) 0)) m * sl 0 2 (ua (mu (tm t 2) 0)) (uz (mu (tm t 2) 0)) n
  rfl
theorem yu0_fe [Fact Facts] : @yu0F = @yu0 := by
  unfold yu0F yu0
  --> ⊢ (fun m n t => yu0a m t * yu0b n t) = fun m n t => sh 0 1 (ua (mu (tm t 1) 0)) (uz (mu (tm t 1) 0)) m * sh 0 2 (ua (mu (tm t 2) 0)) (uz (mu (tm t 2) 0)) n
  rfl
theorem low0_le [Fact Facts] (k m n : ℕ) : low0F k m n ≤ low0 k m n := by
  unfold low0F lvyu0 lvyl0 low0
  rewrite [yl0_fe, yu0_fe]
  rw [sum_add_distrib]; exact add_le_add (chunkle _ (xp0 k) (yl0 m n)) (chunkle _ (xm0 k) (yu0 m n))

-- Left out here: 11 repetitive declarations (F_sep0, yl1_fe, yu1_fe, …, yu3_fe).
theorem low3_fe [Fact Facts] : @low3F = @low3 := by
  unfold low3F low3
  --> ⊢ (fun k m n => ∑ t ∈ range 3, (xp3 k t * yl3F m n t + xm3 k t * yu3F m n t)) = fun k m n => ∑ t ∈ range 3, (xp3 k t * yl3 m n t + xm3 k t * yu3 m n t)
  rewrite [yl3_fe, yu3_fe]
  --> ⊢ (fun k m n => …) = fun k m n => ∑ t ∈ range 3, (xp3 k t * yl3 m n t + xm3 k t * yu3 m n t)
  rfl

-- Left out here: 22 repetitive declarations (F_sep3, yl4_fe, yu4_fe, …, F_p2).
theorem qq0_fe [Fact Facts] : @qq0F = @qq0 := by
  unfold qq0F qq0
  --> ⊢ (fun k l u w n => if w = 0 then qqa k l u n else qqb k l u n) = fun k l u w n => pp (ud u) w n k l (ua u) (ub u) (ug u)
  funext k l u w n; /-> k l u w n : ℕ  ⊢ (if w = 0 then qqa k l u n else qqb k l u n) = pp (ud u) w n k l (ua u) (ub u) (ug u) -/ exact ppx_eq ..
theorem qq1_fe [Fact Facts] : @qq1F = @qq1 := by
  unfold qq1F qq1
  --> ⊢ (fun k l m v w => ∑ n ∈ range 3, vs (md m) v k n * ∑ i ∈ range (ml m), mc m i * qq0F k l (mu m i) w n) = fun k l m v w => ∑ n ∈ range 3, vs (md m) v k n * ∑ i ∈ range (ml m), mc m i * qq0 k l (mu m i) w n
  rewrite [qq0_fe]
  --> ⊢ (fun k l m v w => …) = fun k l m v w => ∑ n ∈ range 3, vs (md m) v k n * ∑ i ∈ range (ml m), mc m i * qq0 k l (mu m i) w n
  rfl
theorem qq2_fe [Fact Facts] : @qq2F = @qq2 := by
  unfold qq2F qq2
  rewrite [qq1_fe]
  rfl
theorem qq3_fe [Fact Facts] : @qq3F = @qq3 := by
  unfold qq3F qq3
  rewrite [qq2_fe]
  rfl
theorem sf_fe [Fact Facts] : @sfF = @sf := by
  unfold sfF sf
  --> ⊢ (fun I J => ∏ d ∈ range 3, qq3F (ix I d) (ix J d) (tm nv d) 0 0) = fun I J => ∏ d ∈ range 3, qq3 (ix I d) (ix J d) (tm nv d) 0 0
  rewrite [qq3_fe]
  --> ⊢ (fun I J => …) = fun I J => ∏ d ∈ range 3, qq3 (ix I d) (ix J d) (tm nv d) 0 0
  rfl
theorem _root_.F_pm0 [F : Fact Facts] : (((Numerics.«n20») ≤ (2000 : ℕ)) ∧ (((Numerics.«n20») = ((Numerics.«cn0») * (2 : ℕ))) ∧ (∀ «k» : ℕ, «k» < (Numerics.«n20») → (((Numerics.«pos0» «k») < (Numerics.«n20»)) ∧ (((Numerics.«inv0» «k») < (Numerics.«n20»)) ∧ (((Numerics.«inv0» (Numerics.«pos0» «k»)) = «k») ∧ ((Numerics.«pos0» (Numerics.«inv0» «k»)) = «k»))))))) := F.out.2.2.2.2.2.2.2.2.2.2.2.2.2.2.2.2.2.2.2.2.2.2.2.2.2.2.2.2.2.2.2.2.2.2.2.2.2.2.2.2.1
theorem _root_.F_cp0 [F : Fact Facts] : (∀ «I» : ℕ, «I» < (Numerics.«cnc» (0 : ℕ)) → (((Numerics.«cp0» «I») < ((Numerics.«mm0») + (Numerics.«mm1»))) ∧ (∀ «d» : ℕ, «d» < (3 : ℕ) → ((Numerics.«ix» (Numerics.«cp0» «I») «d») = ((Numerics.«ca0» (0 : ℕ)) + (Numerics.«cix» (0 : ℕ) «I» «d»)))))) := F.out.2.2.2.2.2.2.2.2.2.2.2.2.2.2.2.2.2.2.2.2.2.2.2.2.2.2.2.2.2.2.2.2.2.2.2.2.2.2.2.2.2.1
theorem es0_fe [Fact Facts] : @es0F = @es0 := by
  unfold es0F es0
  --> ⊢ (fun m I => ∑ cc ∈ range ((mm0 + mm1) / 8 + 1), if nza0 m cc = 0 then 0 else ∑ jj ∈ range (min 8 (mm0 + mm1 - cc * 8)), eb0 m (cc * 8 + jj) * sfF I (cc * 8 + jj)) = fun m I => ∑ J ∈ range (mm0 + mm1), eb0 m J * sf I J
  rewrite [sf_fe]
  --> ⊢ (fun m I => ∑ cc ∈ range ((mm0 + mm1) / 8 + 1), if nza0 m cc = 0 then 0 else ∑ jj ∈ range (min 8 (mm0 + mm1 - cc * 8)), eb0 m (cc * 8 + jj) * sf I (cc * 8 + jj)) = …
  funext m I; /-> m I : ℕ  ⊢ (∑ cc ∈ range ((mm0 + mm1) / 8 + 1), …) = … -/ exact chunk _ (eb0 m) (fun t => eb0 m t * sf I t) (fun _ h => by simp only [h, zero_mul, ite_self])
theorem eg0_fe [Fact Facts] : @eg0F = @eg0 := by
  unfold eg0F eg0
  --> ⊢ (fun k l => ∑ I ∈ range (mm0 + mm1), eb0 k I * es0F l I) = fun k l => ∑ I ∈ range (mm0 + mm1), eb0 k I * es0 l I
  rewrite [es0_fe]
  --> ⊢ (fun k l => …) = fun k l => ∑ I ∈ range (mm0 + mm1), eb0 k I * es0 l I
  rfl
theorem _root_.F_dil0 [F : Fact Facts] : (Numerics.psd (Numerics.«n20») fun «k» «l» : ℕ => (((∑ «m» ∈ Finset.range (Numerics.«n20»), ((Numerics.«ws0» «k» «m») * (Numerics.«ws0» «l» «m»))) - (Numerics.«dl» (Numerics.«sp0» «k») (Numerics.«sp0» «l») (Numerics.«eg0» (Numerics.«mo0» «k») (Numerics.«mo0» «l»)))) - (Numerics.«dl» «k» «l» (0.0000000000001 : ℝ)))) := …  -- left out, as it's much like another proof
theorem gb0_fe [Fact Facts] : @gb0F = @gb0 := by
  unfold gb0F gb0
  --> ⊢ (fun n q m => ∑ cc ∈ range (cnc 0 / 8 + 1), if nzb0 m cc = 0 then 0 else ∑ jj ∈ range (min 8 (cnc 0 - cc * 8)), wt0 m (cc * 8 + jj) * ga0 q n (cc * 8 + jj)) = fun n q m => ∑ I ∈ range (cnc 0), wt0 m I * ga0 q n I
  funext n q m; /-> n q m : ℕ  ⊢ (∑ cc ∈ range (cnc 0 / 8 + 1), …) = … -/ exact chunk _ (wt0 m) (fun t => wt0 m t * ga0 q n t) (fun _ h => by simp only [h, zero_mul, ite_self])
theorem gm0_fe [Fact Facts] : @gm0F = @gm0 := by
  unfold gm0F gm0
  --> ⊢ (fun m n i j => ∑ t ∈ range (qn0 i j), qc0 i j t * gb0F n (ql0 i j t) m) = fun m n i j => ∑ t ∈ range (qn0 i j), qc0 i j t * gb0 n (ql0 i j t) m
  rewrite [gb0_fe]
  --> ⊢ (fun m n i j => …) = fun m n i j => ∑ t ∈ range (qn0 i j), qc0 i j t * gb0 n (ql0 i j t) m
  rfl
theorem _root_.F_ql0 [F : Fact Facts] : (∀ «i» : ℕ, «i» < (Numerics.«hn0») → (∀ «j» : ℕ, «j» < (Numerics.«hn0») → (∀ «t» : ℕ, «t» < (Numerics.«qn0» (Numerics.«mo0» «i») (Numerics.«mo0» «j»)) → ((Numerics.«ql0» (Numerics.«mo0» «i») (Numerics.«mo0» «j») «t») < (Numerics.«cnq» (0 : ℕ)))))) := F.out.2.2.2.2.2.2.2.2.2.2.2.2.2.2.2.2.2.2.2.2.2.2.2.2.2.2.2.2.2.2.2.2.2.2.2.2.2.2.2.2.2.2.2.1
theorem az0_fe [Fact Facts] : @az0F = @az0 := by
  unfold az0F az0
  --> ⊢ (fun k l i j => if sp0 k = sp0 i ∧ sp0 l = sp0 j then if k < hn0 ∧ l < hn0 then gm0F (mo0 k) (mo0 l) (mo0 i) (mo0 j) - ym0 (mo0 k) (mo0 l) (mo0 i) (mo0 j) / 2 else gm0F (mo0 k) (mo0 l) (mo0 i) (mo0 j) else 0) = fun k l i j => if sp0 k = sp0 i ∧ sp0 l = sp0 j then if k < hn0 ∧ l < hn0 then gm0 (mo0 k) (mo0 l) (mo0 i) (mo0 j) - ym0 (mo0 k) (mo0 l) (mo0 i) (mo0 j) / 2 else gm0 (mo0 k) (mo0 l) (mo0 i) (mo0 j) else 0
  rewrite [gm0_fe]
  --> ⊢ (fun k l i j => …) = fun k l i j => if sp0 k = sp0 i ∧ sp0 l = sp0 j then if k < hn0 ∧ l < hn0 then gm0 (mo0 k) (mo0 l) (mo0 i) (mo0 j) - ym0 (mo0 k) (mo0 l) (mo0 i) (mo0 j) / 2 else gm0 (mo0 k) (mo0 l) (mo0 i) (mo0 j) else 0
  rfl
theorem aa0_fe [Fact Facts] : @aa0F = @aa0 := by
  unfold aa0F aa0
  rewrite [az0_fe]
  rfl
theorem _root_.F_ch0 [F : Fact Facts] : (∀ «k» : ℕ, «k» < (Numerics.«n20») → (∀ «l» : ℕ, «l» < (Numerics.«n20») → (∀ «i» : ℕ, «i» < (Numerics.«hn0») → (∀ «j» : ℕ, «j» < (Numerics.«hn0») → (((Numerics.«ch0» «k») = (Numerics.«ck0» «l» «i» «j»)) ∨ ((Numerics.«aa0» «k» «l» «i» «j») = (0 : ℝ))))))) := …  -- left out, as it's much like another proof
theorem _root_.F_pw0 [F : Fact Facts] : (∀ «i» : ℕ, «i» < (Numerics.«n20») → (((0 : ℝ) < (Numerics.«pw0» «i»)) ∧ (((0 : ℝ) < (Numerics.«pe0» «i»)) ∧ ((0 : ℝ) < (Numerics.«pv0» «i»))))) := …  -- left out, as it's much like another proof
theorem _root_.F_pv0 [F : Fact Facts] : (∀ «i» : ℕ, «i» < (Numerics.«hn0») → (∀ «j» : ℕ, «j» < (Numerics.«hn0») → (((0 : ℝ) ≤ (Numerics.«ps0» «i» «j»)) ∧ (∀ «p» : ℕ, «p» < (Numerics.«pn0») → ((0 : ℝ) < (Numerics.«pu0» «i» «j» «p»)))))) := …  -- left out, as it's much like another proof
theorem va0_fe [Fact Facts] : @va0F = @va0 := by
  unfold va0F va0
  rewrite [aa0_fe]
  rfl
theorem ma0_fe [Fact Facts] : @ma0F = @ma0 := by
  unfold ma0F ma0
  rewrite [va0_fe]
  rfl
theorem mb0_fe [Fact Facts] : @mb0F = @mb0 := by
  unfold mb0F mb0
  rewrite [va0_fe]
  funext k n i j; split_ifs with h; swap; /-> k n i j : ℕ;  h : ¬(k < hn0 ∧ n < hn0 ∧ i < hn0 ∧ j < hn0 ∧ (∑ m ∈ range hn0, if ck0 m k n = ck0 m i j ∨ ck0 j m k = ck0 n m i then 1 else 0) = 0)  ⊢ ∑ p ∈ range pn0, (∑ m ∈ range hn0, va0 m k n p * va0 m i j p - 4 * ∑ m ∈ range hn0, va0 j m k p * va0 n m i p) / pv0 (hn0 + p) = ∑ p ∈ range pn0, (∑ m ∈ range hn0, va0 m k n p * va0 m i j p - 4 * ∑ m ∈ range hn0, va0 j m k p * va0 n m i p) / pv0 (hn0 + p) -/ rfl
  --> k n i j : ℕ
  --> h : k < hn0 ∧ n < hn0 ∧ i < hn0 ∧ j < hn0 ∧ (∑ m ∈ range hn0, if ck0 m k n = ck0 m i j ∨ ck0 j m k = ck0 n m i then 1 else 0) = 0
  --> ⊢ 0 = ∑ p ∈ range pn0, (∑ m ∈ range hn0, va0 m k n p * va0 m i j p - 4 * ∑ m ∈ range hn0, va0 j m k p * va0 n m i p) / pv0 (hn0 + p)
  obtain ⟨hk, hn, hi, hj, h⟩ := h
  --> hk : k < hn0;  hn : n < hn0;  hi : i < hn0;  hj : j < hn0
  --> h : (∑ m ∈ range hn0, if ck0 m k n = ck0 m i j ∨ ck0 j m k = ck0 n m i then 1 else 0) = 0
  refine (sum_eq_zero fun p hp => ?_).symm
  --> p : ℕ;  hp : p ∈ range pn0
  --> ⊢ (∑ m ∈ range hn0, va0 m k n p * va0 m i j p - 4 * ∑ m ∈ range hn0, va0 j m k p * va0 n m i p) / pv0 (hn0 + p) = 0
  have ch := F_ch0 (hn0 + p) (Nat.add_lt_add_left (mem_range.1 hp) _)
  --> ch : ∀ l < n20, ∀ i < hn0, ∀ j < hn0, ch0 (hn0 + p) = ck0 l i j ∨ aa0 (hn0 + p) l i j = 0
  have z : ∀ a < hn0, ∀ b < hn0, ∀ c < hn0, ∀ d < hn0, ∀ e < hn0, ∀ f < hn0, ck0 a b c ≠ ck0 d e f → va0 a b c p * va0 d e f p = 0 := fun a ha b hb c hc d hd e he f hf ne => by
    --> a : ℕ;  ha : a < hn0;  b : ℕ;  hb : b < hn0;  c : ℕ;  hc : c < hn0;  d : ℕ;  hd : d < hn0;  e : ℕ
    --> he : e < hn0;  f : ℕ;  hf : f < hn0;  ne : ck0 a b c ≠ ck0 d e f  ⊢ va0 a b c p * va0 d e f p = 0
    rcases ch a (Nat.lt_add_right _ ha) b hb c hc with x | x
    --> x : ch0 (hn0 + p) = ck0 a b c
    · exact mul_eq_zero_of_right _ ((ch d (Nat.lt_add_right _ hd) e he f hf).resolve_left fun y => ne (x.symm.trans y))
    --> x : aa0 (hn0 + p) a b c = 0
    · exact mul_eq_zero_of_left x _
  have h : ∀ m < hn0, ¬(ck0 m k n = ck0 m i j ∨ ck0 j m k = ck0 n m i) := fun m hm e => one_ne_zero ((if_pos e).symm.trans (sum_eq_zero_iff.1 h m (mem_range.2 hm)))
  rw [sum_eq_zero (s := range hn0) fun m a => have a := mem_range.1 a; z m a k hk n hn m a i hi j hj fun e => h m a (.inl e),
    sum_eq_zero (s := range hn0) fun m a => have a := mem_range.1 a; z j hj m a k hk n hn m a i hi fun e => h m a (.inr e)]; /-> ⊢ (0 - 4 * 0) / pv0 (hn0 + p) = 0 -/ simp
theorem _root_.F_hh0 [F : Fact Facts] : (Numerics.psd ((Numerics.«hn0») * (Numerics.«hn0»)) fun «m» «n» : ℕ => ((((Numerics.«aa0» («m» / (Numerics.«hn0»)) («m» % (Numerics.«hn0»)) («n» / (Numerics.«hn0»)) («n» % (Numerics.«hn0»))) - (Numerics.«mb0» («m» / (Numerics.«hn0»)) («m» % (Numerics.«hn0»)) … (the rest restates the numerics in Lean)
theorem ka0_fe [Fact Facts] : @ka0F = @ka0 := by
  unfold ka0F ka0
  rewrite [aa0_fe]
  rfl
theorem kk0_fe [Fact Facts] : @kk0F = @kk0 := by
  unfold kk0F kk0
  rewrite [aa0_fe]
  rfl
theorem ee0_fe [Fact Facts] : @ee0F = @ee0 := by
  unfold ee0F ee0
  rewrite [aa0_fe]
  rfl
theorem eta0_fe [Fact Facts] : @eta0F = @eta0 := by
  unfold eta0F eta0
  rewrite [kk0_fe]
  rfl
theorem zz0_fe [Fact Facts] : @zz0F = @zz0 := by
  unfold zz0F zz0
  rewrite [aa0_fe, ma0_fe, ka0_fe, kk0_fe, eta0_fe]
  rfl
theorem _root_.F_z0 [F : Fact Facts] : (Numerics.psd (Numerics.«n20») fun «m» «n» : ℕ => ((Numerics.«zz0» «m» «n») - (∑ «k» ∈ Finset.range (Numerics.«n20»), ((Numerics.«ws0» «k» «m») * (Numerics.«zw0» «n» «k»))))) := …  -- left out, as it's much like another proof
theorem ze0_fe [Fact Facts] : @ze0F = @ze0 := by
  unfold ze0F ze0
  --> ⊢ (fun J k => ∑ cc ∈ range (n20 / 8 + 1), if nzc0 J cc = 0 then 0 else ∑ jj ∈ range (min 8 (n20 - cc * 8)), ex0 J (cc * 8 + jj) * zs0 k (cc * 8 + jj)) = fun J k => ∑ l ∈ range n20, ex0 J l * zs0 k l
  funext J k; /-> J k : ℕ  ⊢ (∑ cc ∈ range (n20 / 8 + 1), …) = ∑ l ∈ range n20, ex0 J l * zs0 k l -/ exact chunk _ (ex0 J) (fun t => ex0 J t * zs0 k t) (fun _ h => by simp only [h, zero_mul, ite_self])
theorem zb0_fe [Fact Facts] : @zb0F = @zb0 := by
  unfold zb0F zb0
  --> ⊢ (fun s I J => ∑ cc ∈ range (n20 / 8 + 1), if nzc0 I cc = 0 then 0 else ∑ jj ∈ range (min 8 (n20 - cc * 8)), if sp0 (cc * 8 + jj) = s then ex0 I (cc * 8 + jj) * ze0F J (cc * 8 + jj) else 0) = fun s I J => ∑ k ∈ range n20, if sp0 k = s then ex0 I k * ze0 J k else 0
  rewrite [ze0_fe]
  --> ⊢ (fun s I J => ∑ cc ∈ range (n20 / 8 + 1), if nzc0 I cc = 0 then 0 else ∑ jj ∈ range (min 8 (n20 - cc * 8)), if sp0 (cc * 8 + jj) = s then ex0 I (cc * 8 + jj) * ze0 J (cc * 8 + jj) else 0) = …
  funext s I J; /-> s I J : ℕ  ⊢ (∑ cc ∈ range (n20 / 8 + 1), …) = … -/ exact chunk _ (ex0 I) (fun t => if sp0 t = s then ex0 I t * ze0 J t else 0) (fun _ h => by simp only [h, zero_mul, ite_self])
theorem cc0_fe [Fact Facts] : @cc0F = @cc0 := by
  unfold cc0F cc0
  rewrite [aa0_fe, ma0_fe, ee0_fe, eta0_fe]
  rfl

-- Left out here: 52 repetitive declarations (F_pm1, F_cp1, es1_fe, …, cc2_fe).
theorem zr_fe [Fact Facts] : @zrF = @zr := by
  unfold zrF zr
  --> ⊢ (fun s I J => zb0F s I J + zb1F s I J + zb2F s I J + ∑ k ∈ range (nw s), wv s k I * wv s k J) = fun s I J => zb0 s I J + zb1 s I J + zb2 s I J + ∑ k ∈ range (nw s), wv s k I * wv s k J
  rewrite [zb0_fe, zb1_fe, zb2_fe]
  --> ⊢ (fun s I J => …) = fun s I J => zb0 s I J + zb1 s I J + zb2 s I J + ∑ k ∈ range (nw s), wv s k I * wv s k J
  rfl
theorem zt_fe [Fact Facts] : @ztF = @zt := by
  unfold ztF zt
  rewrite [zr_fe]
  rfl
theorem xs_fe [Fact Facts] : @xsF = @xs := by
  unfold xsF xs
  rewrite [sf_fe]
  rfl
theorem _root_.F_xv [F : Fact Facts] : (Numerics.psd (Numerics.«nxv») fun «k» «l» : ℕ => ((Numerics.«dl» «k» «l» (1 : ℝ)) - (∑ «I» ∈ Finset.range ((Numerics.«mm0») + (Numerics.«mm1»)), ((Numerics.«xv» «k» «I») * (Numerics.«xs» «l» «I»))))) := …  -- left out, as it's much like another proof
theorem _root_.F_zt [F : Fact Facts] : (∀ «I» : ℕ, «I» < (Numerics.«mm0») → (∀ «J» : ℕ, «J» < (Numerics.«mm1») → (∀ «s» : ℕ, «s» < (2 : ℕ) → (((Numerics.«zt» «s» «I» ((Numerics.«mm0») + «J»)) = (0 : ℝ)) ∧ ((Numerics.«zt» «s» ((Numerics.«mm0») + «J») «I») = (0 : ℝ)))))) := …  -- left out, as it's much like another proof
theorem wn_fe [Fact Facts] : @wnF = @wn := by
  unfold wnF wn
  rewrite [sf_fe]
  rfl
theorem lower_fe [Fact Facts] : @lowerF = @lower := by
  unfold lowerF lower
  --> ⊢ enuc - 276 * rc 7 0 - ∑ l ∈ range 6, (eh l - 12 * rc 7 (l + 1)) - ew 0 - ew 1 - cc0F - cc1F - cc2F - ∑ s ∈ range 2, ∑ k ∈ range (nw s), wnF s k = enuc - 276 * rc 7 0 - ∑ l ∈ range 6, (eh l - 12 * rc 7 (l + 1)) - ew 0 - ew 1 - cc0 - cc1 - cc2 - ∑ s ∈ range 2, ∑ k ∈ range (nw s), wn s k
  rewrite [cc0_fe, cc1_fe, cc2_fe, wn_fe]
  --> ⊢ … = enuc - 276 * rc 7 0 - ∑ l ∈ range 6, (eh l - 12 * rc 7 (l + 1)) - ew 0 - ew 1 - cc0 - cc1 - cc2 - ∑ s ∈ range 2, ∑ k ∈ range (nw s), wn s k
  rfl
theorem _root_.F_lb [F : Fact Facts] : (∀ «n» : ℕ, «n» < (25 : ℕ) → ((-(451.25981 : ℝ)) ≤ (((Numerics.«lower» + ((Nat.cast «n» : ℝ) * (Numerics.«chem» (1 : ℕ)))) + (((24 : ℝ) - ((Nat.cast «n» : ℝ))) * (Numerics.«chem» (0 : ℕ)))) + ((1.3 : ℝ) * (((Nat.cast «n» : ℝ)) - (12 : ℝ)))))) := …  -- left out, as it's much like another proof
theorem jj0_fe [Fact Facts] : @jj0F = @jj0 := by
  unfold jj0F jj0
  --> ⊢ (fun p e w => if w = 0 then jja p e else jjb p e) = fun p e w => jp (kp1 p) (kp2 p) e w
  funext p e w; /-> p e w : ℕ  ⊢ (if w = 0 then jja p e else jjb p e) = jp (kp1 p) (kp2 p) e w -/ exact ppx_eq ..
theorem jt_fe [Fact Facts] : @jtF = @jt := by
  unfold jtF jt
  rewrite [jj0_fe]
  rfl
theorem jj1_fe [Fact Facts] : @jj1F = @jj1 := by
  unfold jj1F jj1
  rewrite [jt_fe]
  rfl
theorem jj2_fe [Fact Facts] : @jj2F = @jj2 := by
  unfold jj2F jw jj2
  --> ⊢ (fun a b j w => ∑ i ∈ range (fl a), fc (md (jb1 j)) a i * ∑ h ∈ range (fl b), fc (md (jb1 j)) b h * jj1F (fo a + i) (fo b + h) j w) = fun a b j w => ∑ i ∈ range (fl a), fc (md (jb1 j)) a i * ∑ h ∈ range (fl b), fc (md (jb1 j)) b h * jj1 (fo a + i) (fo b + h) j w
  rewrite [jj1_fe]
  --> ⊢ (fun a b j w => …) = fun a b j w => ∑ i ∈ range (fl a), fc (md (jb1 j)) a i * ∑ h ∈ range (fl b), fc (md (jb1 j)) b h * jj1 (fo a + i) (fo b + h) j w
  rfl
theorem ju_fe [Fact Facts] : @juF = @ju := by
  unfold juF ju
  rewrite [jj2_fe]
  rfl
theorem jj3_fe [Fact Facts] : @jj3F = @jj3 := by
  unfold jj3F jj3
  --> ⊢ (fun a b j w => if same (kp1 (kpi a b)) (kp2 (kpi a b)) a b = 1 then juF (kpi a b) j w else jj2F a b j w) = fun a b j w => if same (kp1 (kpi a b)) (kp2 (kpi a b)) a b = 1 then ju (kpi a b) j w else jj2 a b j w
  rewrite [jj2_fe, ju_fe]
  --> ⊢ (fun a b j w => …) = fun a b j w => if same (kp1 (kpi a b)) (kp2 (kpi a b)) a b = 1 then ju (kpi a b) j w else jj2 a b j w
  rfl
theorem _root_.F_pr [F : Fact Facts] : (∀ «j» : ℕ, «j» < (Numerics.«njb») → (∀ «i» : ℕ, «i» < (Numerics.«ml» (Numerics.«jb1» «j»)) → (∀ «h» : ℕ, «h» < (Numerics.«ml» (Numerics.«jb2» «j»)) → ((Numerics.«same» (Numerics.«pr1» (Numerics.«pri» (Numerics.«mu» (Numerics.«jb1» «j») «i») (Numerics.«mu» (Numerics.«jb2» «j») «h»))) (Numerics.«pr2» (Numerics.«pri» (Numerics.«mu» (Numerics.«jb1» «j») «i») (Numerics.«mu» (Numerics.«jb2» «j») «h»))) (Numerics.«mu» (Numerics.«jb1» «j») «i») (Numerics.«mu» (Numerics.«jb2» «j») «h»)) = (1 : ℕ))))) := …  -- left out, as it's much like another proof
theorem _root_.F_jb [F : Fact Facts] : (∀ «g» : ℕ, «g» < ((Numerics.«ngr») + (1 : ℕ)) → (∀ «s» : ℕ, «s» < (Numerics.«gl» «g») → (∀ «t» : ℕ, «t» < (Numerics.«gl» «g») → (∀ «d» : ℕ, «d» < (3 : ℕ) → (((Numerics.«job» ((Numerics.«gst» «g») + «s») ((Numerics.«gst» «g») + «t») «d») < (Numerics.«njb»)) ∧ ((Numerics.«same» (Numerics.«jb1» (Numerics.«job» ((Numerics.«gst» «g») + «s») ((Numerics.«gst» «g») + «t») «d»)) (Numerics.«jb2» (Numerics.«job» ((Numerics.«gst» «g») + «s») ((Numerics.«gst» «g») + «t») «d»)) (Numerics.«tm» ((Numerics.«gst» «g») + «s») «d») (Numerics.«tm» ((Numerics.«gst» «g») + «t») «d»)) = (1 : ℕ))))))) := …  -- left out, as it's much like another proof
theorem ff2_fe [Fact Facts] : @ff2F = @ff2 := by
  unfold ff2F ff2
  --> ⊢ (fun p q w => if q ≤ p + 5 then fft p q w else ffd p q w) = fun p q w => if qd p = qd q then ∑ i ∈ range 2, ∑ j ∈ range 2, gw (qd q) w 0 (qa p + qa q) (qt p i 0 + qt q j 0) (qt q j 1 - qt p i 1) (qt p i 2 + qt q j 2) (qt q j 3 - qt p i 3) else 0
  funext p q w; unfold fft; by_cases h : q ≤ p + 5; (rw [if_pos h, if_pos h]; rfl); /-> p q w : ℕ;  h : ¬q ≤ p + 5  ⊢ (if q ≤ p + 5 then if q ≤ p + 5 then ffd p q w else 0 else ffd p q w) = … -/ (rw [if_neg h]; /-> ⊢ ffd p q w = … -/ rfl)

-- Left out here: 6 repetitive declarations (F_fr, F_fi, F_gth, …, F_bt0).
theorem bq0_fe [Fact Facts] : @bq0F = @bq0 := by
  unfold bq0F bq0
  --> ⊢ (fun k l => if k ≤ l then bqh0 k l else bqh0 l k) = fun k l => ∑ I ∈ range (k + 1), bm0 k I * bo0 l I
  funext k l
  --> k l : ℕ  ⊢ (if k ≤ l then bqh0 k l else bqh0 l k) = ∑ I ∈ range (k + 1), bm0 k I * bo0 l I
  have s : ∀ I J, bn0 I J = bn0 J I := sym2 bnn0
  have e : ∀ k l, k ≤ l → ∑ I ∈ range (k + 1), bm0 k I * boh0 l I = bq0 k l := fun k l h => sum_congr rfl fun I hI => congrArg _ (if_pos (by have := mem_range.1 hI; /-> h : k ≤ l;  I : ℕ;  hI : I ∈ range (k + 1);  this : I < k + 1  ⊢ I ≤ l -/ omega))
  unfold bqh0; split_ifs with a b; exact e _ _ a; swap; /-> a : ¬k ≤ l;  b : ¬l ≤ k  ⊢ 0 = ∑ I ∈ range (k + 1), bm0 k I * bo0 l I -/ omega
  --> a : ¬k ≤ l;  b : l ≤ k
  --> ⊢ ∑ I ∈ range (l + 1), bm0 l I * boh0 k I = ∑ I ∈ range (k + 1), bm0 k I * bo0 l I
  rw [e _ _ b]; /-> ⊢ bq0 l k = ∑ I ∈ range (k + 1), bm0 k I * bo0 l I -/ exact bil_sym _ _ _ _ _ s
theorem _root_.F_bq0 [F : Fact Facts] : (Numerics.psd (Numerics.«mm0») fun «k» «l» : ℕ => ((Numerics.«dl» «k» «l» (1 : ℝ)) - (Numerics.«bq0» «k» «l»))) := …  -- left out, as it's much like another proof
theorem bv0_fe [Fact Facts] : @bv0F = @bv0 := by
  unfold bv0F bv0
  rewrite [qq3_fe]
  rfl
theorem bb0_fe [Fact Facts] : @bb0F = @bb0 := by
  unfold bb0F bb0
  rewrite [bv0_fe]
  rfl
theorem bj0_fe [Fact Facts] : @bj0F = @bj0 := by
  unfold bj0F bj0
  rewrite [jj3_fe]
  rfl
theorem bg0_fe [Fact Facts] : @bg0F = @bg0 := by
  unfold bg0F bg0
  --> ⊢ (fun g I J => if J ≤ I then ∑ s ∈ range (gl g), (2 * ∑ t ∈ range s, bj0F (gst g + s) (gst g + t) I J + bj0F (gst g + s) (gst g + s) I J) - ∑ k ∈ range mm0, bb0F g I k * bb0F g J k else 0) = fun g I J => if J ≤ I then ∑ s ∈ range (gl g), ∑ t ∈ range (gl g), bj0 (gst g + s) (gst g + t) I J - ∑ k ∈ range mm0, bb0 g I k * bb0 g J k else 0
  rewrite [bb0_fe, bj0_fe]
  --> ⊢ (fun g I J => if J ≤ I then ∑ s ∈ range (gl g), (2 * ∑ t ∈ range s, bj0 (gst g + s) (gst g + t) I J + bj0 (gst g + s) (gst g + s) I J) - … else 0) = fun g I J => if J ≤ I then ∑ s ∈ range (gl g), ∑ t ∈ range (gl g), bj0 (gst g + s) (gst g + t) I J - ∑ k ∈ range mm0, bb0 g I k * bb0 g J k else 0
  funext g I J; /-> g I J : ℕ  ⊢ (if J ≤ I then … else 0) = … -/ rw [tri (fun s t => bj0 (gst g + s) (gst g + t) I J) fun s t => by simp only [bj0, job, max_comm (gst g + s), min_comm (gst g + s)]]
theorem br0_fe [Fact Facts] : @br0F = @br0 := by
  unfold br0F br0
  rewrite [bg0_fe]
  rfl
theorem bd0_fe [Fact Facts] : @bd0F = @bd0 := by
  unfold bd0F bd0
  rewrite [ff2_fe]
  rfl
theorem _root_.F_bd0 [F : Fact Facts] : (Numerics.psd (Numerics.«nf») fun «a» «b» : ℕ => ((if («a» = «b») then ((Numerics.«gth» ((Numerics.«ngr») + (1 : ℕ))) / (Numerics.«fw» («a» / (2 : ℕ)))) else (0 : ℝ)) - (if («b» ≤ «a») then (Numerics.«bd0» «a» «b») else (Numerics.«bd0» «b» «a»)))) := …  -- left out, as it's much like another proof
theorem bs0_fe [Fact Facts] : @bs0F = @bs0 := by
  unfold bs0F bs0
  rewrite [br0_fe]
  rfl
theorem b10_fe [Fact Facts] : @b10F = @b10 := by
  unfold b10F b10
  rewrite [bs0_fe]
  rfl
theorem b20_fe [Fact Facts] : @b20F = @b20 := by
  unfold b20F b2h0 b20
  --> ⊢ (fun I J => if J ≤ I then if J ≤ I then gth ngr * (2 * bk0 J I - ∑ K ∈ range mm0, bk0 I K * b10F J K) else 0 else if I ≤ J then gth ngr * (2 * bk0 I J - ∑ K ∈ range mm0, bk0 J K * b10F I K) else 0) = fun I J => gth ngr * (2 * bk0 J I - ∑ K ∈ range mm0, bk0 I K * b10 J K)
  rewrite [b10_fe]
  --> ⊢ (fun I J => if J ≤ I then if J ≤ I then … else 0 else if I ≤ J then gth ngr * (2 * bk0 I J - ∑ K ∈ range mm0, bk0 J K * b10 I K) else 0) = fun I J => gth ngr * (2 * bk0 J I - ∑ K ∈ range mm0, bk0 I K * b10 J K)
  funext I J; /-> I J : ℕ  ⊢ (if J ≤ I then … else …) = … -/ exact fold2 b20 (fun I J => congrArg₂ (fun a b => gth ngr * (2 * a - b)) (by rw [bk0, bk0, max_comm, min_comm]) (bil_sym _ _ (bk0 I) (bk0 J) bs0 (sym2 (bg0 ngr)))) I J
theorem b30_fe [Fact Facts] : @b30F = @b30 := by
  unfold b30F b30
  rewrite [sf_fe]
  rfl
theorem b40_fe [Fact Facts] : @b40F = @b40 := by
  unfold b40F b2s0 b40
  --> ⊢ (fun J I => ∑ K ∈ range mm0, b30F J K * (b20F I K + b20F K I)) = fun J I => ∑ K ∈ range mm0, b30 J K * (b20 I K + b20 K I)
  rewrite [b20_fe, b30_fe]
  --> ⊢ (fun J I => …) = fun J I => ∑ K ∈ range mm0, b30 J K * (b20 I K + b20 K I)
  rfl
theorem bp0_fe [Fact Facts] : @bp0F = @bp0 := by
  unfold bp0F bp0
  rewrite [qq3_fe]
  rfl
theorem b50_fe [Fact Facts] : @b50F = @b50 := by
  unfold b50F b60 b50
  rewrite [bt0_fe, br0_fe, b30_fe, b40_fe, bp0_fe]
  funext I J; /-> I J : ℕ  ⊢ (long) -/ rw [fold2 (fun I J => ∑ K ∈ range mm0, b30 I K * b40 J K) fun I J => bil_sym _ _ (b30 I) (b30 J) (fun I K => b20 I K + b20 K I) fun _ _ => add_comm _ _]

-- Left out here: 22 repetitive declarations (F_fin0, F_par1, bt1_fe, …, CAR).
end Numerics
end FastS
open Finset
open scoped RealInnerProductSpace
section CarS
variable {F : Type} [SeminormedAddCommGroup F] [InnerProductSpace ℝ F]
variable {ι κ : Type} [DecidableEq ι] [Fintype ι] [DecidableEq κ] [Fintype κ]
variable {a c : ι → F →ₗ[ℝ] F} {b d : κ → F →ₗ[ℝ] F}

theorem CAR.symm (h : CAR a c) : CAR c a where
  adj i x y := by rw [real_inner_comm, ← h.adj, real_inner_comm]
  aa := h.cc
  cc := h.aa
  ac i j x := by rw [h.ac]; /-> ⊢ (c i) ((a j) x) = (if i = j then 1 else 0) • x - ((if j = i then 1 else 0) • x - (c i) ((a j) x)) -/ simp [eq_comm]

theorem CAR.comp (h : CAR a c) (f : κ → ι) (hf : Function.Injective f) :
    CAR (fun k => a (f k)) (fun k => c (f k)) :=
  ⟨fun _ => h.adj _, fun _ _ => h.aa _ _, fun _ _ => h.cc _ _, fun i j x => by
    --> ⊢ (a (f i)) ((c (f j)) x) = (if i = j then 1 else 0) • x - (c (f j)) ((a (f i)) x)
    simp only [h.ac, hf.eq_iff]⟩

theorem CAR.ip (h : CAR a c) (i j : ι) (x y : F) :
    ⟪c i x, c j y⟫ = (if i = j then ⟪x, y⟫ else 0) - ⟪a j x, a i y⟫ := by
  rw [h.adj, h.ac, inner_sub_right, h.symm.adj, real_inner_smul_right]; /-> ⊢ (if i = j then 1 else 0) * ⟪x, y⟫ - ⟪x, (c j) ((a i) y)⟫ = (if i = j then ⟪x, y⟫ else 0) - ⟪x, (c j) ((a i) y)⟫ -/ simp

theorem CAR.nc (h : CAR a c) (i : ι) (x : F) : ‖c i x‖ ^ 2 = ‖x‖ ^ 2 - ‖a i x‖ ^ 2 := by
  simpa using h.ip i i x x

theorem CAR.le (h : CAR a c) (i : ι) (x : F) : ‖a i x‖ ^ 2 ≤ ‖x‖ ^ 2 := by
  linarith [h.nc i x, sq_nonneg ‖c i x‖]

theorem nsum (x : ι → F) : ‖∑ i, x i‖ ^ 2 = ∑ i, ∑ j, ⟪x i, x j⟫ := by
  rw [← real_inner_self_eq_norm_sq, sum_inner]; /-> ⊢ ∑ i, ⟪x i, ∑ i, x i⟫ = ∑ i, ∑ j, ⟪x i, x j⟫ -/ simp only [inner_sum]

theorem isum {α β : Type} (s : Finset α) (t : Finset β) (v : α → ℝ) (w : β → ℝ) (x : α → F) (y : β → F) :
    ⟪∑ i ∈ s, v i • x i, ∑ j ∈ t, w j • y j⟫ = ∑ i ∈ s, ∑ j ∈ t, v i * w j * ⟪x i, y j⟫ := by
  rw [sum_inner]; simp only [inner_sum, real_inner_smul_left, real_inner_smul_right]
  congr! 2; ring

theorem nsum' (v : ι → ℝ) (x : ι → F) : ‖∑ i, v i • x i‖ ^ 2 = ∑ i, ∑ j, v i * v j * ⟪x i, x j⟫ := by
  rw [← real_inner_self_eq_norm_sq, isum]

theorem CAR.bd (h : CAR a c) (v : ι → ℝ) (x : F) :
    ‖∑ i, v i • a i x‖ ^ 2 ≤ (∑ i, v i ^ 2) * ‖x‖ ^ 2 := by
  have h1 := sq_nonneg ‖∑ i, v i • c i x‖
  --> h1 : 0 ≤ ‖∑ i, v i • (c i) x‖ ^ 2
  rw [nsum'] at h1 ⊢
  --> h1 : 0 ≤ ∑ i, ∑ j, v i * v j * ⟪(c i) x, (c j) x⟫
  --> ⊢ ∑ i, ∑ j, v i * v j * ⟪(a i) x, (a j) x⟫ ≤ (∑ i, v i ^ 2) * ‖x‖ ^ 2
  simp only [h.ip, mul_sub, sum_sub_distrib, mul_ite, mul_zero, sum_ite_eq, mem_univ, if_true,
    real_inner_self_eq_norm_sq, ← sq, ← sum_mul, sub_nonneg] at h1
  --> h1 : ∑ x_1, ∑ x_2, v x_1 * v x_2 * ⟪(a x_2) x, (a x_1) x⟫ ≤ (∑ i, v i ^ 2) * ‖x‖ ^ 2
  simpa only [real_inner_comm] using h1

theorem wcs {α : Type} [Fintype α] (x : α → F) (p q : α → ℝ) (hp : ∀ i, 0 ≤ p i) (hq : ∀ i, 0 ≤ q i)
    (h : ∀ i, ‖x i‖ ^ 2 ≤ p i * q i) : ‖∑ i, x i‖ ^ 2 ≤ (∑ i, p i) * ∑ i, q i := by
  have h1 : ‖∑ i, x i‖ ≤ ∑ i, √(p i) * √(q i) := (norm_sum_le _ _).trans
    (sum_le_sum fun i _ => by rw [← Real.sqrt_mul (hp i)]; /-> i : α;  x✝ : i ∈ univ  ⊢ ‖x i‖ ≤ √(p i * q i) -/ exact Real.le_sqrt_of_sq_le (h i))
  refine (pow_le_pow_left₀ (norm_nonneg _) h1 2).trans ((sum_mul_sq_le_sq_mul_sq _ _ _).trans ?_)
  --> ⊢ (∑ i, √(p i) ^ 2) * ∑ i, √(q i) ^ 2 ≤ (∑ i, p i) * ∑ i, q i
  simp [Real.sq_sqrt, hp, hq]

theorem pairbd (h : CAR a c) (h' : CAR b d) (ab : ∀ i j x, a i (b j x) = - b j (a i x))
    (t : ι → κ → ℝ) (w : ι → ℝ) (v : κ → ℝ) (hw : ∀ i, 0 < w i) (hv : ∀ i, 0 < v i) (x : F) :
    ‖∑ i, ∑ j, t i j • a i (b j x)‖ ^ 2 ≤ (∑ i, ∑ j, t i j ^ 2 / (w i + v j)) *
      (∑ i, w i * ‖a i x‖ ^ 2 + ∑ j, v j * ‖b j x‖ ^ 2) := by
  have := wcs (Sum.elim (fun i => ∑ j, (-t i j * w i / (w i + v j)) • b j (a i x))
      (fun j => ∑ i, (t i j * v j / (w i + v j)) • a i (b j x)))
    (Sum.elim (fun i => ∑ j, (t i j / (w i + v j)) ^ 2 * w i) (fun j => ∑ i, (t i j / (w i + v j)) ^ 2 * v j))
    (Sum.elim (fun i => w i * ‖a i x‖ ^ 2) (fun j => v j * ‖b j x‖ ^ 2))
    (by rintro (i | i) <;> [have := hw i; have := hv i] <;> simp only [Sum.elim_inl, Sum.elim_inr] <;> positivity)
    (by rintro (i | i) <;> [have := hw i; have := hv i] <;> simp only [Sum.elim_inl, Sum.elim_inr] <;> positivity)
    (by
      --> ⊢ ∀ (i : ι ⊕ κ), ‖Sum.elim (fun i => ∑ j, (-t i j * w i / (w i + v j)) • (b j) ((a i) x)) (fun j => ∑ i, (t i j * v j / (w i + v j)) • (a i) ((b j) x)) i‖ ^ 2 ≤ Sum.elim (fun i => ∑ j, (t i j / (w i + v j)) ^ 2 * w i) (fun j => ∑ i, (t i j / (w i + v j)) ^ 2 * v j) i * Sum.elim (fun i => w i * ‖(a i) x‖ ^ 2) (fun j => v j * ‖(b j) x‖ ^ 2) i
      rintro (i | i) <;> simp only [Sum.elim_inl, Sum.elim_inr] <;>
      [refine (h'.bd _ _).trans_eq ?_; refine (h.bd _ _).trans_eq ?_] <;>
      simp only [sum_mul] <;> congr! 1 <;> ring)
  --> this : ‖∑ i, Sum.elim (fun i => ∑ j, (-t i j * w i / (w i + v j)) • (b j) ((a i) x)) (fun j => ∑ i, (t i j * v j / (w i + v j)) • (a i) ((b j) x)) i‖ ^ 2 ≤ (∑ i, Sum.elim (fun i => ∑ j, (t i j / (w i + v j)) ^ 2 * w i) (fun j => ∑ i, (t i j / (w i + v j)) ^ 2 * v j) i) * ∑ i, Sum.elim (fun i => w i * ‖(a i) x‖ ^ 2) (fun j => v j * ‖(b j) x‖ ^ 2) i
  simp only [Fintype.sum_sum_type, Sum.elim_inl, Sum.elim_inr] at this
  --> this : ‖∑ i, … + ∑ j, …‖ ^ 2 ≤ (∑ i, … + ∑ j, …) * (∑ i, w i * ‖(a i) x‖ ^ 2 + ∑ j, v j * ‖(b j) x‖ ^ 2)
  simp only [sum_comm (γ := κ) (α := ι), ← sum_add_distrib] at this
  --> this : ‖∑ x_1, ∑ x_2, ((-t x_1 x_2 * w x_1 / (w x_1 + v x_2)) • (b x_2) ((a x_1) x) + (t x_1 x_2 * v x_2 / (w x_1 + v x_2)) • (a x_1) ((b x_2) x))‖ ^ 2 ≤ (∑ x, ∑ x_1, ((t x x_1 / (w x + v x_1)) ^ 2 * w x + (t x x_1 / (w x + v x_1)) ^ 2 * v x_1)) * …
  refine le_trans (le_of_eq ?_) (this.trans_eq ?_)
  --> ⊢ … = ‖∑ x_1, ∑ x_2, ((-t x_1 x_2 * w x_1 / (w x_1 + v x_2)) • (b x_2) ((a x_1) x) + (t x_1 x_2 * v x_2 / (w x_1 + v x_2)) • (a x_1) ((b x_2) x))‖ ^ 2
  · congr 2; refine sum_congr rfl fun i _ => sum_congr rfl fun j _ => ?_
    --> i : ι;  x✝¹ : i ∈ univ;  j : κ;  x✝ : j ∈ univ
    --> ⊢ t i j • (a i) ((b j) x) = (-t i j * w i / (w i + v j)) • (b j) ((a i) x) + (t i j * v j / (w i + v j)) • (a i) ((b j) x)
    have := add_pos (hw i) (hv j)
    --> this : 0 < w i + v j
    rw [ab]; match_scalars; field_simp; /-> ⊢ -(t i j * (w i + v j)) = t i j * (-w i + -v j) -/ ring
  --> ⊢ (∑ x, ∑ x_1, ((t x x_1 / (w x + v x_1)) ^ 2 * w x + (t x x_1 / (w x + v x_1)) ^ 2 * v x_1)) * … = (∑ i, ∑ j, t i j ^ 2 / (w i + v j)) * (∑ i, w i * ‖(a i) x‖ ^ 2 + ∑ j, v j * ‖(b j) x‖ ^ 2)
  · congr 1; refine sum_congr rfl fun i _ => sum_congr rfl fun j _ => ?_
    --> i : ι;  x✝¹ : i ∈ univ;  j : κ;  x✝ : j ∈ univ
    --> ⊢ (t i j / (w i + v j)) ^ 2 * w i + (t i j / (w i + v j)) ^ 2 * v j = t i j ^ 2 / (w i + v j)
    have := add_pos (hw i) (hv j)
    --> this : 0 < w i + v j
    field_simp

theorem CAR.comm2 (h : CAR a c) (A : ι → ι → ι → ι → ℝ) (h1 : ∀ k l i j, A l k i j = - A k l i j)
    (h2 : ∀ k l i j, A k l j i = - A k l i j) (x y : F) :
    ∑ k, ∑ l, ∑ i, ∑ j, A k l i j * ⟪c l (c k x), c j (c i y)⟫ =
    ∑ k, ∑ l, ∑ i, ∑ j, A k l i j * ⟪a k (a l y), a i (a j x)⟫ + 2 * ∑ k, ∑ l, A k l k l * ⟪y, x⟫
      - 4 * ∑ k, ∑ l, ∑ j, A k l k j * ⟪a l y, a j x⟫ := by
  have e : ∀ k l i j, A k l i j * ⟪c l (c k x), c j (c i y)⟫ = A k l i j * ⟪a k (a l y), a i (a j x)⟫
      + (if l = j then if k = i then A k l i j * ⟪y, x⟫ else 0 else 0)
      + (if k = j then if l = i then A k l j i * ⟪y, x⟫ else 0 else 0)
      - (if l = j then A l k j i * ⟪a k y, a i x⟫ else 0) - (if l = i then A l k i j * ⟪a k y, a j x⟫ else 0)
      - (if k = j then A k l j i * ⟪a l y, a i x⟫ else 0) - (if k = i then A k l i j * ⟪a l y, a j x⟫ else 0) := by
    intro k l i j
    --> k l i j : ι
    rw [real_inner_comm, h1 k l j i, h1 k l i j, h2 k l i j, h.aa k l, h.aa i j]
    --> ⊢ A k l i j * ⟪(c j) ((c i) y), (c l) ((c k) x)⟫ = (((((A k l i j * ⟪-(a l) ((a k) y), -(a j) ((a i) x)⟫ + …) + if k = j then if l = i then -A k l i j * ⟪y, x⟫ else 0 else 0) - if l = j then - -A k l i j * ⟪(a k) y, (a i) x⟫ else 0) - if l = i then -A k l i j * ⟪(a k) y, (a j) x⟫ else 0) - if k = j then -A k l i j * ⟪(a l) y, (a i) x⟫ else 0) - …
    simp only [h.ip, h.ac, inner_sub_left, inner_sub_right, real_inner_smul_left, real_inner_smul_right,
      inner_neg_neg]
    simp only [h.adj, ← h.symm.adj, @eq_comm _ j, @eq_comm _ i]
    --> ⊢ A k l i j * ((if l = j then (if k = i then ⟪y, x⟫ else 0) - ⟪(a k) y, (a i) x⟫ else 0) - ((if k = j then 1 else 0) * ((if l = i then 1 else 0) * ⟪y, x⟫) - (if k = j then 1 else 0) * ⟪(a l) y, (a i) x⟫ - ((if l = i then 1 else 0) * ⟪(a k) y, (a j) x⟫ - ((if k = i then ⟪(a l) y, (a j) x⟫ else 0) - ⟪(a k) ((a l) y), (a i) ((a j) x)⟫)))) = (((((A k l i j * ⟪(a l) ((a k) y), (a j) ((a i) x)⟫ + …) + …) - …) - …) - …) - …
    rw [h.aa l k, h.aa j i, inner_neg_neg]
    --> ⊢ … = (((((A k l i j * ⟪(a k) ((a l) y), (a i) ((a j) x)⟫ + …) + …) - …) - …) - …) - …
    split_ifs <;> ring
  simp only [e, sum_sub_distrib, sum_add_distrib, sum_ite_irrel, sum_const_zero, sum_ite_eq, mem_univ, if_true]
  rw [sum_comm (f := fun k l => ∑ i, A l k l i * ⟪a k y, a i x⟫)]
  ring

theorem t1bd (h : CAR a c) (h' : CAR b d) (ad : ∀ i j x, a i (d j x) = - d j (a i x))
    (t : ι → κ → κ → ℝ) (ht : ∀ q i j, t q j i = - t q i j) (x : F) :
    ‖∑ q, c q (∑ i, ∑ j, t q i j • d j (d i x))‖ ^ 2 ≤ ∑ q, (2 * ∑ i, ∑ j, t q i j ^ 2 * ‖x‖ ^ 2 +
      ‖∑ i, ∑ j, t q i j • b i (b j x)‖ ^ 2) + 4 * ∑ i, ‖∑ q, ∑ j, t q i j • b j (a q x)‖ ^ 2 := by
  have i2 : ∀ (q r) (X Y : κ → κ → F), ⟪∑ i, ∑ j, t q i j • X i j, ∑ i, ∑ j, t r i j • Y i j⟫ =
      ∑ k, ∑ l, ∑ i, ∑ j, t q k l * t r i j * ⟪X k l, Y i j⟫ := fun q r X Y => by
    --> q r : ι;  X Y : κ → κ → F
    --> ⊢ ⟪∑ i, ∑ j, t q i j • X i j, ∑ i, ∑ j, t r i j • Y i j⟫ = ∑ k, ∑ l, ∑ i, ∑ j, t q k l * t r i j * ⟪X k l, Y i j⟫
    simpa only [Fintype.sum_prod_type] using isum univ univ (fun p : κ × κ => t q p.1 p.2)
      (fun p : κ × κ => t r p.1 p.2) (fun p => X p.1 p.2) (fun p => Y p.1 p.2)
  have key : ∀ q r x y, ⟪∑ i, ∑ j, t q i j • d j (d i x), ∑ i, ∑ j, t r i j • d j (d i y)⟫ =
      ⟪∑ i, ∑ j, t q i j • b i (b j y), ∑ i, ∑ j, t r i j • b i (b j x)⟫ +
      2 * ∑ i, ∑ j, t q i j * t r i j * ⟪y, x⟫ - 4 * ∑ i, ⟪∑ j, t q i j • b j y, ∑ j, t r i j • b j x⟫ := by
    intro q r x y
    --> q r : ι;  y : F
    simp only [i2, isum]
    --> ⊢ ∑ k, ∑ l, ∑ i, ∑ j, t q k l * t r i j * ⟪(d l) ((d k) x), (d j) ((d i) y)⟫ = ∑ k, ∑ l, ∑ i, ∑ j, t q k l * t r i j * ⟪(b k) ((b l) y), (b i) ((b j) x)⟫ + … - 4 * ∑ x_1, ∑ i, ∑ j, t q x_1 i * t r x_1 j * ⟪(b i) y, (b j) x⟫
    exact h'.comm2 (fun k l i j => t q k l * t r i j) (fun k l i j => by rw [ht q k l]; /-> k l i j : κ  ⊢ -t q k l * t r i j = -(t q k l * t r i j) -/ ring)
      (fun k l i j => by rw [ht r i j]; ring) x y
  rw [nsum]
  --> ⊢ ∑ i, ∑ j, ⟪(c i) (∑ i_1, ∑ j, t i i_1 j • (d j) ((d i_1) x)), (c j) (∑ i, ∑ j_1, t j i j_1 • (d j_1) ((d i) x))⟫ ≤ …
  simp only [h.ip, sum_sub_distrib, sum_ite_eq, mem_univ, if_true]
  --> ⊢ ∑ x_1, ⟪∑ i, ∑ j, t x_1 i j • (d j) ((d i) x), ∑ i, ∑ j, t x_1 i j • (d j) ((d i) x)⟫ - ∑ x_1, ∑ x_2, ⟪(a x_2) (∑ i, ∑ j, t x_1 i j • (d j) ((d i) x)), (a x_1) (∑ i, ∑ j, t x_2 i j • (d j) ((d i) x))⟫ ≤ …
  simp only [map_sum, map_smul, ad, map_neg, neg_neg, key]
  rw [sub_eq_add_neg]
  apply add_le_add
  --> ⊢ ∑ x_1, (⟪∑ i, ∑ j, t x_1 i j • (b i) ((b j) x), ∑ i, ∑ j, t x_1 i j • (b i) ((b j) x)⟫ + 2 * ∑ i, ∑ j, t x_1 i j * t x_1 i j * ⟪x, x⟫ - 4 * ∑ i, ⟪∑ j, t x_1 i j • (b j) x, ∑ j, t x_1 i j • (b j) x⟫) ≤ …
  · refine sum_le_sum fun q _ => ?_
    --> q : ι;  x✝ : q ∈ univ
    --> ⊢ ⟪∑ i, ∑ j, t q i j • (b i) ((b j) x), ∑ i, ∑ j, t q i j • (b i) ((b j) x)⟫ + 2 * ∑ i, ∑ j, t q i j * t q i j * ⟪x, x⟫ - 4 * ∑ i, ⟪∑ j, t q i j • (b j) x, ∑ j, t q i j • (b j) x⟫ ≤ 2 * ∑ i, ∑ j, t q i j ^ 2 * ‖x‖ ^ 2 + …
    simp only [real_inner_self_eq_norm_sq, ← sq]
    --> ⊢ … + 2 * ∑ x_1, ∑ x_2, t q x_1 x_2 ^ 2 * ‖x‖ ^ 2 - 4 * ∑ x_1, ‖∑ j, t q x_1 j • (b j) x‖ ^ 2 ≤ 2 * ∑ x_1, ∑ x_2, t q x_1 x_2 ^ 2 * ‖x‖ ^ 2 + ‖∑ i, ∑ j, t q i j • (b i) ((b j) x)‖ ^ 2
    have : 0 ≤ ∑ i, ‖∑ j, t q i j • b j x‖ ^ 2 := by positivity
    linarith
  --> ⊢ -∑ x_1, ∑ x_2, (⟪∑ i, ∑ j, t x_1 i j • (b i) ((b j) ((a x_1) x)), ∑ i, ∑ j, t x_2 i j • (b i) ((b j) ((a x_2) x))⟫ + 2 * ∑ i, ∑ j, t x_1 i j * t x_2 i j * ⟪(a x_1) x, (a x_2) x⟫ - 4 * ∑ i, ⟪∑ j, t x_1 i j • (b j) ((a x_1) x), ∑ j, t x_2 i j • (b j) ((a x_2) x)⟫) ≤ …
  · simp only [sum_sub_distrib, sum_add_distrib, ← mul_sum]
    --> ⊢ -(∑ x_1, ∑ x_2, … + 2 * ∑ i, ∑ i_1, ∑ i_2, ∑ j, t i i_2 j * t i_1 i_2 j * ⟪(a i) x, (a i_1) x⟫ - 4 * ∑ i, ∑ i_1, ∑ i_2, ⟪∑ j, t i i_2 j • (b j) ((a i) x), ∑ j, t i_1 i_2 j • (b j) ((a i_1) x)⟫) ≤ …
    simp only [sum_comm (γ := ι) (α := κ) (β := ℝ), ← nsum, ← nsum']
    --> ⊢ -(‖∑ i, ∑ i_1, ∑ j, t i i_1 j • (b i_1) ((b j) ((a i) x))‖ ^ 2 + 2 * ∑ x_1, ∑ x_2, ‖∑ i, t i x_1 x_2 • (a i) x‖ ^ 2 - 4 * ∑ x_1, ‖∑ i, ∑ j, t i x_1 j • (b j) ((a i) x)‖ ^ 2) ≤ 4 * ∑ x_1, ‖∑ i, ∑ j, t i x_1 j • (b j) ((a i) x)‖ ^ 2
    rw [neg_sub, sub_le_self_iff]; /-> ⊢ 0 ≤ ‖∑ i, ∑ i_1, ∑ j, t i i_1 j • (b i_1) ((b j) ((a i) x))‖ ^ 2 + 2 * ∑ x_1, ∑ x_2, ‖∑ i, t i x_1 x_2 • (a i) x‖ ^ 2 -/ positivity

theorem halfbd (h : CAR a c) (h' : CAR b d) (ab : ∀ i j x, a i (b j x) = - b j (a i x))
    (ad : ∀ i j x, a i (d j x) = - d j (a i x))
    (t : ι → κ → κ → ℝ) (ht : ∀ q i j, t q j i = - t q i j) (x y : F) (hx : ‖x‖ ^ 2 = 1)
    (w : ι → ℝ) (v : κ → ℝ) (hw : ∀ i, 0 < w i) (hv : ∀ i, 0 < v i) (N : ℝ)
    (hN : ∑ i, w i * ‖a i x‖ ^ 2 + ∑ j, v j * ‖b j x‖ ^ 2 = N) (u : ι → κ → ℝ) (hu : ∀ q i, 0 < u q i) (M : ι → ℝ) (hM : ∀ q, ∑ j, u q j * ‖b j x‖ ^ 2 ≤ M q) :
    -‖y‖ ^ 2 ≤ ∑ q, ∑ i, ∑ j, (2 * (t q i j * ⟪b i (b j (a q y)), x⟫) + 2 * t q i j ^ 2 +
      2 * M q * (t q i j ^ 2 / (u q i + u q j)) + 4 * N * (t q i j ^ 2 / (w q + v j))) := by
  have h1 := t1bd h h' ad t ht x
  --> h1 : ‖∑ q, (c q) (∑ i, ∑ j, t q i j • (d j) ((d i) x))‖ ^ 2 ≤ ∑ q, (2 * ∑ i, ∑ j, t q i j ^ 2 * ‖x‖ ^ 2 + ‖∑ i, ∑ j, t q i j • (b i) ((b j) x)‖ ^ 2) + 4 * ∑ i, ‖∑ q, ∑ j, t q i j • (b j) ((a q) x)‖ ^ 2
  have h2 := sq_nonneg ‖y + ∑ q, c q (∑ i, ∑ j, t q i j • d j (d i x))‖
  --> h2 : 0 ≤ ‖y + ∑ q, (c q) (∑ i, ∑ j, t q i j • (d j) ((d i) x))‖ ^ 2
  rw [norm_add_sq_real] at h2
  --> h2 : 0 ≤ ‖y‖ ^ 2 + 2 * ⟪y, …⟫ + ‖∑ q, (c q) (∑ i, ∑ j, t q i j • (d j) ((d i) x))‖ ^ 2
  simp only [inner_sum, ← h.symm.adj, real_inner_smul_right, ← h'.symm.adj] at h2
  --> h2 : 0 ≤ ‖y‖ ^ 2 + 2 * ∑ x_1, ∑ x_2, ∑ x_3, t x_1 x_2 x_3 * ⟪(b x_2) ((b x_3) ((a x_1) y)), x⟫ + …
  have h0 : 0 ≤ ∑ i, w i * ‖a i x‖ ^ 2 := sum_nonneg fun i _ => by have := hw i; /-> i : ι;  x✝ : i ∈ univ;  this : 0 < w i  ⊢ 0 ≤ w i * ‖(a i) x‖ ^ 2 -/ positivity
  have h3 := sum_le_sum fun q (_ : q ∈ univ) => (pairbd h' h' h'.aa (t q) (u q) (u q) (hu q) (hu q) x).trans
    (mul_le_mul_of_nonneg_left (show _ ≤ 2 * M q by linarith [hM q]) (sum_nonneg fun i _ => sum_nonneg fun j _ => by
      --> q : ι;  x✝² : q ∈ univ;  i : κ;  x✝¹ : i ∈ univ;  j : κ;  x✝ : j ∈ univ
      --> ⊢ 0 ≤ t q i j ^ 2 / (u q i + u q j)
      have := hu q i; have := hu q j; /-> this✝ : 0 < u q i;  this : 0 < u q j -/ positivity))
  --> h3 : ∑ i, ‖∑ i_1, ∑ j, t i i_1 j • (b i_1) ((b j) x)‖ ^ 2 ≤ ∑ i, (∑ i_1, ∑ j, t i i_1 j ^ 2 / (u i i_1 + u i j)) * (2 * M i)
  have h4 := sum_le_sum fun i (_ : i ∈ univ) => pairbd h h' ab (fun q j => t q i j) w v hw hv x
  --> h4 : ∑ i, ‖∑ i_1, ∑ j, t i_1 i j • (a i_1) ((b j) x)‖ ^ 2 ≤ ∑ i, (∑ i_1, ∑ j, t i_1 i j ^ 2 / (w i_1 + v j)) * (∑ i, w i * ‖(a i) x‖ ^ 2 + ∑ j, v j * ‖(b j) x‖ ^ 2)
  simp only [hN, ab, smul_neg, sum_neg_distrib, norm_neg, ← sum_mul] at h4
  --> h4 : ∑ x_1, ‖∑ x_2, ∑ x_3, t x_2 x_1 x_3 • (b x_3) ((a x_2) x)‖ ^ 2 ≤ (∑ i, ∑ i_1, ∑ j, t i_1 i j ^ 2 / (w i_1 + v j)) * N
  simp only [fun q (z : κ → ℝ) => mul_comm (∑ i : κ, z i) (2 * M q)] at h3
  --> h3 : ∑ i, ‖∑ i_1, ∑ j, t i i_1 j • (b i_1) ((b j) x)‖ ^ 2 ≤ ∑ x, 2 * M x * ∑ i, ∑ j, t x i j ^ 2 / (u x i + u x j)
  rw [sum_comm (γ := κ) (α := ι) (β := ℝ)] at h4
  --> h4 : … ≤ (∑ y, ∑ x, ∑ j, t y x j ^ 2 / (w y + v j)) * N
  simp only [sum_add_distrib, ← mul_sum, hx, mul_one] at h1 ⊢
  --> h1 : … ≤ 2 * ∑ i, ∑ x, ∑ x_1, t i x x_1 ^ 2 + ∑ x_1, ‖∑ i, ∑ j, t x_1 i j • (b i) ((b j) x)‖ ^ 2 + …
  --> ⊢ -‖y‖ ^ 2 ≤ 2 * ∑ i, ∑ i_1, ∑ i_2, t i i_1 i_2 * ⟪(b i_1) ((b i_2) ((a i) y)), x⟫ + 2 * ∑ i, ∑ i_1, ∑ i_2, t i i_1 i_2 ^ 2 + ∑ x, 2 * M x * ∑ i, ∑ i_1, t x i i_1 ^ 2 / (u x i + u x i_1) + 4 * N * ∑ i, ∑ i_1, ∑ i_2, t i i_1 i_2 ^ 2 / (w i + v i_2)
  linarith

theorem sum4c {α β : Type} (s : Finset α) (t : Finset β) (f : α → α → β → β → ℝ) :
    ∑ i ∈ t, ∑ j ∈ t, ∑ p ∈ s, ∑ q ∈ s, f p q i j = ∑ p ∈ s, ∑ q ∈ s, ∑ i ∈ t, ∑ j ∈ t, f p q i j := by
  simp only [sum_comm (γ := β) (α := α)]

theorem ppbd (h : CAR a c) (h' : CAR b d) (ab : ∀ i j x, a i (b j x) = - b j (a i x))
    (ad : ∀ i j x, a i (d j x) = - d j (a i x)) (bc : ∀ i j x, b i (c j x) = - c j (b i x))
    (A : ι → ι → κ → κ → ℝ) (h1 : ∀ k l i j, A l k i j = - A k l i j)
    (h2 : ∀ k l i j, A k l j i = - A k l i j) (x : F) (hx : ‖x‖ ^ 2 = 1)
    (w e : ι → ℝ) (v g : κ → ℝ) (hw : ∀ i, 0 < w i) (hv : ∀ i, 0 < v i) (he : ∀ i, 0 < e i) (hg : ∀ i, 0 < g i)
    (K : ℝ) (hK : K = ∑ p, ∑ q, ∑ i, ∑ j, (A p q i j / (e p + e q + g i + g j)) ^ 2 *
      (2 * e p / (v i + v j) + 4 * (e p + g i) / (w q + v j)))
    (u : κ → κ → ι → ℝ) (hu : ∀ i j p, 0 < u i j p) (K1 : κ → κ → ℝ) (hK1 : ∀ i j, K1 i j = ∑ p, ∑ q, (A p q i j / (e p + e q + g i + g j)) ^ 2 * (2 * g i / (u i j p + u i j q))) :
    0 ≤ ∑ p, ∑ q, ∑ i, ∑ j, A p q i j * ⟪a q (a p x), d j (d i x)⟫ +
      ∑ p, ∑ q, ∑ i, ∑ j, A p q i j ^ 2 / (e p + e q + g i + g j) +
      ∑ p, (e p + K * w p) * ‖a p x‖ ^ 2 + ∑ i, (g i + K * v i) * ‖b i x‖ ^ 2 + ∑ p, (∑ i, ∑ j, K1 i j * u i j p) * ‖a p x‖ ^ 2 := by
  obtain ⟨M, hM⟩ : ∃ M : κ → κ → ℝ, ∀ i j, ∑ p, u i j p * ‖a p x‖ ^ 2 = M i j := ⟨fun i j => ∑ p, u i j p * ‖a p x‖ ^ 2, fun _ _ => rfl⟩
  have h0 : 0 ≤ ∑ i, w i * ‖a i x‖ ^ 2 := sum_nonneg fun i _ => by have := hw i; positivity
  have e0 : ∑ p, (∑ i, ∑ j, K1 i j * u i j p) * ‖a p x‖ ^ 2 = ∑ p, ∑ q, ∑ i, ∑ j, (A p q i j / (e p + e q + g i + g j)) ^ 2 * (2 * g i / (u i j p + u i j q)) * M i j := by
    trans ∑ i, ∑ j, K1 i j * M i j
    --> ⊢ ∑ p, (∑ i, ∑ j, K1 i j * u i j p) * ‖(a p) x‖ ^ 2 = ∑ i, ∑ j, K1 i j * M i j
    · simp only [← hM, mul_sum, sum_mul, mul_assoc, sum_comm (γ := κ) (α := ι)]
    --> ⊢ ∑ i, ∑ j, K1 i j * M i j = …
    · simp only [hK1, sum_mul, sum_comm (γ := κ) (α := ι)]
  generalize ∑ p, (∑ i, ∑ j, K1 i j * u i j p) * ‖a p x‖ ^ 2 = W at e0 ⊢
  --> W : ℝ
  --> e0 : W = ∑ p, ∑ q, ∑ i, ∑ j, (A p q i j / (e p + e q + g i + g j)) ^ 2 * (2 * g i / (u i j p + u i j q)) * M i j
  --> ⊢ 0 ≤ ∑ p, ∑ q, ∑ i, ∑ j, A p q i j * ⟪(a q) ((a p) x), (d j) ((d i) x)⟫ + ∑ p, ∑ q, ∑ i, ∑ j, A p q i j ^ 2 / (e p + e q + g i + g j) + ∑ p, (e p + K * w p) * ‖(a p) x‖ ^ 2 + ∑ i, (g i + K * v i) * ‖(b i) x‖ ^ 2 + W
  obtain ⟨t, ht⟩ : ∃ t : ι → ι → κ → κ → ℝ, ∀ p q i j, t p q i j = A p q i j / (e p + e q + g i + g j) := ⟨_, fun _ _ _ _ => rfl⟩
  obtain ⟨N, hN⟩ : ∃ N, ∑ i, w i * ‖a i x‖ ^ 2 + ∑ j, v j * ‖b j x‖ ^ 2 = N := ⟨_, rfl⟩
  have k1 := sum_le_sum fun p (_ : p ∈ univ) => mul_le_mul_of_nonneg_left (halfbd h h' ab ad (t p)
    (fun q i j => by rw [ht, ht, h2 p q i j]; ring) x (a p x) hx w v hw hv N hN (fun _ => v) (fun _ => hv) (fun _ => N) fun _ => by linarith) (he p).le
  --> k1 : ∑ i, e i * -‖(a i) x‖ ^ 2 ≤ ∑ i, e i * ∑ q, ∑ i_1, ∑ j, (2 * (t i q i_1 j * ⟪(b i_1) ((b j) ((a q) ((a i) x))), x⟫) + 2 * t i q i_1 j ^ 2 + 2 * N * (t i q i_1 j ^ 2 / (v i_1 + v j)) + 4 * N * (t i q i_1 j ^ 2 / (w q + v j)))
  have k2 := sum_le_sum fun i (_ : i ∈ univ) => mul_le_mul_of_nonneg_left (halfbd h' h (by simp [ab]) bc (fun j p q => t p q i j)
    (fun j p q => by rw [ht, ht, h1 p q i j]; ring) x (b i x) hx v w hv hw N (by linarith) (u i) (hu i) (M i) fun j => (hM i j).le) (hg i).le
  --> k2 : ∑ i, g i * -‖(b i) x‖ ^ 2 ≤ ∑ i, g i * ∑ q, ∑ i_1, ∑ j, (2 * (t i_1 j i q * ⟪(a i_1) ((a j) ((b q) ((b i) x))), x⟫) + 2 * t i_1 j i q ^ 2 + 2 * M i q * (t i_1 j i q ^ 2 / (u i q i_1 + u i q j)) + 4 * N * (t i_1 j i q ^ 2 / (v q + w j)))
  simp only [mul_sum, mul_neg, sum_neg_distrib] at k1 k2
  --> k1 : -∑ x_1, e x_1 * ‖(a x_1) x‖ ^ 2 ≤ ∑ x_1, ∑ x_2, ∑ x_3, ∑ i, e x_1 * (2 * (t x_1 x_2 x_3 i * ⟪(b x_3) ((b i) ((a x_2) ((a x_1) x))), x⟫) + 2 * t x_1 x_2 x_3 i ^ 2 + 2 * N * (t x_1 x_2 x_3 i ^ 2 / (v x_3 + v i)) + 4 * N * (t x_1 x_2 x_3 i ^ 2 / (w x_2 + v i)))
  --> k2 : -∑ x_1, g x_1 * ‖(b x_1) x‖ ^ 2 ≤ ∑ x_1, ∑ x_2, ∑ x_3, ∑ i, g x_1 * (2 * (t x_3 i x_1 x_2 * ⟪(a x_3) ((a i) ((b x_2) ((b x_1) x))), x⟫) + 2 * t x_3 i x_1 x_2 ^ 2 + 2 * M x_1 x_2 * (t x_3 i x_1 x_2 ^ 2 / (u x_1 x_2 x_3 + u x_1 x_2 i)) + 4 * N * (t x_3 i x_1 x_2 ^ 2 / (v x_2 + w i)))
  rw [sum4c] at k2
  --> k2 : -∑ x_1, g x_1 * ‖(b x_1) x‖ ^ 2 ≤ ∑ p, ∑ q, ∑ i, ∑ j, g i * (2 * (t p q i j * ⟪(a p) ((a q) ((b j) ((b i) x))), x⟫) + 2 * t p q i j ^ 2 + 2 * M i j * (t p q i j ^ 2 / (u i j p + u i j q)) + 4 * N * (t p q i j ^ 2 / (v j + w q)))
  obtain ⟨S, hS⟩ : ∃ S : ι → ι → κ → κ → ℝ, ∀ p q i j, S p q i j = t p q i j * ⟪a q (a p x), d j (d i x)⟫ + t p q i j ^ 2 := ⟨_, fun _ _ _ _ => rfl⟩
  have s1 : ∑ p, ∑ q, ∑ i, ∑ j, e p * S p q i j = ∑ p, ∑ q, ∑ i, ∑ j, e q * S p q i j := by
    rw [sum_comm]; congr! 5 with p _ q _ i _ j
    --> p : ι;  a✝³ : p ∈ univ;  q : ι;  a✝² : q ∈ univ;  i : κ;  a✝¹ : i ∈ univ;  j : κ;  a✝ : j ∈ univ
    --> ⊢ S q p i j = S p q i j
    simp only [hS, ht, h1 p q, h.aa p q, inner_neg_left, add_comm (e q) (e p)]; /-> ⊢ -A p q i j / (e p + e q + g i + g j) * -⟪(a q) ((a p) x), (d j) ((d i) x)⟫ + (-A p q i j / (e p + e q + g i + g j)) ^ 2 = A p q i j / (e p + e q + g i + g j) * ⟪(a q) ((a p) x), (d j) ((d i) x)⟫ + (A p q i j / (e p + e q + g i + g j)) ^ 2 -/ ring
  have s2 : ∑ p, ∑ q, ∑ i, ∑ j, g i * S p q i j = ∑ p, ∑ q, ∑ i, ∑ j, g j * S p q i j := by
    refine sum_congr rfl fun p _ => sum_congr rfl fun q _ => ?_
    --> p : ι;  x✝¹ : p ∈ univ;  q : ι;  x✝ : q ∈ univ
    --> ⊢ ∑ i, ∑ j, g i * S p q i j = ∑ i, ∑ j, g j * S p q i j
    rw [sum_comm]; congr! 3 with i _ j
    --> i : κ;  a✝¹ : i ∈ univ;  j : κ;  a✝ : j ∈ univ  ⊢ S p q j i = S p q i j
    simp only [hS, ht, h2 p q i j, h'.cc i j, inner_neg_right, add_right_comm _ (g j) (g i)]; ring
  have k3 := (add_le_add k1 k2).trans_eq (c := ∑ p, ∑ q, ∑ i, ∑ j, A p q i j * ⟪a q (a p x), d j (d i x)⟫ +
      ∑ p, ∑ q, ∑ i, ∑ j, A p q i j ^ 2 / (e p + e q + g i + g j) + K * N + W +
      (∑ p, ∑ q, ∑ i, ∑ j, e p * S p q i j - ∑ p, ∑ q, ∑ i, ∑ j, e q * S p q i j) +
      (∑ p, ∑ q, ∑ i, ∑ j, g i * S p q i j - ∑ p, ∑ q, ∑ i, ∑ j, g j * S p q i j)) (by
    simp only [hK, e0, sum_mul, ← sum_add_distrib, ← sum_sub_distrib]
    congr! 4 with p _ q _ i _ j
    --> p : ι;  a✝³ : p ∈ univ;  q : ι;  a✝² : q ∈ univ;  i : κ;  a✝¹ : i ∈ univ;  j : κ;  a✝ : j ∈ univ
    --> ⊢ (long)
    have e1 : a p (a q (b j (b i x))) = b i (b j (a q (a p x))) := by
      rw [h.aa p q, h'.aa j i]; /-> ⊢ -(a q) ((a p) (-(b i) ((b j) x))) = (b i) ((b j) ((a q) ((a p) x))) -/ simp [ab]
    have : e p + e q + g i + g j ≠ 0 := by linarith [he p, he q, hg i, hg j]
    simp only [hS, e1, ← h'.symm.adj, ht, add_comm (v j) (w q), div_eq_mul_inv _ (w _ + _), div_eq_mul_inv _ (v _ + _), div_eq_mul_inv _ (u _ _ _ + _)]
    generalize (v i + v j)⁻¹ = u1; generalize (u i j p + u i j q)⁻¹ = u2; generalize (w q + v j)⁻¹ = u3
    --> u1 u2 u3 : ℝ  ⊢ (long)
    field_simp; ring)
  --> k3 : -∑ x_1, e x_1 * ‖(a x_1) x‖ ^ 2 + -∑ x_1, g x_1 * ‖(b x_1) x‖ ^ 2 ≤ ∑ p, ∑ q, ∑ i, ∑ j, A p q i j * ⟪(a q) ((a p) x), (d j) ((d i) x)⟫ + ∑ p, ∑ q, ∑ i, ∑ j, A p q i j ^ 2 / (e p + e q + g i + g j) + K * N + W + (∑ p, ∑ q, ∑ i, ∑ j, e p * S p q i j - ∑ p, ∑ q, ∑ i, ∑ j, e q * S p q i j) + (∑ p, ∑ q, ∑ i, ∑ j, g i * S p q i j - ∑ p, ∑ q, ∑ i, ∑ j, g j * S p q i j)
  simp only [add_mul, sum_add_distrib, mul_assoc, ← mul_sum]
  --> ⊢ 0 ≤ … + (∑ x_1, e x_1 * ‖(a x_1) x‖ ^ 2 + K * ∑ i, w i * ‖(a i) x‖ ^ 2) + (∑ x_1, g x_1 * ‖(b x_1) x‖ ^ 2 + K * ∑ i, v i * ‖(b i) x‖ ^ 2) + W
  rw [← hN] at k3
  --> k3 : … ≤ … + K * (∑ i, w i * ‖(a i) x‖ ^ 2 + ∑ j, v j * ‖(b j) x‖ ^ 2) + W + … + …
  linarith

theorem amgm (x y : F) (v : ℝ) (hv : 0 < v) : 0 ≤ 2 * ⟪x, y⟫ + ‖x‖ ^ 2 / v + v * ‖y‖ ^ 2 := by
  have := div_nonneg (sq_nonneg ‖x + v • y‖) hv.le
  --> this : 0 ≤ ‖x + v • y‖ ^ 2 / v
  rw [norm_add_sq_real, real_inner_smul_right, norm_smul, Real.norm_of_nonneg hv.le] at this
  --> this : 0 ≤ (‖x‖ ^ 2 + 2 * (v * ⟪x, y⟫) + (v * ‖y‖) ^ 2) / v
  refine this.trans_eq ?_
  --> ⊢ (‖x‖ ^ 2 + 2 * (v * ⟪x, y⟫) + (v * ‖y‖) ^ 2) / v = 2 * ⟪x, y⟫ + ‖x‖ ^ 2 / v + v * ‖y‖ ^ 2
  field_simp; /-> ⊢ ‖x‖ ^ 2 + 2 * v * ⟪x, y⟫ + v ^ 2 * ‖y‖ ^ 2 = 2 * v * ⟪x, y⟫ + ‖x‖ ^ 2 + v ^ 2 * ‖y‖ ^ 2 -/ ring

theorem t2eq (h : CAR b d) (t : κ → κ → κ → ℝ) (ht : ∀ q i j, t q j i = - t q i j) (l : κ → ℝ) (x : F) (hx : ‖x‖ ^ 2 = 1) :
    ‖∑ k, ∑ i, ∑ j, t k i j • d j (d i (b k x)) + ∑ m, l m • d m x‖ ^ 2 + ‖∑ k, d k (∑ i, ∑ j, t k i j • b i (b j x)) + ∑ m, l m • b m x‖ ^ 2 =
    ∑ m, l m ^ 2 + ∑ k, ∑ n, (2 * ∑ i, ∑ j, t k i j * t n i j + 4 * ∑ j, t k n j * l j) * ⟪b k x, b n x⟫ +
      ∑ k, ∑ n, ∑ i, ∑ j, (∑ m, t m k n * t m i j - 4 * ∑ m, t j m k * t n m i) * ⟪b k (b n x), b i (b j x)⟫ := by
  have i2 : ∀ (q r) (X Y : κ → κ → F), ⟪∑ i, ∑ j, t q i j • X i j, ∑ i, ∑ j, t r i j • Y i j⟫ =
      ∑ k, ∑ l, ∑ i, ∑ j, t q k l * t r i j * ⟪X k l, Y i j⟫ := fun q r X Y => by
    --> q r : κ;  X Y : κ → κ → F
    --> ⊢ ⟪∑ i, ∑ j, t q i j • X i j, ∑ i, ∑ j, t r i j • Y i j⟫ = ∑ k, ∑ l, ∑ i, ∑ j, t q k l * t r i j * ⟪X k l, Y i j⟫
    simpa only [Fintype.sum_prod_type] using isum univ univ (fun p : κ × κ => t q p.1 p.2)
      (fun p : κ × κ => t r p.1 p.2) (fun p => X p.1 p.2) (fun p => Y p.1 p.2)
  have key : ∀ q r x y, ⟪∑ i, ∑ j, t q i j • d j (d i x), ∑ i, ∑ j, t r i j • d j (d i y)⟫ =
      ⟪∑ i, ∑ j, t q i j • b i (b j y), ∑ i, ∑ j, t r i j • b i (b j x)⟫ +
      2 * ∑ i, ∑ j, t q i j * t r i j * ⟪x, y⟫ - 4 * ∑ m, ∑ k, ∑ i, t q m k * t r m i * ⟪b k y, b i x⟫ := by
    intro q r x y
    --> hx : ‖x✝‖ ^ 2 = 1;  q r : κ;  y : F
    rw [i2, i2, real_inner_comm y x]
    --> ⊢ ∑ k, ∑ l, ∑ i, ∑ j, t q k l * t r i j * ⟪(d l) ((d k) x), (d j) ((d i) y)⟫ = ∑ k, ∑ l, ∑ i, ∑ j, t q k l * t r i j * ⟪(b k) ((b l) y), (b i) ((b j) x)⟫ + 2 * ∑ i, ∑ j, t q i j * t r i j * ⟪y, x⟫ - …
    exact h.comm2 (fun k l i j => t q k l * t r i j) (fun k l i j => by rw [ht q k l]; ring) (fun k l i j => by rw [ht r i j]; ring) x y
  have cm : ∀ q r, b r (∑ i, ∑ j, t q i j • b i (b j x)) = ∑ i, ∑ j, t q i j • b i (b j (b r x)) := fun q r => by
    --> q r : κ  ⊢ (b r) (∑ i, ∑ j, t q i j • (b i) ((b j) x)) = ∑ i, ∑ j, t q i j • (b i) ((b j) ((b r) x))
    simp only [map_sum, map_smul]; refine sum_congr rfl fun i _ => sum_congr rfl fun j _ => ?_
    --> i : κ;  x✝¹ : i ∈ univ;  j : κ;  x✝ : j ∈ univ
    --> ⊢ t q i j • (b r) ((b i) ((b j) x)) = t q i j • (b i) ((b j) ((b r) x))
    rw [h.aa r, h.aa r, map_neg, neg_neg]
  have E1 : ‖∑ k, ∑ i, ∑ j, t k i j • d j (d i (b k x))‖ ^ 2 + ‖∑ k, d k (∑ i, ∑ j, t k i j • b i (b j x))‖ ^ 2 =
      2 * ∑ q, ∑ r, ∑ i, ∑ j, t q i j * t r i j * ⟪b q x, b r x⟫ + ∑ q, ⟪∑ i, ∑ j, t q i j • b i (b j x), ∑ i, ∑ j, t q i j • b i (b j x)⟫ -
      4 * ∑ q, ∑ r, ∑ m, ∑ k, ∑ i, t q m k * t r m i * ⟪b k (b r x), b i (b q x)⟫ := by
    rw [nsum, nsum]; simp only [key, h.ip, cm, sum_sub_distrib, sum_add_distrib, sum_ite_eq, mem_univ, if_true, ← mul_sum]; ring
  have e : ∀ k i j m, ⟪d j (d i (b k x)), d m x⟫ = (if j = m then ⟪b k x, b i x⟫ else 0) - (if m = i then ⟪b k x, b j x⟫ else 0) - ⟪d k (b i (b j x)), b m x⟫ := fun k i j m => by
    --> k i j m : κ
    --> ⊢ ⟪(d j) ((d i) ((b k) x)), (d m) x⟫ = ((if j = m then ⟪(b k) x, (b i) x⟫ else 0) - if m = i then ⟪(b k) x, (b j) x⟫ else 0) - ⟪(d k) ((b i) ((b j) x)), (b m) x⟫
    rw [h.ip, h.ac, inner_sub_left, real_inner_smul_left, h.adj, h.adj, h.adj, h.aa k m, inner_neg_right, real_inner_comm (b i (b j x))]; /-> ⊢ … - ((if m = i then 1 else 0) * ⟪(b k) x, (b j) x⟫ - ⟪(b i) ((b j) x), (b m) ((b k) x)⟫) = ((if j = m then ⟪(b k) x, (b i) x⟫ else 0) - …) - -⟪(b i) ((b j) x), (b m) ((b k) x)⟫ -/ split_ifs <;> ring
  have e' : ∀ k i j, ⟪t k i j • d j (d i (b k x)), ∑ m, l m • d m x⟫ = t k i j * l j * ⟪b k x, b i x⟫ + t k j i * l i * ⟪b k x, b j x⟫ - ⟪t k i j • d k (b i (b j x)), ∑ m, l m • b m x⟫ := fun k i j => by
    --> k i j : κ
    --> ⊢ ⟪t k i j • (d j) ((d i) ((b k) x)), ∑ m, l m • (d m) x⟫ = t k i j * l j * ⟪(b k) x, (b i) x⟫ + t k j i * l i * ⟪(b k) x, (b j) x⟫ - ⟪t k i j • (d k) ((b i) ((b j) x)), ∑ m, l m • (b m) x⟫
    rw [real_inner_smul_left, real_inner_smul_left, ht k i j]
    --> ⊢ t k i j * ⟪(d j) ((d i) ((b k) x)), ∑ m, l m • (d m) x⟫ = t k i j * l j * ⟪(b k) x, (b i) x⟫ + -t k i j * l i * ⟪(b k) x, (b j) x⟫ - t k i j * ⟪(d k) ((b i) ((b j) x)), ∑ m, l m • (b m) x⟫
    simp only [inner_sum, real_inner_smul_right, e, mul_sub, sum_sub_distrib, mul_ite, mul_zero, sum_ite_eq, sum_ite_eq', mem_univ, if_true]; /-> ⊢ t k i j * (l j * ⟪(b k) x, (b i) x⟫) - t k i j * (l i * ⟪(b k) x, (b j) x⟫) - t k i j * ∑ x_1, l x_1 * ⟪(d k) ((b i) ((b j) x)), (b x_1) x⟫ = … - t k i j * ∑ x_1, l x_1 * ⟪(d k) ((b i) ((b j) x)), (b x_1) x⟫ -/ ring
  have E2 : ⟪∑ k, ∑ i, ∑ j, t k i j • d j (d i (b k x)), ∑ m, l m • d m x⟫ + ⟪∑ k, d k (∑ i, ∑ j, t k i j • b i (b j x)), ∑ m, l m • b m x⟫ = 2 * ∑ k, ∑ i, ∑ j, t k i j * l j * ⟪b k x, b i x⟫ := by
    have : ∑ k, ∑ i, ∑ j, t k j i * l i * ⟪b k x, b j x⟫ = ∑ k, ∑ i, ∑ j, t k i j * l j * ⟪b k x, b i x⟫ := sum_congr rfl fun _ _ => sum_comm
    simp only [map_sum, map_smul, sum_inner, e', sum_sub_distrib, sum_add_distrib]; /-> ⊢ ∑ x_1, ∑ x_2, ∑ x_3, t x_1 x_2 x_3 * l x_3 * ⟪(b x_1) x, (b x_2) x⟫ + ∑ x_1, ∑ x_2, ∑ x_3, t x_1 x_3 x_2 * l x_2 * ⟪(b x_1) x, (b x_3) x⟫ - ∑ x_1, ∑ x_2, ∑ x_3, ⟪t x_1 x_2 x_3 • (d x_1) ((b x_2) ((b x_3) x)), ∑ m, l m • (b m) x⟫ + ∑ x_1, ∑ x_2, ∑ i, ⟪t x_1 x_2 i • (d x_1) ((b x_2) ((b i) x)), ∑ m, l m • (b m) x⟫ = … -/ linarith
  have E3 : ‖∑ m, l m • d m x‖ ^ 2 + ‖∑ m, l m • b m x‖ ^ 2 = ∑ m, l m ^ 2 := by
    rw [nsum', nsum', ← sum_add_distrib]; refine sum_congr rfl fun i _ => ?_
    --> i : κ;  x✝ : i ∈ univ
    --> ⊢ ∑ j, l i * l j * ⟪(d i) x, (d j) x⟫ + ∑ j, l i * l j * ⟪(b i) x, (b j) x⟫ = l i ^ 2
    simp [h.ip, mul_sub, real_inner_comm (b i x), hx, sq (l i)]
  have E4 : ∑ q, ⟪∑ i, ∑ j, t q i j • b i (b j x), ∑ i, ∑ j, t q i j • b i (b j x)⟫ = ∑ k, ∑ n, ∑ i, ∑ j, ∑ m, t m k n * t m i j * ⟪b k (b n x), b i (b j x)⟫ := by
    simp only [i2]; /-> ⊢ ∑ x_1, ∑ k, ∑ l, ∑ i, ∑ j, t x_1 k l * t x_1 i j * ⟪(b k) ((b l) x), (b i) ((b j) x)⟫ = … -/ exact sum_comm_cycle.symm.trans (sum_congr rfl fun _ _ => sum_congr rfl fun _ _ => sum_comm_cycle.symm)
  have E5 : ∀ f : κ → κ → κ → κ → κ → ℝ, ∑ q, ∑ r, ∑ m, ∑ k, ∑ i, f q r m k i = ∑ k, ∑ r, ∑ i, ∑ q, ∑ m, f q r m k i := fun f => by
    --> f : κ → κ → κ → κ → κ → ℝ
    --> ⊢ ∑ q, ∑ r, ∑ m, ∑ k, ∑ i, f q r m k i = ∑ k, ∑ r, ∑ i, ∑ q, ∑ m, f q r m k i
    simp only [← Fintype.sum_prod_type']
    --> ⊢ ∑ x, f x.1 x.2.1 x.2.2.1 x.2.2.2.1 x.2.2.2.2 = ∑ x, f x.2.2.2.1 x.2.1 x.2.2.2.2 x.1 x.2.2.1
    exact Fintype.sum_equiv ⟨fun (q, r, m, k, i) => (k, r, i, q, m), fun (k, r, i, q, m) => (q, r, m, k, i), fun _ => rfl, fun _ => rfl⟩ _ _ fun _ => rfl
  rw [E5 fun q r m k i => t q m k * t r m i * ⟪b k (b r x), b i (b q x)⟫, E4] at E1
  --> E1 : … = … + ∑ k, ∑ n, ∑ i, ∑ j, ∑ m, t m k n * t m i j * ⟪(b k) ((b n) x), (b i) ((b j) x)⟫ - 4 * ∑ k, ∑ r, ∑ i, ∑ q, ∑ m, …
  rw [norm_add_sq_real, norm_add_sq_real]
  --> ⊢ ‖…‖ ^ 2 + 2 * ⟪∑ k, ∑ i, ∑ j, t k i j • (d j) ((d i) ((b k) x)), ∑ m, l m • (d m) x⟫ + ‖∑ m, l m • (d m) x‖ ^ 2 + (‖…‖ ^ 2 + 2 * ⟪∑ k, (d k) (∑ i, ∑ j, t k i j • (b i) ((b j) x)), ∑ m, l m • (b m) x⟫ + ‖∑ m, l m • (b m) x‖ ^ 2) = …
  simp only [add_mul, sub_mul, mul_assoc (2 : ℝ), mul_assoc (4 : ℝ), sum_mul, sum_add_distrib, sum_sub_distrib, ← mul_sum _ _ (2 : ℝ), ← mul_sum _ _ (4 : ℝ)]
  --> ⊢ … = ∑ m, l m ^ 2 + (2 * ∑ i, ∑ i_1, ∑ x_1, ∑ i_2, t i x_1 i_2 * t i_1 x_1 i_2 * ⟪(b i) x, (b i_1) x⟫ + 4 * ∑ i, ∑ i_1, ∑ i_2, t i i_1 i_2 * l i_2 * ⟪(b i) x, (b i_1) x⟫) + (∑ x_1, ∑ x_2, ∑ x_3, ∑ x_4, ∑ i, t i x_1 x_2 * t i x_3 x_4 * ⟪(b x_1) ((b x_2) x), (b x_3) ((b x_4) x)⟫ - 4 * ∑ i, ∑ i_1, ∑ i_2, ∑ i_3, ∑ i_4, t i_3 i_4 i * t i_1 i_4 i_2 * ⟪(b i) ((b i_1) x), (b i_2) ((b i_3) x)⟫)
  linarith

theorem phbd (h : CAR a c) (h' : CAR b d) (ab : ∀ i j x, a i (b j x) = - b j (a i x)) (ad : ∀ i j x, a i (d j x) = - d j (a i x))
    (A : ι → κ → κ → κ → ℝ) (h2 : ∀ k l i j, A k l j i = - A k l i j) (x : F) (hx : ‖x‖ ^ 2 = 1) (f v : ι → ℝ) (hv : ∀ p, 0 < v p) (l : ι → κ → ℝ)
    (M1 : κ → κ → ℝ) (M2 : κ → κ → κ → κ → ℝ) (m1 : ∀ k n, M1 k n = ∑ p, (2 * ∑ i, ∑ j, A p k i j * A p n i j + 4 * ∑ j, A p k n j * l p j) / v p)
    (m2 : ∀ k n i j, M2 k n i j = ∑ p, (∑ m, A p m k n * A p m i j - 4 * ∑ m, A p j m k * A p n m i) / v p) :
    ∑ p, ∑ i, (4 * ∑ k, A p k i k - 2 * l p i) * ⟪a p x, d i x⟫ ≤ ∑ p, ∑ k, ∑ i, ∑ j, 2 * (A p k i j * ⟪d k (a p x), d j (d i x)⟫) +
      ∑ p, (2 * f p - 1) * v p * ‖a p x‖ ^ 2 + ∑ p, ((1 - f p) ^ 2 * v p + (∑ m, l p m ^ 2) / v p) + ∑ k, ∑ n, M1 k n * ⟪b k x, b n x⟫ +
      ∑ k, ∑ n, ∑ i, ∑ j, M2 k n i j * ⟪b k (b n x), b i (b j x)⟫ := by
  simp only [m1, m2, sum_mul, sum_comm (γ := κ) (α := ι)]
  --> ⊢ … ≤ … + ∑ y, ∑ x_1, ∑ x_2, (2 * ∑ i, ∑ j, A y x_1 i j * A y x_2 i j + 4 * ∑ j, A y x_1 x_2 j * l y j) / v y * ⟪(b x_1) x, (b x_2) x⟫ + ∑ y, ∑ x_1, ∑ x_2, ∑ x_3, ∑ x_4, (∑ m, A y m x_1 x_2 * A y m x_3 x_4 - 4 * ∑ m, A y x_4 m x_1 * A y x_2 m x_3) / v y * ⟪(b x_1) ((b x_2) x), (b x_3) ((b x_4) x)⟫
  rw [← sum_add_distrib, ← sum_add_distrib, ← sum_add_distrib, ← sum_add_distrib]; refine sum_le_sum fun p _ => ?_
  --> p : ι;  x✝ : p ∈ univ
  --> ⊢ … ≤ … + (2 * f p - 1) * v p * ‖(a p) x‖ ^ 2 + … + ∑ x_1, ∑ x_2, (2 * ∑ i, ∑ j, A p x_1 i j * A p x_2 i j + 4 * ∑ j, A p x_1 x_2 j * l p j) / v p * ⟪(b x_1) x, (b x_2) x⟫ + ∑ x_1, ∑ x_2, ∑ x_3, ∑ x_4, (∑ m, A p m x_1 x_2 * A p m x_3 x_4 - 4 * ∑ m, A p x_4 m x_1 * A p x_2 m x_3) / v p * …
  have t := t2eq h' (A p) (h2 p) (l p) x hx
  --> t : ‖∑ k, ∑ i, ∑ j, A p k i j • (d j) ((d i) ((b k) x)) + ∑ m, l p m • (d m) x‖ ^ 2 + ‖∑ k, (d k) (∑ i, ∑ j, A p k i j • (b i) ((b j) x)) + ∑ m, l p m • (b m) x‖ ^ 2 = ∑ m, l p m ^ 2 + ∑ k, ∑ n, (2 * ∑ i, ∑ j, A p k i j * A p n i j + 4 * ∑ j, A p k n j * l p j) * ⟪(b k) x, (b n) x⟫ + ∑ k, ∑ n, ∑ i, ∑ j, (∑ m, A p m k n * A p m i j - 4 * ∑ m, A p j m k * A p n m i) * ⟪(b k) ((b n) x), (b i) ((b j) x)⟫
  have k6 : ∀ k i j, 2 * (A p k i j * ⟪d k (a p x), d j (d i x)⟫) = (if k = j then 2 * (A p k i j * ⟪a p x, d i x⟫) else 0) +
      (if k = i then 2 * (A p k j i * ⟪a p x, d j x⟫) else 0) + 2 * ⟪a p x, A p k i j • d j (d i (b k x))⟫ := by
    intro k i j
    --> k i j : κ
    simp only [h'.adj, h'.ac, map_sub, map_smul, inner_sub_right, real_inner_smul_right, h2 p k i j]
    --> ⊢ 2 * (A p k i j * ((if k = j then 1 else 0) * ⟪(a p) x, (d i) x⟫ - ((if k = i then 1 else 0) * ⟪(a p) x, (d j) x⟫ - ⟪(a p) x, (d j) ((d i) ((b k) x))⟫))) = (… + if k = i then 2 * (-A p k i j * ⟪(a p) x, (d j) x⟫) else 0) + 2 * (A p k i j * ⟪(a p) x, (d j) ((d i) ((b k) x))⟫)
    split_ifs <;> ring
  have k7 : ∑ k, ∑ i, ∑ j, 2 * (A p k i j * ⟪d k (a p x), d j (d i x)⟫) = ∑ i, (4 * ∑ k, A p k i k - 2 * l p i) * ⟪a p x, d i x⟫ +
      2 * ⟪a p x, ∑ k, ∑ i, ∑ j, A p k i j • d j (d i (b k x)) + ∑ m, l p m • d m x⟫ := by
    have : ∑ k, ∑ i, A p k i k * ⟪a p x, d i x⟫ = _ := sum_comm
    --> this : ∑ k, ∑ i, A p k i k * ⟪(a p) x, (d i) x⟫ = ∑ y, ∑ x_1, A p x_1 y x_1 * ⟪(a p) x, (d y) x⟫
    simp only [k6, sum_add_distrib, sum_ite_irrel, sum_const_zero, sum_ite_eq, mem_univ, if_true, inner_add_right, inner_sum, real_inner_smul_right,
      sub_mul, mul_assoc (2 : ℝ), mul_assoc (4 : ℝ), sum_mul, sum_sub_distrib, ← mul_sum _ _ (2 : ℝ), ← mul_sum _ _ (4 : ℝ)]; /-> ⊢ 2 * ∑ i, ∑ i_1, A p i i_1 i * ⟪(a p) x, (d i_1) x⟫ + 2 * ∑ i, ∑ i_1, A p i i_1 i * ⟪(a p) x, (d i_1) x⟫ + 2 * ∑ i, ∑ i_1, ∑ i_2, A p i i_1 i_2 * ⟪(a p) x, (d i_2) ((d i_1) ((b i) x))⟫ = 4 * ∑ i, ∑ i_1, A p i_1 i i_1 * ⟪(a p) x, (d i) x⟫ - 2 * ∑ i, l p i * ⟪(a p) x, (d i) x⟫ + 2 * (∑ x_1, ∑ x_2, ∑ x_3, A p x_1 x_2 x_3 * ⟪(a p) x, (d x_3) ((d x_2) ((b x_1) x))⟫ + ∑ x_1, l p x_1 * ⟪(a p) x, (d x_1) x⟫) -/ linarith
  have k8 : ⟪c p x, ∑ k, d k (∑ i, ∑ j, A p k i j • b i (b j x)) + ∑ m, l p m • b m x⟫ = -⟪a p x, ∑ k, ∑ i, ∑ j, A p k i j • d j (d i (b k x)) + ∑ m, l p m • d m x⟫ := by
    rw [h.adj, real_inner_comm]
    --> ⊢ ⟪(a p) (… + ∑ m, l p m • (b m) x), x⟫ = …
    simp only [map_add, map_sum, map_smul, ab, ad, map_neg, neg_neg, inner_add_left, inner_add_right, sum_inner, inner_sum, real_inner_smul_left, real_inner_smul_right,
      inner_neg_left, h'.adj, h'.symm.adj, mul_neg, sum_neg_distrib, neg_add]
  rw [k7]; simp only [div_mul_eq_mul_div, ← sum_div]
  generalize ∑ k, d k (∑ i, ∑ j, A p k i j • b i (b j x)) + ∑ m, l p m • b m x = O' at t k8
  --> O' : F;  t : … + ‖O'‖ ^ 2 = …
  --> k8 : ⟪(c p) x, O'⟫ = -⟪(a p) x, ∑ k, ∑ i, ∑ j, A p k i j • (d j) ((d i) ((b k) x)) + ∑ m, l p m • (d m) x⟫
  --> ⊢ (long)
  generalize ∑ k, ∑ i, ∑ j, A p k i j • d j (d i (b k x)) + ∑ m, l p m • d m x = O at t k8 ⊢
  --> O : F;  t : ‖O‖ ^ 2 + ‖O'‖ ^ 2 = …;  k8 : ⟪(c p) x, O'⟫ = -⟪(a p) x, O⟫
  --> ⊢ … ≤ ∑ i, (4 * ∑ k, A p k i k - 2 * l p i) * ⟪(a p) x, (d i) x⟫ + 2 * ⟪(a p) x, O⟫ + (2 * f p - 1) * v p * ‖(a p) x‖ ^ 2 + … + (∑ i, ∑ i_1, (2 * ∑ i_2, ∑ j, A p i i_2 j * A p i_1 i_2 j + 4 * ∑ j, A p i i_1 j * l p j) * ⟪(b i) x, (b i_1) x⟫) / v p + (∑ i, ∑ i_1, ∑ i_2, ∑ i_3, (∑ m, A p m i i_1 * A p m i_2 i_3 - 4 * ∑ m, A p i_3 m i * A p i_1 m i_2) * ⟪(b i) ((b i_1) x), (b i_2) ((b i_3) x)⟫) / v p
  have k1 := amgm O (f p • a p x) _ (hv p); have k2 := amgm O' ((f p - 1) • c p x) _ (hv p)
  --> k1 : 0 ≤ 2 * ⟪O, f p • (a p) x⟫ + ‖O‖ ^ 2 / v p + v p * ‖f p • (a p) x‖ ^ 2
  --> k2 : 0 ≤ 2 * ⟪O', (f p - 1) • (c p) x⟫ + ‖O'‖ ^ 2 / v p + v p * ‖(f p - 1) • (c p) x‖ ^ 2
  rw [real_inner_comm, real_inner_smul_left, norm_smul, mul_pow, Real.norm_eq_abs, sq_abs] at k1 k2
  --> k1 : 0 ≤ 2 * (f p * ⟪(a p) x, O⟫) + ‖O‖ ^ 2 / v p + v p * (f p ^ 2 * ‖(a p) x‖ ^ 2)
  --> k2 : 0 ≤ 2 * ((f p - 1) * ⟪(c p) x, O'⟫) + ‖O'‖ ^ 2 / v p + v p * ((f p - 1) ^ 2 * ‖(c p) x‖ ^ 2)
  rw [k8, h.nc, hx] at k2
  --> k2 : 0 ≤ 2 * ((f p - 1) * -⟪(a p) x, O⟫) + ‖O'‖ ^ 2 / v p + v p * ((f p - 1) ^ 2 * (1 - ‖(a p) x‖ ^ 2))
  linear_combination k1 + k2 + t / v p

theorem hhbd (h' : CAR b d) (A : κ → κ → κ → κ → ℝ) (h1 : ∀ k l i j, A l k i j = - A k l i j)
    (h2 : ∀ k l i j, A k l j i = - A k l i j) (x : F) (hx : ‖x‖ ^ 2 = 1) (s : κ → κ → ℝ) (r : κ → κ → κ → κ → ℝ) (hs : ∀ i j, 0 ≤ s i j)
    (hp : ∀ y : κ → κ → F, (∀ i j, y j i = - y i j) → 0 ≤ ∑ k, ∑ l, ∑ i, ∑ j, (A k l i j - r k l i j + if k = i ∧ l = j then s k l else 0) * ⟪y k l, y i j⟫) :
    ∑ k, ∑ l, ∑ i, ∑ j, r k l i j * ⟪b k (b l x), b i (b j x)⟫ + ∑ l, ∑ i, (4 * ∑ k, A l k i k) * ⟪d l x, d i x⟫ ≤
      ∑ k, ∑ l, ∑ i, ∑ j, A k l i j * ⟪d l (d k x), d j (d i x)⟫ +
      2 * ∑ k, ∑ l, A k l k l + ∑ j, (∑ i, s i j) * ‖b j x‖ ^ 2 := by
  have k1 := h'.symm.comm2 A h1 h2 x x
  --> k1 : ∑ k, ∑ l, ∑ i, ∑ j, A k l i j * ⟪(b l) ((b k) x), (b j) ((b i) x)⟫ = ∑ k, ∑ l, ∑ i, ∑ j, A k l i j * ⟪(d k) ((d l) x), (d i) ((d j) x)⟫ + 2 * ∑ k, ∑ l, A k l k l * ⟪x, x⟫ - 4 * ∑ k, ∑ l, ∑ j, A k l k j * ⟪(d l) x, (d j) x⟫
  have k2 := hp (fun i j => b j (b i x)) fun _ _ => h'.aa _ _ _
  --> k2 : 0 ≤ ∑ k, ∑ l, ∑ i, ∑ j, (A k l i j - r k l i j + if k = i ∧ l = j then s k l else 0) * ⟪(b l) ((b k) x), (b j) ((b i) x)⟫
  have e : ∀ i j, ⟪b j (b i x), b j (b i x)⟫ = ‖b i (b j x)‖ ^ 2 := fun i j => by rw [h'.aa]; /-> i j : κ  ⊢ ⟪-(b i) ((b j) x), -(b i) ((b j) x)⟫ = ‖(b i) ((b j) x)‖ ^ 2 -/ simp
  simp only [add_mul, sum_add_distrib, ite_and, ite_mul, zero_mul, sum_ite_irrel, sum_const_zero, sum_ite_eq, mem_univ, if_true, e] at k2
  --> k2 : 0 ≤ ∑ x_1, ∑ x_2, ∑ x_3, ∑ x_4, (A x_1 x_2 x_3 x_4 - r x_1 x_2 x_3 x_4) * ⟪(b x_2) ((b x_1) x), (b x_4) ((b x_3) x)⟫ + ∑ x_1, ∑ x_2, s x_1 x_2 * ‖(b x_1) ((b x_2) x)‖ ^ 2
  simp only [sub_mul, sum_sub_distrib] at k2
  --> k2 : 0 ≤ ∑ x_1, ∑ x_2, ∑ x_3, ∑ x_4, A x_1 x_2 x_3 x_4 * … - ∑ x_1, ∑ x_2, ∑ x_3, ∑ x_4, r x_1 x_2 x_3 x_4 * ⟪(b x_2) ((b x_1) x), (b x_4) ((b x_3) x)⟫ + …
  have k3 : ∑ i, ∑ j, s i j * ‖b i (b j x)‖ ^ 2 ≤ ∑ j, (∑ i, s i j) * ‖b j x‖ ^ 2 := by
    rw [sum_comm]; simp only [sum_mul]
    --> ⊢ ∑ y, ∑ x_1, s x_1 y * ‖(b x_1) ((b y) x)‖ ^ 2 ≤ ∑ x_1, ∑ i, s i x_1 * ‖(b x_1) x‖ ^ 2
    exact sum_le_sum fun j _ => sum_le_sum fun i _ => mul_le_mul_of_nonneg_left (h'.le _ _) (hs i j)
  have k4 : ∑ k, ∑ l, ∑ i, ∑ j, A k l i j * ⟪d l (d k x), d j (d i x)⟫ =
      ∑ k, ∑ l, ∑ i, ∑ j, A k l i j * ⟪d k (d l x), d i (d j x)⟫ := by
    congr! 5 with k _ l _ i _ j; /-> k : κ;  a✝³ : k ∈ univ;  l : κ;  a✝² : l ∈ univ;  i : κ;  a✝¹ : i ∈ univ;  j : κ;  a✝ : j ∈ univ  ⊢ ⟪(d l) ((d k) x), (d j) ((d i) x)⟫ = ⟪(d k) ((d l) x), (d i) ((d j) x)⟫ -/ rw [h'.cc l, h'.cc j, inner_neg_neg]
  have k5 : ∑ l, ∑ i, (4 * ∑ k, A l k i k) * ⟪d l x, d i x⟫ = 4 * ∑ k, ∑ l, ∑ j, A k l k j * ⟪d l x, d j x⟫ := by
    simp only [mul_sum, sum_mul]; rw [sum_comm_cycle]
    --> ⊢ ∑ z, ∑ x_1, ∑ y, 4 * A x_1 z y z * ⟪(d x_1) x, (d y) x⟫ = ∑ x_1, ∑ x_2, ∑ i, 4 * (A x_1 x_2 x_1 i * ⟪(d x_2) x, (d i) x⟫)
    refine sum_congr rfl fun k _ => sum_congr rfl fun l _ => sum_congr rfl fun j _ => ?_
    --> k : κ;  x✝² : k ∈ univ;  l : κ;  x✝¹ : l ∈ univ;  j : κ;  x✝ : j ∈ univ
    --> ⊢ 4 * A l k j k * ⟪(d l) x, (d j) x⟫ = 4 * (A k l k j * ⟪(d l) x, (d j) x⟫)
    rw [h1 k l, h2 k l]; /-> ⊢ 4 * - -A k l k j * ⟪(d l) x, (d j) x⟫ = 4 * (A k l k j * ⟪(d l) x, (d j) x⟫) -/ ring
  have k6 : ∑ k, ∑ l, ∑ i, ∑ j, r k l i j * ⟪b l (b k x), b j (b i x)⟫ = ∑ k, ∑ l, ∑ i, ∑ j, r k l i j * ⟪b k (b l x), b i (b j x)⟫ := by
    congr! 5 with k _ l _ i _ j; /-> k : κ;  a✝³ : k ∈ univ;  l : κ;  a✝² : l ∈ univ;  i : κ;  a✝¹ : i ∈ univ;  j : κ;  a✝ : j ∈ univ  ⊢ ⟪(b l) ((b k) x), (b j) ((b i) x)⟫ = ⟪(b k) ((b l) x), (b i) ((b j) x)⟫ -/ rw [h'.aa l, h'.aa j, inner_neg_neg]
  simp only [real_inner_self_eq_norm_sq, hx, mul_one] at k1
  --> k1 : … = … + 2 * ∑ x, ∑ x_1, A x x_1 x x_1 - …
  linarith

theorem psdv {α : Type} (s : Finset α) (M : α → α → ℝ) (h : ∀ x : α → ℝ, 0 ≤ ∑ i ∈ s, ∑ j ∈ s, x i * M i j * x j)
    (y : α → F) : 0 ≤ ∑ i ∈ s, ∑ j ∈ s, M i j * ⟪y i, y j⟫ := by
  classical
  let z : α → SeparationQuotient F := fun i => SeparationQuotient.mk (y i)
  let V := Submodule.span ℝ ((s.image z : Finset _) : Set (SeparationQuotient F))
  let B := stdOrthonormalBasis ℝ V
  refine (sum_nonneg fun k (_ : k ∈ univ) => h fun i => ⟪(B k).1, z i⟫).trans_eq ?_
  --> ⊢ ∑ i, ∑ i_1 ∈ s, ∑ j ∈ s, ⟪↑(B i), z i_1⟫ * M i_1 j * ⟪↑(B i), z j⟫ = ∑ i ∈ s, ∑ j ∈ s, M i j * ⟪y i, y j⟫
  rw [← sum_comm_cycle]
  --> ⊢ ∑ x ∈ s, ∑ y ∈ s, ∑ z_1, ⟪↑(B z_1), z x⟫ * M x y * ⟪↑(B z_1), z y⟫ = ∑ i ∈ s, ∑ j ∈ s, M i j * ⟪y i, y j⟫
  refine sum_congr rfl fun i hi => sum_congr rfl fun j hj => ?_
  --> i : α;  hi : i ∈ s;  j : α;  hj : j ∈ s
  --> ⊢ ∑ z_1, ⟪↑(B z_1), z i⟫ * M i j * ⟪↑(B z_1), z j⟫ = M i j * ⟪y i, y j⟫
  have := B.sum_inner_mul_inner ⟨z i, Submodule.subset_span (mem_image_of_mem z hi)⟩ ⟨z j, Submodule.subset_span (mem_image_of_mem z hj)⟩
  --> this : ∑ i_1, ⟪⟨z i, ⋯⟩, B i_1⟫ * ⟪B i_1, ⟨z j, ⋯⟩⟫ = ⟪⟨z i, ⋯⟩, ⟨z j, ⋯⟩⟫
  rw [← show _ = ⟪y i, y j⟫ from this, mul_sum]
  --> ⊢ ∑ z_1, ⟪↑(B z_1), z i⟫ * M i j * ⟪↑(B z_1), z j⟫ = ∑ i_1, M i j * (⟪⟨z i, ⋯⟩, B i_1⟫ * ⟪B i_1, ⟨z j, ⋯⟩⟫)
  refine sum_congr rfl fun k _ => ?_
  --> k : Fin (Module.finrank ℝ ↥V);  x✝ : k ∈ univ
  --> ⊢ ⟪↑(B k), z i⟫ * M i j * ⟪↑(B k), z j⟫ = M i j * (⟪⟨z i, ⋯⟩, B k⟫ * ⟪B k, ⟨z j, ⋯⟩⟫)
  simp only [Submodule.coe_inner, real_inner_comm (z i)]; /-> ⊢ ⟪z i, ↑(B k)⟫ * M i j * ⟪↑(B k), z j⟫ = M i j * (⟪z i, ↑(B k)⟫ * ⟪↑(B k), z j⟫) -/ ring

theorem sum_mul_range {M : Type} [AddCommMonoid M] (n m : ℕ) (f : ℕ → ℕ → M) :
    ∑ i ∈ range (n * m), f (i / m) (i % m) = ∑ i ∈ range n, ∑ j ∈ range m, f i j := by
  simp only [sum_range, ← Fintype.sum_prod_type']
  exact Fintype.sum_equiv finProdFinEquiv.symm _ _ fun _ => rfl

theorem carmain (nh np : ℕ) (a c : ℕ → F →ₗ[ℝ] F) (h : CAR (fun i : Fin (nh + np) => a i) (fun i => c i))
    (x : F) (hx : ‖x‖ ^ 2 = 1) (A : ℕ → ℕ → ℕ → ℕ → ℝ) (h1 : ∀ k l i j, A l k i j = - A k l i j)
    (h2 : ∀ k l i j, A k l j i = - A k l i j) (w e f η v : ℕ → ℝ) (u : ℕ → ℕ → ℕ → ℝ) (s L K1 M1 Z : ℕ → ℕ → ℝ) (M2 : ℕ → ℕ → ℕ → ℕ → ℝ) (K : ℝ)
    (hw : ∀ i < nh + np, 0 < w i ∧ 0 < e i ∧ 0 < v i)
    (hv : ∀ i < nh, ∀ j < nh, 0 ≤ s i j ∧ ∀ p < np, 0 < u i j p)
    (hp : ∀ x : ℕ → ℝ, 0 ≤ ∑ m ∈ range (nh * nh), ∑ n ∈ range (nh * nh), x m * ((A (m / nh) (m % nh) (n / nh) (n % nh) - M2 (m / nh) (m % nh) (n / nh) (n % nh) +
      if m / nh = n / nh ∧ m % nh = n % nh then s (m / nh) (m % nh) else 0) +
      ((if m / nh = n / nh ∧ m % nh = n % nh then 10000000000000.0 else 0) + if m % nh = n / nh ∧ m / nh = n % nh then 10000000000000.0 else 0)) * x n)
    (hK : K = ∑ p ∈ range np, ∑ q ∈ range np, ∑ i ∈ range nh, ∑ j ∈ range nh,
      (A (nh + p) (nh + q) i j / (e (nh + p) + e (nh + q) + e i + e j)) ^ 2 *
      (2 * e (nh + p) / (w i + w j) + 4 * (e (nh + p) + e i) / (w (nh + q) + w j)))
    (hK1 : ∀ i < nh, ∀ j < nh, K1 i j = ∑ p ∈ range np, ∑ q ∈ range np, (A (nh + p) (nh + q) i j / (e (nh + p) + e (nh + q) + e i + e j)) ^ 2 * (2 * e i / (u i j p + u i j q)))
    (m1 : ∀ k n, M1 k n = ∑ p ∈ range np, (2 * ∑ i ∈ range nh, ∑ j ∈ range nh, A (nh + p) k i j * A (nh + p) n i j + 4 * ∑ j ∈ range nh, A (nh + p) k n j * L p j) / v (nh + p))
    (m2 : ∀ k n i j, M2 k n i j = ∑ p ∈ range np, (∑ m ∈ range nh, A (nh + p) m k n * A (nh + p) m i j - 4 * ∑ m ∈ range nh, A (nh + p) j m k * A (nh + p) n m i) / v (nh + p))
    (hη : ∀ k, η k = e k + K * w k + ∑ i ∈ range nh, s i k)
    (hZ : ∀ m n, Z m n = (if n < nh then (if m < nh then 4 * ∑ k ∈ range nh, A m k n k + M1 n m + (if m = n then η m else 0) else 4 * ∑ k ∈ range nh, A m k n k - 2 * L (m - nh) n) else
      -(if m = n then e m + K * w m + ∑ i ∈ range nh, ∑ j ∈ range nh, K1 i j * u i j (m - nh) + (2 * f (m - nh) - 1) * v m else 0))) :
    ∑ m ∈ range (nh + np), ∑ n ∈ range (nh + np), Z m n * ⟪a m x, a n x⟫ ≤
      ∑ k ∈ range (nh + np), ∑ l ∈ range (nh + np), ∑ i ∈ range nh, ∑ j ∈ range nh, A k l i j * ⟪a l (a k x), a j (a i x)⟫ +
      (2 * ∑ k ∈ range nh, ∑ l ∈ range nh, A k l k l + ∑ k ∈ range nh, η k +
      ∑ p ∈ range np, ∑ q ∈ range np, ∑ i ∈ range nh, ∑ j ∈ range nh, A (nh + p) (nh + q) i j ^ 2 / (e (nh + p) + e (nh + q) + e i + e j) +
      ∑ k ∈ range nh, M1 k k + ∑ p ∈ range np, ((1 - f p) ^ 2 * v (nh + p) + (∑ m ∈ range nh, L p m ^ 2) / v (nh + p))) := by
  have hP : CAR (fun p : Fin np => a (nh + p)) (fun p => c (nh + p)) := h.comp (Fin.natAdd nh) (Fin.natAdd_injective _ _)
  have hH : CAR (fun i : Fin nh => c i) (fun i => a i) := (h.comp (Fin.castAdd np) (Fin.castAdd_injective _ _)).symm
  have ne : ∀ (p : ℕ) (i : Fin nh), nh + p ≠ i := fun p i => by omega
  have ab : ∀ (p : Fin np) (i : Fin nh) x, a (nh + p) (c i x) = - c i (a (nh + p) x) := fun p i x => by
    --> hx : ‖x✝‖ ^ 2 = 1;  p : Fin np;  i : Fin nh  ⊢ (a (nh + ↑p)) ((c ↑i) x) = -(c ↑i) ((a (nh + ↑p)) x)
    simpa [Fin.ext_iff, ne] using h.ac (Fin.natAdd nh p) (Fin.castAdd np i) x
  have ad : ∀ (p : Fin np) (i : Fin nh) x, a (nh + p) (a i x) = - a i (a (nh + p) x) := fun p i =>
    h.aa (Fin.natAdd nh p) (Fin.castAdd np i)
  have k1 := ppbd hP hH ab ad (fun i p => h.cc (Fin.castAdd np i) (Fin.natAdd nh p)) (fun p q i j => A (nh + p) (nh + q) i j)
    (fun _ _ _ _ => h1 ..) (fun _ _ _ _ => h2 ..) x hx (fun p => w (nh + p)) (fun p => e (nh + p)) (fun i => w i) (fun i => e i)
    (fun i => (hw _ (by omega)).1) (fun i => (hw _ (by omega)).1) (fun i => (hw _ (by omega)).2.1) (fun i => (hw _ (by omega)).2.1)
    K (by simp only [hK, sum_range]) (fun i j p => u i j p) (fun i j p => (hv i i.2 j j.2).2 p p.2) (fun i j => K1 i j) fun i j => by simp only [hK1 i i.2 j j.2, sum_range]
  --> k1 : 0 ≤ ∑ p, ∑ q, ∑ i, ∑ j, A (nh + ↑p) (nh + ↑q) ↑i ↑j * ⟪(a (nh + ↑q)) ((a (nh + ↑p)) x), (a ↑j) ((a ↑i) x)⟫ + ∑ p, ∑ q, ∑ i, ∑ j, A (nh + ↑p) (nh + ↑q) ↑i ↑j ^ 2 / (e (nh + ↑p) + e (nh + ↑q) + e ↑i + e ↑j) + ∑ p, (e (nh + ↑p) + K * w (nh + ↑p)) * ‖(a (nh + ↑p)) x‖ ^ 2 + ∑ i, (e ↑i + K * w ↑i) * ‖(c ↑i) x‖ ^ 2 + ∑ p, (∑ i, ∑ j, K1 ↑i ↑j * u ↑i ↑j ↑p) * ‖(a (nh + ↑p)) x‖ ^ 2
  have k2 := phbd hP hH ab ad (fun p k i j => A (nh + p) k i j) (fun _ _ _ _ => h2 ..) x hx (fun p => f p) (fun p => v (nh + p)) (fun i => (hw _ (by omega)).2.2)
    (fun p j => L p j) (fun k n => M1 k n) (fun k n i j => M2 k n i j) (fun _ _ => by simp only [m1, sum_range]) fun _ _ _ _ => by simp only [m2, sum_range]
  have k3 := hhbd hH (fun k l i j => A k l i j) (fun _ _ _ _ => h1 ..) (fun _ _ _ _ => h2 ..) x hx (fun i j => s i j) (fun k n i j => M2 k n i j)
    (fun i j => (hv i i.2 j j.2).1) (fun y ya => by
      --> y : Fin nh → Fin nh → F;  ya : ∀ (i j : Fin nh), y j i = -y i j
      --> ⊢ 0 ≤ ∑ k, ∑ l, ∑ i, ∑ j, (A ↑k ↑l ↑i ↑j - M2 ↑k ↑l ↑i ↑j + if k = i ∧ l = j then s ↑k ↑l else 0) * ⟪y k l, y i j⟫
      let y' : ℕ → ℕ → F := fun i j => if h : i < nh ∧ j < nh then y ⟨i, h.1⟩ ⟨j, h.2⟩ else 0
      let G : ℕ → ℕ → ℕ → ℕ → ℝ := fun k l i j => ((A k l i j - M2 k l i j + if k = i ∧ l = j then s k l else 0) + ((if k = i ∧ l = j then 10000000000000.0 else 0) + if l = i ∧ k = j then 10000000000000.0 else 0)) * ⟪y' k l, y' i j⟫
      have : 0 ≤ ∑ m ∈ range (nh * nh), ∑ n ∈ range (nh * nh), G (m / nh) (m % nh) (n / nh) (n % nh) :=
        psdv _ _ hp fun m => y' (m / nh) (m % nh)
      simp only [sum_mul_range] at this
      --> this : 0 ≤ ∑ x ∈ range (nh * nh), ∑ i ∈ range nh, ∑ j ∈ range nh, G (x / nh) (x % nh) i j
      rw [sum_mul_range nh nh fun k l => ∑ i ∈ range nh, ∑ j ∈ range nh, G k l i j] at this
      --> this : 0 ≤ ∑ i ∈ range nh, ∑ j ∈ range nh, ∑ i_1 ∈ range nh, ∑ j_1 ∈ range nh, G i j i_1 j_1
      simp only [G, y', sum_range, Fin.is_lt, and_self, dite_true, Fin.val_inj] at this
      --> this : 0 ≤ ∑ x, ∑ x_1, ∑ x_2, ∑ x_3, ((A ↑x ↑x_1 ↑x_2 ↑x_3 - M2 ↑x ↑x_1 ↑x_2 ↑x_3 + if x = x_2 ∧ x_1 = x_3 then s ↑x ↑x_1 else 0) + ((if x = x_2 ∧ x_1 = x_3 then 10000000000000.0 else 0) + if x_1 = x_2 ∧ x = x_3 then 10000000000000.0 else 0)) * ⟪y ⟨↑x, ⋯⟩ ⟨↑x_1, ⋯⟩, y ⟨↑x_2, ⋯⟩ ⟨↑x_3, ⋯⟩⟫
      refine this.trans_eq (sum_congr rfl fun k _ => sum_congr rfl fun l _ => ?_)
      --> k : Fin nh;  x✝¹ : k ∈ univ;  l : Fin nh;  x✝ : l ∈ univ
      --> ⊢ ∑ x, ∑ x_1, ((A ↑k ↑l ↑x ↑x_1 - M2 ↑k ↑l ↑x ↑x_1 + if k = x ∧ l = x_1 then s ↑k ↑l else 0) + ((if k = x ∧ l = x_1 then 10000000000000.0 else 0) + if l = x ∧ k = x_1 then 10000000000000.0 else 0)) * ⟪y ⟨↑k, ⋯⟩ ⟨↑l, ⋯⟩, y ⟨↑x, ⋯⟩ ⟨↑x_1, ⋯⟩⟫ = …
      simp [add_mul, sum_add_distrib, ite_and, ya k l, sum_range])
  --> k3 : ∑ k, ∑ l, ∑ i, ∑ j, M2 ↑k ↑l ↑i ↑j * ⟪(c ↑k) ((c ↑l) x), (c ↑i) ((c ↑j) x)⟫ + ∑ l, ∑ i, (4 * ∑ k, A ↑l ↑k ↑i ↑k) * ⟪(a ↑l) x, (a ↑i) x⟫ ≤ ∑ k, ∑ l, ∑ i, ∑ j, A ↑k ↑l ↑i ↑j * ⟪(a ↑l) ((a ↑k) x), (a ↑j) ((a ↑i) x)⟫ + 2 * ∑ k, ∑ l, A ↑k ↑l ↑k ↑l + ∑ j, (∑ i, s ↑i ↑j) * ‖(c ↑j) x‖ ^ 2
  have k4 : ∑ k : Fin nh, ∑ p : Fin np, ∑ i : Fin nh, ∑ j : Fin nh, A k (nh + p) i j * ⟪a (nh + p) (a k x), a j (a i x)⟫ =
      ∑ p : Fin np, ∑ k : Fin nh, ∑ i : Fin nh, ∑ j : Fin nh, A (nh + p) k i j * ⟪a k (a (nh + p) x), a j (a i x)⟫ := by
    rw [sum_comm]
    --> ⊢ ∑ y, ∑ x_1, ∑ i, ∑ j, A (↑x_1) (nh + ↑y) ↑i ↑j * ⟪(a (nh + ↑y)) ((a ↑x_1) x), (a ↑j) ((a ↑i) x)⟫ = …
    refine sum_congr rfl fun p _ => sum_congr rfl fun k _ => ?_
    --> p : Fin np;  x✝¹ : p ∈ univ;  k : Fin nh;  x✝ : k ∈ univ
    --> ⊢ ∑ i, ∑ j, A (↑k) (nh + ↑p) ↑i ↑j * ⟪(a (nh + ↑p)) ((a ↑k) x), (a ↑j) ((a ↑i) x)⟫ = …
    simp only [h1 (nh + p) k, ad, inner_neg_left, neg_mul_neg]
  have k5 : ∑ k : Fin nh, η k * ⟪a k x, a k x⟫ = ∑ k : Fin nh, η k - (∑ k : Fin nh, (e k + K * w k) * ‖c k x‖ ^ 2 +
      ∑ k : Fin nh, (∑ i : Fin nh, s i k) * ‖c k x‖ ^ 2) := by
    simp only [← sum_add_distrib, ← sum_sub_distrib]
    --> ⊢ ∑ k, η ↑k * ⟪(a ↑k) x, (a ↑k) x⟫ = ∑ x_1, (η ↑x_1 - ((e ↑x_1 + K * w ↑x_1) * ‖(c ↑x_1) x‖ ^ 2 + (∑ i, s ↑i ↑x_1) * ‖(c ↑x_1) x‖ ^ 2))
    refine sum_congr rfl fun k _ => ?_
    --> k : Fin nh;  x✝ : k ∈ univ
    --> ⊢ η ↑k * ⟪(a ↑k) x, (a ↑k) x⟫ = η ↑k - ((e ↑k + K * w ↑k) * ‖(c ↑k) x‖ ^ 2 + (∑ i, s ↑i ↑k) * ‖(c ↑k) x‖ ^ 2)
    rw [real_inner_self_eq_norm_sq, hH.nc k x, hx, hη]; simp only [sum_range]; /-> ⊢ (e ↑k + K * w ↑k + ∑ i, s ↑i ↑k) * (1 - ‖(c ↑k) x‖ ^ 2) = e ↑k + K * w ↑k + ∑ i, s ↑i ↑k - … -/ ring
  have k6 : ∑ m ∈ range (nh + np), ∑ n ∈ range (nh + np), Z m n * ⟪a m x, a n x⟫ =
      ∑ l : Fin nh, ∑ i : Fin nh, (4 * ∑ k : Fin nh, A l k i k) * ⟪a l x, a i x⟫ + ∑ k : Fin nh, η k * ⟪a k x, a k x⟫ +
      ∑ m : Fin nh, ∑ n : Fin nh, M1 n m * ⟪a m x, a n x⟫ + (∑ p : Fin np, ∑ i : Fin nh, (4 * ∑ k : Fin nh, A (nh + p) k i k - 2 * L p i) * ⟪a (nh + p) x, a i x⟫ -
      (∑ p : Fin np, (e (nh + p) + K * w (nh + p)) * ‖a (nh + p) x‖ ^ 2 + ∑ p : Fin np, (∑ i : Fin nh, ∑ j : Fin nh, K1 i j * u i j p) * ‖a (nh + p) x‖ ^ 2 +
      ∑ p : Fin np, (2 * f p - 1) * v (nh + p) * ‖a (nh + p) x‖ ^ 2)) := by
    simp only [sum_range_add]
    --> ⊢ ∑ x_1 ∈ range nh, (∑ n ∈ range nh, Z x_1 n * ⟪(a x_1) x, (a n) x⟫ + ∑ x_2 ∈ range np, Z x_1 (nh + x_2) * ⟪(a x_1) x, (a (nh + x_2)) x⟫) + ∑ x_1 ∈ range np, (∑ n ∈ range nh, Z (nh + x_1) n * ⟪(a (nh + x_1)) x, (a n) x⟫ + ∑ x_2 ∈ range np, Z (nh + x_1) (nh + x_2) * ⟪(a (nh + x_1)) x, (a (nh + x_2)) x⟫) = …
    simp [hZ, sum_range, ne, fun p i => (ne p i).symm, add_mul, sub_mul, sum_add_distrib, Fin.val_inj]
    try ring
  have k7 : ∑ k : Fin nh, ∑ n : Fin nh, M1 k n * ⟪c k x, c n x⟫ = ∑ k : Fin nh, M1 k k - ∑ m : Fin nh, ∑ n : Fin nh, M1 n m * ⟪a m x, a n x⟫ := by
    have := fun i j => hH.symm.ip i j x x
    --> this : ∀ (i j : Fin nh), ⟪(c ↑i) x, (c ↑j) x⟫ = (if i = j then ⟪x, x⟫ else 0) - ⟪(a ↑j) x, (a ↑i) x⟫
    simp only [this, mul_sub, sum_sub_distrib]; /-> ⊢ (∑ x_1, ∑ x_2, M1 ↑x_1 ↑x_2 * if x_1 = x_2 then ⟪x, x⟫ else 0) - ∑ x_1, ∑ x_2, M1 ↑x_1 ↑x_2 * ⟪(a ↑x_2) x, (a ↑x_1) x⟫ = … -/ exact congrArg₂ _ (by simp [hx]) sum_comm
  rw [k6, k5]
  simp only [← mul_sum _ _ (2:ℝ), sum_add_distrib] at k2
  conv_rhs => simp only [sum_range_add, sum_add_distrib]
  simp only [sum_range] at k3 ⊢
  linarith

end CarS
open Finset MeasureTheory
open scoped RealInnerProductSpace ComplexConjugate

section HIS
variable {α : Type} [MeasurableSpace α] {μ : Measure α} {K : Type} [RCLike K] {f g : α → K} {a b : K}
structure HI (μ : Measure α) (f : α → K) (a : K) : Prop where
  int : Integrable f μ
  eq : ∫ x, f x ∂μ = a
theorem MeasureTheory.Integrable.hi (h : Integrable f μ) : HI μ f (∫ x, f x ∂μ) := ⟨h, rfl⟩
theorem HI.add (h : HI μ f a) (k : HI μ g b) : HI μ (fun x => f x + g x) (a + b) :=
  ⟨h.1.add k.1, by rw [integral_add h.1 k.1, h.2, k.2]⟩
theorem HI.sub (h : HI μ f a) (k : HI μ g b) : HI μ (fun x => f x - g x) (a - b) :=
  ⟨h.1.sub k.1, by rw [integral_sub h.1 k.1, h.2, k.2]⟩
theorem HI.mul (h : HI μ f a) (c : K) : HI μ (fun x => c * f x) (c * a) :=
  ⟨h.1.const_mul c, by rw [integral_const_mul, h.2]⟩
theorem HI.sum {ι : Type} (s : Finset ι) {f : ι → α → K} {a : ι → K} (h : ∀ i ∈ s, HI μ (f i) (a i)) :
    HI μ (fun x => ∑ i ∈ s, f i x) (∑ i ∈ s, a i) := …  -- left out, as it's much like another proof
theorem HI.cg (h : HI μ f a) (e : ∀ x, g x = f x) (e' : b = a) : HI μ g b := by rwa [funext e, e']
theorem HI.le {f g : α → ℝ} {a b : ℝ} (h : HI μ f a) (k : HI μ g b) (e : ∀ x, f x ≤ g x) : a ≤ b :=
  h.2 ▸ k.2 ▸ integral_mono h.1 k.1 e
theorem HI.nn {f : α → ℝ} {a : ℝ} (h : HI μ f a) (e : ∀ x, 0 ≤ f x) : 0 ≤ a := h.2 ▸ integral_nonneg e
theorem HI.uq (h : HI μ f a) (k : HI μ g b) (e : ∀ x, f x = g x) : a = b := by rw [← h.2, ← k.2, funext e]
theorem HI.re {f : α → ℂ} {a : ℂ} (h : HI μ f a) : HI μ (fun x => (f x).re) a.re :=
  ⟨h.1.re, by rw [← h.2]; exact integral_re h.1⟩
theorem HI.emb {β : Type} [MeasurableSpace β] {ν : Measure β} (e : β ≃ᵐ α) (he : MeasurePreserving e ν μ)
    (h : HI μ f a) : HI ν (fun x => f (e x)) a :=
  ⟨(he.integrable_comp_emb e.measurableEmbedding).2 h.1, by rw [he.integral_comp', h.2]⟩
theorem HI.fl {β : Type} [MeasurableSpace β] {ν : Measure β} [SFinite μ] [SFinite ν] {f : α × β → K}
    (h : HI (μ.prod ν) f a) : HI μ (fun x => ∫ y, f (x, y) ∂ν) a :=
  ⟨h.1.integral_prod_left, by rw [← integral_prod _ h.1, h.2]⟩
theorem HI.fr {β : Type} [MeasurableSpace β] {ν : Measure β} [SFinite μ] [SFinite ν] {f : α × β → K}
    (h : HI (μ.prod ν) f a) : HI ν (fun y => ∫ x, f (x, y) ∂μ) a :=
  ⟨h.1.integral_prod_right, by rw [← integral_prod_symm _ h.1, h.2]⟩
theorem HI.cons {Ω : Type} [MeasureSpace Ω] [SigmaFinite (volume : Measure Ω)] {n : ℕ} {f : (Fin (n + 1) → Ω) → K}
    (h : HI volume f a) : HI (volume.prod volume) (fun p : Ω × (Fin n → Ω) => f (Fin.cons p.1 p.2)) a :=
  (h.emb _ (volume_preserving_piFinSuccAbove (fun _ : Fin (n + 1) => Ω) 0).symm).cg
    (fun x => by simp [Fin.consEquiv]) rfl
theorem HI.pi {Ω : Type} [MeasureSpace Ω] [SigmaFinite (volume : Measure Ω)] {n : ℕ} {f : Fin n → Ω → K} {a : Fin n → K}
    (h : ∀ i, HI volume (f i) (a i)) : HI volume (fun x : Fin n → Ω => ∏ i, f i (x i)) (∏ i, a i) :=
  ⟨Integrable.fintype_prod fun i => (h i).1, by rw [integral_fintype_prod_volume_eq_prod]; /-> ⊢ ∏ i, ∫ (x : Ω), f i x = ∏ i, a i -/ simp only [(h _).2]⟩
end HIS

theorem cip (a b : ℂ) : ⟪a, b⟫ = a.re * b.re + a.im * b.im := by simp [Complex.inner]; ring
theorem cip' (a b : ℂ) : ⟪a, b⟫ = (conj a * b).re := by rw [cip]; simp
theorem cns (a : ℂ) : ‖a‖ ^ 2 = a.re ^ 2 + a.im ^ 2 := by rw [← real_inner_self_eq_norm_sq, cip]; ring

section TameS
variable {E : Type} [NormedAddCommGroup E] {K : Type} [RCLike K] {f g : E → K}
@[fun_prop] structure Mod' (f : E → K) : Prop where
  c : Continuous f
  b : ∃ C k : ℝ, 0 ≤ C ∧ 0 ≤ k ∧ ∀ x, ‖f x‖ ≤ C * Real.exp (k * ‖x‖)
structure Tame (f : E → K) : Prop where
  c : Continuous f
  b : ∀ k : ℝ, ∃ C : ℝ, ∀ x, ‖f x‖ ≤ C * Real.exp (k * ‖x‖)
theorem Mod'.bdd (h : Continuous f) (C : ℝ) (b : ∀ x, ‖f x‖ ≤ C) : Mod' f :=
  ⟨h, C, 0, (norm_nonneg _).trans (b 0), le_rfl, by simpa⟩
@[fun_prop] theorem Mod'.const (c : K) : Mod' fun _ : E => c := .bdd continuous_const _ fun _ => le_rfl
@[fun_prop] theorem Mod'.add (h : Mod' f) (k : Mod' g) : Mod' fun x => f x + g x := by
  obtain ⟨h, C, a, _, _, h1⟩ := h; obtain ⟨k, D, b, _, _, h2⟩ := k
  --> h : Continuous f;  C a : ℝ;  left✝³ : 0 ≤ C;  left✝² : 0 ≤ a
  --> h1 : ∀ (x : E), ‖f x‖ ≤ C * Real.exp (a * ‖x‖);  k : Continuous g;  D b : ℝ;  left✝¹ : 0 ≤ D
  --> left✝ : 0 ≤ b;  h2 : ∀ (x : E), ‖g x‖ ≤ D * Real.exp (b * ‖x‖)
  refine ⟨h.add k, C + D, a + b, by positivity, by positivity, fun x => (norm_add_le_of_le (h1 x) (h2 x)).trans ?_⟩
  --> x : E  ⊢ C * Real.exp (a * ‖x‖) + D * Real.exp (b * ‖x‖) ≤ (C + D) * Real.exp ((a + b) * ‖x‖)
  rw [add_mul C]; /-> ⊢ C * Real.exp (a * ‖x‖) + D * Real.exp (b * ‖x‖) ≤ C * Real.exp ((a + b) * ‖x‖) + D * Real.exp ((a + b) * ‖x‖) -/ gcongr <;> linarith
@[fun_prop] theorem Mod'.mul (h : Mod' f) (k : Mod' g) : Mod' fun x => f x * g x := by
  obtain ⟨h, C, a, _, _, h1⟩ := h; obtain ⟨k, D, b, _, _, h2⟩ := k
  --> h : Continuous f;  C a : ℝ;  left✝³ : 0 ≤ C;  left✝² : 0 ≤ a
  --> h1 : ∀ (x : E), ‖f x‖ ≤ C * Real.exp (a * ‖x‖);  k : Continuous g;  D b : ℝ;  left✝¹ : 0 ≤ D
  --> left✝ : 0 ≤ b;  h2 : ∀ (x : E), ‖g x‖ ≤ D * Real.exp (b * ‖x‖)
  refine ⟨h.mul k, C * D, a + b, by positivity, by positivity, fun x => (norm_mul_le_of_le (h1 x) (h2 x)).trans_eq ?_⟩
  --> x : E  ⊢ C * Real.exp (a * ‖x‖) * (D * Real.exp (b * ‖x‖)) = C * D * Real.exp ((a + b) * ‖x‖)
  rw [add_mul, Real.exp_add]; /-> ⊢ C * Real.exp (a * ‖x‖) * (D * Real.exp (b * ‖x‖)) = C * D * (Real.exp (a * ‖x‖) * Real.exp (b * ‖x‖)) -/ ring
@[fun_prop] theorem Mod'.neg (h : Mod' f) : Mod' fun x => - f x := by simpa using (Mod'.const (-1)).mul h
@[fun_prop] theorem Mod'.sub (h : Mod' f) (k : Mod' g) : Mod' fun x => f x - g x := by
  simpa [sub_eq_add_neg] using h.add k.neg
@[fun_prop] theorem Mod'.div (h : Mod' f) (c : K) : Mod' fun x => f x / c := by
  simpa [div_eq_mul_inv] using h.mul (.const c⁻¹)
@[fun_prop] theorem Mod'.pow (h : Mod' f) (n : ℕ) : Mod' fun x => f x ^ n := by
  induction n with
  --> ⊢ Mod' fun x => f x ^ 0
  | zero => simpa using Mod'.const 1
  --> ih : Mod' fun x => f x ^ n  ⊢ Mod' fun x => f x ^ (n + 1)
  | succ n ih => simpa [pow_succ] using ih.mul h
theorem Mod'.sum {ι : Type} (s : Finset ι) {f : ι → E → K} (h : ∀ i ∈ s, Mod' (f i)) : Mod' fun x => ∑ i ∈ s, f i x := by
  rw [← Finset.sum_fn]; /-> ⊢ Mod' (∑ c ∈ s, f c) -/ exact sum_induction _ Mod' (fun _ _ => Mod'.add) (.const 0) h
@[fun_prop] theorem Mod'.ofReal {f : E → ℝ} (h : Mod' f) : Mod' fun x => (f x : ℂ) :=
  ⟨by have := h.1; fun_prop, by simpa using h.2⟩
theorem Mod'.clm [NormedSpace ℝ E] (l : E →L[ℝ] ℝ) : Mod' fun x => l x :=
  ⟨l.2, ‖l‖, 1, norm_nonneg _, zero_le_one, fun x => l.le_opNorm_of_le (by rw [one_mul]; /-> ⊢ ‖x‖ ≤ Real.exp ‖x‖ -/ linarith [Real.add_one_le_exp ‖x‖])⟩
theorem Tame.mod (h : Tame f) : Mod' f := by
  obtain ⟨C, k⟩ := h.2 0; /-> C : ℝ;  k : ∀ (x : E), ‖f x‖ ≤ C * Real.exp (0 * ‖x‖) -/ exact .bdd h.1 C (by simpa using k)
theorem Tame.mul (k : Tame g) (h : Mod' f) : Tame fun x => f x * g x := by
  obtain ⟨h, C, a, _, _, h1⟩ := h
  --> h : Continuous f;  C a : ℝ;  left✝¹ : 0 ≤ C;  left✝ : 0 ≤ a
  --> h1 : ∀ (x : E), ‖f x‖ ≤ C * Real.exp (a * ‖x‖)
  refine ⟨h.mul k.1, fun b => ?_⟩
  --> b : ℝ  ⊢ ∃ C, ∀ (x : E), ‖f x * g x‖ ≤ C * Real.exp (b * ‖x‖)
  obtain ⟨D, h2⟩ := k.2 (b - a)
  --> D : ℝ;  h2 : ∀ (x : E), ‖g x‖ ≤ D * Real.exp ((b - a) * ‖x‖)
  refine ⟨C * D, fun x => (norm_mul_le_of_le (h1 x) (h2 x)).trans_eq ?_⟩
  --> x : E  ⊢ C * Real.exp (a * ‖x‖) * (D * Real.exp ((b - a) * ‖x‖)) = C * D * Real.exp (b * ‖x‖)
  rw [sub_mul, Real.exp_sub]; /-> ⊢ C * Real.exp (a * ‖x‖) * (D * (Real.exp (b * ‖x‖) / Real.exp (a * ‖x‖))) = C * D * Real.exp (b * ‖x‖) -/ field_simp
theorem Tame.cmul (k : Tame g) (c : K) : Tame fun x => c * g x := k.mul (.const c)
theorem Tame.cg (h : Tame f) (e : ∀ x, g x = f x) : Tame g := by rwa [funext e]
theorem Tame.add (h : Tame f) (k : Tame g) : Tame fun x => f x + g x := by
  refine ⟨h.1.add k.1, fun b => ?_⟩
  --> b : ℝ  ⊢ ∃ C, ∀ (x : E), ‖f x + g x‖ ≤ C * Real.exp (b * ‖x‖)
  obtain ⟨C, h1⟩ := h.2 b; obtain ⟨D, h2⟩ := k.2 b
  --> C : ℝ;  h1 : ∀ (x : E), ‖f x‖ ≤ C * Real.exp (b * ‖x‖);  D : ℝ
  --> h2 : ∀ (x : E), ‖g x‖ ≤ D * Real.exp (b * ‖x‖)
  exact ⟨C + D, fun x => (norm_add_le_of_le (h1 x) (h2 x)).trans_eq (by ring)⟩
theorem Tame.sub (h : Tame f) (k : Tame g) : Tame fun x => f x - g x := (h.add (k.cmul (-1))).cg fun _ => by ring
theorem Tame.zero : Tame fun _ : E => (0 : K) := ⟨continuous_const, fun _ => ⟨0, by simp⟩⟩
theorem Tame.sum {ι : Type} (s : Finset ι) {f : ι → E → K} (h : ∀ i ∈ s, Tame (f i)) : Tame fun x => ∑ i ∈ s, f i x := by
  rw [← Finset.sum_fn]; exact sum_induction _ Tame (fun _ _ => Tame.add) .zero h
theorem Tame.dom {L : Type} [RCLike L] {g : E → L} (h : Tame f) (c : Continuous g) (e : ∀ x, ‖g x‖ ≤ ‖f x‖) : Tame g :=
  ⟨c, fun k => (h.2 k).imp fun _ h x => (e x).trans (h x)⟩
theorem Tame.conj {f : E → ℂ} (h : Tame f) : Tame fun x => conj (f x) := h.dom (by have := h.1; fun_prop) (by simp)
theorem Tame.ip {f g : E → ℂ} (h : Tame f) (k : Tame g) : Tame fun x => ⟪f x, g x⟫ :=
  (k.mul h.mod).dom (h.1.inner k.1) fun x => by rw [norm_mul]; /-> ⊢ ‖⟪f x, g x⟫‖ ≤ ‖f x‖ * ‖g x‖ -/ exact norm_inner_le_norm _ _
theorem Tame.sq {f : E → ℂ} (h : Tame f) : Tame fun x => ‖f x‖ ^ 2 := (h.ip h).cg fun _ => (real_inner_self_eq_norm_sq _).symm
theorem Tame.cpt (h : Continuous f) (c : HasCompactSupport f) : Tame f := by
  refine ⟨h, fun k => ?_⟩
  --> k : ℝ  ⊢ ∃ C, ∀ (x : E), ‖f x‖ ≤ C * Real.exp (k * ‖x‖)
  obtain ⟨C, h1⟩ := (c.norm.mul_right (f' := fun x => Real.exp (-(k * ‖x‖)))).exists_bound_of_continuous (by fun_prop)
  --> C : ℝ;  h1 : ∀ (x : E), ‖((fun x => ‖f x‖) * fun x => Real.exp (-(k * ‖x‖))) x‖ ≤ C
  refine ⟨C, fun x => (div_le_iff₀ (Real.exp_pos _)).1 ?_⟩
  --> x : E  ⊢ ‖f x‖ / Real.exp (k * ‖x‖) ≤ C
  simpa [Real.exp_neg, div_eq_mul_inv] using h1 x

variable [NormedSpace ℝ E]
def HD (v : E) (f g : E → K) : Prop := ∀ x, HasDerivAt (fun t : ℝ => f (x + t • v)) (g x) 0
variable {v : E} {f' g' : E → K}
theorem HD.cg (h : HD v f f') (e : ∀ x, g x = f x) (e' : ∀ x, g' x = f' x) : HD v g g' := by rwa [funext e, funext e']
theorem HD.const (v : E) (c : K) : HD v (fun _ => c) fun _ => 0 := fun _ => hasDerivAt_const _ _
theorem HD.add (h : HD v f f') (k : HD v g g') : HD v (fun x => f x + g x) fun x => f' x + g' x := fun x => (h x).add (k x)
theorem HD.mul (h : HD v f f') (k : HD v g g') : HD v (fun x => f x * g x) fun x => f' x * g x + f x * g' x :=
  fun x => by simpa using (h x).fun_mul (k x)
theorem HD.cmul (h : HD v f f') (c : K) : HD v (fun x => c * f x) fun x => c * f' x := fun x => (h x).const_mul c
theorem HD.sum {ι : Type} (s : Finset ι) {f f' : ι → E → K} (h : ∀ i ∈ s, HD v (f i) (f' i)) :
    HD v (fun x => ∑ i ∈ s, f i x) fun x => ∑ i ∈ s, f' i x := fun x => HasDerivAt.fun_sum fun i hi => h i hi x
theorem HD.ofReal {f f' : E → ℝ} (h : HD v f f') : HD v (fun x => (f x : ℂ)) fun x => (f' x : ℂ) := fun x => (h x).ofReal_comp
theorem HD.comp {f f' : E → ℝ} (h : HD v f f') {g g' : ℝ → K} (k : ∀ x, HasDerivAt g (g' (f x)) (f x)) :
    HD v (fun x => g (f x)) fun x => f' x • g' (f x) := fun x => (k x).scomp_of_eq 0 (h x) (by simp)
theorem HD.ip {f f' g g' : E → ℂ} (h : HD v f f') (k : HD v g g') :
    HD v (fun x => ⟪f x, g x⟫) fun x => ⟪f x, g' x⟫ + ⟪f' x, g x⟫ := fun x => by
  --> ⊢ HasDerivAt (fun t => (fun x => ⟪f x, g x⟫) (x + t • v)) ((fun x => ⟪f x, g' x⟫ + ⟪f' x, g x⟫) x) 0
  simpa only [zero_smul, add_zero] using (h x).inner ℝ (k x)
theorem HD.fd (h : Differentiable ℝ f) (v : E) : HD v f fun x => fderiv ℝ f x v := fun x => (h x).hasFDerivAt.hasLineDerivAt v
theorem HD.clm (l : E →L[ℝ] ℝ) (c : ℝ) (v : E) : HD v (fun x => l x - c) fun _ => l v :=
  fun x => HasDerivAt.sub_const c (l.hasFDerivAt.hasLineDerivAt v)
theorem HD.line (h : HD v f f') (x : E) (t : ℝ) : HasDerivAt (fun t : ℝ => f (x + t • v)) (f' (x + t • v)) t := by
  have := HasDerivAt.comp_sub_const t t (f := fun s : ℝ => f (x + t • v + s • v)) (by rw [sub_self]; /-> ⊢ HasDerivAt (fun s => f (x + t • v + s • v)) ?m.54 0 -/ exact h (x + t • v))
  --> this : HasDerivAt (fun x_1 => f (x + t • v + (x_1 - t) • v)) (f' (x + t • v)) t
  simpa [sub_smul] using this

variable [MeasureSpace E] [BorelSpace E] [FiniteDimensional ℝ E] [(volume : Measure E).IsAddHaarMeasure]
theorem expint : Integrable fun x : E => Real.exp (-1 * ‖x‖) := by
  let n := Module.finrank ℝ E + 1
  refine ((integrable_one_add_norm (E := E) (r := n) (by simp [n])).const_mul (Real.exp 1 * n.factorial)).mono' (by fun_prop) (ae_of_all _ fun x => ?_)
  --> x : E  ⊢ ‖Real.exp (-1 * ‖x‖)‖ ≤ Real.exp 1 * ↑n.factorial * (1 + ‖x‖) ^ (-↑n)
  have := Real.pow_div_factorial_le_exp (1 + ‖x‖) (by positivity) n
  --> this : (1 + ‖x‖) ^ n / ↑n.factorial ≤ Real.exp (1 + ‖x‖)
  rw [Real.rpow_neg (by positivity), Real.rpow_natCast, Real.norm_of_nonneg (by positivity), neg_one_mul, Real.exp_neg]
  --> ⊢ (Real.exp ‖x‖)⁻¹ ≤ Real.exp 1 * ↑n.factorial * ((1 + ‖x‖) ^ n)⁻¹
  rw [Real.exp_add] at this
  --> this : (1 + ‖x‖) ^ n / ↑n.factorial ≤ Real.exp 1 * Real.exp ‖x‖
  field_simp at this ⊢; /-> this : (1 + ‖x‖) ^ n ≤ ↑n.factorial * Real.exp 1 * Real.exp ‖x‖  ⊢ (1 + ‖x‖) ^ n ≤ ↑n.factorial * Real.exp 1 * Real.exp ‖x‖ -/ linarith
theorem Tame.hi (h : Tame f) : HI volume f (∫ x, f x) := by
  obtain ⟨C, k⟩ := h.2 (-1)
  --> C : ℝ;  k : ∀ (x : E), ‖f x‖ ≤ C * Real.exp (-1 * ‖x‖)
  exact ((expint.const_mul C).mono' h.1.aestronglyMeasurable (ae_of_all _ k)).hi
theorem ibp0 (h : HD v f f') (t : Tame f) (t' : Tame f') : HI volume f' 0 := by
  refine ⟨t'.hi.1, ?_⟩
  --> ⊢ ∫ (x : E), f' x = 0
  simpa using integral_bilinear_hasLineDerivAt_right_eq_neg_left_of_integrable (μ := volume) (f := fun _ : E => (1:ℝ)) (f' := fun _ => 0)
    (g := f) (g' := f') (v := v) (B := ContinuousLinearMap.lsmul ℝ ℝ) (by simp) (by simpa using t'.hi.1) (by simpa using t.hi.1)
    (by intros; exact hasDerivAt_const _ _) (by intros; /-> a✝ : x✝ ∈ tsupport fun x => 1  ⊢ HasLineDerivAt ℝ f (f' x✝) x✝ v -/ exact h _)
theorem ibp {w w' : E → ℝ} {f f' g g' : E → ℂ} (hw : HD v w w') (hf : HD v f f') (hg : HD v g g') (m : Mod' w) (m' : Mod' w')
    (t1 : Tame f) (t2 : Tame f') (t3 : Tame g) (t4 : Tame g') :
    HI volume (fun x => w' x * ⟪f x, g x⟫ + w x * (⟪f x, g' x⟫ + ⟪f' x, g x⟫)) 0 :=
  ibp0 (hw.mul (hf.ip hg)) ((t1.ip t3).mul m) (((t1.ip t3).mul m').add (((t1.ip t4).add (t2.ip t3)).mul m))

theorem hardy (v : Fin 3 → E) (l : Fin 3 → E →L[ℝ] ℝ) (c : Fin 3 → ℝ) (hl : ∀ i j, l i (v j) = if i = j then 1 else 0)
    {u : E → ℂ} {u' D : Fin 3 → E → ℂ} (tu : Tame u) (tu' : ∀ k, Tame (u' k)) (tD : ∀ k, Tame (D k))
    (hd : ∀ k, HD (v k) u (u' k)) (hD : ∀ k x, ⟪u' k x, u x⟫ = ⟪D k x, u x⟫)
    (r : E → ℝ) (hr : ∀ x, r x = √(∑ k, (l k x - c k) ^ 2)) :
    (∀ᵐ x, 0 < r x) ∧ Integrable (fun x => 1 / r x * ‖u x‖ ^ 2) ∧
      ∃ I, HI volume (fun x => 1 / r x ^ 2 * ‖u x‖ ^ 2) I ∧ I ≤ 8 * ∫ x, ∑ k, ‖D k x‖ ^ 2 / 2 := by
  have r2 : ∀ x, r x ^ 2 = ∑ k, (l k x - c k) ^ 2 := fun x => by rw [hr, Real.sq_sqrt (by positivity)]
  have rc : Continuous r := by rw [funext hr]; /-> ⊢ Continuous fun x => √(∑ k, ((l k) x - c k) ^ 2) -/ fun_prop
  have uc := tu.1
  --> uc : Continuous u
  have ae : ∀ᵐ x, 0 < r x := by
    have h1 := Measure.addHaar_submodule volume (LinearMap.ker (l 0).toLinearMap) (fun h => by
      --> h : (↑(l 0)).ker = ⊤  ⊢ False
      have : v 0 ∈ LinearMap.ker (l 0).toLinearMap := h ▸ trivial
      simp [hl] at this)
    --> h1 : volume ↑(↑(l 0)).ker = 0
    rw [← measure_preimage_add_right volume (-c 0 • v 0)] at h1
    --> h1 : volume ((fun h => h + -c 0 • v 0) ⁻¹' ↑(↑(l 0)).ker) = 0
    filter_upwards [measure_eq_zero_iff_ae_notMem.1 h1] with x hx
    --> x : E;  hx : x ∉ (fun h => h + -c 0 • v 0) ⁻¹' ↑(↑(l 0)).ker
    have : l 0 x - c 0 ≠ 0 := by simpa [hl, sub_eq_add_neg] using hx
    rw [hr, Fin.sum_univ_three]; /-> ⊢ 0 < √(((l 0) x - c 0) ^ 2 + ((l 1) x - c 1) ^ 2 + ((l 2) x - c 2) ^ 2) -/ positivity
  have key : ∀ e : ℝ, 0 < e → ∃ I, HI volume (fun x => (r x ^ 2 + e)⁻¹ * ‖u x‖ ^ 2) I ∧ I ≤ 8 * ∫ x, ∑ k, ‖D k x‖ ^ 2 / 2 := by
    intro e he
    --> e : ℝ;  he : 0 < e
    have m : Mod' fun x => (r x ^ 2 + e)⁻¹ := .bdd (Continuous.inv₀ (by fun_prop) fun x => by positivity) e⁻¹ fun x => by
      --> x : E  ⊢ ‖(r x ^ 2 + e)⁻¹‖ ≤ e⁻¹
      rw [Real.norm_of_nonneg (by positivity)]; gcongr; /-> ⊢ e ≤ r x ^ 2 + e -/ nlinarith
    have ml : ∀ k, Mod' fun x => l k x - c k := fun k => (Mod'.clm _).sub (.const _)
    have d1 : ∀ k, HD (v k) (fun x => r x ^ 2 + e) fun x => 2 * (l k x - c k) := fun k =>
      ((HD.sum univ fun j _ => (HD.clm (l j) (c j) (v k)).mul (HD.clm (l j) (c j) (v k))).add (.const _ e)).cg
        (fun x => by rw [r2]; simp only [sq]) (fun x => by simp [hl, sum_add_distrib, two_mul])
    have d2 : ∀ k, HD (v k) (fun x => (l k x - c k) * (r x ^ 2 + e)⁻¹) fun x => (r x ^ 2 + e)⁻¹ - 2 * ((l k x - c k) * (r x ^ 2 + e)⁻¹) ^ 2 := fun k =>
      ((HD.clm (l k) (c k) (v k)).mul ((d1 k).comp (g := fun x => x⁻¹) (g' := fun x => -(x ^ 2)⁻¹) fun x => hasDerivAt_inv (by positivity))).cg (fun _ => rfl)
        (fun x => by simp only [hl, if_true, smul_eq_mul, ← inv_pow]; /-> k : Fin 3;  x : E  ⊢ (r x ^ 2 + e)⁻¹ - 2 * (((l k) x - c k) * (r x ^ 2 + e)⁻¹) ^ 2 = 1 * (r x ^ 2 + e)⁻¹ + ((l k) x - c k) * (2 * ((l k) x - c k) * -(r x ^ 2 + e)⁻¹ ^ 2) -/ ring)
    have i1 := HI.sum univ fun k _ => ibp (d2 k) (hd k) (hd k) ((ml k).mul m) (m.sub ((Mod'.const 2).mul (((ml k).mul m).pow 2))) tu (tu' k) tu (tu' k)
    --> i1 : HI volume (fun x => ∑ i, (((r x ^ 2 + e)⁻¹ - 2 * (((l i) x - c i) * (r x ^ 2 + e)⁻¹) ^ 2) * ⟪u x, u x⟫ + ((l i) x - c i) * (r x ^ 2 + e)⁻¹ * (⟪u x, u' i x⟫ + ⟪u' i x, u x⟫))) (∑ i, 0)
    have i2 : Tame fun x => ∑ k, ‖D k x‖ ^ 2 / 2 := .sum _ fun k _ => ((tD k).sq.cmul 2⁻¹).cg fun _ => by ring
    refine ⟨_, (tu.sq.mul m).hi, ((tu.sq.mul m).hi.le ((i2.hi.mul 8).add (i1.mul 2)) fun x => ?_).trans_eq (by simp)⟩
    --> x : E
    --> ⊢ (r x ^ 2 + e)⁻¹ * ‖u x‖ ^ 2 ≤ 8 * ∑ k, ‖D k x‖ ^ 2 / 2 + 2 * ∑ i, (((r x ^ 2 + e)⁻¹ - 2 * (((l i) x - c i) * (r x ^ 2 + e)⁻¹) ^ 2) * ⟪u x, u x⟫ + ((l i) x - c i) * (r x ^ 2 + e)⁻¹ * (⟪u x, u' i x⟫ + ⟪u' i x, u x⟫))
    have q1 : (r x ^ 2 + e)⁻¹ ^ 2 * r x ^ 2 ≤ (r x ^ 2 + e)⁻¹ := by field_simp; /-> ⊢ r x ^ 2 ≤ r x ^ 2 + e -/ linarith
    generalize (r x ^ 2 + e)⁻¹ = q at q1 ⊢
    --> q : ℝ;  q1 : q ^ 2 * r x ^ 2 ≤ q
    --> ⊢ q * ‖u x‖ ^ 2 ≤ 8 * ∑ k, ‖D k x‖ ^ 2 / 2 + 2 * ∑ i, ((q - 2 * (((l i) x - c i) * q) ^ 2) * ⟪u x, u x⟫ + ((l i) x - c i) * q * (⟪u x, u' i x⟫ + ⟪u' i x, u x⟫))
    have q2 := fun k => sq_nonneg ‖D k x + ((l k x - c k) * q / 2) • u x‖
    --> q2 : ∀ (k : Fin 3), 0 ≤ ‖D k x + (((l k) x - c k) * q / 2) • u x‖ ^ 2
    simp only [norm_add_sq_real, real_inner_smul_right, norm_smul, mul_pow, Real.norm_eq_abs, sq_abs] at q2
    --> q2 : ∀ (k : Fin 3), 0 ≤ ‖D k x‖ ^ 2 + 2 * (((l k) x - c k) * q / 2 * ⟪D k x, u x⟫) + (((l k) x - c k) * q / 2) ^ 2 * ‖u x‖ ^ 2
    simp only [real_inner_comm (u' _ x), hD, real_inner_self_eq_norm_sq, r2, Fin.sum_univ_three] at q1 ⊢
    --> q1 : q ^ 2 * (((l 0) x - c 0) ^ 2 + ((l 1) x - c 1) ^ 2 + ((l 2) x - c 2) ^ 2) ≤ q
    --> ⊢ q * ‖u x‖ ^ 2 ≤ 8 * (‖D 0 x‖ ^ 2 / 2 + ‖D 1 x‖ ^ 2 / 2 + ‖D 2 x‖ ^ 2 / 2) + 2 * ((q - 2 * (((l 0) x - c 0) * q) ^ 2) * ‖u x‖ ^ 2 + ((l 0) x - c 0) * q * (⟪D 0 x, u x⟫ + ⟪D 0 x, u x⟫) + ((q - 2 * (((l 1) x - c 1) * q) ^ 2) * ‖u x‖ ^ 2 + ((l 1) x - c 1) * q * (⟪D 1 x, u x⟫ + ⟪D 1 x, u x⟫)) + ((q - 2 * (((l 2) x - c 2) * q) ^ 2) * ‖u x‖ ^ 2 + ((l 2) x - c 2) * q * (⟪D 2 x, u x⟫ + ⟪D 2 x, u x⟫)))
    linarith [q2 0, q2 1, q2 2, mul_le_mul_of_nonneg_right q1 (sq_nonneg ‖u x‖)]
  have fin : ∫⁻ x, ENNReal.ofReal (1 / r x ^ 2 * ‖u x‖ ^ 2) ≤ ENNReal.ofReal (8 * ∫ x, ∑ k, ‖D k x‖ ^ 2 / 2) := by
    refine le_of_tendsto' (lintegral_tendsto_of_tendsto_of_monotone (f := fun (n : ℕ) x => ENNReal.ofReal ((r x ^ 2 + 1 / (n + 1))⁻¹ * ‖u x‖ ^ 2))
      (fun n => by fun_prop) (ae_of_all _ fun x a b h => by dsimp only; gcongr) ?_) fun n => ?_
    --> ⊢ ∀ᵐ (x : E), Filter.Tendsto (fun n => ENNReal.ofReal ((r x ^ 2 + 1 / (↑n + 1))⁻¹ * ‖u x‖ ^ 2)) Filter.atTop (nhds (ENNReal.ofReal (1 / r x ^ 2 * ‖u x‖ ^ 2)))
    · filter_upwards [ae] with x hx
      --> x : E;  hx : 0 < r x
      apply ENNReal.tendsto_ofReal
      --> ⊢ Filter.Tendsto (fun a => (r x ^ 2 + 1 / (↑a + 1))⁻¹ * ‖u x‖ ^ 2) Filter.atTop (nhds (1 / r x ^ 2 * ‖u x‖ ^ 2))
      simpa using (((tendsto_one_div_add_atTop_nhds_zero_nat (𝕜 := ℝ)).const_add (r x ^ 2)).inv₀ (by positivity)).mul_const (‖u x‖ ^ 2)
    --> n : ℕ  ⊢ ∫⁻ (x : E), ENNReal.ofReal ((r x ^ 2 + 1 / (↑n + 1))⁻¹ * ‖u x‖ ^ 2) ≤ …
    · obtain ⟨I, h1, h2⟩ := key (1 / (n + 1)) (by positivity)
      --> I : ℝ;  h1 : HI volume (fun x => (r x ^ 2 + 1 / (↑n + 1))⁻¹ * ‖u x‖ ^ 2) I
      --> h2 : I ≤ 8 * ∫ (x : E), ∑ k, ‖D k x‖ ^ 2 / 2
      rw [← ofReal_integral_eq_lintegral_ofReal h1.1 (ae_of_all _ fun x => by dsimp; positivity), h1.2]
      --> ⊢ ENNReal.ofReal I ≤ ENNReal.ofReal (8 * ∫ (x : E), ∑ k, ‖D k x‖ ^ 2 / 2)
      exact ENNReal.ofReal_le_ofReal h2
  have nn : 0 ≤ᵐ[volume] fun x => 1 / r x ^ 2 * ‖u x‖ ^ 2 := ae_of_all _ fun x => by dsimp; /-> x : E  ⊢ 0 ≤ 1 / r x ^ 2 * ‖u x‖ ^ 2 -/ positivity
  have int : Integrable fun x => 1 / r x ^ 2 * ‖u x‖ ^ 2 :=
    ⟨Measurable.aestronglyMeasurable (by fun_prop), (hasFiniteIntegral_iff_ofReal nn).2 (fin.trans_lt ENNReal.ofReal_lt_top)⟩
  refine ⟨ae, (int.hi.add tu.sq.hi).1.mono' (Measurable.aestronglyMeasurable (by fun_prop)) ?_, _, int.hi, ?_⟩
  --> ⊢ ∀ᵐ (a : E), ‖1 / r a * ‖u a‖ ^ 2‖ ≤ 1 / r a ^ 2 * ‖u a‖ ^ 2 + ‖u a‖ ^ 2
  · filter_upwards [ae] with x hx
    --> x : E;  hx : 0 < r x  ⊢ ‖1 / r x * ‖u x‖ ^ 2‖ ≤ 1 / r x ^ 2 * ‖u x‖ ^ 2 + ‖u x‖ ^ 2
    rw [Real.norm_of_nonneg (by positivity), ← add_one_mul, ← one_div_pow]
    --> ⊢ 1 / r x * ‖u x‖ ^ 2 ≤ ((1 / r x) ^ 2 + 1) * ‖u x‖ ^ 2
    refine mul_le_mul_of_nonneg_right ?_ (sq_nonneg _); /-> ⊢ 1 / r x ≤ (1 / r x) ^ 2 + 1 -/ nlinarith [sq_nonneg (1 / r x - 1 / 2)]
  --> ⊢ ∫ (x : E), 1 / r x ^ 2 * ‖u x‖ ^ 2 ≤ 8 * ∫ (x : E), ∑ k, ‖D k x‖ ^ 2 / 2
  · rwa [← ofReal_integral_eq_lintegral_ofReal int nn, ENNReal.ofReal_le_ofReal_iff (by positivity)] at fin
end TameS
open Finset MeasureTheory
open scoped RealInnerProductSpace ComplexConjugate

noncomputable section FockS
class Wt (Ω : Type) [MeasureSpace Ω] where
  w : Ω → ℝ
  int : Integrable fun x => w x * w x
variable {Ω : Type} [MeasureSpace Ω] [SigmaFinite (volume : Measure Ω)] [Wt Ω]
def Dom {α : Type} [MeasurableSpace α] (w : α → ℝ) : Submodule ℝ (α → ℂ) where
  carrier := {f | Measurable f ∧ ∃ C, ∀ x, ‖f x‖ ≤ C * w x}
  zero_mem' := ⟨measurable_const, 0, by simp⟩
  add_mem' := fun ⟨h, C, h1⟩ ⟨k, D, h2⟩ => ⟨h.add k, C + D, fun x => (norm_add_le_of_le (h1 x) (h2 x)).trans_eq (by ring)⟩
  smul_mem' := fun c f ⟨h, C, h1⟩ => ⟨h.const_smul c, ‖c‖ * C, fun x => by
    --> ⊢ ‖(c • f) x‖ ≤ ‖c‖ * C * w x
    rw [Pi.smul_apply, norm_smul, mul_assoc]; gcongr; /-> ⊢ ‖f x‖ ≤ C * w x -/ exact h1 x⟩
abbrev Md (Ω : Type) [MeasureSpace Ω] [Wt Ω] := Dom (Wt.w (Ω := Ω))
def Tm (Φ : List Ω → ℂ) : Prop := ∀ n, (fun x : Fin n → Ω => Φ (List.ofFn x)) ∈ Dom fun x : Fin n → Ω => ∏ i, Wt.w (x i)
def As (Φ : List Ω → ℂ) : Prop := ∀ l x y m, Φ (l ++ x :: y :: m) = - Φ (l ++ y :: x :: m)
def an (f : Ω → ℂ) (Φ : List Ω → ℂ) (l : List Ω) : ℂ := ∫ x, conj (f x) * Φ (x :: l)
def cr (f : Ω → ℂ) (Φ : List Ω → ℂ) : List Ω → ℂ
  | [] => 0
  | x :: l => f x * Φ l - cr f (fun m => Φ (x :: m)) l
variable {f g : Ω → ℂ} {Φ Ψ : List Ω → ℂ}
theorem cr_lin (a b : ℂ) (l : List Ω) : cr f (fun m => a * Φ m + b * Ψ m) l = a * cr f Φ l + b * cr f Ψ l := by
  induction l generalizing Φ Ψ with
  --> ⊢ cr f (fun m => a * Φ m + b * Ψ m) [] = a * cr f Φ [] + b * cr f Ψ []
  | nil => simp [cr]
  --> x : Ω;  ih : ∀ {Φ Ψ : List Ω → ℂ}, cr f (fun m => a * Φ m + b * Ψ m) l = a * cr f Φ l + b * cr f Ψ l
  --> ⊢ cr f (fun m => a * Φ m + b * Ψ m) (x :: l) = a * cr f Φ (x :: l) + b * cr f Ψ (x :: l)
  | cons x l ih => simp only [cr, ih]; /-> ⊢ f x * (a * Φ l + b * Ψ l) - (a * cr f (fun m => Φ (x :: m)) l + b * cr f (fun m => Ψ (x :: m)) l) = a * (f x * Φ l - cr f (fun m => Φ (x :: m)) l) + b * (f x * Ψ l - cr f (fun m => Ψ (x :: m)) l) -/ ring
theorem cr_mul (a : ℂ) (l : List Ω) : cr f (fun m => a * Φ m) l = a * cr f Φ l := by
  simpa using cr_lin (f := f) (Φ := Φ) (Ψ := Φ) a 0 l
theorem cr_sub (a : ℂ) (l : List Ω) : cr f (fun m => a * Φ m - Ψ m) l = a * cr f Φ l - cr f Ψ l := by
  simpa [sub_eq_add_neg] using cr_lin (f := f) (Φ := Φ) (Ψ := Ψ) a (-1) l
theorem cr_cr (l : List Ω) : cr f (cr g Φ) l = - cr g (cr f Φ) l := by
  induction l generalizing Φ with
  --> ⊢ cr f (cr g Φ) [] = -cr g (cr f Φ) []
  | nil => simp [cr]
  --> x : Ω;  ih : ∀ {Φ : List Ω → ℂ}, cr f (cr g Φ) l = -cr g (cr f Φ) l
  --> ⊢ cr f (cr g Φ) (x :: l) = -cr g (cr f Φ) (x :: l)
  | cons x l ih => simp only [cr, cr_sub, ih]; /-> ⊢ f x * cr g Φ l - (g x * cr f Φ l - -cr g (cr f fun m => Φ (x :: m)) l) = -(g x * cr f Φ l - (f x * cr g Φ l - cr g (cr f fun m => Φ (x :: m)) l)) -/ ring
theorem cr_zero (l : List Ω) (h : ∀ m : List Ω, m.length + 1 = l.length → Φ m = 0) : cr f Φ l = 0 := by
  induction l generalizing Φ with
  --> h : ∀ (m : List Ω), m.length + 1 = [].length → Φ m = 0  ⊢ cr f Φ [] = 0
  | nil => simp [cr]
  --> x : Ω;  ih : ∀ {Φ : List Ω → ℂ}, (∀ (m : List Ω), m.length + 1 = l.length → Φ m = 0) → cr f Φ l = 0
  --> h : ∀ (m : List Ω), m.length + 1 = (x :: l).length → Φ m = 0  ⊢ cr f Φ (x :: l) = 0
  | cons x l ih => rw [cr, h l rfl, ih fun m hm => h _ (by simpa using hm)]; /-> ⊢ f x * 0 - 0 = 0 -/ simp
theorem As.sl (h : As Φ) (x : Ω) : As fun m => Φ (x :: m) := fun l => h (x :: l)
theorem As.cr (h : As Φ) : As (cr f Φ) := by
  intro l x y m
  --> l : List Ω;  x y : Ω;  m : List Ω
  --> ⊢ _root_.cr f Φ (l ++ x :: y :: m) = -_root_.cr f Φ (l ++ y :: x :: m)
  induction l generalizing Φ with
  | nil =>
    --> ⊢ _root_.cr f Φ ([] ++ x :: y :: m) = -_root_.cr f Φ ([] ++ y :: x :: m)
    have : (fun m => Φ (x :: y :: m)) = fun m => -1 * Φ (y :: x :: m) := funext fun m => by simpa using h [] x y m
    simp only [List.nil_append, _root_.cr]; rw [this, cr_mul]; /-> ⊢ f x * Φ (y :: m) - (f y * Φ (x :: m) - -1 * _root_.cr f (fun m => Φ (y :: x :: m)) m) = -(f y * Φ (x :: m) - (f x * Φ (y :: m) - _root_.cr f (fun m => Φ (y :: x :: m)) m)) -/ ring
  --> z : Ω
  --> ih : ∀ {Φ : List Ω → ℂ}, As Φ → _root_.cr f Φ (l ++ x :: y :: m) = -_root_.cr f Φ (l ++ y :: x :: m)
  --> ⊢ _root_.cr f Φ (z :: l ++ x :: y :: m) = -_root_.cr f Φ (z :: l ++ y :: x :: m)
  | cons z l ih => simp only [List.cons_append, _root_.cr]; rw [ih (h.sl z), h]; /-> ⊢ f z * -Φ (l ++ y :: x :: m) - -_root_.cr f (fun m => Φ (z :: m)) (l ++ y :: x :: m) = -(f z * Φ (l ++ y :: x :: m) - _root_.cr f (fun m => Φ (z :: m)) (l ++ y :: x :: m)) -/ ring
theorem As.an (h : As Φ) : As (an f Φ) := fun l x y m => by
  --> ⊢ _root_.an f Φ (l ++ x :: y :: m) = -_root_.an f Φ (l ++ y :: x :: m)
  simp only [_root_.an, ← integral_neg, ← mul_neg]; congr! 3 with z; /-> z : Ω  ⊢ Φ (z :: (l ++ x :: y :: m)) = -Φ (z :: (l ++ y :: x :: m)) -/ exact h (z :: l) x y m
theorem mcons (n : ℕ) : Measurable fun p : Ω × (Fin n → Ω) => (Fin.cons p.1 p.2 : Fin (n + 1) → Ω) :=
  measurable_pi_iff.2 fun i => by induction i using Fin.cases <;> simp <;> fun_prop
theorem Tm.pr (h : Tm Φ) (n : ℕ) : Measurable (fun p : Ω × (Fin n → Ω) => Φ (p.1 :: List.ofFn p.2)) ∧
    ∃ C, ∀ y (x : Fin n → Ω), ‖Φ (y :: List.ofFn x)‖ ≤ C * Wt.w y * ∏ i, Wt.w (x i) := by
  obtain ⟨m, C, b⟩ := h (n + 1)
  --> m : Measurable fun x => Φ (List.ofFn x);  C : ℝ
  --> b : ∀ (x : Fin (n + 1) → Ω), ‖(fun x => Φ (List.ofFn x)) x‖ ≤ C * (fun x => ∏ i, Wt.w (x i)) x
  exact ⟨by simpa [Function.comp_def] using m.comp (mcons n), C, fun y x => by
    --> y : Ω;  x : Fin n → Ω
    simpa [Fin.prod_univ_succ, mul_assoc] using b (Fin.cons y x)⟩
theorem Tm.sl (h : Tm Φ) (y : Ω) : Tm fun m => Φ (y :: m) := fun n => by
  --> ⊢ (fun x => (fun m => Φ (y :: m)) (List.ofFn x)) ∈ Dom fun x => ∏ i, Wt.w (x i)
  obtain ⟨m, C, b⟩ := h.pr n
  --> m : Measurable fun p => Φ (p.1 :: List.ofFn p.2);  C : ℝ
  --> b : ∀ (y : Ω) (x : Fin n → Ω), ‖Φ (y :: List.ofFn x)‖ ≤ C * Wt.w y * ∏ i, Wt.w (x i)
  exact ⟨m.comp measurable_prodMk_left, _, b y⟩
theorem domint {α : Type} [MeasureSpace α] {w : α → ℝ} (hw : Integrable fun x => w x * w x) {f g : α → ℂ}
    (hf : f ∈ Dom w) (hg : g ∈ Dom w) : Integrable fun x => conj (f x) * g x := by
  obtain ⟨h, C, h1⟩ := hf; obtain ⟨k, D, h2⟩ := hg
  --> h : Measurable f;  C : ℝ;  h1 : ∀ (x : α), ‖f x‖ ≤ C * w x;  k : Measurable g;  D : ℝ
  --> h2 : ∀ (x : α), ‖g x‖ ≤ D * w x
  exact (hw.const_mul (C * D)).mono' (by fun_prop) (ae_of_all _ fun x =>
    (norm_mul_le_of_le (r₁ := C * w x) (by simpa using h1 x) (h2 x)).trans_eq (by ring))
theorem Tm.md (h : Tm Φ) (l : List Ω) : (fun x => Φ (x :: l)) ∈ Md Ω := by
  obtain ⟨m, C, b⟩ := h.pr l.length
  --> m : Measurable fun p => Φ (p.1 :: List.ofFn p.2);  C : ℝ
  --> b : ∀ (y : Ω) (x : Fin l.length → Ω), ‖Φ (y :: List.ofFn x)‖ ≤ C * Wt.w y * ∏ i, Wt.w (x i)
  rw [← List.ofFn_get l]
  --> ⊢ (fun x => Φ (x :: List.ofFn l.get)) ∈ Md Ω
  exact ⟨m.comp measurable_prodMk_right, _, fun x => (b x _).trans_eq (mul_right_comm ..)⟩
theorem Tm.an (h : Tm Φ) (hf : f ∈ Md Ω) : Tm (an f Φ) := fun n => by
  --> ⊢ (fun x => _root_.an f Φ (List.ofFn x)) ∈ Dom fun x => ∏ i, Wt.w (x i)
  obtain ⟨m, C, b⟩ := h.pr n; obtain ⟨k, D, h2⟩ := hf
  --> m : Measurable fun p => Φ (p.1 :: List.ofFn p.2);  C : ℝ
  --> b : ∀ (y : Ω) (x : Fin n → Ω), ‖Φ (y :: List.ofFn x)‖ ≤ C * Wt.w y * ∏ i, Wt.w (x i)
  --> k : Measurable f;  D : ℝ;  h2 : ∀ (x : Ω), ‖f x‖ ≤ D * Wt.w x
  refine ⟨(Measurable.stronglyMeasurable (f := fun p : Ω × (Fin n → Ω) => conj (f p.1) * Φ (p.1 :: List.ofFn p.2))
    (.mul (by fun_prop) m)).integral_prod_left'.measurable, D * C * ∫ x : Ω, Wt.w x * Wt.w x, fun x => ?_⟩
  --> x : Fin n → Ω  ⊢ ‖… x‖ ≤ (D * C * ∫ (x : Ω), Wt.w x * Wt.w x) * (fun x => ∏ i, Wt.w (x i)) x
  refine (norm_integral_le_of_norm_le (Wt.int.const_mul (D * C * ∏ i, Wt.w (x i))) (ae_of_all _ fun y =>
    (norm_mul_le_of_le (r₁ := D * Wt.w y) (by simpa using h2 y) (b y x)).trans_eq (by ring))).trans_eq ?_
  --> ⊢ ∫ (x_1 : Ω), (D * C * ∏ i, Wt.w (x i)) * (Wt.w x_1 * Wt.w x_1) = …
  rw [integral_const_mul]; /-> ⊢ (D * C * ∏ i, Wt.w (x i)) * ∫ (a : Ω), Wt.w a * Wt.w a = … -/ ring
theorem cr_ofFn (n : ℕ) (x : Fin (n + 1) → Ω) : cr f Φ (List.ofFn x) =
    ∑ i : Fin (n + 1), (-1 : ℝ) ^ i.1 • (f (x i) * Φ (List.ofFn fun j => x (i.succAbove j))) := by
  induction n generalizing Φ with
  --> x : Fin (0 + 1) → Ω
  | zero => simp [cr]
  | succ n ih =>
    --> ih : ∀ {Φ : List Ω → ℂ} (x : Fin (n + 1) → Ω), cr f Φ (List.ofFn x) = ∑ i, (-1) ^ ↑i • (f (x i) * Φ (List.ofFn fun j => x (i.succAbove j)))
    --> x : Fin (n + 1 + 1) → Ω
    rw [List.ofFn_succ, cr, ih, Fin.sum_univ_succ (n := n + 1)]
    --> ⊢ f (x 0) * Φ (List.ofFn fun i => x i.succ) - ∑ i, (-1) ^ ↑i • (f (x i.succ) * Φ (x 0 :: List.ofFn fun j => x (i.succAbove j).succ)) = (-1) ^ ↑0 • (f (x 0) * Φ (List.ofFn fun j => x (Fin.succAbove 0 j))) + ∑ i, (-1) ^ ↑i.succ • (f (x i.succ) * Φ (List.ofFn fun j => x (i.succ.succAbove j)))
    simp [pow_succ, sub_eq_add_neg]
theorem Tm.cr (h : Tm Φ) (hf : f ∈ Md Ω) : Tm (cr f Φ) := by
  rintro (_ | n)
  --> ⊢ (fun x => _root_.cr f Φ (List.ofFn x)) ∈ Dom fun x => ∏ i, Wt.w (x i)
  · simp only [List.ofFn_zero, _root_.cr]; /-> ⊢ (fun x => 0) ∈ Dom fun x => ∏ i, Wt.w (x i) -/ exact Submodule.zero_mem _
  --> n : ℕ  ⊢ (fun x => _root_.cr f Φ (List.ofFn x)) ∈ Dom fun x => ∏ i, Wt.w (x i)
  simp only [cr_ofFn]; rw [← Finset.sum_fn]
  --> ⊢ (∑ c, fun x => (-1) ^ ↑c • (f (x c) * Φ (List.ofFn fun j => x (c.succAbove j)))) ∈ Dom fun x => ∏ i, Wt.w (x i)
  obtain ⟨m, C, b⟩ := h n; obtain ⟨k, D, h2⟩ := hf
  --> m : Measurable fun x => Φ (List.ofFn x);  C : ℝ
  --> b : ∀ (x : Fin n → Ω), ‖(fun x => Φ (List.ofFn x)) x‖ ≤ C * (fun x => ∏ i, Wt.w (x i)) x
  --> k : Measurable f;  D : ℝ;  h2 : ∀ (x : Ω), ‖f x‖ ≤ D * Wt.w x
  refine Submodule.sum_mem _ fun i _ => Submodule.smul_mem _ ((-1 : ℝ) ^ i.1) (x := fun x : Fin (n + 1) → Ω => f (x i) * Φ (List.ofFn fun j => x (i.succAbove j)))
    ⟨.mul (by fun_prop) (m.comp (by fun_prop)), D * C, fun x => (norm_mul_le_of_le (h2 _) (b _)).trans_eq ?_⟩
  --> i : Fin (n + 1);  x✝ : i ∈ univ;  x : Fin (n + 1) → Ω
  --> ⊢ D * Wt.w (x i) * (C * (fun x => ∏ i, Wt.w (x i)) fun j => x (i.succAbove j)) = D * C * (fun x => ∏ i, Wt.w (x i)) x
  simp only [Fin.prod_univ_succAbove _ i]; /-> ⊢ D * Wt.w (x i) * (C * ∏ x_1, Wt.w (x (i.succAbove x_1))) = D * C * (Wt.w (x i) * ∏ x_1, Wt.w (x (i.succAbove x_1))) -/ ring
theorem cr_int (G : Ω → List Ω → ℂ) (h : ∀ l, HI volume (fun x => G x l) (Φ l)) (l : List Ω) :
    HI volume (fun x => cr f (G x) l) (cr f Φ l) := by
  induction l generalizing Φ G with
  --> ⊢ HI volume (fun x => cr f (G x) []) (cr f Φ [])
  | nil => exact ⟨by simp [cr], by simp [cr]⟩
  --> y : Ω
  --> ih : ∀ {Φ : List Ω → ℂ} (G : Ω → List Ω → ℂ), (∀ (l : List Ω), HI volume (fun x => G x l) (Φ l)) → HI volume (fun x => cr f (G x) l) (cr f Φ l)
  --> ⊢ HI volume (fun x => cr f (G x) (y :: l)) (cr f Φ (y :: l))
  | cons y l ih => exact ((h l).mul (f y)).sub (ih (fun x m => G x (y :: m)) fun m => h (y :: m))
theorem an_cr (h : Tm Φ) (hf : f ∈ Md Ω) (hg : g ∈ Md Ω) (l : List Ω) :
    an f (cr g Φ) l = (∫ x, conj (f x) * g x) * Φ l - cr g (an f Φ) l :=
  ((((domint Wt.int hf hg).hi.mul (Φ l)).sub (cr_int (f := g) (Φ := an f Φ) (fun x m => conj (f x) * Φ (x :: m))
    (fun m => (domint Wt.int hf (h.md m)).hi) l)).cg (fun x => by simp only [cr, cr_mul]; ring) (by ring)).2
def ipn (n : ℕ) (Φ Ψ : List Ω → ℂ) : ℂ := ∫ x : Fin n → Ω, conj (Φ (List.ofFn x)) * Ψ (List.ofFn x)
theorem wint (n : ℕ) : Integrable fun x : Fin n → Ω => (∏ i, Wt.w (x i)) * ∏ i, Wt.w (x i) := by
  simpa only [prod_mul_distrib] using (HI.pi fun _ : Fin n => (Wt.int (Ω := Ω)).hi).1
theorem Tm.hi (h : Tm Φ) (k : Tm Ψ) (n : ℕ) :
    HI volume (fun x : Fin n → Ω => conj (Φ (List.ofFn x)) * Ψ (List.ofFn x)) (ipn n Φ Ψ) := (domint (wint n) (h n) (k n)).hi
theorem Tm.succ (h : Tm Φ) (k : Tm Ψ) (n : ℕ) :
    HI volume (fun y => ipn n (fun m => Φ (y :: m)) (fun m => Ψ (y :: m))) (ipn (n + 1) Φ Ψ) :=
  (h.hi k (n + 1)).cons.fl.cg (fun y => by simp [ipn]) rfl
theorem ipn_step (h : Tm Φ) (k : Tm Ψ) (hf : f ∈ Md Ω) (n : ℕ) :
    HI volume (fun y => ipn n (cr f fun m => Φ (y :: m)) (fun m => Ψ (y :: m))) (ipn n Φ (an f Ψ) - ipn (n + 1) (cr f Φ) Ψ) := by
  have d : (fun x : Fin (n + 1) → Ω => f (x 0) * Φ (List.ofFn fun j => x (Fin.succ j))) ∈ Dom fun x : Fin (n + 1) → Ω => ∏ i, Wt.w (x i) := by
    obtain ⟨m, C, b⟩ := h n; obtain ⟨k, D, h2⟩ := hf
    --> m : Measurable fun x => Φ (List.ofFn x);  C : ℝ
    --> b : ∀ (x : Fin n → Ω), ‖(fun x => Φ (List.ofFn x)) x‖ ≤ C * (fun x => ∏ i, Wt.w (x i)) x
    --> k : Measurable f;  D : ℝ;  h2 : ∀ (x : Ω), ‖f x‖ ≤ D * Wt.w x
    refine ⟨.mul (by fun_prop) (m.comp (by fun_prop)), D * C, fun x => (norm_mul_le_of_le (h2 _) (b _)).trans_eq ?_⟩
    --> x : Fin (n + 1) → Ω
    --> ⊢ D * Wt.w (x 0) * (C * (fun x => ∏ i, Wt.w (x i)) fun j => x j.succ) = D * C * (fun x => ∏ i, Wt.w (x i)) x
    simp only [Fin.prod_univ_succ]; /-> ⊢ D * Wt.w (x 0) * (C * ∏ x_1, Wt.w (x x_1.succ)) = D * C * (Wt.w (x 0) * ∏ x_1, Wt.w (x x_1.succ)) -/ ring
  have i1 := (domint (wint _) d (k _)).hi.cons
  --> i1 : HI (volume.prod volume) (fun p => (starRingEnd ℂ) (f (Fin.cons p.1 p.2 0) * Φ (List.ofFn fun j => Fin.cons p.1 p.2 j.succ)) * Ψ (List.ofFn (Fin.cons p.1 p.2))) (∫ (x : Fin (n + 1) → Ω), (starRingEnd ℂ) (f (x 0) * Φ (List.ofFn fun j => x j.succ)) * Ψ (List.ofFn x))
  refine (i1.fl.sub ((h.cr hf).succ k n)).cg (fun y => ?_) ?_
  --> y : Ω
  --> ⊢ (ipn n (cr f fun m => Φ (y :: m)) fun m => Ψ (y :: m)) = (∫ (y_1 : Fin n → Ω), (starRingEnd ℂ) (f (Fin.cons (y, y_1).1 (y, y_1).2 0) * Φ (List.ofFn fun j => Fin.cons (y, y_1).1 (y, y_1).2 j.succ)) * Ψ (List.ofFn (Fin.cons (y, y_1).1 (y, y_1).2))) - ipn n (fun m => cr f Φ (y :: m)) fun m => Ψ (y :: m)
  · have := (((h.hi (k.sl y) n).mul (conj (f y))).1.hi.sub (((h.cr hf).sl y).hi (k.sl y) n))
    --> this : HI volume (fun x => (starRingEnd ℂ) (f y) * ((starRingEnd ℂ) (Φ (List.ofFn x)) * Ψ (y :: List.ofFn x)) - (starRingEnd ℂ) (cr f Φ (y :: List.ofFn x)) * Ψ (y :: List.ofFn x)) ((∫ (x : Fin n → Ω), (starRingEnd ℂ) (f y) * ((starRingEnd ℂ) (Φ (List.ofFn x)) * Ψ (y :: List.ofFn x))) - ipn n (fun m => cr f Φ (y :: m)) fun m => Ψ (y :: m))
    refine (this.cg (fun x => by simp [cr]; ring) ?_).2
    --> ⊢ (… - …) = (∫ (x : Fin n → Ω), (starRingEnd ℂ) (f y) * ((starRingEnd ℂ) (Φ (List.ofFn x)) * Ψ (y :: List.ofFn x))) - ipn n (fun m => cr f Φ (y :: m)) fun m => Ψ (y :: m)
    simp [mul_assoc]
  --> ⊢ ipn n Φ (an f Ψ) - ipn (n + 1) (cr f Φ) Ψ = (∫ (x : Fin (n + 1) → Ω), (starRingEnd ℂ) (f (x 0) * Φ (List.ofFn fun j => x j.succ)) * Ψ (List.ofFn x)) - ipn (n + 1) (cr f Φ) Ψ
  · congr 1
    --> ⊢ ipn n Φ (an f Ψ) = ∫ (x : Fin (n + 1) → Ω), …
    refine (h.hi (k.an hf) n).uq i1.fr fun x => ?_
    --> x : Fin n → Ω
    --> ⊢ (starRingEnd ℂ) (Φ (List.ofFn x)) * an f Ψ (List.ofFn x) = ∫ (x_1 : Ω), (starRingEnd ℂ) (f (Fin.cons (x_1, x).1 (x_1, x).2 0) * Φ (List.ofFn fun j => Fin.cons (x_1, x).1 (x_1, x).2 j.succ)) * Ψ (List.ofFn (Fin.cons (x_1, x).1 (x_1, x).2))
    rw [an, ← integral_const_mul]; congr 1; ext y; simp; /-> y : Ω  ⊢ (starRingEnd ℂ) (Φ (List.ofFn x)) * ((starRingEnd ℂ) (f y) * Ψ (y :: List.ofFn x)) = (starRingEnd ℂ) (f y) * (starRingEnd ℂ) (Φ (List.ofFn fun j => x j)) * Ψ (y :: List.ofFn fun j => x j) -/ ring
theorem ipn_adj (h : Tm Φ) (k : Tm Ψ) (a : As Ψ) (hf : f ∈ Md Ω) (n : ℕ) :
    ipn (n + 1) (cr f Φ) Ψ = (n + 1) * ipn n Φ (an f Ψ) := by
  induction n generalizing Φ Ψ with
  | zero =>
    --> ⊢ ipn (0 + 1) (cr f Φ) Ψ = (↑0 + 1) * ipn 0 Φ (an f Ψ)
    have := (ipn_step h k hf 0).2
    --> this : (∫ (x : Ω), ipn 0 (cr f fun m => Φ (x :: m)) fun m => Ψ (x :: m)) = ipn 0 Φ (an f Ψ) - ipn (0 + 1) (cr f Φ) Ψ
    conv_lhs at this => simp [ipn, cr]
    --> this : 0 = ipn 0 Φ (an f Ψ) - ipn (0 + 1) (cr f Φ) Ψ
    push_cast; /-> ⊢ ipn 1 (cr f Φ) Ψ = (0 + 1) * ipn 0 Φ (an f Ψ) -/ linear_combination this
  | succ n ih =>
    --> ih : ∀ {Φ Ψ : List Ω → ℂ}, Tm Φ → Tm Ψ → As Ψ → ipn (n + 1) (cr f Φ) Ψ = (↑n + 1) * ipn n Φ (an f Ψ)
    --> ⊢ ipn (n + 1 + 1) (cr f Φ) Ψ = (↑(n + 1) + 1) * ipn (n + 1) Φ (an f Ψ)
    have := (ipn_step h k hf (n + 1)).uq ((h.succ (k.an hf) n).mul (-(n + 1))) fun y => by
      --> y : Ω
      --> ⊢ (ipn (n + 1) (cr f fun m => Φ (y :: m)) fun m => Ψ (y :: m)) = -(↑n + 1) * ipn n (fun m => Φ (y :: m)) fun m => an f Ψ (y :: m)
      have e : ∀ x m, Ψ (y :: x :: m) = - Ψ (x :: y :: m) := a [] y
      rw [ih (h.sl y) (k.sl y) (a.sl y)]
      --> ⊢ (↑n + 1) * ipn n (fun m => Φ (y :: m)) (an f fun m => Ψ (y :: m)) = …
      simp only [ipn, an, e, mul_neg, integral_neg]; /-> ⊢ -((↑n + 1) * ∫ (a : Fin n → Ω), (starRingEnd ℂ) (Φ (y :: List.ofFn a)) * ∫ (a_1 : Ω), (starRingEnd ℂ) (f a_1) * Ψ (a_1 :: y :: List.ofFn a)) = -(↑n + 1) * ∫ (x : Fin n → Ω), (starRingEnd ℂ) (Φ (y :: List.ofFn x)) * ∫ (x_1 : Ω), (starRingEnd ℂ) (f x_1) * Ψ (x_1 :: y :: List.ofFn x) -/ ring
    --> this : ipn (n + 1) Φ (an f Ψ) - ipn (n + 1 + 1) (cr f Φ) Ψ = -(↑n + 1) * ipn (n + 1) Φ (an f Ψ)
    push_cast; /-> ⊢ ipn (n + 1 + 1) (cr f Φ) Ψ = (↑n + 1 + 1) * ipn (n + 1) Φ (an f Ψ) -/ linear_combination -this

def FS (Ω : Type) [MeasureSpace Ω] [Wt Ω] : Submodule ℝ (List Ω → ℂ) where
  carrier := {Φ | Tm Φ ∧ As Φ ∧ ∃ N, ∀ l : List Ω, N ≤ l.length → Φ l = 0}
  zero_mem' := ⟨fun _ => Submodule.zero_mem _, by simp [As], 0, by simp⟩
  add_mem' := fun ⟨h, a, N, z⟩ ⟨h', a', N', z'⟩ => ⟨fun n => Submodule.add_mem _ (h n) (h' n), fun l x y m => by
    --> ⊢ (a✝ + b✝) (l ++ x :: y :: m) = -(a✝ + b✝) (l ++ y :: x :: m)
    simp only [Pi.add_apply]; rw [a, a']; ring, N + N', fun l hl => by simp [z l (by omega), z' l (by omega)]⟩
  smul_mem' := fun c _ ⟨h, a, N, z⟩ => ⟨fun n => Submodule.smul_mem _ c (h n), fun l x y m => by
    --> ⊢ (c • x✝¹) (l ++ x :: y :: m) = -(c • x✝¹) (l ++ y :: x :: m)
    simp only [Pi.smul_apply]; rw [a, smul_neg], N, fun l hl => by simp [z l hl]⟩
def Fk (Ω : Type) [MeasureSpace Ω] [Wt Ω] : Type := FS Ω
instance : AddCommGroup (Fk Ω) := inferInstanceAs (AddCommGroup (FS Ω))
instance : Module ℝ (Fk Ω) := inferInstanceAs (Module ℝ (FS Ω))
def Fk.fn (x : Fk Ω) : List Ω → ℂ := x.1
theorem Fk.tm (x : Fk Ω) : Tm x.fn := x.2.1
theorem Fk.as (x : Fk Ω) : As x.fn := x.2.2.1
theorem Fk.fin (x : Fk Ω) : ∃ N, ∀ l : List Ω, N ≤ l.length → x.fn l = 0 := x.2.2.2
theorem Fk.ext {x y : Fk Ω} (h : ∀ l, x.fn l = y.fn l) : x = y := Subtype.ext (funext h)
def fip (x y : Fk Ω) : ℝ := ∑' n, (ipn n x.fn y.fn).re / n.factorial
theorem fip_sum (x y : Fk Ω) : HasSum (fun n => (ipn n x.fn y.fn).re / n.factorial) (fip x y) := by
  obtain ⟨N, h⟩ := x.fin
  --> N : ℕ;  h : ∀ (l : List Ω), N ≤ l.length → x.fn l = 0
  refine (summable_of_ne_finset_zero (s := range N) fun n hn => ?_).hasSum
  --> n : ℕ;  hn : n ∉ range N  ⊢ (ipn n x.fn y.fn).re / ↑n.factorial = 0
  have : ∀ z : Fin n → Ω, x.fn (List.ofFn z) = 0 := fun z => h _ (by simpa using hn)
  simp [ipn, this]
theorem Fk.hi (x y : Fk Ω) (n : ℕ) : HI volume (fun z : Fin n → Ω => ⟪x.fn (List.ofFn z), y.fn (List.ofFn z)⟫) (ipn n x.fn y.fn).re :=
  (x.tm.hi y.tm n).re.cg (fun _ => cip' _ _) rfl
@[reducible] def fcore : PreInnerProductSpace.Core ℝ (Fk Ω) where
  inner := fip
  conj_inner_symm x y := tsum_congr fun n => by rw [(x.hi y n).uq (y.hi x n) fun _ => real_inner_comm _ _]
  re_inner_nonneg x := tsum_nonneg fun n => div_nonneg ((x.hi x n).nn fun _ => real_inner_self_nonneg) (by positivity)
  add_left x y z := (fip_sum _ _).unique (((fip_sum x z).add (fip_sum y z)).congr_fun fun n => by
    --> ⊢ (ipn n (x + y).fn z.fn).re / ↑n.factorial = (ipn n x.fn z.fn).re / ↑n.factorial + (ipn n y.fn z.fn).re / ↑n.factorial
    rw [((x + y).hi z n).uq ((x.hi z n).add (y.hi z n)) fun _ => inner_add_left _ _ _, add_div])
  smul_left x y r := (fip_sum _ _).unique (((fip_sum x y).mul_left r).congr_fun fun n => by
    --> ⊢ (ipn n (r • x).fn y.fn).re / ↑n.factorial = r * ((ipn n x.fn y.fn).re / ↑n.factorial)
    rw [((r • x).hi y n).uq ((x.hi y n).mul r) fun _ => real_inner_smul_left _ _ _, mul_div_assoc])
instance : SeminormedAddCommGroup (Fk Ω) := InnerProductSpace.Core.toSeminormedAddCommGroup (𝕜 := ℝ) (c := fcore)
instance : InnerProductSpace ℝ (Fk Ω) := InnerProductSpace.ofCore fcore
theorem Fk.sum (x y : Fk Ω) : HasSum (fun n => (ipn n x.fn y.fn).re / n.factorial) ⟪x, y⟫ := fip_sum x y
def An0 (f : Md Ω) (x : Fk Ω) : Fk Ω := ⟨an f.1 x.fn, x.tm.an f.2, x.as.an, x.fin.imp fun N h l hl => by
  --> ⊢ an (↑f) x.fn l = 0
  simp [an, fun y => h (y :: l) (by simp; /-> y : Ω  ⊢ N ≤ l.length + 1 -/ omega)]⟩
def An : Md Ω →ₗ[ℝ] Fk Ω →ₗ[ℝ] Fk Ω := LinearMap.mk₂ ℝ An0
  (fun f g x => Fk.ext fun l => (((domint Wt.int f.2 (x.tm.md l)).hi.add (domint Wt.int g.2 (x.tm.md l)).hi).cg (fun y => by simp [add_mul]) rfl).2)
  (fun c f x => Fk.ext fun l => (((domint Wt.int f.2 (x.tm.md l)).hi.mul c).cg (fun y => by simp [mul_assoc]) rfl).2)
  (fun f x y => Fk.ext fun l => (((domint Wt.int f.2 (x.tm.md l)).hi.add (domint Wt.int f.2 (y.tm.md l)).hi).cg (fun y => mul_add _ _ _) rfl).2)
  (fun c f x => Fk.ext fun l => (((domint Wt.int f.2 (x.tm.md l)).hi.mul c).cg (fun y => mul_left_comm _ (c : ℂ) _) rfl).2)
theorem An_f (f : Md Ω) (x : Fk Ω) (l : List Ω) : (An f x).fn l = ∫ y, conj (f.1 y) * x.fn (y :: l) := rfl
def Cr (f : Md Ω) : Fk Ω →ₗ[ℝ] Fk Ω where
  toFun x := ⟨cr f.1 x.fn, x.tm.cr f.2, x.as.cr, by
    --> ⊢ ∃ N, ∀ (l : List Ω), N ≤ l.length → cr (↑f) x.fn l = 0
    obtain ⟨N, h⟩ := x.fin; /-> N : ℕ;  h : ∀ (l : List Ω), N ≤ l.length → x.fn l = 0 -/ exact ⟨N + 1, fun l hl => cr_zero l fun m hm => h m (by omega)⟩⟩
  map_add' x y := Fk.ext fun l => by
    --> ⊢ Fk.fn ⟨cr (↑f) (x + y).fn, ⋯⟩ l = (⟨cr (↑f) x.fn, ⋯⟩ + ⟨cr (↑f) y.fn, ⋯⟩).fn l
    have := cr_lin (f := f.1) (Φ := x.fn) (Ψ := y.fn) 1 1 l
    --> this : cr (↑f) (fun m => 1 * x.fn m + 1 * y.fn m) l = 1 * cr (↑f) x.fn l + 1 * cr (↑f) y.fn l
    simp only [one_mul] at this; /-> this : cr (↑f) (fun m => x.fn m + y.fn m) l = cr (↑f) x.fn l + cr (↑f) y.fn l -/ exact this
  map_smul' c x := Fk.ext fun l => cr_mul (c : ℂ) l
theorem Cr_adj (f : Md Ω) (x y : Fk Ω) : ⟪Cr f x, y⟫ = ⟪x, An f y⟫ := by
  have e : (Cr f x).fn = cr f.1 x.fn := rfl
  refine (Fk.sum _ _).unique ((hasSum_nat_add_iff' 1).1 ?_)
  --> ⊢ HasSum (fun n => (ipn (n + 1) ((Cr f) x).fn y.fn).re / ↑(n + 1).factorial) (⟪x, (An f) y⟫ - ∑ i ∈ range 1, (ipn i ((Cr f) x).fn y.fn).re / ↑i.factorial)
  rw [show ∑ i ∈ range 1, (ipn i (Cr f x).fn y.fn).re / i.factorial = 0 by simp [e, ipn, cr], sub_zero]
  --> ⊢ HasSum (fun n => (ipn (n + 1) ((Cr f) x).fn y.fn).re / ↑(n + 1).factorial) ⟪x, (An f) y⟫
  refine (Fk.sum x (An f y)).congr_fun fun n => ?_
  --> n : ℕ
  --> ⊢ (ipn (n + 1) ((Cr f) x).fn y.fn).re / ↑(n + 1).factorial = (ipn n x.fn ((An f) y).fn).re / ↑n.factorial
  rw [e, ipn_adj x.tm y.tm y.as f.2, show (An f y).fn = an f.1 y.fn from rfl]
  --> ⊢ ((↑n + 1) * ipn n x.fn (an (↑f) y.fn)).re / ↑(n + 1).factorial = (ipn n x.fn (an (↑f) y.fn)).re / ↑n.factorial
  simp [Nat.factorial_succ]; /-> ⊢ (↑n + 1) * (ipn n x.fn (an (↑f) y.fn)).re / ((↑n + 1) * ↑n.factorial) = … -/ field_simp
theorem An_An (f g : Md Ω) (x : Fk Ω) : An f (An g x) = - An g (An f x) := Fk.ext fun l => by
  --> ⊢ ((An f) ((An g) x)).fn l = (-(An g) ((An f) x)).fn l
  change ∫ y, conj (f.1 y) * ∫ z, conj (g.1 z) * x.fn (z :: y :: l) = - ∫ z, conj (g.1 z) * ∫ y, conj (f.1 y) * x.fn (y :: z :: l)
  simp only [← integral_const_mul, ← integral_neg]
  --> ⊢ ∫ (y : Ω) (a : Ω), (starRingEnd ℂ) (↑f y) * ((starRingEnd ℂ) (↑g a) * x.fn (a :: y :: l)) = ∫ (a : Ω) (a_1 : Ω), -((starRingEnd ℂ) (↑g a) * ((starRingEnd ℂ) (↑f a_1) * x.fn (a_1 :: a :: l)))
  rw [integral_integral_swap]
  --> ⊢ ∫ (y : Ω) (x_1 : Ω), (starRingEnd ℂ) (↑f x_1) * ((starRingEnd ℂ) (↑g y) * x.fn (y :: x_1 :: l)) = …
  · congr 1; ext z; congr 1; ext y; rw [show x.fn (z :: y :: l) = - x.fn (y :: z :: l) from x.as [] z y l]; /-> z y : Ω  ⊢ (starRingEnd ℂ) (↑f y) * ((starRingEnd ℂ) (↑g z) * -x.fn (y :: z :: l)) = -((starRingEnd ℂ) (↑g z) * ((starRingEnd ℂ) (↑f y) * x.fn (y :: z :: l))) -/ ring
  --> ⊢ Integrable (Function.uncurry fun y a => …) (volume.prod volume)
  obtain ⟨m, C, b⟩ := x.tm.pr (l.length + 1); obtain ⟨k, D, h1⟩ := f.2; obtain ⟨k', D', h2⟩ := g.2
  --> m : Measurable fun p => x.fn (p.1 :: List.ofFn p.2);  C : ℝ
  --> b : ∀ (y : Ω) (x_1 : Fin (l.length + 1) → Ω), ‖x.fn (y :: List.ofFn x_1)‖ ≤ C * Wt.w y * ∏ i, Wt.w (x_1 i)
  --> k : Measurable ↑f;  D : ℝ;  h1 : ∀ (x : Ω), ‖↑f x‖ ≤ D * Wt.w x;  k' : Measurable ↑g;  D' : ℝ
  --> h2 : ∀ (x : Ω), ‖↑g x‖ ≤ D' * Wt.w x
  have m2 : Measurable fun p : Ω × Ω => x.fn (p.2 :: p.1 :: l) := by
    simpa [Function.comp_def] using m.comp (measurable_snd.prodMk ((mcons l.length).comp (measurable_fst.prodMk (measurable_const (a := l.get)))))
  refine (((Wt.int (Ω := Ω)).mul_prod (Wt.int (Ω := Ω))).const_mul (D * D' * C * ∏ i, Wt.w (l.get i))).mono'
    (Measurable.aestronglyMeasurable (.mul (by fun_prop) (.mul (by fun_prop) m2))) (ae_of_all _ fun p => ?_)
  --> p : Ω × Ω
  --> ⊢ ‖Function.uncurry (fun y a => …) p‖ ≤ (D * D' * C * ∏ i, Wt.w (l.get i)) * (Wt.w p.1 * Wt.w p.1 * (Wt.w p.2 * Wt.w p.2))
  have := b p.2 (Fin.cons p.1 l.get)
  --> this : ‖x.fn (p.2 :: List.ofFn (Fin.cons p.1 l.get))‖ ≤ C * Wt.w p.2 * ∏ i, Wt.w (Fin.cons p.1 l.get i)
  rw [List.ofFn_cons, List.ofFn_get, Fin.prod_univ_succ] at this
  --> this : ‖x.fn (p.2 :: p.1 :: l)‖ ≤ C * Wt.w p.2 * (Wt.w (Fin.cons p.1 l.get 0) * ∏ i, Wt.w (Fin.cons p.1 l.get i.succ))
  refine (norm_mul_le_of_le (r₁ := D * Wt.w p.1) (by simpa using h1 p.1) (norm_mul_le_of_le (r₁ := D' * Wt.w p.2) (by simpa using h2 p.2) this)).trans_eq ?_
  --> ⊢ D * Wt.w p.1 * (D' * Wt.w p.2 * (C * Wt.w p.2 * (Wt.w (Fin.cons p.1 l.get 0) * ∏ i, Wt.w (Fin.cons p.1 l.get i.succ)))) = …
  simp only [Fin.cons_zero, Fin.cons_succ]; /-> ⊢ D * Wt.w p.1 * (D' * Wt.w p.2 * (C * Wt.w p.2 * (Wt.w p.1 * ∏ x, Wt.w (l.get x)))) = (D * D' * C * ∏ x, Wt.w (l.get x)) * … -/ ring
theorem Cr_Cr (f g : Md Ω) (x : Fk Ω) : Cr f (Cr g x) = - Cr g (Cr f x) := Fk.ext fun l => cr_cr l
theorem An_Cr (f g : Md Ω) (x : Fk Ω) (r : ℝ) (h : ∫ y, conj (f.1 y) * g.1 y = r) : An f (Cr g x) = r • x - Cr g (An f x) :=
  Fk.ext fun l => (an_cr x.tm f.2 g.2 l).trans (by rw [h]; /-> ⊢ ↑r * x.fn l - cr (↑g) (an (↑f) x.fn) l = (r • x - (Cr g) ((An f) x)).fn l -/ rfl)
end FockS
open Finset MeasureTheory
open scoped RealInnerProductSpace ComplexConjugate

noncomputable section AnS
def ev (k : Fin 3) : Space := EuclideanSpace.single k 1
def Av (k : Fin 3) (r : Space) : ℝ := (!₂[-1.3 * r 1 / 2, 1.3 * r 0 / 2, 0] : Space) k
theorem Av0 (r : Space) : Av 0 r = -(13 / 20) * r 1 := by simp [Av]; /-> ⊢ -(1.3 * r.ofLp 1) / 2 = -(13 / 20 * r.ofLp 1) -/ ring
theorem Av1 (r : Space) : Av 1 r = 13 / 20 * r 0 := by simp [Av]; /-> ⊢ 1.3 * r.ofLp 0 / 2 = 13 / 20 * r.ofLp 0 -/ ring
theorem Av2 (r : Space) : Av 2 r = 0 := by simp [Av]
theorem f3 {P : Fin 3 → Prop} (a : P 0) (b : P 1) (c : P 2) : ∀ k, P k := fun k => by fin_cases k <;> assumption
theorem Mod'.co (k : Fin 3) : Mod' fun x : Space => x k := Mod'.clm (EuclideanSpace.proj k)
theorem Mod'.av : ∀ k, Mod' fun x => Av k x := f3 (by simpa only [Av0] using (Mod'.const _).mul (.co 1))
  (by simpa only [Av1] using (Mod'.const _).mul (.co 0)) (by simpa only [Av2] using Mod'.const _)
theorem HD.co (k j : Fin 3) : HD (ev k) (fun x : Space => x j) fun _ => if j = k then 1 else 0 :=
  (HD.clm (EuclideanSpace.proj j) 0 (ev k)).cg (by simp) (by simp [ev])
macro "md" : tactic => `(tactic| repeat' (with_reducible first | assumption | apply Mod'.const | apply Mod'.co | apply Mod'.av | apply Mod'.add | apply Mod'.sub | apply Mod'.mul | apply Mod'.neg | apply Mod'.div | apply Mod'.pow | apply Mod'.ofReal | (apply Mod'.sum; intro _ _)))
structure Sob (u : Space → ℂ) (u' : Fin 3 → Space → ℂ) : Prop where
  t : Tame u
  t' : ∀ k, Tame (u' k)
  d : ∀ k, HD (ev k) u (u' k)
  w : ∃ w, Tame w ∧ HD (ev 1) (u' 0) w ∧ HD (ev 0) (u' 1) w
def Dm (u : Space → ℂ) (u' : Fin 3 → Space → ℂ) (k : Fin 3) (x : Space) : ℂ := u' k x + Complex.I * Av k x * u x
def kd (u : Space → ℂ) (u' : Fin 3 → Space → ℂ) (x : Space) : ℝ := ∑ k, ‖Dm u u' k x‖ ^ 2 / 2
variable {u v : Space → ℂ} {u' v' : Fin 3 → Space → ℂ}
theorem Sob.tD (h : Sob u u') (k : Fin 3) : Tame (Dm u u' k) := (h.t' k).add (h.t.mul (by md))
theorem Sob.tk (h : Sob u u') : Tame (kd u u') := .sum _ fun k _ => ((h.tD k).sq.cmul 2⁻¹).cg fun _ => by ring
theorem kd_nn (x : Space) : 0 ≤ kd u u' x := by unfold kd; /-> ⊢ 0 ≤ ∑ k, ‖Dm u u' k x‖ ^ 2 / 2 -/ positivity
theorem Sob.add (h : Sob u u') (k : Sob v v') (c : ℂ) : Sob (fun x => u x + c * v x) fun k x => u' k x + c * v' k x := by
  obtain ⟨w, a1, a2, a3⟩ := h.w; obtain ⟨w', b1, b2, b3⟩ := k.w
  --> w : Space → ℂ;  a1 : Tame w;  a2 : HD (ev 1) (u' 0) w;  a3 : HD (ev 0) (u' 1) w;  w' : Space → ℂ
  --> b1 : Tame w';  b2 : HD (ev 1) (v' 0) w';  b3 : HD (ev 0) (v' 1) w'
  exact ⟨h.t.add (k.t.cmul c), fun j => (h.t' j).add ((k.t' j).cmul c), fun j => (h.d j).add ((k.d j).cmul c),
    _, a1.add (b1.cmul c), a2.add (b2.cmul c), a3.add (b3.cmul c)⟩
theorem Sob.sum {ι : Type} (s : Finset ι) (c : ι → ℂ) {f : ι → Space → ℂ} {f' : ι → Fin 3 → Space → ℂ} (h : ∀ i ∈ s, Sob (f i) (f' i)) :
    Sob (fun x => ∑ i ∈ s, c i * f i x) fun k x => ∑ i ∈ s, c i * f' i k x := by
  classical
  induction s using Finset.induction_on with
  --> h : ∀ i ∈ ∅, Sob (f i) (f' i)
  --> ⊢ Sob (fun x => ∑ i ∈ ∅, c i * f i x) fun k x => ∑ i ∈ ∅, c i * f' i k x
  | empty => exact ⟨.zero, fun _ => .zero, fun _ => .const _ _, _, .zero, .const _ _, .const _ _⟩
  --> a : ι;  ha : a ∉ s
  --> ih : (∀ i ∈ s, Sob (f i) (f' i)) → Sob (fun x => ∑ i ∈ s, c i * f i x) fun k x => ∑ i ∈ s, c i * f' i k x
  --> h : ∀ i ∈ insert a s, Sob (f i) (f' i)
  --> ⊢ Sob (fun x => ∑ i ∈ insert a s, c i * f i x) fun k x => ∑ i ∈ insert a s, c i * f' i k x
  | insert a s ha ih => simpa only [sum_insert ha, add_comm] using (ih fun i hi => h i (by simp [hi])).add (h a (by simp)) (c a)
theorem Sob.cpt (h : ContDiff ℝ (⊤ : ℕ∞) u) (c : HasCompactSupport u) : Sob u fun k x => fderiv ℝ u x (ev k) := by
  have h1 : ContDiff ℝ (⊤ : ℕ∞) (fderiv ℝ u) := h.fderiv_right (by simp)
  have h2 : ∀ v, ContDiff ℝ (⊤ : ℕ∞) fun x => fderiv ℝ u x v := fun v => h1.clm_apply contDiff_const
  refine ⟨.cpt h.continuous c, fun k => .cpt (h2 _).continuous (c.fderiv_apply ℝ _), fun k => .fd (h.differentiable (by simp)) _, _,
    .cpt (((h2 (ev 0)).continuous_fderiv (by simp)).clm_apply continuous_const) ((c.fderiv_apply ℝ _).fderiv_apply ℝ (ev 1)),
    .fd ((h2 _).differentiable (by simp)) _, (HD.fd ((h2 (ev 1)).differentiable (by simp)) _).cg (fun _ => rfl) fun x => ?_⟩
  --> x : Space
  --> ⊢ (fderiv ℝ (fun x => (fderiv ℝ u x) (ev 0)) x) (ev 1) = (fderiv ℝ (fun x => (fderiv ℝ u x) (ev 1)) x) (ev 0)
  simp only [fderiv_clm_apply (h1.differentiable (by simp) x) (differentiableAt_const _)]
  --> ⊢ (fderiv ℝ u x ∘SL fderiv ℝ (fun x => ev 0) x + (fderiv ℝ (fderiv ℝ u) x).flip (ev 0)) (ev 1) = (fderiv ℝ u x ∘SL fderiv ℝ (fun x => ev 1) x + (fderiv ℝ (fderiv ℝ u) x).flip (ev 1)) (ev 0)
  simpa using (h.contDiffAt (x := x)).isSymmSndFDerivAt (by simp; exact WithTop.coe_le_coe.2 le_top) (ev 1) (ev 0)
theorem Sob.dv (h : Sob u u') (k : Fin 3) {w w' : Space → ℝ} (d : HD (ev k) w w') (m : Mod' w) (m' : Mod' w') :
    HI volume (fun x => w' x * ⟪u x, u x⟫ + w x * (⟪u x, u' k x⟫ + ⟪u' k x, u x⟫)) 0 :=
  ibp d (h.d k) (h.d k) m m' h.t (h.t' k) h.t (h.t' k)
theorem Sob.curl (h : Sob u u') {w w0 w1 : Space → ℝ} (d0 : HD (ev 0) w w0) (d1 : HD (ev 1) w w1) (m : Mod' w) (m0 : Mod' w0) (m1 : Mod' w1) :
    HI volume (fun x => w0 x * ⟪Complex.I * u x, Dm u u' 1 x⟫ - w1 x * ⟪Complex.I * u x, Dm u u' 0 x⟫ +
      w x * (2 * ⟪Complex.I * Dm u u' 0 x, Dm u u' 1 x⟫ + 13 / 10 * ‖u x‖ ^ 2)) 0 := by
  obtain ⟨z, a1, a2, a3⟩ := h.w
  --> z : Space → ℂ;  a1 : Tame z;  a2 : HD (ev 1) (u' 0) z;  a3 : HD (ev 0) (u' 1) z
  have i0 := ibp d0 ((h.d 0).cmul Complex.I) a3 m m0 (h.t.cmul _) ((h.t' 0).cmul _) (h.t' 1) a1
  --> i0 : HI volume (fun x => w0 x * ⟪Complex.I * u x, u' 1 x⟫ + w x * (⟪Complex.I * u x, z x⟫ + ⟪Complex.I * u' 0 x, u' 1 x⟫)) 0
  have i1 := ibp d1 ((h.d 1).cmul Complex.I) a2 m m1 (h.t.cmul _) ((h.t' 1).cmul _) (h.t' 0) a1
  --> i1 : HI volume (fun x => w1 x * ⟪Complex.I * u x, u' 0 x⟫ + w x * (⟪Complex.I * u x, z x⟫ + ⟪Complex.I * u' 1 x, u' 0 x⟫)) 0
  have i2 := h.dv 0 (d0.mul (HD.co 0 0)) (by md) (by md)
  --> i2 : HI volume (fun x => (w0 x * x.ofLp 0 + w x * if 0 = 0 then 1 else 0) * ⟪u x, u x⟫ + w x * x.ofLp 0 * (⟪u x, u' 0 x⟫ + ⟪u' 0 x, u x⟫)) 0
  have i3 := h.dv 1 (d1.mul (HD.co 1 1)) (by md) (by md)
  --> i3 : HI volume (fun x => (w1 x * x.ofLp 1 + w x * if 1 = 1 then 1 else 0) * ⟪u x, u x⟫ + w x * x.ofLp 1 * (⟪u x, u' 1 x⟫ + ⟪u' 1 x, u x⟫)) 0
  refine ((i0.sub i1).add ((i2.add i3).mul (13 / 20))).cg (fun x => ?_) (by simp)
  --> x : Space  ⊢ (long)
  simp only [cip, cns, Dm, Complex.add_re, Complex.add_im, Complex.mul_re, Complex.mul_im, Complex.I_re, Complex.I_im,
    Complex.ofReal_re, Complex.ofReal_im, Av0, Av1, if_true]; ring
theorem ipDm (k : Fin 3) (x : Space) : ⟪u' k x, u x⟫ = ⟪Dm u u' k x, u x⟫ := by simp only [cip]; simp [Dm]; /-> ⊢ (u' k x).re * (u x).re + (u' k x).im * (u x).im = ((u' k x).re + -(Av k x * (u x).im)) * (u x).re + ((u' k x).im + Av k x * (u x).re) * (u x).im -/ ring
theorem Sob.dv' (h : Sob u u') (k : Fin 3) {w w' : Space → ℝ} (d : HD (ev k) w w') (m : Mod' w) (m' : Mod' w') :
    HI volume (fun x => w' x * ‖u x‖ ^ 2 + w x * (2 * ⟪Dm u u' k x, u x⟫)) 0 :=
  (h.dv k d m m').cg (fun x => by rw [← ipDm, real_inner_self_eq_norm_sq, real_inner_comm, two_mul]) rfl
theorem nrm3 (x : Space) : ‖x‖ ^ 2 = ∑ k, x k ^ 2 := by simp [EuclideanSpace.norm_sq_eq]
theorem Sob.hardy (h : Sob u u') (R : Space) (g : ℝ) (hg : 0 ≤ g) {W : Space → ℝ} (m : Mod' W)
    (b : ∀ x, 0 < ‖x - R‖ → W x ≤ g / ‖x - R‖ ^ 2) : ∫ x, W x * ‖u x‖ ^ 2 ≤ 8 * g * ∫ x, kd u u' x := by
  obtain ⟨ae, -, I, h1, h2⟩ := _root_.hardy ev (fun k => EuclideanSpace.proj k) (fun k => R k) (by simp [ev]) h.t h.t' h.tD h.d ipDm
    (fun x => ‖x - R‖) (by simp [EuclideanSpace.norm_eq])
  --> ae : ∀ᵐ (x : Space), 0 < ‖x - R‖;  I : ℝ;  h1 : HI volume (fun x => 1 / ‖x - R‖ ^ 2 * ‖u x‖ ^ 2) I
  --> h2 : I ≤ 8 * ∫ (x : Space), ∑ k, ‖Dm u u' k x‖ ^ 2 / 2
  have := integral_mono_ae (h.t.sq.mul m).hi.1 (h1.mul g).1 (ae.mono fun x hx =>
    (mul_le_mul_of_nonneg_right (b x hx) (sq_nonneg _)).trans_eq (by dsimp only; /-> x : Space;  hx : 0 < ‖x - R‖  ⊢ g / ‖x - R‖ ^ 2 * ‖u x‖ ^ 2 = g * (1 / ‖x - R‖ ^ 2 * ‖u x‖ ^ 2) -/ ring))
  --> this : ∫ (x : Space), W x * ‖u x‖ ^ 2 ≤ ∫ (x : Space), g * (1 / ‖x - R‖ ^ 2 * ‖u x‖ ^ 2)
  rw [(h1.mul g).2] at this
  --> this : ∫ (x : Space), W x * ‖u x‖ ^ 2 ≤ g * I
  have h3 : I ≤ 8 * ∫ x, kd u u' x := h2
  nlinarith

def g1 (a z x : ℝ) : ℝ := Real.exp (-a * (x - z) ^ 2)
theorem g1_pos (a z x : ℝ) : 0 < g1 a z x := Real.exp_pos _
theorem g1_le {a : ℝ} (h : 0 ≤ a) (z x : ℝ) : g1 a z x ≤ 1 := Real.exp_le_one_iff.2 (by nlinarith [sq_nonneg (x - z)])
@[fun_prop] theorem g1_c (a z : ℝ) : Continuous (g1 a z) := by unfold g1; fun_prop
theorem g1_d (a z x : ℝ) : HasDerivAt (g1 a z) (-2 * a * (x - z) * g1 a z x) x := by
  refine ((((hasDerivAt_id x).sub_const z).fun_pow 2).const_mul (-a)).exp.congr_deriv ?_
  simp [g1]; ring
theorem g1_hi {a : ℝ} (h : 0 < a) (z : ℝ) : HI volume (g1 a z) √(Real.pi / a) :=
  ⟨(integrable_exp_neg_mul_sq h).comp_sub_right z, (integral_sub_right_eq_self (fun x => Real.exp (-a * x ^ 2)) z).trans (integral_gaussian a)⟩
theorem Mod'.g1 {E : Type} [NormedAddCommGroup E] {a : ℝ} (h : 0 ≤ a) (z : ℝ) {f : E → ℝ} (c : Continuous f) : Mod' fun x => g1 a z (f x) :=
  .bdd (by fun_prop) 1 fun x => by rw [Real.norm_of_nonneg (g1_pos ..).le]; /-> ⊢ _root_.g1 a z (f x) ≤ 1 -/ exact g1_le h ..
def g3 (a z : Fin 3 → ℝ) (x : Space) : ℝ := ∏ k, g1 (a k) (z k) (x k)
theorem g3_pos (a z : Fin 3 → ℝ) (x : Space) : 0 < g3 a z x := prod_pos fun _ _ => g1_pos ..
theorem Mod'.g3 {a : Fin 3 → ℝ} (h : ∀ k, 0 ≤ a k) (z : Fin 3 → ℝ) : Mod' fun x => g3 a z x := by
  simp only [_root_.g3, Fin.prod_univ_three]; /-> ⊢ Mod' fun x => _root_.g1 (a 0) (z 0) (x.ofLp 0) * _root_.g1 (a 1) (z 1) (x.ofLp 1) * _root_.g1 (a 2) (z 2) (x.ofLp 2) -/ md <;> exact .g1 (h _) _ (by fun_prop)
theorem HD.g3 (a z : Fin 3 → ℝ) (k : Fin 3) : HD (ev k) (g3 a z) fun x => -2 * a k * (x k - z k) * g3 a z x := by
  have := fun j => (HD.co k j).comp (g' := fun x => -2 * a j * (x - z j) * g1 (a j) (z j) x) fun x => g1_d (a j) (z j) _
  --> this : ∀ (j : Fin 3), HD (ev k) (fun x => g1 (a j) (z j) (x.ofLp j)) fun x => (if j = k then 1 else 0) • (-2 * a j * (x.ofLp j - z j) * g1 (a j) (z j) (x.ofLp j))
  refine (((this 0).mul (this 1)).mul (this 2)).cg (fun x => Fin.prod_univ_three _) fun x => ?_
  --> x : Space
  --> ⊢ … = ((if 0 = k then 1 else 0) • (-2 * a 0 * (x.ofLp 0 - z 0) * g1 (a 0) (z 0) (x.ofLp 0)) * g1 (a 1) (z 1) (x.ofLp 1) + g1 (a 0) (z 0) (x.ofLp 0) * (if 1 = k then 1 else 0) • (-2 * a 1 * (x.ofLp 1 - z 1) * g1 (a 1) (z 1) (x.ofLp 1))) * g1 (a 2) (z 2) (x.ofLp 2) + g1 (a 0) (z 0) (x.ofLp 0) * g1 (a 1) (z 1) (x.ofLp 1) * (if 2 = k then 1 else 0) • (-2 * a 2 * (x.ofLp 2 - z 2) * g1 (a 2) (z 2) (x.ofLp 2))
  fin_cases k <;> simp [_root_.g3, Fin.prod_univ_three] <;> ring
theorem HI.sp {K : Type} [RCLike K] {f : Fin 3 → ℝ → K} {a : Fin 3 → K} (h : ∀ i, HI volume (f i) (a i)) :
    HI volume (fun x : Space => ∏ i, f i (x i)) (∏ i, a i) :=
  (HI.pi h).emb _ (EuclideanSpace.volume_preserving_symm_measurableEquiv_toLp (Fin 3))

theorem Sob.landau (h : Sob u u') (a z : Fin 3 → ℝ) (c q : ℝ) (ha : ∀ k, 0 ≤ a k) (h01 : a 0 ≤ a 1) (hc : 0 ≤ c) :
    ∃ I, 0 ≤ I ∧ HI volume (fun x => (1 - c * g3 a z x) ^ 2 * kd u u' x - (13 / 20 * (1 - c * g3 a z x) ^ 2 +
      (a 0 + a 1) * c * g3 a z x * (1 - c * g3 a z x) - 2 * a 1 * c * ((q - 1) * g3 a z x + Real.exp (-q))) * ‖u x‖ ^ 2) I := by
  have m := Mod'.g3 ha z
  --> m : Mod' fun x => g3 a z x
  have d := fun k => (HD.const (ev k) 1).add ((HD.g3 a z k).cmul (-c))
  --> d : ∀ (k : Fin 3), HD (ev k) (fun x => 1 + -c * g3 a z x) fun x => 0 + -c * (-2 * a k * (x.ofLp k - z k) * g3 a z x)
  have d' := fun k => (d k).mul ((((HD.co k k).add (.const _ (-z k))).mul (HD.g3 a z k)).cmul (2 * a k * c))
  --> d' : ∀ (k : Fin 3), HD (ev k) (fun x => (1 + -c * g3 a z x) * (2 * a k * c * ((x.ofLp k + -z k) * g3 a z x))) fun x => (0 + -c * (-2 * a k * (x.ofLp k - z k) * g3 a z x)) * (2 * a k * c * ((x.ofLp k + -z k) * g3 a z x)) + (1 + -c * g3 a z x) * (2 * a k * c * (((if k = k then 1 else 0) + 0) * g3 a z x + (x.ofLp k + -z k) * (-2 * a k * (x.ofLp k - z k) * g3 a z x)))
  have i0 := h.curl ((d 0).mul (d 0)) ((d 1).mul (d 1)) (by md) (by md) (by md)
  have i1 := fun k => h.dv' k (d' k) (by md) (by md)
  --> i1 : ∀ (k : Fin 3), HI volume (fun x => ((0 + -c * (-2 * a k * (x.ofLp k - z k) * g3 a z x)) * (2 * a k * c * ((x.ofLp k + -z k) * g3 a z x)) + (1 + -c * g3 a z x) * (2 * a k * c * (((if k = k then 1 else 0) + 0) * g3 a z x + (x.ofLp k + -z k) * (-2 * a k * (x.ofLp k - z k) * g3 a z x)))) * ‖u x‖ ^ 2 + (1 + -c * g3 a z x) * (2 * a k * c * ((x.ofLp k + -z k) * g3 a z x)) * (2 * ⟪Dm u u' k x, u x⟫)) 0
  refine ⟨_, ?_, (Tame.sub (h.tk.mul (by md)) (h.t.sq.mul (by md))).hi⟩
  --> ⊢ 0 ≤ ∫ (x : Space), …
  refine le_trans (by simp) ((((i0.add (i1 0)).add (i1 1)).mul (-1 / 2)).le (Tame.sub (h.tk.mul (by md)) (h.t.sq.mul (by md))).hi fun x => ?_)
  --> x : Space  ⊢ (long)
  have gp := g3_pos a z x
  --> gp : 0 < g3 a z x  ⊢ (long)
  have k1 : (∑ k, a k * (x k - z k) ^ 2 - q + 1) * g3 a z x ≤ Real.exp (-q) :=
    (mul_le_mul_of_nonneg_right (Real.add_one_le_exp _) gp.le).trans_eq (by
      --> ⊢ Real.exp (∑ k, a k * (x.ofLp k - z k) ^ 2 - q) * g3 a z x = Real.exp (-q)
      simp only [g3, g1, ← Real.exp_sum, ← Real.exp_add, neg_mul, sum_neg_distrib]; congr 1; /-> ⊢ ∑ x_1, a x_1 * (x.ofLp x_1 - z x_1) ^ 2 - q + -∑ x_1, a x_1 * (x.ofLp x_1 - z x_1) ^ 2 = -q -/ ring)
  simp only [kd, Fin.sum_univ_three, if_true] at k1 ⊢
  --> k1 : (a 0 * (x.ofLp 0 - z 0) ^ 2 + a 1 * (x.ofLp 1 - z 1) ^ 2 + a 2 * (x.ofLp 2 - z 2) ^ 2 - q + 1) * g3 a z x ≤ Real.exp (-q)
  --> ⊢ (long)
  generalize g3 a z x = G at gp k1 ⊢
  --> G : ℝ;  gp : 0 < G;  k1 : … * G ≤ Real.exp (-q)  ⊢ (long)
  have a0 := ha 0; have a1 := ha 1; have a2 := ha 2; have a3 := sub_nonneg.2 h01
  --> a0 : 0 ≤ a 0;  a1 : 0 ≤ a 1;  a2 : 0 ≤ a 2;  a3 : 0 ≤ a 1 - a 0  ⊢ (long)
  have k2 := mul_le_mul_of_nonneg_left k1 (show 0 ≤ 2 * a 1 * c * ‖u x‖ ^ 2 by positivity)
  --> k2 : 2 * a 1 * c * ‖u x‖ ^ 2 * ((a 0 * (x.ofLp 0 - z 0) ^ 2 + a 1 * (x.ofLp 1 - z 1) ^ 2 + a 2 * (x.ofLp 2 - z 2) ^ 2 - q + 1) * G) ≤ 2 * a 1 * c * ‖u x‖ ^ 2 * Real.exp (-q)
  --> ⊢ (long)
  have k3 : 0 ≤ ‖((1 - c * G) • Dm u u' 0 x + (2 * a 0 * c * (x 0 - z 0) * G) • u x) - Complex.I * ((1 - c * G) • Dm u u' 1 x + (2 * a 1 * c * (x 1 - z 1) * G) • u x)‖ ^ 2 / 2 +
      (1 - c * G) ^ 2 * ‖Dm u u' 2 x‖ ^ 2 / 2 + 2 * c * G * ‖u x‖ ^ 2 * ((a 1 - a 0) * a 0 * (x 0 - z 0) ^ 2 + a 1 * a 2 * (x 2 - z 2) ^ 2 +
      c * G * ((a 0 * (x 0 - z 0)) ^ 2 + (a 1 * (x 1 - z 1)) ^ 2)) := by positivity
  simp only [cip, cns, Complex.add_re, Complex.add_im, Complex.sub_re, Complex.sub_im, Complex.I_mul_re, Complex.I_mul_im,
    Complex.smul_re, Complex.smul_im, smul_eq_mul] at k2 k3 ⊢
  --> k2 : 2 * a 1 * c * ((u x).re ^ 2 + (u x).im ^ 2) * … ≤ 2 * a 1 * c * ((u x).re ^ 2 + (u x).im ^ 2) * Real.exp (-q)
  --> ⊢ (long)
  linarith

section
variable {α β : Type} [MeasurableSpace α] [MeasurableSpace β]
def Bd (f : α → ℝ) : Prop := Measurable f ∧ ∃ C, ∀ x, ‖f x‖ ≤ C
theorem Bd.hi {f : α → ℝ} (h : Bd f) (μ : Measure α) [IsProbabilityMeasure μ] : HI μ f (∫ x, f x ∂μ) :=
  h.2.elim fun C b => (Integrable.of_bound h.1.aestronglyMeasurable C (ae_of_all _ b)).hi
theorem Bd.comp {f : α → ℝ} (h : Bd f) {g : β → α} (m : Measurable g) : Bd fun x => f (g x) := ⟨h.1.comp m, h.2.imp fun _ b _ => b _⟩
theorem Bd.mul {f g : α → ℝ} (h : Bd f) (k : Bd g) : Bd fun x => f x * g x :=
  ⟨h.1.mul k.1, h.2.elim fun _ b => k.2.elim fun _ c => ⟨_, fun x => norm_mul_le_of_le (b x) (c x)⟩⟩
theorem Bd.int {f : α × β → ℝ} (h : Bd f) (ν : Measure β) [IsProbabilityMeasure ν] : Bd fun x => ∫ y, f (x, y) ∂ν := …  -- left out, as it's much like another proof
def PP (μ : Measure α) (f G : α → ℝ) : Prop := ∫ x, f x * f x ∂μ ≤ (∫ x, f x ∂μ) * (∫ x, f x ∂μ) + ∫ x, G x ∂μ
theorem PP.prod {μ : Measure α} {ν : Measure β} [IsProbabilityMeasure μ] [IsProbabilityMeasure ν] {f G H : α × β → ℝ}
    (bf : Bd f) (bG : Bd G) (bH : Bd H) (h1 : ∀ y, PP μ (fun x => f (x, y)) fun x => G (x, y))
    (h2 : ∀ x, PP ν (fun y => f (x, y)) fun y => H (x, y)) : PP (μ.prod ν) f fun x => G x + H x := by
  have bp := bf.int ν
  --> bp : Bd fun x => ∫ (y : β), f (x, y) ∂ν
  have bq : Bd fun y => ∫ x, f (x, y) ∂μ := (bf.comp measurable_swap).int μ
  have ff := (bf.mul bf).hi (μ.prod ν); have i := bf.hi (μ.prod ν)
  --> ff : HI (μ.prod ν) (fun x => f x * f x) (∫ (x : α × β), f x * f x ∂μ.prod ν)
  --> i : HI (μ.prod ν) f (∫ (x : α × β), f x ∂μ.prod ν)
  have k1 := ff.fr.le (((bq.mul bq).hi ν).add (bG.hi (μ.prod ν)).fr) h1
  --> k1 : ∫ (x : α × β), f x * f x ∂μ.prod ν ≤ ∫ (x : β), (∫ (x_1 : α), f (x_1, x) ∂μ) * ∫ (x_1 : α), f (x_1, x) ∂μ ∂ν + ∫ (x : α × β), G x ∂μ.prod ν
  have k2 := ff.fl.le (((bp.mul bp).hi μ).add (bH.hi (μ.prod ν)).fl) h2
  --> k2 : ∫ (x : α × β), f x * f x ∂μ.prod ν ≤ ∫ (x : α), (∫ (y : β), f (x, y) ∂ν) * ∫ (y : β), f (x, y) ∂ν ∂μ + ∫ (x : α × β), H x ∂μ.prod ν
  have P := bp.comp (measurable_fst (β := β)); have Q := bq.comp (measurable_snd (α := α))
  --> P : Bd fun x => ∫ (y : β), f (x.1, y) ∂ν;  Q : Bd fun x => ∫ (x_1 : α), f (x_1, x.2) ∂μ
  unfold PP; rw [((bG.hi (μ.prod ν)).add (bH.hi _)).2]
  --> ⊢ ∫ (x : α × β), f x * f x ∂μ.prod ν ≤ (∫ (x : α × β), f x ∂μ.prod ν) * ∫ (x : α × β), f x ∂μ.prod ν + (∫ (x : α × β), G x ∂μ.prod ν + ∫ (x : α × β), H x ∂μ.prod ν)
  generalize ∫ x, f x ∂μ.prod ν = m at i
  --> m : ℝ;  i : HI (μ.prod ν) f m
  --> ⊢ ∫ (x : α × β), f x * f x ∂μ.prod ν ≤ m * m + (∫ (x : α × β), G x ∂μ.prod ν + ∫ (x : α × β), H x ∂μ.prod ν)
  have k3 := ((((ff.add ((P.mul P).hi _)).add ((Q.mul Q).hi _)).add (integrable_const (m * m)).hi).add
    ((((((P.mul Q).hi _).sub ((P.mul bf).hi _)).sub ((Q.mul bf).hi _)).add (((i.sub (P.hi _)).sub (Q.hi _)).mul m)).mul 2)).nn fun x => by
      --> x : α × β
      --> ⊢ 0 ≤ f x * f x + (∫ (y : β), f (x.1, y) ∂ν) * ∫ (y : β), f (x.1, y) ∂ν + (∫ (x_1 : α), f (x_1, x.2) ∂μ) * ∫ (x_1 : α), f (x_1, x.2) ∂μ + m * m + 2 * ((∫ (y : β), f (x.1, y) ∂ν) * ∫ (x_1 : α), f (x_1, x.2) ∂μ - (∫ (y : β), f (x.1, y) ∂ν) * f x - (∫ (x_1 : α), f (x_1, x.2) ∂μ) * f x + m * (f x - ∫ (y : β), f (x.1, y) ∂ν - ∫ (x_1 : α), f (x_1, x.2) ∂μ))
      nlinarith [sq_nonneg (f x - ∫ y, f (x.1, y) ∂ν - ∫ y, f (y, x.2) ∂μ + m)]
  rw [← ((P.mul bf).hi (μ.prod ν)).fl.2, ← ((Q.mul bf).hi (μ.prod ν)).fr.2, ← ((P.mul Q).hi (μ.prod ν)).fl.2, ← ((P.mul P).hi (μ.prod ν)).fl.2,
    ← ((Q.mul Q).hi (μ.prod ν)).fr.2, ← (P.hi (μ.prod ν)).fl.2, ← (Q.hi (μ.prod ν)).fr.2] at k3
  simp only [integral_const, probReal_univ, one_smul, integral_const_mul, integral_mul_const, i.fl.2, i.fr.2] at k3
  --> k3 : 0 ≤ ∫ (x : α × β), f x * f x ∂μ.prod ν + ∫ (x : α), (∫ (y : β), f (x, y) ∂ν) * ∫ (y : β), f (x, y) ∂ν ∂μ + ∫ (x : β), (∫ (x_1 : α), f (x_1, x) ∂μ) * ∫ (x_1 : α), f (x_1, x) ∂μ ∂ν + m * m + 2 * (m * m - ∫ (x : α), (∫ (y : β), f (x, y) ∂ν) * ∫ (y : β), f (x, y) ∂ν ∂μ - ∫ (x : β), (∫ (x_1 : α), f (x_1, x) ∂μ) * ∫ (x_1 : α), f (x_1, x) ∂μ ∂ν + m * (m - m - m))
  linarith
end
def gm (a z : ℝ) : Measure ℝ := volume.withDensity fun x => ENNReal.ofReal (g1 a z x / √(Real.pi / a))
theorem gm_int (a z : ℝ) (f : ℝ → ℝ) : ∫ x, f x ∂gm a z = (∫ x, g1 a z x * f x) / √(Real.pi / a) := by
  rw [gm, integral_withDensity_eq_integral_toReal_smul (by fun_prop) (by simp), ← integral_div]
  congr 1; ext x; have := g1_pos a z x; rw [ENNReal.toReal_ofReal (by positivity), smul_eq_mul]; ring
theorem gm_p {a : ℝ} (h : 0 < a) (z : ℝ) : IsProbabilityMeasure (gm a z) := by
  have := gm_int a z fun _ => 1
  simp only [mul_one, (g1_hi h z).2, integral_const, smul_eq_mul] at this
  exact isProbabilityMeasure_iff_real.2 (this.trans (div_self (by positivity)))
theorem pp1 {a : ℝ} (h : 0 < a) (z : ℝ) {f f' : ℝ → ℝ} (b : Bd f) (b' : Bd f') (d : ∀ x, HasDerivAt f (f' x) x) :
    PP (gm a z) f fun x => (2 * a)⁻¹ * (f' x * f' x) := by
  have := gm_p h z
  --> this : IsProbabilityMeasure (gm a z)
  have bc : ∀ c : ℝ, Bd fun _ : ℝ => c := fun c => ⟨measurable_const, _, fun _ => le_rfl⟩
  --> bc : ∀ (c : ℝ), Bd fun x => c
  have bu : Bd fun x => f x - f z := ⟨b.1.sub_const _, b.2.elim fun _ h => ⟨_, fun x => norm_sub_le_of_le (h x) (h z)⟩⟩
  have cs : Continuous (dslope f z) := continuousOn_univ.1 ((continuousOn_dslope Filter.univ_mem).2
    ⟨fun x _ => (d x).continuousAt.continuousWithinAt, (d z).differentiableAt⟩)
  have es : ∀ x, f x - f z = (x - z) * dslope f z x := fun x => (sub_smul_dslope f z x).symm
  have bs : Bd (dslope f z) := ⟨cs.measurable, b'.2.imp fun C hC x => by
    --> C : ℝ;  hC : ∀ (x : ℝ), ‖f' x‖ ≤ C;  x : ℝ  ⊢ ‖dslope f z x‖ ≤ C
    by_cases e : x = z
    --> e : x = z
    · rw [e, dslope_same, (d z).deriv]; /-> ⊢ ‖f' z‖ ≤ C -/ exact hC z
    --> e : ¬x = z
    have := convex_univ.norm_image_sub_le_of_norm_hasDerivWithin_le (x := z) (y := x) (fun x _ => (d x).hasDerivWithinAt) (fun x _ => hC x) trivial trivial
    --> this : ‖f x - f z‖ ≤ C * ‖x - z‖
    rw [es, norm_mul, mul_comm] at this
    --> this : ‖dslope f z x‖ * ‖x - z‖ ≤ C * ‖x - z‖
    exact le_of_mul_le_mul_right this (norm_sub_pos_iff.2 e)⟩
  have gi : ∀ {f : ℝ → ℝ}, Bd f → HI volume (fun x => g1 a z x * f x) (∫ x, g1 a z x * f x) := fun b =>
    b.2.elim fun _ hC => ((g1_hi h z).1.mul_bdd b.1.aestronglyMeasurable (ae_of_all _ hC)).hi
  have i1 := (((gi (bs.mul b')).mul 2).sub (gi (bs.mul bs))).sub ((gi (bu.mul bu)).mul (2 * a))
  --> i1 : HI volume (fun x => 2 * (g1 a z x * (dslope f z x * f' x)) - g1 a z x * (dslope f z x * dslope f z x) - 2 * a * (g1 a z x * ((f x - f z) * (f x - f z)))) (((2 * ∫ (x : ℝ), g1 a z x * (dslope f z x * f' x)) - ∫ (x : ℝ), g1 a z x * (dslope f z x * dslope f z x)) - 2 * a * ∫ (x : ℝ), g1 a z x * ((f x - f z) * (f x - f z)))
  have k1 := integral_eq_zero_of_hasDerivAt_of_integrable (fun x => ?_) i1.1 (gi (bu.mul bs)).1
  --> k1 : ∫ (x : ℝ), 2 * (g1 a z x * (dslope f z x * f' x)) - g1 a z x * (dslope f z x * dslope f z x) - 2 * a * (g1 a z x * ((f x - f z) * (f x - f z))) = 0
  · rw [i1.2] at k1
    --> k1 : ((2 * ∫ (x : ℝ), g1 a z x * (dslope f z x * f' x)) - ∫ (x : ℝ), …) - 2 * a * ∫ (x : ℝ), g1 a z x * ((f x - f z) * (f x - f z)) = 0
    have k2 := (((gi (bs.mul b')).mul 2).sub (gi (bs.mul bs))).le (gi (b'.mul b')) fun x => by
      --> x : ℝ
      --> ⊢ 2 * (g1 a z x * (dslope f z x * f' x)) - g1 a z x * (dslope f z x * dslope f z x) ≤ g1 a z x * (f' x * f' x)
      nlinarith [mul_nonneg (g1_pos a z x).le (sq_nonneg (f' x - dslope f z x))]
    --> k2 : (2 * ∫ (x : ℝ), g1 a z x * (dslope f z x * f' x)) - ∫ (x : ℝ), g1 a z x * (dslope f z x * dslope f z x) ≤ ∫ (x : ℝ), g1 a z x * (f' x * f' x)
    have k3 : ∫ x, (f x - f z) * (f x - f z) ∂gm a z ≤ (2 * a)⁻¹ * ∫ x, f' x * f' x ∂gm a z := by
      rw [gm_int, gm_int, ← mul_div_assoc]; gcongr; rw [le_inv_mul_iff₀ (by positivity)]; /-> ⊢ 2 * a * ∫ (x : ℝ), g1 a z x * ((f x - f z) * (f x - f z)) ≤ ∫ (x : ℝ), g1 a z x * (f' x * f' x) -/ linarith
    have k4 := ((bu.mul bu).hi (gm a z)).uq ((((b.mul b).hi _).sub ((b.hi _).mul (2 * f z))).add ((bc (f z ^ 2)).hi _)) fun x => by ring
    --> k4 : ∫ (x : ℝ), (f x - f z) * (f x - f z) ∂gm a z = ∫ (x : ℝ), f x * f x ∂gm a z - 2 * f z * ∫ (x : ℝ), f x ∂gm a z + ∫ (x : ℝ), f z ^ 2 ∂gm a z
    simp only [integral_const, probReal_univ, one_smul] at k4
    --> k4 : … = … + f z ^ 2
    rw [PP, integral_const_mul]; /-> ⊢ ∫ (x : ℝ), f x * f x ∂gm a z ≤ (∫ (x : ℝ), f x ∂gm a z) * ∫ (x : ℝ), f x ∂gm a z + (2 * a)⁻¹ * ∫ (a : ℝ), f' a * f' a ∂gm a z -/ nlinarith [sq_nonneg (f z - ∫ x, f x ∂gm a z)]
  --> x : ℝ
  --> ⊢ HasDerivAt (fun x => g1 a z x * ((f x - f z) * dslope f z x)) (2 * (g1 a z x * (dslope f z x * f' x)) - g1 a z x * (dslope f z x * dslope f z x) - 2 * a * (g1 a z x * ((f x - f z) * (f x - f z)))) x
  by_cases e : x = z
  --> e : x = z
  · subst e
    --> this : IsProbabilityMeasure (gm a x);  bu : Bd fun x_1 => f x_1 - f x;  cs : Continuous (dslope f x)
    --> es : ∀ (x_1 : ℝ), f x_1 - f x = (x_1 - x) * dslope f x x_1;  bs : Bd (dslope f x)
    --> gi : ∀ {f : ℝ → ℝ}, Bd f → HI volume (fun x_1 => g1 a x x_1 * f x_1) (∫ (x_1 : ℝ), g1 a x x_1 * f x_1)
    --> i1 : HI volume (fun x_1 => 2 * (g1 a x x_1 * (dslope f x x_1 * f' x_1)) - g1 a x x_1 * (dslope f x x_1 * dslope f x x_1) - 2 * a * (g1 a x x_1 * ((f x_1 - f x) * (f x_1 - f x)))) (((2 * ∫ (x_1 : ℝ), g1 a x x_1 * (dslope f x x_1 * f' x_1)) - ∫ (x_1 : ℝ), g1 a x x_1 * (dslope f x x_1 * dslope f x x_1)) - 2 * a * ∫ (x_1 : ℝ), g1 a x x_1 * ((f x_1 - f x) * (f x_1 - f x)))
    --> ⊢ HasDerivAt (fun x_1 => g1 a x x_1 * ((f x_1 - f x) * dslope f x x_1)) (2 * (g1 a x x * (dslope f x x * f' x)) - g1 a x x * (dslope f x x * dslope f x x) - 2 * a * (g1 a x x * ((f x - f x) * (f x - f x)))) x
    rw [hasDerivAt_iff_tendsto_slope]
    --> ⊢ Filter.Tendsto (slope … x) (nhdsWithin x {x}ᶜ) (nhds …)
    have := ((show Continuous fun y => g1 a x y * dslope f x y ^ 2 by fun_prop).tendsto x).mono_left (nhdsWithin_le_nhds (s := {x}ᶜ))
    --> this : Filter.Tendsto (fun y => g1 a x y * dslope f x y ^ 2) (nhdsWithin x {x}ᶜ) (nhds (g1 a x x * dslope f x x ^ 2))
    convert this.congr' (eventually_nhdsWithin_of_forall fun y hy => ?_) using 2
    --> ⊢ … - … = g1 a x x * dslope f x x ^ 2
    · simp [(d x).deriv]; /-> ⊢ 2 * (g1 a x x * (f' x * f' x)) - g1 a x x * (f' x * f' x) = g1 a x x * f' x ^ 2 -/ ring
    --> y : ℝ;  hy : y ∈ {x}ᶜ
    --> ⊢ g1 a x y * dslope f x y ^ 2 = slope (fun x_1 => g1 a x x_1 * ((f x_1 - f x) * dslope f x x_1)) x y
    · have : y - x ≠ 0 := sub_ne_zero.2 hy
      simp only [slope_def_field, es y]; field_simp; /-> ⊢ g1 a x y * dslope f x y ^ 2 * (y - x) = g1 a x y * dslope f x y ^ 2 * (y - x) - g1 a x x * f x * (1 - 1) * dslope f x x -/ ring
  --> e : ¬x = z
  · have e' := sub_ne_zero.2 e
    --> e' : x - z ≠ 0
    have := (g1_d a z x).fun_mul ((((d x).sub_const (f z)).fun_mul ((d x).sub_const (f z))).fun_div ((hasDerivAt_id x).sub_const z) e')
    --> this : HasDerivAt (fun i => g1 a z i * ((f i - f z) * (f i - f z) / (id i - z))) (-2 * a * (x - z) * g1 a z x * ((f x - f z) * (f x - f z) / (id x - z)) + g1 a z x * (((f' x * (f x - f z) + (f x - f z) * f' x) * (id x - z) - (f x - f z) * (f x - f z) * 1) / (id x - z) ^ 2)) x
    refine (this.congr_deriv ?_).congr_of_eventuallyEq ((eventually_ne_nhds e).mono fun y hy => ?_)
    --> ⊢ -2 * a * (x - z) * g1 a z x * ((f x - f z) * (f x - f z) / (id x - z)) + g1 a z x * (((f' x * (f x - f z) + (f x - f z) * f' x) * (id x - z) - (f x - f z) * (f x - f z) * 1) / (id x - z) ^ 2) = … - …
    · simp only [es x, id]; field_simp; /-> ⊢ g1 a z x * dslope f z x * (-(2 * a * (x - z) ^ 2 * dslope f z x) + (f' x * (1 + 1) - dslope f z x)) = g1 a z x * dslope f z x * (2 * f' x - dslope f z x - 2 * a * (x - z) ^ 2 * dslope f z x) -/ ring
    --> y : ℝ;  hy : y ≠ z  ⊢ … y = (fun i => g1 a z i * ((f i - f z) * (f i - f z) / (id i - z))) y
    · have := sub_ne_zero.2 hy; simp only [es y, id]; /-> this : y - z ≠ 0  ⊢ g1 a z y * ((y - z) * dslope f z y * dslope f z y) = g1 a z y * ((y - z) * dslope f z y * ((y - z) * dslope f z y) / (y - z)) -/ field_simp
def e3 : ℝ × ℝ × ℝ ≃ᵐ Space := ((MeasurableEquiv.toLp 2 (Fin 3 → ℝ)).symm.trans ((MeasurableEquiv.piFinSuccAbove (fun _ => ℝ) 0).trans
  ((MeasurableEquiv.refl ℝ).prodCongr MeasurableEquiv.finTwoArrow))).symm
theorem e3_mp : MeasurePreserving e3 := MeasurePreserving.symm _ ((((MeasurePreserving.id volume).prod (volume_preserving_finTwoArrow ℝ)).comp
  (volume_preserving_piFinSuccAbove (fun _ : Fin 3 => ℝ) 0)).comp (EuclideanSpace.volume_preserving_symm_measurableEquiv_toLp (Fin 3)))
theorem e3_ap (p : ℝ × ℝ × ℝ) : e3 p = !₂[p.1, p.2.1, p.2.2] := e3.symm.injective (by rw [e3.symm_apply_apply]; /-> ⊢ p = e3.symm !₂[p.1, p.2.1, p.2.2] -/ rfl)
theorem Tame.bd {f : Space → ℝ} (h : Tame f) : Bd fun p => f (e3 p) :=
  Bd.comp ⟨h.1.measurable, by simpa using h.2 0⟩ e3.measurable
theorem pp3 {a : ℝ} (h : 0 < a) (z : Fin 3 → ℝ) {f : Space → ℝ} {f' : Fin 3 → Space → ℝ} (t : Tame f) (t' : ∀ k, Tame (f' k))
    (d : ∀ k, HD (ev k) f (f' k)) : ∃ I, HI volume (fun x => g3 (fun _ => a) z x * (a * f x ^ 2 - ∑ k, f' k x ^ 2 / 2)) I ∧
      I ≤ a / √(Real.pi / a) ^ 3 * (∫ x, g3 (fun _ => a) z x * f x) ^ 2 := by
  have := gm_p h
  --> this : ∀ (z : ℝ), IsProbabilityMeasure (gm a z)
  have m := Mod'.g3 (fun _ => h.le) z
  --> m : Mod' fun x => g3 (fun x => a) z x
  have tG := fun k => ((t' k).mul (t' k).mod).cmul (2 * a)⁻¹
  --> tG : ∀ (k : Fin 3), Tame fun x => (2 * a)⁻¹ * (f' k x * f' k x)
  have ln : ∀ k (g : ℝ → ℝ × ℝ × ℝ), Measurable g → (∀ t, e3 (g t) = e3 (g 0) + t • ev k) →
      PP (gm a (z k)) (fun x => f (e3 (g x))) fun x => (2 * a)⁻¹ * (f' k (e3 (g x)) * f' k (e3 (g x))) := fun k g m e =>
    pp1 h _ (t.bd.comp m) ((t' k).bd.comp m) fun x => by simpa only [← e] using (d k).line (e3 (g 0)) x
  have k1 := PP.prod (μ := gm a (z 0)) (ν := (gm a (z 1)).prod (gm a (z 2))) t.bd (tG 0).bd ((tG 1).add (tG 2)).bd
    (fun y => ln 0 (fun x => (x, y)) (by fun_prop) fun t => by ext i; /-> y : ℝ × ℝ;  t : ℝ;  i : Fin 3  ⊢ (e3 (t, y)).ofLp i = (e3 (0, y) + t • ev 0).ofLp i -/ fin_cases i <;> simp [e3_ap, ev])
    fun x => PP.prod (t.bd.comp (measurable_prodMk_left (x := x))) ((tG 1).bd.comp (measurable_prodMk_left (x := x))) ((tG 2).bd.comp (measurable_prodMk_left (x := x)))
      (fun y => ln 1 (fun t => (x, t, y)) (by fun_prop) fun t => by ext i; /-> x y t : ℝ;  i : Fin 3  ⊢ (e3 (x, t, y)).ofLp i = (e3 (x, 0, y) + t • ev 1).ofLp i -/ fin_cases i <;> simp [e3_ap, ev])
      (fun y => ln 2 (fun t => (x, y, t)) (by fun_prop) fun t => by ext i; /-> x y t : ℝ;  i : Fin 3  ⊢ (e3 (x, y, t)).ofLp i = (e3 (x, y, 0) + t • ev 2).ofLp i -/ fin_cases i <;> simp [e3_ap, ev])
  --> k1 : PP ((gm a (z 0)).prod ((gm a (z 1)).prod (gm a (z 2)))) (fun p => f (e3 p)) fun x => (2 * a)⁻¹ * (f' 0 (e3 x) * f' 0 (e3 x)) + ((2 * a)⁻¹ * (f' 1 (e3 x) * f' 1 (e3 x)) + (2 * a)⁻¹ * (f' 2 (e3 x) * f' 2 (e3 x)))
  have cv : ∀ {F : Space → ℝ}, Tame F → ∫ p, F (e3 p) ∂(gm a (z 0)).prod ((gm a (z 1)).prod (gm a (z 2))) =
      (∫ x, g3 (fun _ => a) z x * F x) / √(Real.pi / a) ^ 3 := by
    intro F _
    --> F : Space → ℝ;  a✝ : Tame F
    unfold gm
    --> ⊢ ∫ (p : ℝ × ℝ × ℝ), F (e3 p) ∂(volume.withDensity fun x => ENNReal.ofReal (g1 a (z 0) x / √(Real.pi / a))).prod ((volume.withDensity fun x => ENNReal.ofReal (g1 a (z 1) x / √(Real.pi / a))).prod (volume.withDensity fun x => ENNReal.ofReal (g1 a (z 2) x / √(Real.pi / a)))) = …
    rw [prod_withDensity (by fun_prop) (by fun_prop), prod_withDensity (by fun_prop) (by fun_prop),
      integral_withDensity_eq_integral_toReal_smul (by fun_prop) (ae_of_all _ fun _ => by finiteness), ← e3_mp.integral_comp', ← integral_div]
    --> ⊢ ∫ (x : ℝ × ℝ × ℝ), (ENNReal.ofReal (g1 a (z 0) x.1 / √(Real.pi / a)) * (ENNReal.ofReal (g1 a (z 1) x.2.1 / √(Real.pi / a)) * ENNReal.ofReal (g1 a (z 2) x.2.2 / √(Real.pi / a)))).toReal • F (e3 x) ∂volume.prod (volume.prod volume) = ∫ (a_1 : ℝ × ℝ × ℝ), g3 (fun x => a) z (e3 a_1) * F (e3 a_1) / √(Real.pi / a) ^ 3 ∂volume
    congr 1; ext p
    --> p : ℝ × ℝ × ℝ
    --> ⊢ (ENNReal.ofReal (g1 a (z 0) p.1 / √(Real.pi / a)) * (ENNReal.ofReal (g1 a (z 1) p.2.1 / √(Real.pi / a)) * ENNReal.ofReal (g1 a (z 2) p.2.2 / √(Real.pi / a)))).toReal • F (e3 p) = g3 (fun x => a) z (e3 p) * F (e3 p) / √(Real.pi / a) ^ 3
    simp [fun z x => ENNReal.toReal_ofReal (div_nonneg (g1_pos a z x).le (Real.sqrt_nonneg (Real.pi / a))), g3, Fin.prod_univ_three, e3_ap, -Real.sqrt_div', -Real.sqrt_div]; /-> ⊢ g1 a (z 0) p.1 / √(Real.pi / a) * (g1 a (z 1) p.2.1 / √(Real.pi / a) * (g1 a (z 2) p.2.2 / √(Real.pi / a))) * F !₂[p.1, p.2.1, p.2.2] = g1 a (z 0) p.1 * g1 a (z 1) p.2.1 * g1 a (z 2) p.2.2 * F !₂[p.1, p.2.1, p.2.2] / √(Real.pi / a) ^ 3 -/ ring
  --> cv : ∀ {F : Space → ℝ}, Tame F → ∫ (p : ℝ × ℝ × ℝ), F (e3 p) ∂(gm a (z 0)).prod ((gm a (z 1)).prod (gm a (z 2))) = (∫ (x : Space), g3 (fun x => a) z x * F x) / √(Real.pi / a) ^ 3
  unfold PP at k1
  --> k1 : ∫ (x : ℝ × ℝ × ℝ), (fun p => f (e3 p)) x * (fun p => f (e3 p)) x ∂(gm a (z 0)).prod ((gm a (z 1)).prod (gm a (z 2))) ≤ (∫ (x : ℝ × ℝ × ℝ), (fun p => f (e3 p)) x ∂(gm a (z 0)).prod ((gm a (z 1)).prod (gm a (z 2)))) * ∫ (x : ℝ × ℝ × ℝ), (fun p => f (e3 p)) x ∂(gm a (z 0)).prod ((gm a (z 1)).prod (gm a (z 2))) + ∫ (x : ℝ × ℝ × ℝ), (fun x => …) x ∂(gm a (z 0)).prod ((gm a (z 1)).prod (gm a (z 2)))
  have t3 := (tG 0).add ((tG 1).add (tG 2))
  --> t3 : Tame fun x => (2 * a)⁻¹ * (f' 0 x * f' 0 x) + ((2 * a)⁻¹ * (f' 1 x * f' 1 x) + (2 * a)⁻¹ * (f' 2 x * f' 2 x))
  rw [cv t, cv (t.mul t.mod), cv t3] at k1
  --> k1 : (∫ (x : Space), g3 (fun x => a) z x * (f x * f x)) / √(Real.pi / a) ^ 3 ≤ (∫ (x : Space), g3 (fun x => a) z x * f x) / √(Real.pi / a) ^ 3 * ((∫ (x : Space), g3 (fun x => a) z x * f x) / √(Real.pi / a) ^ 3) + (∫ (x : Space), g3 (fun x => a) z x * ((2 * a)⁻¹ * (f' 0 x * f' 0 x) + ((2 * a)⁻¹ * (f' 1 x * f' 1 x) + (2 * a)⁻¹ * (f' 2 x * f' 2 x)))) / √(Real.pi / a) ^ 3
  refine ⟨_, ((((t.mul t.mod).mul m).hi.sub (t3.mul m).hi).mul a).cg (fun x => by simp only [Fin.sum_univ_three]; field_simp; ring) rfl, ?_⟩
  --> ⊢ a * ((∫ (x : Space), g3 (fun x => a) z x * (f x * f x)) - ∫ (x : Space), g3 (fun x => a) z x * ((2 * a)⁻¹ * (f' 0 x * f' 0 x) + ((2 * a)⁻¹ * (f' 1 x * f' 1 x) + (2 * a)⁻¹ * (f' 2 x * f' 2 x)))) ≤ …
  have sp : 0 < √(Real.pi / a) ^ 3 := by positivity
  generalize √(Real.pi / a) ^ 3 = s at sp k1 ⊢
  --> s : ℝ;  sp : 0 < s;  k1 : … / s ≤ … / s * (… / s) + … / s
  --> ⊢ a * ((∫ (x : Space), g3 (fun x => a) z x * (f x * f x)) - ∫ (x : Space), g3 (fun x => a) z x * ((2 * a)⁻¹ * (f' 0 x * f' 0 x) + ((2 * a)⁻¹ * (f' 1 x * f' 1 x) + (2 * a)⁻¹ * (f' 2 x * f' 2 x)))) ≤ a / s * (∫ (x : Space), g3 (fun x => a) z x * f x) ^ 2
  have k2 := mul_le_mul_of_nonneg_left (sub_le_iff_le_add.2 k1) (mul_pos h sp).le
  --> k2 : a * s * ((∫ (x : Space), g3 (fun x => a) z x * (f x * f x)) / s - (∫ (x : Space), g3 (fun x => a) z x * ((2 * a)⁻¹ * (f' 0 x * f' 0 x) + ((2 * a)⁻¹ * (f' 1 x * f' 1 x) + (2 * a)⁻¹ * (f' 2 x * f' 2 x)))) / s) ≤ a * s * ((∫ (x : Space), g3 (fun x => a) z x * f x) / s * ((∫ (x : Space), g3 (fun x => a) z x * f x) / s))
  revert k2
  --> ⊢ a * s * (… / s - (∫ (x : Space), …) / s) ≤ a * s * (… / s * ((∫ (x : Space), g3 (fun x => a) z x * f x) / s)) → a * ((∫ (x : Space), g3 (fun x => a) z x * (f x * f x)) - ∫ (x : Space), g3 (fun x => a) z x * ((2 * a)⁻¹ * (f' 0 x * f' 0 x) + ((2 * a)⁻¹ * (f' 1 x * f' 1 x) + (2 * a)⁻¹ * (f' 2 x * f' 2 x)))) ≤ a / s * (∫ (x : Space), g3 (fun x => a) z x * f x) ^ 2
  generalize (∫ x, g3 (fun _ => a) z x * f x) = A; generalize (∫ x, g3 (fun _ => a) z x * (f x * f x)) = B
  --> A B : ℝ  ⊢ a * s * (B / s - …) ≤ a * s * (A / s * (A / s)) → a * (B - …) ≤ a / s * A ^ 2
  generalize (∫ x : Space, (_ : ℝ)) = C
  --> C : ℝ  ⊢ a * s * (B / s - C / s) ≤ a * s * (A / s * (A / s)) → a * (B - C) ≤ a / s * A ^ 2
  intro k2; /-> k2 : a * s * (B / s - C / s) ≤ a * s * (A / s * (A / s)) -/ refine le_trans (le_of_eq ?_) (k2.trans_eq ?_) <;> field_simp
def ph (z : Fin 3 → ℝ) (x : Space) : ℂ := Complex.exp (Complex.I * (13 / 20 * (z 1 * x 0 - z 0 * x 1) : ℝ))
theorem Sob.frame (h : Sob u u') {a : ℝ} (ha : 13 / 20 ≤ a) (z : Fin 3 → ℝ) :
    ∃ I, HI volume (fun x => g3 (fun _ => a) z x * ((a - 13 / 20) * ‖u x‖ ^ 2 - kd u u' x)) I ∧
      I ≤ (a - 13 / 20) / √(Real.pi / a) ^ 3 * ((∫ x, ⟪g3 (fun _ => a) z x * ph z x, u x⟫) ^ 2 +
        (∫ x, ⟪Complex.I * (g3 (fun _ => a) z x * ph z x), u x⟫) ^ 2) := by
  have a0 : 0 < a := by linarith
  have m := Mod'.g3 (fun _ => a0.le) z
  --> m : Mod' fun x => g3 (fun x => a) z x
  have n1 : ∀ x, ‖ph z x‖ = 1 := fun x => Complex.norm_exp_I_mul_ofReal _
  have mp : Mod' fun x => conj (ph z x) := .bdd (by unfold ph; fun_prop) 1 (by simp [n1])
  let K : Fin 3 → ℝ := ![13 / 20 * z 1, -(13 / 20) * z 0, 0]
  have dp : ∀ k, HD (ev k) (ph z) fun x => Complex.I * K k * ph z x := fun k =>
    (((((HD.co k 0).cmul (z 1)).add ((HD.co k 1).cmul (-z 0))).cmul (13 / 20)).comp (g := fun t : ℝ => Complex.exp (Complex.I * t))
      (g' := fun t : ℝ => Complex.exp (Complex.I * t) * (Complex.I * (1:ℝ))) fun x => ((hasDerivAt_id _).ofReal_comp.const_mul _).cexp).cg
      (fun x => by simp [ph, sub_eq_add_neg]) fun x => by fin_cases k <;> simp [ph, sub_eq_add_neg, K] <;> ring
  have tp : ∀ (c : ℂ) {v : Space → ℂ}, Tame v → Tame fun x => ⟪c * ph z x, v x⟫ := fun c v t =>
    (t.cmul c).dom (Continuous.inner (by unfold ph; fun_prop) t.1) fun x => (norm_inner_le_norm _ _).trans (by simp [n1])
  have key := fun c : ℂ => pp3 a0 z (tp c h.t) (fun k => tp c ((h.t' k).sub (h.t.cmul (Complex.I * K k))))
    fun k => (((dp k).cmul c).ip (h.d k)).cg (fun _ => rfl) fun x => by simp only [cip]; simp; ring
  --> key : ∀ (c : ℂ), ∃ I, HI volume (fun x => g3 (fun x => a) z x * (a * ⟪c * ph z x, u x⟫ ^ 2 - ∑ k, ⟪c * ph z x, u' k x - Complex.I * ↑(K k) * u x⟫ ^ 2 / 2)) I ∧ I ≤ a / √(Real.pi / a) ^ 3 * (∫ (x : Space), g3 (fun x => a) z x * ⟪c * ph z x, u x⟫) ^ 2
  obtain ⟨I1, i1, l1⟩ := key 1; obtain ⟨I2, i2, l2⟩ := key Complex.I
  --> I1 : ℝ
  --> i1 : HI volume (fun x => g3 (fun x => a) z x * (a * ⟪1 * ph z x, u x⟫ ^ 2 - ∑ k, ⟪1 * ph z x, u' k x - Complex.I * ↑(K k) * u x⟫ ^ 2 / 2)) I1
  --> l1 : I1 ≤ a / √(Real.pi / a) ^ 3 * (∫ (x : Space), g3 (fun x => a) z x * ⟪1 * ph z x, u x⟫) ^ 2
  --> I2 : ℝ
  --> i2 : HI volume (fun x => g3 (fun x => a) z x * (a * ⟪Complex.I * ph z x, u x⟫ ^ 2 - ∑ k, ⟪Complex.I * ph z x, u' k x - Complex.I * ↑(K k) * u x⟫ ^ 2 / 2)) I2
  --> l2 : I2 ≤ a / √(Real.pi / a) ^ 3 * (∫ (x : Space), g3 (fun x => a) z x * ⟪Complex.I * ph z x, u x⟫) ^ 2
  have i0 := h.curl (HD.g3 (fun _ => a) z 0) (HD.g3 _ z 1) m (by md) (by md)
  --> i0 : HI volume (fun x => -2 * a * (x.ofLp 0 - z 0) * g3 (fun x => a) z x * ⟪Complex.I * u x, Dm u u' 1 x⟫ - -2 * a * (x.ofLp 1 - z 1) * g3 (fun x => a) z x * ⟪Complex.I * u x, Dm u u' 0 x⟫ + g3 (fun x => a) z x * (2 * ⟪Complex.I * Dm u u' 0 x, Dm u u' 1 x⟫ + 13 / 10 * ‖u x‖ ^ 2)) 0
  have i3 := fun k => h.dv' k (((HD.co k k).add (.const _ (-z k))).mul (HD.g3 (fun _ => a) z k)) (by md) (by md)
  --> i3 : ∀ (k : Fin 3), HI volume (fun x => (((if k = k then 1 else 0) + 0) * g3 (fun x => a) z x + (x.ofLp k + -z k) * (-2 * a * (x.ofLp k - z k) * g3 (fun x => a) z x)) * ‖u x‖ ^ 2 + (x.ofLp k + -z k) * g3 (fun x => a) z x * (2 * ⟪Dm u u' k x, u x⟫)) 0
  obtain ⟨b, hb⟩ : ∃ b, 13 / 20 = a * b := ⟨13 / 20 / a, by field_simp⟩
  have b0 : 0 ≤ b := by nlinarith
  have b1 : 0 ≤ 1 - b := by nlinarith
  have ii := (((h.t.sq.cmul (a - 13 / 20)).sub h.tk).mul m).hi
  --> ii : HI volume (fun x => g3 (fun x => a) z x * ((a - 13 / 20) * ‖u x‖ ^ 2 - kd u u' x)) (∫ (x : Space), g3 (fun x => a) z x * ((a - 13 / 20) * ‖u x‖ ^ 2 - kd u u' x))
  refine ⟨_, ii, (ii.le (((i1.add i2).mul (1 - b)).add ((i0.sub (((i3 0).add (i3 1)).mul (13 / 20))).mul (b / 2))) fun x => ?_).trans ?_⟩
  --> x : Space  ⊢ (long)
  · have e : ∀ w : ℂ, ⟪1 * ph z x, w⟫ ^ 2 = ‖w‖ ^ 2 - ⟪Complex.I * ph z x, w⟫ ^ 2 := fun w => by
      --> w : ℂ  ⊢ ⟪1 * ph z x, w⟫ ^ 2 = ‖w‖ ^ 2 - ⟪Complex.I * ph z x, w⟫ ^ 2
      have := cns (ph z x); rw [n1] at this
      --> this : 1 ^ 2 = (ph z x).re ^ 2 + (ph z x).im ^ 2
      simp only [cip, cns w, one_mul, Complex.I_mul_re, Complex.I_mul_im]; /-> ⊢ ((ph z x).re * w.re + (ph z x).im * w.im) ^ 2 = w.re ^ 2 + w.im ^ 2 - (-(ph z x).im * w.re + (ph z x).re * w.im) ^ 2 -/ linear_combination -(w.re ^ 2 + w.im ^ 2) * this
    have gp := g3_pos (fun _ => a) z x
    --> gp : 0 < g3 (fun x => a) z x  ⊢ (long)
    have k3 : 0 ≤ g3 (fun _ => a) z x * (b * ‖(u' 0 x - Complex.I * K 0 * u x) - Complex.I * (u' 1 x - Complex.I * K 1 * u x)‖ ^ 2 + b * ‖u' 2 x‖ ^ 2 +
      (13 / 20) ^ 2 * ((x 0 - z 0) ^ 2 + (x 1 - z 1) ^ 2) * ‖u x‖ ^ 2) := by positivity
    --> k3 : 0 ≤ g3 (fun x => a) z x * (b * ‖u' 0 x - Complex.I * ↑(K 0) * u x - Complex.I * (u' 1 x - Complex.I * ↑(K 1) * u x)‖ ^ 2 + b * ‖u' 2 x‖ ^ 2 + (13 / 20) ^ 2 * ((x.ofLp 0 - z 0) ^ 2 + (x.ofLp 1 - z 1) ^ 2) * ‖u x‖ ^ 2)
    --> ⊢ (long)
    simp only [e]
    simp only [kd, Fin.sum_univ_three, if_true, cip, cns, Dm, Complex.add_re, Complex.add_im, Complex.sub_re, Complex.sub_im, Complex.mul_re, Complex.mul_im, Complex.I_re, Complex.I_im,
      Complex.ofReal_re, Complex.ofReal_im, Av0, Av1, Av2, K, Matrix.cons_val, show (13 / 10 : ℝ) = 2 * (a * b) by linarith, hb] at k3 ⊢
    linarith
  --> ⊢ (1 - b) * (I1 + I2) + b / 2 * (0 - 13 / 20 * (0 + 0)) ≤ …
  · refine le_trans (le_of_eq (by ring)) ((mul_le_mul_of_nonneg_left (add_le_add l1 l2) b1).trans_eq ?_)
    --> ⊢ (1 - b) * (a / √(Real.pi / a) ^ 3 * (∫ (x : Space), g3 (fun x => a) z x * ⟪1 * ph z x, u x⟫) ^ 2 + a / √(Real.pi / a) ^ 3 * (∫ (x : Space), g3 (fun x => a) z x * ⟪Complex.I * ph z x, u x⟫) ^ 2) = …
    have e : ∀ (c : ℂ) x, g3 (fun _ => a) z x * ⟪c * ph z x, u x⟫ = ⟪c * (g3 (fun _ => a) z x * ph z x), u x⟫ := fun c x => by
      --> c : ℂ;  x : Space
      --> ⊢ g3 (fun x => a) z x * ⟪c * ph z x, u x⟫ = ⟪c * (↑(g3 (fun x => a) z x) * ph z x), u x⟫
      rw [← real_inner_smul_left, mul_left_comm]; /-> ⊢ ⟪g3 (fun x => a) z x • (c * ph z x), u x⟫ = ⟪↑(g3 (fun x => a) z x) * (c * ph z x), u x⟫ -/ rfl
    --> e : ∀ (c : ℂ) (x : Space), g3 (fun x => a) z x * ⟪c * ph z x, u x⟫ = ⟪c * (↑(g3 (fun x => a) z x) * ph z x), u x⟫
    simp only [e]; simp only [one_mul, hb]; /-> ⊢ (1 - b) * (a / √(Real.pi / a) ^ 3 * … + a / √(Real.pi / a) ^ 3 * …) = (a - a * b) / √(Real.pi / a) ^ 3 * ((∫ (x : Space), ⟪↑(g3 (fun x => a) z x) * ph z x, u x⟫) ^ 2 + (∫ (x : Space), ⟪Complex.I * (↑(g3 (fun x => a) z x) * ph z x), u x⟫) ^ 2) -/ ring
end AnS
open Finset MeasureTheory
open scoped RealInnerProductSpace ComplexConjugate

noncomputable section ManyS
variable {N : ℕ} {ψ : (Fin N → Space) → ℂ}
def Dn (ψ : (Fin N → Space) → ℂ) (i : Fin N) (k : Fin 3) (x : Fin N → Space) : ℂ :=
  fderiv ℝ ψ x (Pi.single i (ev k)) + Complex.I * Av k (x i) * ψ x
def kn (ψ : (Fin N → Space) → ℂ) (i : Fin N) (x : Fin N → Space) : ℝ := ∑ k, ‖Dn ψ i k x‖ ^ 2 / 2
def Kin (ψ : (Fin N → Space) → ℂ) : ℝ := ∑ i, ∫ x, kn ψ i x
def Ex (ψ : (Fin N → Space) → ℂ) (W : (Fin N → Space) → ℝ) : ℝ := ∫ x, W x * ‖ψ x‖ ^ 2
def Pau (up : ℕ) (ψ : (Fin N → Space) → ℂ) : Prop :=
  ∀ i j : Fin N, i ≠ j → (i.val < up ↔ j.val < up) → ∀ x, ψ (x ∘ Equiv.swap i j) = -ψ x
structure Test (ψ : (Fin N → Space) → ℂ) : Prop where
  s : ContDiff ℝ (⊤ : ℕ∞) ψ
  c : HasCompactSupport ψ
theorem Test.t (h : Test ψ) : Tame ψ := .cpt h.s.continuous h.c
theorem Test.t' (h : Test ψ) (v) : Tame fun x => fderiv ℝ ψ x v :=
  .cpt ((h.s.continuous_fderiv (by simp)).clm_apply continuous_const) (h.c.fderiv_apply ℝ v)
@[fun_prop] theorem Av_c (k : Fin 3) : Continuous (Av k) := (Mod'.av k).1
theorem Test.tD (h : Test ψ) (i k) : Tame (Dn ψ i k) :=
  (h.t' _).add (.cpt (by have := h.t.1; fun_prop) h.c.mul_left)
theorem Test.hk (h : Test ψ) (i) : HI volume (kn ψ i) (∫ x, kn ψ i x) :=
  Tame.hi (.sum _ fun k _ => ((h.tD i k).sq.cmul 2⁻¹).cg fun _ => by ring)
theorem Test.ex (h : Test ψ) {W : (Fin N → Space) → ℝ} (c : Continuous W) : HI volume (fun x => W x * ‖ψ x‖ ^ 2) (Ex ψ W) :=
  Tame.hi (.cpt (by have := h.t.1; fun_prop) (h.c.mono fun x hx h0 => hx (by simp [h0])))
theorem Kin_nn : 0 ≤ Kin ψ := by unfold Kin kn; /-> ⊢ 0 ≤ ∑ i, ∫ (x : Fin N → Space), ∑ k, ‖Dn ψ i k x‖ ^ 2 / 2 -/ positivity
theorem Test.coul (h : Test ψ) (i : Fin N) (l : (Fin N → Space) →L[ℝ] Space) (R : Space) (hl : ∀ v, l (Pi.single i v) = v)
    {W : (Fin N → Space) → ℝ} (c : Continuous W) (s g : ℝ) (hg : 0 ≤ g)
    (b : ∀ x, 0 < ‖l x - R‖ → 0 ≤ s * (1 / ‖l x - R‖ - W x) + g / ‖l x - R‖ ^ 2) :
    ∃ I, HI volume (fun x => (1 / ‖l x - R‖ - W x) * ‖ψ x‖ ^ 2) I ∧ 0 ≤ s * I + 8 * g * ∫ x, kn ψ i x := by
  obtain ⟨ae, int, I, h1, h2⟩ := hardy (fun k => (Pi.single i (ev k) : Fin N → Space)) (fun k => (EuclideanSpace.proj k).comp l) (fun k => R k) (by simp [hl, ev])
    h.t (fun k => h.t' _) (h.tD i) (fun k => .fd (h.s.differentiable (by simp)) _) (fun k x => by simp only [cip]; simp [Dn]; /-> k : Fin 3;  x : Fin N → Space  ⊢ ((fderiv ℝ ψ x) (Pi.single i (ev k))).re * (ψ x).re + ((fderiv ℝ ψ x) (Pi.single i (ev k))).im * (ψ x).im = (((fderiv ℝ ψ x) (Pi.single i (ev k))).re + -(Av k (x i) * (ψ x).im)) * (ψ x).re + (((fderiv ℝ ψ x) (Pi.single i (ev k))).im + Av k (x i) * (ψ x).re) * (ψ x).im -/ ring)
    (fun x => ‖l x - R‖) (by simp [EuclideanSpace.norm_eq])
  --> ae : ∀ᵐ (x : Fin N → Space), 0 < ‖l x - R‖
  --> int : Integrable (fun x => 1 / ‖l x - R‖ * ‖ψ x‖ ^ 2) volume;  I : ℝ
  --> h1 : HI volume (fun x => 1 / ‖l x - R‖ ^ 2 * ‖ψ x‖ ^ 2) I
  --> h2 : I ≤ 8 * ∫ (x : Fin N → Space), ∑ k, ‖Dn ψ i k x‖ ^ 2 / 2
  have i1 := (int.hi.sub (h.ex c)).cg (fun x => sub_mul _ _ _) rfl
  --> i1 : HI volume (fun x => (1 / ‖l x - R‖ - W x) * ‖ψ x‖ ^ 2) ((∫ (x : Fin N → Space), 1 / ‖l x - R‖ * ‖ψ x‖ ^ 2) - Ex ψ W)
  refine ⟨_, i1, ?_⟩
  --> ⊢ 0 ≤ s * ((∫ (x : Fin N → Space), 1 / ‖l x - R‖ * ‖ψ x‖ ^ 2) - Ex ψ W) + …
  have h3 : I ≤ 8 * ∫ x, kn ψ i x := h2
  have := ((i1.mul s).add (h1.mul g)).2.symm.ge.trans' (integral_nonneg_of_ae (ae.mono fun x hx =>
    (mul_nonneg (b x hx) (sq_nonneg ‖ψ x‖)).trans_eq (by ring)))
  --> this : 0 ≤ s * ((∫ (x : Fin N → Space), 1 / ‖l x - R‖ * ‖ψ x‖ ^ 2) - Ex ψ W) + g * I
  nlinarith
def En (ψ : (Fin N → Space) → ℂ) : ℝ := ∫ x, (∑ i, kn ψ i x + (coulomb nuclei x + nuclearRepulsion nuclei) * ‖ψ x‖ ^ 2)
def ax (z : ℝ) : Space := !₂[z, 0, 0]
def Pot (V : Space → ℝ) (w : Space × Space → ℝ) (x : Fin N → Space) : ℝ :=
  ∑ i, V (x i) + 1 / 2 * ∑ i, ∑ j, if i = j then 0 else w (x i, x j)
@[fun_prop] theorem cite {α : Type} [TopologicalSpace α] (p : Prop) [Decidable p] {f g : α → ℝ} (a : Continuous f) (b : Continuous g) :
    Continuous fun x => if p then f x else g x := by split_ifs <;> assumption
section
variable {Ω : Type} [MeasureSpace Ω] [SigmaFinite (volume : Measure Ω)] {K : Type} [RCLike K]
theorem HI.perm {f : (Fin N → Ω) → K} {a : K} (h : HI volume f a) (σ : Equiv.Perm (Fin N)) : HI volume (fun x : Fin N → Ω => f (x ∘ σ)) a :=
  h.emb _ (volume_measurePreserving_piCongrLeft (fun _ => Ω) σ).symm
theorem HI.prod {α β : Type} [MeasureSpace α] [MeasureSpace β] [SFinite (volume : Measure α)] [SFinite (volume : Measure β)] {f : α → K} {g : β → K} {a b : K}
    (h : HI volume f a) (k : HI volume g b) : HI volume (fun p : α × β => f p.1 * g p.2) (a * b) :=
  ⟨h.1.mul_prod k.1, by rw [← h.2, ← k.2]; /-> ⊢ ∫ (x : α × β), f x.1 * g x.2 = (∫ (x : α), f x) * ∫ (x : β), g x -/ exact integral_prod_mul f g⟩
theorem perm2 {a b i j : Fin N} (h : a ≠ b) (k : i ≠ j) : ∃ σ : Equiv.Perm (Fin N), σ a = i ∧ σ b = j :=
  ⟨Equiv.swap a i * Equiv.swap b (Equiv.swap a i j), by
    --> ⊢ (Equiv.swap a i * Equiv.swap b ((Equiv.swap a i) j)) a = i
    rw [Equiv.Perm.mul_apply, Equiv.swap_apply_of_ne_of_ne h (by simp [Equiv.swap_apply_def]; grind)]; simp, by simp⟩
theorem HI.pi2 {n : ℕ} {f : Fin (n + 2) → Ω → K} {a : Fin (n + 2) → K} (h : ∀ i, HI volume (f i) (a i)) {i j : Fin (n + 2)} (ij : i ≠ j)
    {w : Ω × Ω → K} {J : K} (k : HI volume (fun p : Ω × Ω => w p * (f i p.1 * f j p.2)) J) :
    HI volume (fun x : Fin (n + 2) → Ω => w (x i, x j) * ∏ k, f k (x k)) (J * ∏ k, if k = i ∨ k = j then 1 else a k) := by
  obtain ⟨σ, rfl, rfl⟩ := perm2 (zero_ne_one' (Fin (n + 2))) ij
  --> σ : Equiv.Perm (Fin (n + 2));  ij : σ 0 ≠ σ 1
  --> k : HI volume (fun p => w p * (f (σ 0) p.1 * f (σ 1) p.2)) J
  --> ⊢ HI volume (fun x => w (x (σ 0), x (σ 1)) * ∏ k, f k (x k)) (J * ∏ k, if k = σ 0 ∨ k = σ 1 then 1 else a k)
  have h1 := (k.prod (HI.pi fun k : Fin n => h (σ k.succ.succ))).emb _ volume_preserving_prodAssoc.symm
  --> h1 : HI volume (fun x => w (MeasurableEquiv.prodAssoc.symm x).1 * (f (σ 0) (MeasurableEquiv.prodAssoc.symm x).1.1 * f (σ 1) (MeasurableEquiv.prodAssoc.symm x).1.2) * ∏ i, f (σ i.succ.succ) ((MeasurableEquiv.prodAssoc.symm x).2 i)) (J * ∏ i, a (σ i.succ.succ))
  have h2 := h1.emb ((MeasurableEquiv.refl Ω).prodCongr (MeasurableEquiv.piFinSuccAbove (fun _ => Ω) 0))
    ((MeasurePreserving.id volume).prod (volume_preserving_piFinSuccAbove (fun _ : Fin (n + 1) => Ω) 0))
  refine ((h2.emb _ (volume_preserving_piFinSuccAbove (fun _ : Fin (n + 2) => Ω) 0)).perm σ).cg (fun x => ?_) ?_
  --> x : Fin (n + 1 + 1) → Ω  ⊢ (long)
  · rw [← Equiv.prod_comp σ, Fin.prod_univ_succ, Fin.prod_univ_succ]; simp only [mul_assoc]; rfl
  --> ⊢ (J * ∏ k, if k = σ 0 ∨ k = σ 1 then 1 else a k) = J * ∏ i, a (σ i.succ.succ)
  · rw [← Equiv.prod_comp σ]; /-> ⊢ (J * ∏ i, if σ i = σ 0 ∨ σ i = σ 1 then 1 else a (σ i)) = J * ∏ i, a (σ i.succ.succ) -/ simp [Fin.prod_univ_succ, Fin.succ_succ_ne_one]
end

theorem HI.nsq {α : Type} [MeasureSpace α] {f : α → ℂ} {w : α → ℝ} {a : ℝ} (h : HI volume (fun x => w x * (conj (f x) * f x)) (a : ℂ)) :
    HI volume (fun x => w x * ‖f x‖ ^ 2) a := h.re.cg (fun x => by rw [Complex.re_ofReal_mul, ← cip', real_inner_self_eq_norm_sq]) rfl

end ManyS
open Finset MeasureTheory
open scoped RealInnerProductSpace ComplexConjugate

noncomputable section ManyS
variable {N : ℕ} {ψ : (Fin N → Space) → ℂ}
theorem Test.cmp (h : Test ψ) (n1 : ∫ x, ‖ψ x‖ ^ 2 = 1) (s gn ge : ℝ) (hn : 0 ≤ gn) (he : 0 ≤ ge) {V0 V1 V2 : Space → ℝ} {w : Space × Space → ℝ}
    (c0 : Continuous V0) (c1 : Continuous V1) (c2 : Continuous V2) (cw : Continuous w) (sw : ∀ x y, w (x, y) = w (y, x))
    (b0 : ∀ x, 0 < ‖x - ax (-4.769)‖ → 0 ≤ -s * (1 / ‖x - ax (-4.769)‖ - V0 x) + gn / ‖x - ax (-4.769)‖ ^ 2)
    (b1 : ∀ x, 0 < ‖x - ax (-1.4)‖ → 0 ≤ -s * (1 / ‖x - ax (-1.4)‖ - V1 x) + gn / ‖x - ax (-1.4)‖ ^ 2)
    (b2 : ∀ x, 0 < ‖x - ax 1.63‖ → 0 ≤ -s * (1 / ‖x - ax 1.63‖ - V2 x) + gn / ‖x - ax 1.63‖ ^ 2)
    (bw : ∀ x y, 0 < ‖x - y‖ → 0 ≤ s * (1 / ‖x - y‖ - w (x, y)) + ge / ‖x - y‖ ^ 2) :
    0 ≤ s * (En ψ - (Kin ψ + Ex ψ (Pot (fun x => -(4 * V0 x + 5 * V1 x + 16 * V2 x)) w) + nuclearRepulsion nuclei)) + 8 * (25 * gn + N * ge) * Kin ψ := by
  have k := fun (R : Space) (V : Space → ℝ) (c : Continuous V) (b : ∀ x, 0 < ‖x - R‖ → 0 ≤ -s * (1 / ‖x - R‖ - V x) + gn / ‖x - R‖ ^ 2) i =>
    h.coul i (ContinuousLinearMap.proj i) R (by simp) (W := fun x => V (x i)) (by fun_prop) (-s) gn hn fun x => b (x i)
  --> k : ∀ (R : Space) (V : Space → ℝ), Continuous V → (∀ (x : Space), 0 < ‖x - R‖ → 0 ≤ -s * (1 / ‖x - R‖ - V x) + gn / ‖x - R‖ ^ 2) → ∀ (i : Fin N), ∃ I, HI volume (fun x => (1 / ‖(ContinuousLinearMap.proj i) x - R‖ - V (x i)) * ‖ψ x‖ ^ 2) I ∧ 0 ≤ -s * I + 8 * gn * ∫ (x : Fin N → Space), kn ψ i x
  choose I0 i0 l0 using k _ _ c0 b0
  --> I0 : Fin N → ℝ
  --> i0 : ∀ (i : Fin N), HI volume (fun x => (1 / ‖(ContinuousLinearMap.proj i) x - ax (-4.769)‖ - V0 (x i)) * ‖ψ x‖ ^ 2) (I0 i)
  --> l0 : ∀ (i : Fin N), 0 ≤ -s * I0 i + 8 * gn * ∫ (x : Fin N → Space), kn ψ i x
  choose I1 i1 l1 using k _ _ c1 b1
  --> I1 : Fin N → ℝ
  --> i1 : ∀ (i : Fin N), HI volume (fun x => (1 / ‖(ContinuousLinearMap.proj i) x - ax (-1.4)‖ - V1 (x i)) * ‖ψ x‖ ^ 2) (I1 i)
  --> l1 : ∀ (i : Fin N), 0 ≤ -s * I1 i + 8 * gn * ∫ (x : Fin N → Space), kn ψ i x
  choose I2 i2 l2 using k _ _ c2 b2
  --> I2 : Fin N → ℝ
  --> i2 : ∀ (i : Fin N), HI volume (fun x => (1 / ‖(ContinuousLinearMap.proj i) x - ax 1.63‖ - V2 (x i)) * ‖ψ x‖ ^ 2) (I2 i)
  --> l2 : ∀ (i : Fin N), 0 ≤ -s * I2 i + 8 * gn * ∫ (x : Fin N → Space), kn ψ i x
  choose! J j1 l3 using fun (i j : Fin N) (ij : j ∈ Iio i) => h.coul i (ContinuousLinearMap.proj (R := ℝ) (φ := fun _ : Fin N => Space) i - ContinuousLinearMap.proj j) 0
    (by simp [(mem_Iio.1 ij).ne]) (W := fun x => w (x i, x j)) (by fun_prop) s ge he fun x => by simpa using bw (x i) (x j)
  --> J : Fin N → Fin N → ℝ
  --> j1 : ∀ (i j : Fin N), j ∈ Iio i → HI volume (fun x => (1 / ‖(ContinuousLinearMap.proj i - ContinuousLinearMap.proj j) x - 0‖ - w (x i, x j)) * ‖ψ x‖ ^ 2) (J i j)
  --> l3 : ∀ (i j : Fin N), j ∈ Iio i → 0 ≤ s * J i j + 8 * ge * ∫ (x : Fin N → Space), kn ψ i x
  have e : En ψ = Kin ψ + Ex ψ (Pot (fun x => -(4 * V0 x + 5 * V1 x + 16 * V2 x)) w) + nuclearRepulsion nuclei * (∫ x, ‖ψ x‖ ^ 2) +
      ∑ i, (∑ j ∈ Iio i, J i j - (4 * I0 i + 5 * I1 i + 16 * I2 i)) := by
    refine (((((HI.sum univ fun i _ => h.hk i).add (h.ex (by unfold Pot; fun_prop))).add (h.t.sq.hi.mul _)).add (HI.sum univ fun i _ =>
      (HI.sum _ (j1 i)).sub ((((i0 i).mul 4).add ((i1 i).mul 5)).add ((i2 i).mul 16)))).cg (fun x => ?_) rfl).2
    --> x : Fin N → Space  ⊢ (long)
    have : ∑ i, ∑ j, (if i = j then 0 else w (x i, x j)) = 2 * ∑ i, ∑ j ∈ Iio i, w (x i, x j) := by
      simp only [← filter_gt_eq_Iio, sum_filter]; rw [two_mul]
      --> ⊢ … = (∑ x_1, ∑ a, if a < x_1 then w (x x_1, x a) else 0) + ∑ x_1, ∑ a, if a < x_1 then w (x x_1, x a) else 0
      nth_rw 3 [sum_comm]
      --> ⊢ … = … + ∑ y, ∑ x_1, if y < x_1 then w (x x_1, x y) else 0
      simp only [← sum_add_distrib]; congr! 2 with i _ j
      --> i : Fin N;  a✝¹ : i ∈ univ;  j : Fin N;  a✝ : j ∈ univ
      --> ⊢ (if i = j then 0 else w (x i, x j)) = (if j < i then w (x i, x j) else 0) + if i < j then w (x j, x i) else 0
      rw [sw (x j)]; /-> ⊢ (if i = j then 0 else w (x i, x j)) = (if j < i then w (x i, x j) else 0) + if i < j then w (x i, x j) else 0 -/ split_ifs <;> first | omega | simp
    simp only [Pot, this, coulomb, ← mul_assoc, ← sum_mul, ← add_mul, ← sub_mul]
    generalize nuclearRepulsion nuclei = q
    --> q : ℝ  ⊢ (long)
    simp [nuclei, ax, sum_add_distrib, div_eq_mul_inv, ← mul_sum]; ring
  rw [e, n1, mul_one, add_sub_cancel_left, Kin, mul_sum, mul_sum, ← sum_add_distrib]
  --> ⊢ 0 ≤ ∑ x, (s * (∑ j < x, J x j - (4 * I0 x + 5 * I1 x + 16 * I2 x)) + 8 * (25 * gn + ↑N * ge) * ∫ (x_1 : Fin N → Space), kn ψ x x_1)
  refine sum_nonneg fun i _ => ?_
  --> i : Fin N;  x✝ : i ∈ univ
  --> ⊢ 0 ≤ s * (∑ j < i, J i j - (4 * I0 i + 5 * I1 i + 16 * I2 i)) + 8 * (25 * gn + ↑N * ge) * ∫ (x : Fin N → Space), kn ψ i x
  have := sum_nonneg (l3 i)
  --> this : 0 ≤ ∑ i_1 < i, (s * J i i_1 + 8 * ge * ∫ (x : Fin N → Space), kn ψ i x)
  rw [sum_add_distrib, ← mul_sum, sum_const, Fin.card_Iio, nsmul_eq_mul] at this
  --> this : 0 ≤ s * ∑ i_1 < i, J i i_1 + ↑↑i * (8 * ge * ∫ (x : Fin N → Space), kn ψ i x)
  have k2 : (i.1 : ℝ) * (8 * ge * ∫ x, kn ψ i x) ≤ N * (8 * ge * ∫ x, kn ψ i x) :=
    mul_le_mul_of_nonneg_right (mod_cast i.2.le) (by unfold kn; /-> ⊢ 0 ≤ 8 * ge * ∫ (x : Fin N → Space), ∑ k, ‖Dn ψ i k x‖ ^ 2 / 2 -/ positivity)
  linarith [l0 i, l1 i, l2 i]
theorem enn : nuclearRepulsion nuclei = 20 / 3.369 + 64 / 6.399 + 80 / 3.03 := by
  have : ∀ a b : ℝ, ‖(!₂[a, 0, 0] : Space) - !₂[b, 0, 0]‖ = |a - b| := by
    simp [EuclideanSpace.norm_eq, Fin.sum_univ_three, Real.sqrt_sq_eq_abs]
  simp only [nuclearRepulsion, nuclei, List.map, this]; /-> ⊢ [4 * 5 / |-4.769 - -1.4|, 4 * 16 / |-4.769 - 1.63|].sum + ([5 * 16 / |-1.4 - 1.63|].sum + ([].sum + 0)) = 20 / 3.369 + 64 / 6.399 + 80 / 3.03 -/ norm_num
end ManyS
open Finset MeasureTheory
open scoped RealInnerProductSpace ComplexConjugate

noncomputable section ManyS
variable {N : ℕ} {ψ : (Fin N → Space) → ℂ}
theorem final (lo hi E : ℝ) (hlo : lo ≤ -100) (hE : E < hi)
    (L : ∀ up ≤ 24, ∀ ψ : (Fin 24 → Space) → ℂ, Test ψ → Pau up ψ → ∫ x, ‖ψ x‖ ^ 2 = 1 → lo ≤ En ψ + 1.3 * ((up : ℝ) - 12))
    (U : ∃ ψ : (Fin 24 → Space) → ℂ, Test ψ ∧ Pau 7 ψ ∧ ∫ x, ‖ψ x‖ ^ 2 = 1 ∧ En ψ - 6.5 ≤ E) : Claim lo ∧ ¬Claim hi := by
  have e : ∀ up, energyInField 1.3 24 up nuclei = sInf {E | ∃ ψ : (Fin 24 → Space) → ℂ, Test ψ ∧ Pau up ψ ∧ ∫ x, ‖ψ x‖ ^ 2 = 1 ∧ E = En ψ} + 1.3 * ((up : ℝ) - 12) := by
    intro up
    --> up : ℕ
    simp only [energyInField, Particles.magneticEnergy, molecule, mul_one]
    refine congrArg₂ (· + ·) (congrArg sInf (Set.ext fun E => exists_congr fun ψ => ?_)) (by norm_num)
    --> hE : E✝ < hi;  U : ∃ ψ, Test ψ ∧ Pau 7 ψ ∧ ∫ (x : Fin 24 → Space), ‖ψ x‖ ^ 2 = 1 ∧ En ψ - 6.5 ≤ E✝
    --> ψ : (Fin 24 → Space) → ℂ  ⊢ (long)
    exact ⟨fun ⟨a, b, c, d, e, f⟩ => ⟨⟨a, b⟩, fun i j h k x => Complex.ext (c i j h k x) (d i j h k x), e, f⟩,
      fun ⟨a, c, e, f⟩ => ⟨a.1, a.2, fun i j h k x => congrArg Complex.re (c i j h k x), fun i j h k x => congrArg Complex.im (c i j h k x), e, f⟩⟩
  constructor
  --> ⊢ Claim lo
  · refine le_ciInf fun up => ?_
    --> up : Fin 25  ⊢ lo ≤ energyInField 1.3 24 (↑up) nuclei
    rw [e, ← sub_le_iff_le_add]
    --> ⊢ lo - 1.3 * (↑↑up - 12) ≤ sInf {E | ∃ ψ, Test ψ ∧ Pau (↑up) ψ ∧ ∫ (x : Fin 24 → Space), ‖ψ x‖ ^ 2 = 1 ∧ E = En ψ}
    refine Real.le_sInf ?_ (by linarith [(Nat.cast_nonneg up.1 : (0:ℝ) ≤ _)])
    --> ⊢ ∀ x ∈ …, lo - 1.3 * (↑↑up - 12) ≤ x
    rintro _ ⟨ψ, a, b, c, rfl⟩; /-> ψ : (Fin 24 → Space) → ℂ;  a : Test ψ;  b : Pau (↑up) ψ;  c : ∫ (x : Fin 24 → Space), ‖ψ x‖ ^ 2 = 1  ⊢ lo - 1.3 * (↑↑up - 12) ≤ En ψ -/ linarith [L up (by omega) ψ a b c]
  --> ⊢ ¬Claim hi
  · obtain ⟨ψ, a, b, c, d⟩ := U
    --> ψ : (Fin 24 → Space) → ℂ;  a : Test ψ;  b : Pau 7 ψ;  c : ∫ (x : Fin 24 → Space), ‖ψ x‖ ^ 2 = 1
    --> d : En ψ - 6.5 ≤ E
    refine not_le.2 (lt_of_le_of_lt (ciInf_le_of_le (Set.finite_range _).bddBelow (⟨7, by norm_num⟩ : Fin 25) ?_) hE)
    --> ⊢ energyInField 1.3 24 (↑⟨7, ⋯⟩) nuclei ≤ E
    rw [e, ← le_sub_iff_add_le]
    --> ⊢ sInf {E | ∃ ψ, Test ψ ∧ Pau (↑⟨7, ⋯⟩) ψ ∧ ∫ (x : Fin 24 → Space), ‖ψ x‖ ^ 2 = 1 ∧ E = En ψ} ≤ E - 1.3 * (↑↑⟨7, ⋯⟩ - 12)
    refine csInf_le_of_le ⟨lo, ?_⟩ ⟨ψ, a, b, c, rfl⟩ (by push_cast; /-> ⊢ En ψ ≤ E - 1.3 * (7 - 12) -/ linarith)
    --> ⊢ lo ∈ lowerBounds {E | ∃ ψ, Test ψ ∧ Pau (↑⟨7, ⋯⟩) ψ ∧ ∫ (x : Fin 24 → Space), ‖ψ x‖ ^ 2 = 1 ∧ E = En ψ}
    rintro _ ⟨ψ, a, b, c, rfl⟩; have := L 7 (by omega) ψ a b c; push_cast at this; /-> a✝ : Test ψ✝;  b✝ : Pau 7 ψ✝;  c✝ : ∫ (x : Fin 24 → Space), ‖ψ✝ x‖ ^ 2 = 1;  d : En ψ✝ - 6.5 ≤ E;  b : Pau (↑⟨7, ⋯⟩) ψ;  this : lo ≤ En ψ + 1.3 * (7 - 12)  ⊢ lo ≤ En ψ -/ linarith

end ManyS
open Finset MeasureTheory
open scoped RealInnerProductSpace ComplexConjugate

noncomputable section ManyS
variable {N : ℕ} {ψ : (Fin N → Space) → ℂ}
theorem cutoff (up : ℕ) (s : ContDiff ℝ (⊤ : ℕ∞) ψ) (p : Pau up ψ) (i0 : Integrable fun x => ‖ψ x‖ ^ 2) (i1 : ∀ i k, Integrable fun x => ‖Dn ψ i k x‖ ^ 2)
    {W : (Fin N → Space) → ℝ} (c : Continuous W) (i2 : Integrable fun x => W x * ‖ψ x‖ ^ 2) (κ E : ℝ) (hκ : 0 ≤ κ)
    (h : κ * Kin ψ + Ex ψ W < E * ∫ x, ‖ψ x‖ ^ 2) : ∃ φ : (Fin N → Space) → ℂ, Test φ ∧ Pau up φ ∧ ∫ x, ‖φ x‖ ^ 2 = 1 ∧ κ * Kin φ + Ex φ W ≤ E := by
  obtain ⟨b, tb, b0, sb⟩ : ∃ b : (Fin N → Space) → ℂ, Test b ∧ b 0 = 1 ∧ ∀ (σ : Equiv.Perm (Fin N)) x, b (x ∘ σ) = b x := by
    let β : ContDiffBump (0 : Space) := default
    refine ⟨fun x => ∏ i, (β (x i) : ℂ), ⟨contDiff_prod fun i _ => Complex.ofRealCLM.contDiff.comp (β.contDiff.comp (contDiff_apply ℝ Space i)),
      .intro (isCompact_univ_pi fun _ => β.hasCompactSupport) fun x hx => ?_⟩, ?_, fun σ x => Equiv.prod_comp σ fun i => (β (x i) : ℂ)⟩
    --> x : Fin N → Space;  hx : x ∉ Set.univ.pi fun x => tsupport ↑β  ⊢ ∏ i, ↑(↑β (x i)) = 0
    · obtain ⟨i, hi⟩ := not_forall.1 (mt Set.mem_univ_pi.2 hx)
      --> i : Fin N;  hi : x i ∉ tsupport ↑β
      exact prod_eq_zero (mem_univ i) (by simp [image_eq_zero_of_notMem_tsupport hi])
    --> ⊢ (fun x => ∏ i, ↑(↑β (x i))) 0 = 1
    · simp [β.one_of_mem_closedBall (Metric.mem_closedBall_self β.rIn_pos.le)]
  let φ (t : ℝ) (x : Fin N → Space) := b (t • x) * ψ x
  have cb := tb.t.1; have cψ := s.continuous; have dψ := s.differentiable (by simp)
  --> cb : Continuous b;  cψ : Continuous ψ;  dψ : Differentiable ℝ ψ
  have sφ : ∀ t, ContDiff ℝ (⊤ : ℕ∞) (φ t) := fun t => (tb.s.comp (contDiff_const_smul t)).mul s
  obtain ⟨C, hC⟩ : ∃ C, ∀ x, ‖b x‖ ≤ C := by simpa using tb.t.2 0
  have c1 : ∀ W : (Fin N → Space) → ℝ, Continuous W → (Integrable fun x => W x * ‖ψ x‖ ^ 2) → Continuous fun t => Ex (φ t) W := fun W c i =>
    continuous_of_dominated (fun t => by fun_prop) (fun t => ae_of_all _ fun x => by
      --> c✝ : Continuous W✝;  i2 : Integrable (fun x => W✝ x * ‖ψ x‖ ^ 2) volume
      --> h : κ * Kin ψ + Ex ψ W✝ < E * ∫ (x : Fin N → Space), ‖ψ x‖ ^ 2
      --> i : Integrable (fun x => W x * ‖ψ x‖ ^ 2) volume;  t : ℝ;  x : Fin N → Space
      --> ⊢ ‖W x * ‖φ t x‖ ^ 2‖ ≤ C ^ 2 * ‖W x * ‖ψ x‖ ^ 2‖
      have := hC (t • x)
      --> this : ‖b (t • x)‖ ≤ C
      simp only [φ, norm_mul, norm_pow, norm_norm, mul_pow]; rw [mul_left_comm]; gcongr) (i.norm.const_mul (C ^ 2)) (ae_of_all _ fun x => by fun_prop)
  have c2 : ∀ i k, ContinuousAt (fun t => ∫ x, ‖Dn (φ t) i k x‖ ^ 2) 0 := by
    intro i k
    --> i : Fin N;  k : Fin 3
    have e : ∀ t x, Dn (φ t) i k x = b (t • x) * Dn ψ i k x + t * fderiv ℝ b (t • x) (Pi.single i (ev k)) * ψ x := fun t x => by
      --> t : ℝ;  x : Fin N → Space
      --> ⊢ Dn (φ t) i k x = b (t • x) * Dn ψ i k x + ↑t * (fderiv ℝ b (t • x)) (Pi.single i (ev k)) * ψ x
      have : HasFDerivAt (φ t) _ x := (((tb.s.differentiable (by simp)) (t • x)).hasFDerivAt.comp x ((hasFDerivAt_id (𝕜 := ℝ) x).const_smul t)).mul (dψ x).hasFDerivAt
      --> this : HasFDerivAt (φ t) ((b ∘ HSMul.hSMul t) x • fderiv ℝ ψ x + ψ x • fderiv ℝ b (t • x) ∘SL (t • ContinuousLinearMap.id ℝ (Fin N → Space))) x
      rw [Dn, this.fderiv]; simp [Dn, φ]; /-> ⊢ b (t • x) * (fderiv ℝ ψ x) (Pi.single i (ev k)) + ψ x * (↑t * …) + Complex.I * ↑(Av k (x i)) * (b (t • x) * ψ x) = b (t • x) * ((fderiv ℝ ψ x) (Pi.single i (ev k)) + Complex.I * ↑(Av k (x i)) * ψ x) + ↑t * (fderiv ℝ b (t • x)) (Pi.single i (ev k)) * ψ x -/ ring
    obtain ⟨D, hD⟩ : ∃ C, ∀ x, ‖fderiv ℝ b x (Pi.single i (ev k))‖ ≤ C := by simpa using (tb.t' _).2 0
    have cd := tb.s.continuous_fderiv (by simp)
    --> cd : Continuous (fderiv ℝ b)
    have cD : Continuous (Dn ψ i k) := by have := s.continuous_fderiv (by simp); unfold Dn; /-> this : Continuous (fderiv ℝ ψ)  ⊢ Continuous fun x => (fderiv ℝ ψ x) (Pi.single i (ev k)) + Complex.I * ↑(Av k (x i)) * ψ x -/ fun_prop
    simp only [e]
    --> ⊢ ContinuousAt (fun t => ∫ (x : Fin N → Space), ‖b (t • x) * Dn ψ i k x + ↑t * (fderiv ℝ b (t • x)) (Pi.single i (ev k)) * ψ x‖ ^ 2) 0
    refine continuousAt_of_dominated (.of_forall fun t => Continuous.aestronglyMeasurable (by fun_prop)) ?_ (((i1 i k).hi.mul (2 * C ^ 2)).add (i0.hi.mul (2 * D ^ 2))).1
      (ae_of_all _ fun x => Continuous.continuousAt (by fun_prop))
    --> ⊢ ∀ᶠ (x : ℝ) in nhds 0, ∀ᵐ (a : Fin N → Space), ‖‖b (x • a) * Dn ψ i k a + ↑x * (fderiv ℝ b (x • a)) (Pi.single i (ev k)) * ψ a‖ ^ 2‖ ≤ 2 * C ^ 2 * ‖Dn ψ i k a‖ ^ 2 + 2 * D ^ 2 * ‖ψ a‖ ^ 2
    filter_upwards [Metric.closedBall_mem_nhds (0:ℝ) one_pos] with t ht
    --> t : ℝ;  ht : t ∈ Metric.closedBall 0 1
    --> ⊢ ∀ᵐ (a : Fin N → Space), ‖‖b (t • a) * Dn ψ i k a + ↑t * (fderiv ℝ b (t • a)) (Pi.single i (ev k)) * ψ a‖ ^ 2‖ ≤ …
    refine ae_of_all _ fun x => ?_
    --> x : Fin N → Space
    --> ⊢ ‖‖b (t • x) * Dn ψ i k x + ↑t * (fderiv ℝ b (t • x)) (Pi.single i (ev k)) * ψ x‖ ^ 2‖ ≤ 2 * C ^ 2 * ‖Dn ψ i k x‖ ^ 2 + 2 * D ^ 2 * ‖ψ x‖ ^ 2
    rw [norm_pow, norm_norm]
    --> ⊢ ‖b (t • x) * Dn ψ i k x + ↑t * (fderiv ℝ b (t • x)) (Pi.single i (ev k)) * ψ x‖ ^ 2 ≤ 2 * C ^ 2 * ‖Dn ψ i k x‖ ^ 2 + 2 * D ^ 2 * ‖ψ x‖ ^ 2
    refine (pow_le_pow_left₀ (norm_nonneg _) (norm_add_le_of_le (norm_mul_le_of_le (hC _) le_rfl)
      (norm_mul_le_of_le (norm_mul_le_of_le (r₁ := 1) (by simpa using ht) (hD _)) le_rfl)) 2).trans ?_
    --> ⊢ (C * ‖Dn ψ i k x‖ + 1 * D * ‖ψ x‖) ^ 2 ≤ 2 * C ^ 2 * ‖Dn ψ i k x‖ ^ 2 + 2 * D ^ 2 * ‖ψ x‖ ^ 2
    nlinarith [sq_nonneg (C * ‖Dn ψ i k x‖ - D * ‖ψ x‖)]
  have ek : ∀ ψ : (Fin N → Space) → ℂ, (∀ i k, Integrable fun x => ‖Dn ψ i k x‖ ^ 2) → Kin ψ = ∑ i, ∑ k, (∫ x, ‖Dn ψ i k x‖ ^ 2) / 2 := fun ψ h =>
    sum_congr rfl fun i _ => by simp only [kn, ← integral_div]; exact integral_finsetSum _ fun k _ => (h i k).div_const 2
  have φ0 : φ 0 = ψ := by ext x; /-> x : Fin N → Space  ⊢ φ 0 x = ψ x -/ simp [φ, b0]
  have := (((tendsto_finsetSum univ fun i _ => tendsto_finsetSum univ fun k _ => (c2 i k).tendsto.div_const 2).const_mul κ).add ((c1 W c i2).tendsto 0)).eventually_lt
    (((c1 (fun _ => 1) continuous_const (by simpa using i0)).tendsto 0).const_mul E) (by rw [φ0, ← ek ψ i1]; /-> ⊢ κ * Kin ψ + Ex ψ W < E * Ex ψ fun x => 1 -/ simpa [Ex] using h)
  --> this : ∀ᶠ (x : ℝ) in nhds 0, κ * ∑ c, ∑ c_1, (∫ (x_1 : Fin N → Space), ‖Dn (φ x) c c_1 x_1‖ ^ 2) / 2 + Ex (φ x) W < E * Ex (φ x) fun x => 1
  obtain ⟨t, ht, t0⟩ := ((eventually_nhdsWithin_of_eventually_nhds (s := {0}ᶜ) this).and self_mem_nhdsWithin).exists
  --> t : ℝ
  --> ht : κ * ∑ c, ∑ c_1, (∫ (x : Fin N → Space), ‖Dn (φ t) c c_1 x‖ ^ 2) / 2 + Ex (φ t) W < E * Ex (φ t) fun x => 1
  --> t0 : t ∉ {0}
  have tφ : Test (φ t) := ⟨sφ t, (tb.c.comp_smul t0).mul_right⟩
  have pφ : Pau up (φ t) := fun i j a c x => by simp only [φ, p i j a c x, mul_neg]; rw [← sb (Equiv.swap i j) (t • x)]; /-> i j : Fin N;  a : i ≠ j;  c : ↑i < up ↔ ↑j < up;  x : Fin N → Space  ⊢ -(b (t • x ∘ ⇑(Equiv.swap i j)) * ψ x) = -(b ((t • x) ∘ ⇑(Equiv.swap i j)) * ψ x) -/ rfl
  rw [← ek _ fun i k => (tφ.tD i k).sq.hi.1, show Ex (φ t) (fun _ => 1) = ∫ x, ‖φ t x‖ ^ 2 by simp [Ex]] at ht
  --> ht : κ * Kin (φ t) + Ex (φ t) W < E * ∫ (x : Fin N → Space), ‖φ t x‖ ^ 2
  generalize φ t = f at ht tφ pφ
  --> f : (Fin N → Space) → ℂ;  ht : κ * Kin f + Ex f W < E * ∫ (x : Fin N → Space), ‖f x‖ ^ 2;  tφ : Test f
  --> pφ : Pau up f
  have np : 0 < ∫ x, ‖f x‖ ^ 2 := by
    refine lt_of_le_of_ne (by positivity) fun h0 => ?_
    --> h0 : 0 = ∫ (x : Fin N → Space), ‖f x‖ ^ 2  ⊢ False
    have : Ex f W = 0 := integral_eq_zero_of_ae (((integral_eq_zero_iff_of_nonneg (fun _ => sq_nonneg _) tφ.t.sq.hi.1).1 h0.symm).mono fun x hx => mul_eq_zero_of_right _ hx)
    rw [← h0, this] at ht; /-> ht : κ * Kin f + 0 < E * 0 -/ linarith [mul_nonneg hκ (Kin_nn (ψ := f))]
  obtain ⟨a, ha⟩ : ∃ a : ℂ, ‖a‖ ^ 2 * ∫ x, ‖f x‖ ^ 2 = 1 := ⟨(√(∫ x, ‖f x‖ ^ 2)⁻¹ : ℝ), by simp [np.le, np.ne']⟩
  have ea : ∀ i k x, Dn (fun x => a * f x) i k x = a * Dn f i k x := fun i k x => by
    --> i : Fin N;  k : Fin 3;  x : Fin N → Space  ⊢ Dn (fun x => a * f x) i k x = a * Dn f i k x
    simp [Dn, fderiv_const_mul (tφ.s.differentiable (by simp) x)]; /-> ⊢ a * (fderiv ℝ f x) (Pi.single i (ev k)) + Complex.I * ↑(Av k (x i)) * (a * f x) = a * ((fderiv ℝ f x) (Pi.single i (ev k)) + Complex.I * ↑(Av k (x i)) * f x) -/ ring
  refine ⟨fun x => a * f x, ⟨contDiff_const.mul tφ.s, tφ.c.mul_left⟩, fun i j a c x => by simp [pφ i j a c x], by simpa only [norm_mul, mul_pow, integral_const_mul], ?_⟩
  --> ⊢ (κ * Kin fun x => a * f x) + Ex (fun x => a * f x) W ≤ E
  have := mul_le_mul_of_nonneg_left ht.le (sq_nonneg ‖a‖)
  --> this : ‖a‖ ^ 2 * (κ * Kin f + Ex f W) ≤ ‖a‖ ^ 2 * (E * ∫ (x : Fin N → Space), ‖f x‖ ^ 2)
  rw [mul_left_comm _ E, ha] at this
  --> this : ‖a‖ ^ 2 * (κ * Kin f + Ex f W) ≤ E * 1
  simp only [Kin, kn, Ex, ea, norm_mul, mul_pow, mul_div_assoc, ← mul_sum, mul_left_comm (W _), integral_const_mul] at this ⊢
  --> this : ‖a‖ ^ 2 * ((κ * ∑ i, ∫ (x : Fin N → Space), ∑ k, ‖Dn f i k x‖ ^ 2 / 2) + ∫ (x : Fin N → Space), W x * ‖f x‖ ^ 2) ≤ E * 1
  --> ⊢ κ * (‖a‖ ^ 2 * ∑ i, ∫ (a : Fin N → Space), ∑ i_1, ‖Dn f i i_1 a‖ ^ 2 / 2) + ‖a‖ ^ 2 * ∫ (a : Fin N → Space), W a * ‖f a‖ ^ 2 ≤ E
  linarith

end ManyS
open Finset MeasureTheory
open scoped RealInnerProductSpace ComplexConjugate

noncomputable section ManyS
variable {N : ℕ} {ψ : (Fin N → Space) → ℂ}
theorem perm_one {α : Type} {σ τ : Equiv.Perm α} (i : α) (ne : τ ≠ σ) : ∃ k, k ≠ i ∧ σ k ≠ τ k := by
        by_contra! h; refine ne (Equiv.ext fun k => ?_)
        --> h : ∀ (k : α), k ≠ i → σ k = τ k;  k : α  ⊢ τ k = σ k
        obtain ⟨l, hl⟩ := σ.surjective (τ k); have := h l; have := h k; have := τ.injective.eq_iff (a := k) (b := l); /-> l : α;  hl : σ l = τ k;  this✝¹ : l ≠ i → σ l = τ l;  this✝ : k ≠ i → σ k = τ k;  this : τ k = τ l ↔ k = l -/ grind
theorem perm_two {α : Type} [DecidableEq α] {σ τ : Equiv.Perm α} {i j : α} (ij : i ≠ j) (e1 : τ ≠ σ) (e2 : τ ≠ σ * Equiv.swap i j) : ∃ k, ¬(k = i ∨ k = j) ∧ σ k ≠ τ k := by
      by_contra! h
      --> h : ∀ (k : α), k ≠ i ∧ k ≠ j → σ k = τ k  ⊢ False
      have q : ∀ k, k = i ∨ k = j → τ k = σ i ∨ τ k = σ j := fun k hk => by
        --> k : α;  hk : k = i ∨ k = j  ⊢ τ k = σ i ∨ τ k = σ j
        obtain ⟨l, hl⟩ := σ.surjective (τ k); have := h l; have := τ.injective.eq_iff (a := k) (b := l); /-> l : α;  hl : σ l = τ k;  this✝ : l ≠ i ∧ l ≠ j → σ l = τ l;  this : τ k = τ l ↔ k = l -/ grind
      have := q i (.inl rfl); have := q j (.inr rfl); have := τ.injective.ne ij
      --> this✝¹ : τ i = σ i ∨ τ i = σ j;  this✝ : τ j = σ i ∨ τ j = σ j;  this : τ i ≠ τ j
      by_cases e : τ i = σ i
      --> e : τ i = σ i
      · exact e1 (Equiv.ext fun k => by grind)
      --> e : ¬τ i = σ i
      · exact e2 (Equiv.ext fun k => by simp only [Equiv.Perm.mul_apply, Equiv.swap_apply_def]; /-> k : α  ⊢ τ k = σ (if k = i then j else if k = j then i else k) -/ grind)
theorem slater {n : ℕ} (up : ℕ) (φ : Fin (n + 2) → Space → ℂ) (φ' : Fin (n + 2) → Fin 3 → Space → ℂ) (sb : ∀ a, Sob (φ a) (φ' a))
    (sm : ∀ a, ContDiff ℝ (⊤ : ℕ∞) (φ a))
    (on : ∀ a b : Fin (n + 2), (a.1 < up ↔ b.1 < up) → HI volume (fun x => conj (φ a x) * φ b x) (if a = b then 1 else 0))
    {V : Space → ℝ} (mV : Mod' V) {w : Space × Space → ℝ} (cw : Continuous w) (J : Fin (n + 2) → Fin (n + 2) → Fin (n + 2) → Fin (n + 2) → ℝ)
    (hJ : ∀ a b c d, HI volume (fun p : Space × Space => w p * (conj (φ a p.1) * φ b p.1 * (conj (φ c p.2) * φ d p.2))) (J a b c d : ℂ))
    (κ E : ℝ) (hκ : 0 ≤ κ) (h : κ * ∑ a, (∫ x, kd (φ a) (φ' a) x) + ∑ a, (∫ x, V x * ‖φ a x‖ ^ 2) +
      1 / 2 * ∑ a, ∑ b, (J a a b b - if (a.1 < up ↔ b.1 < up) then J a b b a else 0) < E) :
    ∃ ψ : (Fin (n + 2) → Space) → ℂ, Test ψ ∧ Pau up ψ ∧ ∫ x, ‖ψ x‖ ^ 2 = 1 ∧ κ * Kin ψ + Ex ψ (Pot V w) ≤ E := by
  obtain ⟨G, hG⟩ : ∃ G : Finset (Equiv.Perm (Fin (n + 2))), ∀ σ, σ ∈ G ↔ ∀ i, (σ i).1 < up ↔ i.1 < up := ⟨univ.filter fun σ => ∀ i, (σ i).1 < up ↔ i.1 < up, by simp⟩
  obtain ⟨s, s1, s2⟩ : ∃ s : Equiv.Perm (Fin (n + 2)) → ℂ, (∀ σ, conj (s σ) * s σ = 1) ∧ ∀ σ i j, i ≠ j → s (σ * Equiv.swap i j) = - s σ :=
    ⟨fun σ => (σ.sign : ℤ), fun σ => by rcases Int.units_eq_one_or σ.sign with h | h <;> simp [h], fun σ i j h => by simp [h]⟩
  have gs : ∀ σ ∈ G, ∀ i j, σ * Equiv.swap i j ∈ G ↔ (i.1 < up ↔ j.1 < up) := fun σ hσ i j => by
    --> σ : Equiv.Perm (Fin (n + 2));  hσ : σ ∈ G;  i j : Fin (n + 2)
    --> ⊢ σ * Equiv.swap i j ∈ G ↔ (↑i < up ↔ ↑j < up)
    have q := (hG σ).1 hσ
    --> q : ∀ (i : Fin (n + 2)), ↑(σ i) < up ↔ ↑i < up
    refine (hG _).trans ⟨fun h => ?_, fun h k => ?_⟩
    --> h : ∀ (i_1 : Fin (n + 2)), ↑((σ * Equiv.swap i j) i_1) < up ↔ ↑i_1 < up  ⊢ ↑i < up ↔ ↑j < up
    · have := h j; rw [Equiv.Perm.mul_apply, Equiv.swap_apply_right] at this; /-> this : ↑(σ i) < up ↔ ↑j < up -/ exact (q i).symm.trans this
    --> h : ↑i < up ↔ ↑j < up;  k : Fin (n + 2)  ⊢ ↑((σ * Equiv.swap i j) k) < up ↔ ↑k < up
    · rw [Equiv.Perm.mul_apply, q, Equiv.swap_apply_def]; split_ifs with a b
      --> a : k = i  ⊢ ↑j < up ↔ ↑k < up
      exacts [a ▸ h.symm, b ▸ h, .rfl]
  let D (f : Fin (n + 2) → Fin (n + 2) → Space → ℂ) (x : Fin (n + 2) → Space) := ∑ σ ∈ G, s σ * ∏ i, f i (σ i) (x i)
  have ex : ∀ f g x, conj (D f x) * D g x = ∑ σ ∈ G, ∑ τ ∈ G, conj (s σ) * s τ * ∏ i, conj (f i (σ i) (x i)) * g i (τ i) (x i) := fun f g x => by
    --> f g : Fin (n + 2) → Fin (n + 2) → Space → ℂ;  x : Fin (n + 2) → Space
    --> ⊢ (starRingEnd ℂ) (D f x) * D g x = ∑ σ ∈ G, ∑ τ ∈ G, (starRingEnd ℂ) (s σ) * s τ * ∏ i, (starRingEnd ℂ) (f i (σ i) (x i)) * g i (τ i) (x i)
    simp only [D, map_sum, sum_mul_sum, map_mul, map_prod, prod_mul_distrib]; congr! 2; /-> x✝¹ : Equiv.Perm (Fin (n + 2));  a✝¹ : x✝¹ ∈ G;  x✝ : Equiv.Perm (Fin (n + 2));  a✝ : x✝ ∈ G  ⊢ ((starRingEnd ℂ) (s x✝¹) * ∏ x_1, (starRingEnd ℂ) (f x_1 (x✝¹ x_1) (x x_1))) * (s x✝ * ∏ i, g i (x✝ i) (x i)) = (starRingEnd ℂ) (s x✝¹) * s x✝ * ((∏ x_1, (starRingEnd ℂ) (f x_1 (x✝¹ x_1) (x x_1))) * ∏ x_1, g x_1 (x✝ x_1) (x x_1)) -/ ring
  have on' := fun σ (a : σ ∈ G) τ (b : τ ∈ G) k => on (σ k) (τ k) (((hG σ).1 a k).trans ((hG τ).1 b k).symm)
  --> on' : ∀ σ ∈ G, ∀ τ ∈ G, ∀ (k : Fin (n + 2)), HI volume (fun x => (starRingEnd ℂ) (φ (σ k) x) * φ (τ k) x) (if σ k = τ k then 1 else 0)
  let R (i : Fin (n + 2)) (f : Fin (n + 2) → Space → ℂ) := D fun j a => if j = i then f a else φ a
  have eR : ∀ i f x, R i f x = ∑ σ ∈ G, s σ * (f (σ i) (x i) * ∏ j ∈ univ.erase i, φ (σ j) (x j)) := fun i f x => sum_congr rfl fun σ _ => by
    --> i : Fin (n + 2);  f : Fin (n + 2) → Space → ℂ;  x : Fin (n + 2) → Space;  σ : Equiv.Perm (Fin (n + 2))
    --> x✝ : σ ∈ G
    --> ⊢ s σ * ∏ i_1, (fun j a => if j = i then f a else φ a) i_1 (σ i_1) (x i_1) = s σ * (f (σ i) (x i) * ∏ j ∈ univ.erase i, φ (σ j) (x j))
    rw [← mul_prod_erase _ _ (mem_univ i)]; simp only [if_true]; congr 2; /-> ⊢ ∏ x_1 ∈ univ.erase i, (if x_1 = i then f (σ x_1) else φ (σ x_1)) (x x_1) = ∏ j ∈ univ.erase i, φ (σ j) (x j) -/ exact prod_congr rfl fun j hj => by simp [ne_of_mem_erase hj]
  have one : ∀ i (f : Fin (n + 2) → Space → ℂ) (V : Space → ℝ), (∀ a, Tame (f a)) → Mod' V →
      HI volume (fun x => V (x i) * ‖R i f x‖ ^ 2) (∑ σ ∈ G, ∫ x, V x * ‖f (σ i) x‖ ^ 2) := by
    intro i f V t m
    --> mV : Mod' V✝;  h : (… + ∑ a, ∫ (x : Space), V✝ x * ‖φ a x‖ ^ 2) + … < E;  i : Fin (n + 2)
    --> f : Fin (n + 2) → Space → ℂ;  t : ∀ (a : Fin (n + 2)), Tame (f a);  m : Mod' V
    refine HI.nsq ((HI.sum G fun σ a => HI.sum G fun τ b => (HI.pi (f := fun k x => conj ((if k = i then f (σ k) else φ (σ k)) x) * (if k = i then fun x => V x * f (τ k) x else φ (τ k)) x)
      (a := fun k => if k = i then ∫ x, conj (f (σ k) x) * (V x * f (τ k) x) else if σ k = τ k then 1 else 0) fun k => ?_).mul (conj (s σ) * s τ)).cg (fun x => ?_) ?_)
    --> σ : Equiv.Perm (Fin (n + 2));  a : σ ∈ G;  τ : Equiv.Perm (Fin (n + 2));  b : τ ∈ G;  k : Fin (n + 2)
    --> ⊢ HI volume (fun x => (starRingEnd ℂ) ((if k = i then f (σ k) else φ (σ k)) x) * (if k = i then fun x => ↑(V x) * f (τ k) x else φ (τ k)) x) (if k = i then ∫ (x : Space), (starRingEnd ℂ) (f (σ k) x) * (↑(V x) * f (τ k) x) else if σ k = τ k then 1 else 0)
    · by_cases e : k = i <;> simp only [e, if_true, if_false]
      --> e : k = i
      --> ⊢ HI volume (fun x => (starRingEnd ℂ) (f (σ i) x) * (↑(V x) * f (τ i) x)) (∫ (x : Space), (starRingEnd ℂ) (f (σ i) x) * (↑(V x) * f (τ i) x))
      exacts [(((t _).mul m.ofReal).mul (t _).conj.mod).hi, on' σ a τ b k]
    --> x : Fin (n + 2) → Space
    --> ⊢ ↑(V (x i)) * ((starRingEnd ℂ) (R i f x) * R i f x) = ∑ i_1 ∈ G, ∑ i_2 ∈ G, (starRingEnd ℂ) (s i_1) * s i_2 * ∏ i_3, (starRingEnd ℂ) ((if i_3 = i then f (i_1 i_3) else φ (i_1 i_3)) (x i_3)) * (if i_3 = i then fun x => ↑(V x) * f (i_2 i_3) x else φ (i_2 i_3)) (x i_3)
    · rw [mul_left_comm, show V (x i) * R i f x = R i (fun a x => V x * f a x) x by simp only [eR, mul_sum]; congr! 1; /-> x✝ : Equiv.Perm (Fin (n + 2));  a✝ : x✝ ∈ G  ⊢ ↑(V (x i)) * (s x✝ * (f (x✝ i) (x i) * ∏ j ∈ univ.erase i, φ (x✝ j) (x j))) = s x✝ * (↑(V (x i)) * f (x✝ i) (x i) * ∏ j ∈ univ.erase i, φ (x✝ j) (x j)) -/ ring]
      --> ⊢ (starRingEnd ℂ) (R i f x) * R i (fun a x => ↑(V x) * f a x) x = …
      exact ex (fun j a => if j = i then f a else φ a) (fun j a => if j = i then fun x => V x * f a x else φ a) x
    --> ⊢ ↑… = ∑ i_1 ∈ G, ∑ i_2 ∈ G, (starRingEnd ℂ) (s i_1) * s i_2 * ∏ i_3, if i_3 = i then ∫ (x : Space), (starRingEnd ℂ) (f (i_1 i_3) x) * (↑(V x) * f (i_2 i_3) x) else if i_1 i_3 = i_2 i_3 then 1 else 0
    · rw [Complex.ofReal_sum]; refine sum_congr rfl fun σ a => ?_
      --> σ : Equiv.Perm (Fin (n + 2));  a : σ ∈ G
      --> ⊢ ↑(∫ (x : Space), V x * ‖f (σ i) x‖ ^ 2) = ∑ i_1 ∈ G, (starRingEnd ℂ) (s σ) * s i_1 * ∏ i_2, if i_2 = i then ∫ (x : Space), (starRingEnd ℂ) (f (σ i_2) x) * (↑(V x) * f (i_1 i_2) x) else if σ i_2 = i_1 i_2 then 1 else 0
      rw [sum_eq_single_of_mem σ a, s1]
      --> ⊢ … = 1 * ∏ i_1, if i_1 = i then ∫ (x : Space), (starRingEnd ℂ) (f (σ i_1) x) * (↑(V x) * f (σ i_1) x) else if σ i_1 = σ i_1 then 1 else 0
      · simp only [if_true, prod_ite_eq', mem_univ, one_mul, ← integral_complex_ofReal]
        --> ⊢ ∫ (x : Space), ↑(V x * ‖f (σ i) x‖ ^ 2) = ∫ (x : Space), (starRingEnd ℂ) (f (σ i) x) * (↑(V x) * f (σ i) x)
        congr 1; ext x; rw [mul_left_comm, Complex.conj_mul']; /-> x : Space  ⊢ ↑(V x * ‖f (σ i) x‖ ^ 2) = ↑(V x) * ↑‖f (σ i) x‖ ^ 2 -/ simp
      --> ⊢ ∀ b ∈ G, b ≠ σ → ((starRingEnd ℂ) (s σ) * s b * ∏ i_1, if i_1 = i then ∫ (x : Space), (starRingEnd ℂ) (f (σ i_1) x) * (↑(V x) * f (b i_1) x) else if σ i_1 = b i_1 then 1 else 0) = 0
      intro τ _ ne
      --> τ : Equiv.Perm (Fin (n + 2));  a✝ : τ ∈ G;  ne : τ ≠ σ
      --> ⊢ ((starRingEnd ℂ) (s σ) * s τ * ∏ i_1, if i_1 = i then ∫ (x : Space), (starRingEnd ℂ) (f (σ i_1) x) * (↑(V x) * f (τ i_1) x) else if σ i_1 = τ i_1 then 1 else 0) = 0
      obtain ⟨k, k1, k2⟩ := perm_one i ne
      --> k : Fin (n + 2);  k1 : k ≠ i;  k2 : σ k ≠ τ k
      rw [prod_eq_zero (mem_univ k) (by simp [k1, k2]), mul_zero]
  let Φ := D fun _ => φ
  have RΦ : ∀ i, R i φ = Φ := by simp [R, Φ]
  have two : ∀ i j, HI volume (fun x => (if i = j then 0 else w (x i, x j)) * ‖Φ x‖ ^ 2)
      (∑ σ ∈ G, (J (σ i) (σ i) (σ j) (σ j) - if ((σ i).1 < up ↔ (σ j).1 < up) then J (σ i) (σ j) (σ j) (σ i) else 0)) := by
    intro i j
    --> i j : Fin (n + 2)
    by_cases ij : i = j
    --> ij : i = j
    · constructor <;> simp [ij]
    --> ij : ¬i = j
    refine HI.nsq ((HI.sum G fun σ a => HI.sum G fun τ b => (HI.pi2 (on' σ a τ b) ij (hJ _ _ _ _)).mul (conj (s σ) * s τ)).cg (fun x => ?_) ?_)
    --> x : Fin (n + 2) → Space
    --> ⊢ ↑(if i = j then 0 else w (x i, x j)) * ((starRingEnd ℂ) (Φ x) * Φ x) = ∑ i_1 ∈ G, ∑ i_2 ∈ G, (starRingEnd ℂ) (s i_1) * s i_2 * (↑(w (x i, x j)) * ∏ k, (starRingEnd ℂ) (φ (i_1 k) (x k)) * φ (i_2 k) (x k))
    · simp only [Φ, ex, ij, if_false, mul_sum]; congr! 2; /-> x✝¹ : Equiv.Perm (Fin (n + 2));  a✝¹ : x✝¹ ∈ G;  x✝ : Equiv.Perm (Fin (n + 2));  a✝ : x✝ ∈ G  ⊢ ↑(w (x i, x j)) * ((starRingEnd ℂ) (s x✝¹) * s x✝ * ∏ i, (starRingEnd ℂ) (φ (x✝¹ i) (x i)) * φ (x✝ i) (x i)) = (starRingEnd ℂ) (s x✝¹) * s x✝ * (↑(w (x i, x j)) * ∏ k, (starRingEnd ℂ) (φ (x✝¹ k) (x k)) * φ (x✝ k) (x k)) -/ ring
    --> ⊢ ↑… = ∑ i_1 ∈ G, ∑ i_2 ∈ G, (starRingEnd ℂ) (s i_1) * s i_2 * (↑(J (i_1 i) (i_2 i) (i_1 j) (i_2 j)) * ∏ k, if k = i ∨ k = j then 1 else if i_1 k = i_2 k then 1 else 0)
    rw [Complex.ofReal_sum]; refine sum_congr rfl fun σ a => ?_
    --> σ : Equiv.Perm (Fin (n + 2));  a : σ ∈ G
    --> ⊢ ↑… = ∑ i_1 ∈ G, (starRingEnd ℂ) (s σ) * s i_1 * (↑(J (σ i) (i_1 i) (σ j) (i_1 j)) * ∏ k, if k = i ∨ k = j then 1 else if σ k = i_1 k then 1 else 0)
    have ne : σ * Equiv.swap i j ≠ σ := by simp [ij]
    rw [sum_congr rfl (g := fun τ => (if τ = σ then (J (σ i) (σ i) (σ j) (σ j) : ℂ) else 0) - if τ = σ * Equiv.swap i j then (J (σ i) (σ j) (σ j) (σ i) : ℂ) else 0)]
    --> ⊢ … = ∑ τ ∈ G, ((if τ = σ then ↑(J (σ i) (σ i) (σ j) (σ j)) else 0) - if τ = σ * Equiv.swap i j then ↑(J (σ i) (σ j) (σ j) (σ i)) else 0)
    · simp only [sum_sub_distrib, sum_ite_eq', a, gs σ a, (hG σ).1 a]; /-> ⊢ ↑(J (σ i) (σ i) (σ j) (σ j) - if ↑i < up ↔ ↑j < up then J (σ i) (σ j) (σ j) (σ i) else 0) = (if True then ↑(J (σ i) (σ i) (σ j) (σ j)) else 0) - if ↑i < up ↔ ↑j < up then ↑(J (σ i) (σ j) (σ j) (σ i)) else 0 -/ split_ifs <;> simp
    --> ⊢ ∀ x ∈ G, (starRingEnd ℂ) (s σ) * s x * (↑(J (σ i) (x i) (σ j) (x j)) * ∏ k, if k = i ∨ k = j then 1 else if σ k = x k then 1 else 0) = (if x = σ then ↑(J (σ i) (σ i) (σ j) (σ j)) else 0) - if x = σ * Equiv.swap i j then ↑(J (σ i) (σ j) (σ j) (σ i)) else 0
    intro τ _
    --> τ : Equiv.Perm (Fin (n + 2));  a✝ : τ ∈ G
    --> ⊢ (starRingEnd ℂ) (s σ) * s τ * (↑(J (σ i) (τ i) (σ j) (τ j)) * ∏ k, if k = i ∨ k = j then 1 else if σ k = τ k then 1 else 0) = (if τ = σ then ↑(J (σ i) (σ i) (σ j) (σ j)) else 0) - if τ = σ * Equiv.swap i j then ↑(J (σ i) (σ j) (σ j) (σ i)) else 0
    by_cases e1 : τ = σ
    --> e1 : τ = σ
    · simp [e1, s1, ij]
    --> e1 : ¬τ = σ
    by_cases e2 : τ = σ * Equiv.swap i j
    --> e2 : τ = σ * Equiv.swap i j
    · rw [if_neg e1, if_pos e2, e2, s2 _ _ _ ij, mul_neg, s1, prod_eq_one]; /-> ⊢ -1 * (↑(J (σ i) ((σ * Equiv.swap i j) i) (σ j) ((σ * Equiv.swap i j) j)) * 1) = 0 - ↑(J (σ i) (σ j) (σ j) (σ i)) -/ · simp
      --> ⊢ ∀ x ∈ univ, (if x = i ∨ x = j then 1 else if σ x = (σ * Equiv.swap i j) x then 1 else 0) = 1
      intro k _; by_cases e : k = i ∨ k = j; /-> k : Fin (n + 2);  a✝ : k ∈ univ;  e : k = i ∨ k = j  ⊢ (if k = i ∨ k = j then 1 else if σ k = (σ * Equiv.swap i j) k then 1 else 0) = 1 -/ · exact if_pos e
      --> k : Fin (n + 2);  a✝ : k ∈ univ;  e : ¬(k = i ∨ k = j)
      --> ⊢ (if k = i ∨ k = j then 1 else if σ k = (σ * Equiv.swap i j) k then 1 else 0) = 1
      rw [if_neg e, if_pos]; /-> ⊢ σ k = (σ * Equiv.swap i j) k -/ rw [Equiv.Perm.mul_apply, Equiv.swap_apply_of_ne_of_ne (not_or.1 e).1 (not_or.1 e).2]
    --> e2 : ¬τ = σ * Equiv.swap i j
    obtain ⟨k, k1, k2⟩ := perm_two ij e1 e2
    --> k : Fin (n + 2);  k1 : ¬(k = i ∨ k = j);  k2 : σ k ≠ τ k
    rw [prod_eq_zero (mem_univ k) (by rw [if_neg k1, if_neg k2])]; /-> ⊢ (starRingEnd ℂ) (s σ) * s τ * (↑(J (σ i) (τ i) (σ j) (τ j)) * 0) = … -/ simp [e1, e2]
  have sΦ : ContDiff ℝ (⊤ : ℕ∞) Φ := ContDiff.sum fun σ _ => contDiff_const.mul (contDiff_prod fun i _ => (sm _).comp (contDiff_apply ℝ Space i))
  have dΦ : ∀ i k x, Dn Φ i k x = R i (fun a => Dm (φ a) (φ' a) k) x := by
    intro i k x
    --> i : Fin (n + 2);  k : Fin 3;  x : Fin (n + 2) → Space
    have : HasDerivAt (fun t : ℝ => Φ (x + t • (Pi.single i (ev k) : Fin (n + 2) → Space))) (R i (fun a => φ' a k) x) 0 := by
      simp only [← RΦ i, eR]
      --> ⊢ HasDerivAt (fun t => ∑ σ ∈ G, s σ * (φ (σ i) ((x + t • Pi.single i (ev k)) i) * ∏ j ∈ univ.erase i, φ (σ j) ((x + t • Pi.single i (ev k)) j))) (∑ σ ∈ G, s σ * (φ' (σ i) k (x i) * ∏ j ∈ univ.erase i, φ (σ j) (x j))) 0
      refine HasDerivAt.fun_sum fun σ _ => ((((sb (σ i)).d k (x i)).mul_const _).const_mul _).congr_of_eventuallyEq (.of_forall fun t => ?_)
      --> σ : Equiv.Perm (Fin (n + 2));  x✝ : σ ∈ G;  t : ℝ
      --> ⊢ (fun t => …) t = (fun y => s σ * (φ (σ i) (x i + y • ev k) * ∏ j ∈ univ.erase i, φ (σ j) (x j))) t
      dsimp only; congr 2; /-> ⊢ φ (σ i) ((x + t • Pi.single i (ev k)) i) = φ (σ i) (x i + t • ev k) -/ · simp
      --> ⊢ ∏ j ∈ univ.erase i, φ (σ j) ((x + t • Pi.single i (ev k)) j) = ∏ j ∈ univ.erase i, φ (σ j) (x j)
      exact prod_congr rfl fun j hj => by simp [ne_of_mem_erase hj]
    rw [Dn, show fderiv ℝ Φ x _ = _ from (HD.fd (sΦ.differentiable (by simp)) _ x).unique this, ← RΦ i]
    --> ⊢ R i (fun a => φ' a k) x + Complex.I * ↑(Av k (x i)) * R i φ x = R i (fun a => Dm (φ a) (φ' a) k) x
    simp only [eR, mul_sum, ← sum_add_distrib, Dm]; congr! 1; /-> x✝ : Equiv.Perm (Fin (n + 2));  a✝ : x✝ ∈ G  ⊢ s x✝ * (φ' (x✝ i) k (x i) * ∏ j ∈ univ.erase i, φ (x✝ j) (x j)) + Complex.I * ↑(Av k (x i)) * (s x✝ * (φ (x✝ i) (x i) * ∏ j ∈ univ.erase i, φ (x✝ j) (x j))) = s x✝ * ((φ' (x✝ i) k (x i) + Complex.I * ↑(Av k (x i)) * φ (x✝ i) (x i)) * ∏ j ∈ univ.erase i, φ (x✝ j) (x j)) -/ ring
  have i0 := one 0 φ _ (fun a => (sb a).t) (.const 1)
  --> i0 : HI volume (fun x => 1 * ‖R 0 φ x‖ ^ 2) (∑ σ ∈ G, ∫ (x : Space), 1 * ‖φ (σ 0) x‖ ^ 2)
  have n1 : ∀ a, ∫ x, ‖φ a x‖ ^ 2 = 1 := fun a => by simpa using (HI.nsq (w := fun _ => 1) (f := φ a) (a := 1) (by simpa using on a a .rfl)).2
  have i1 := fun i k => one i _ _ (fun a => (sb a).tD k) (.const 1)
  --> i1 : ∀ (i : Fin (n + 2)) (k : Fin 3), HI volume (fun x => 1 * ‖R i (fun a => Dm (φ a) (φ' a) k) x‖ ^ 2) (∑ σ ∈ G, ∫ (x : Space), 1 * ‖Dm (φ (σ i)) (φ' (σ i)) k x‖ ^ 2)
  simp only [RΦ, one_mul, ← dΦ, n1] at i0 i1
  --> i0 : HI volume (fun x => ‖Φ x‖ ^ 2) (∑ x ∈ G, 1)
  --> i1 : ∀ (i : Fin (n + 2)) (k : Fin 3), HI volume (fun x => ‖Dn Φ i k x‖ ^ 2) (∑ x ∈ G, ∫ (x_1 : Space), ‖Dm (φ (x i)) (φ' (x i)) k x_1‖ ^ 2)
  have i2 := ((HI.sum univ fun i _ => one i φ V (fun a => (sb a).t) mV).add ((HI.sum univ fun i _ => HI.sum univ fun j _ => two i j).mul (1 / 2))).cg
    (g := fun x => Pot V w x * ‖Φ x‖ ^ 2) (fun x => by simp only [Pot, RΦ, ← sum_mul]; ring) rfl
  --> i2 : HI volume (fun x => Pot V w x * ‖Φ x‖ ^ 2) ((∑ i, ∑ σ ∈ G, ∫ (x : Space), V x * ‖φ (σ i) x‖ ^ 2) + 1 / 2 * ∑ i, ∑ i_1, ∑ σ ∈ G, (J (σ i) (σ i) (σ i_1) (σ i_1) - if ↑(σ i) < up ↔ ↑(σ i_1) < up then J (σ i) (σ i_1) (σ i_1) (σ i) else 0))
  refine cutoff up sΦ (fun i j ij sp x => ?_) i0.1 (fun i k => (i1 i k).1) (by have := mV.1; unfold Pot; fun_prop) i2.1 κ E hκ ?_
  --> i j : Fin (n + 2);  ij : i ≠ j;  sp : ↑i < up ↔ ↑j < up;  x : Fin (n + 2) → Space
  --> ⊢ Φ (x ∘ ⇑(Equiv.swap i j)) = -Φ x
  · simp only [Φ, D, ← sum_neg_distrib]
    --> ⊢ ∑ x_1 ∈ G, s x_1 * ∏ x_2, φ (x_1 x_2) ((x ∘ ⇑(Equiv.swap i j)) x_2) = ∑ x_1 ∈ G, -(s x_1 * ∏ x_2, φ (x_1 x_2) (x x_2))
    refine sum_nbij' (· * Equiv.swap i j) (· * Equiv.swap i j) (fun σ a => (gs σ a i j).2 sp) (fun σ a => (gs σ a i j).2 sp) (by simp) (by simp) fun σ _ => ?_
    --> σ : Equiv.Perm (Fin (n + 2));  x✝ : σ ∈ G
    --> ⊢ s σ * ∏ x_1, φ (σ x_1) ((x ∘ ⇑(Equiv.swap i j)) x_1) = -(s (σ * Equiv.swap i j) * ∏ x_1, φ ((σ * Equiv.swap i j) x_1) (x x_1))
    rw [s2 _ _ _ ij, ← Equiv.prod_comp (Equiv.swap i j)]; /-> ⊢ s σ * ∏ i_1, φ (σ ((Equiv.swap i j) i_1)) ((x ∘ ⇑(Equiv.swap i j)) ((Equiv.swap i j) i_1)) = -(-s σ * …) -/ simp
  --> ⊢ κ * Kin Φ + Ex Φ (Pot V w) < E * ∫ (x : Fin (n + 2) → Space), ‖Φ x‖ ^ 2
  have k1 : Kin Φ = ∑ i, ∑ σ ∈ G, ∫ x, kd (φ (σ i)) (φ' (σ i)) x := sum_congr rfl fun i _ => by
    --> i : Fin (n + 2);  x✝ : i ∈ univ
    --> ⊢ ∫ (x : Fin (n + 2) → Space), kn Φ i x = ∑ σ ∈ G, ∫ (x : Space), kd (φ (σ i)) (φ' (σ i)) x
    refine ((HI.sum univ fun k _ => (i1 i k).mul 2⁻¹).cg (fun x => by simp only [kn, inv_mul_eq_div]) ?_).2
    --> ⊢ … = ∑ i_1, 2⁻¹ * ∑ x ∈ G, ∫ (x_1 : Space), ‖Dm (φ (x i)) (φ' (x i)) i_1 x_1‖ ^ 2
    simp only [mul_sum]; rw [sum_comm]
    --> ⊢ … = ∑ y ∈ G, ∑ x, 2⁻¹ * ∫ (x_1 : Space), ‖Dm (φ (y i)) (φ' (y i)) x x_1‖ ^ 2
    exact sum_congr rfl fun σ _ => ((HI.sum univ fun k _ => ((sb _).tD k).sq.hi.mul 2⁻¹).cg (fun x => by simp only [kd, inv_mul_eq_div]) rfl).2
  rw [k1, Ex, i2.2, i0.2]
  --> ⊢ (κ * ∑ i, ∑ σ ∈ G, ∫ (x : Space), kd (φ (σ i)) (φ' (σ i)) x) + ((∑ i, ∑ σ ∈ G, ∫ (x : Space), V x * ‖φ (σ i) x‖ ^ 2) + 1 / 2 * ∑ i, ∑ i_1, ∑ σ ∈ G, (J (σ i) (σ i) (σ i_1) (σ i_1) - if ↑(σ i) < up ↔ ↑(σ i_1) < up then J (σ i) (σ i_1) (σ i_1) (σ i) else 0)) < E * ∑ x ∈ G, 1
  refine lt_of_le_of_lt (le_of_eq ?_) ((sum_lt_sum_of_nonempty (s := G) ⟨1, by simp [hG]⟩ fun _ _ => h).trans_eq (by simp [mul_comm]))
  --> ⊢ … = ∑ i ∈ G, (((κ * ∑ a, ∫ (x : Space), kd (φ a) (φ' a) x) + ∑ a, ∫ (x : Space), V x * ‖φ a x‖ ^ 2) + 1 / 2 * ∑ a, ∑ b, (J a a b b - if ↑a < up ↔ ↑b < up then J a b b a else 0))
  simp only [sum_comm (t := G)]
  --> ⊢ (κ * ∑ y ∈ G, ∑ x, ∫ (x_1 : Space), kd (φ (y x)) (φ' (y x)) x_1) + ((∑ y ∈ G, ∑ x, ∫ (x_1 : Space), V x_1 * ‖φ (y x) x_1‖ ^ 2) + 1 / 2 * ∑ y ∈ G, ∑ x, ∑ x_1, (J (y x) (y x) (y x_1) (y x_1) - if ↑(y x) < up ↔ ↑(y x_1) < up then J (y x) (y x_1) (y x_1) (y x) else 0)) = …
  rw [mul_sum G, mul_sum G, ← sum_add_distrib, ← sum_add_distrib]
  --> ⊢ ∑ x ∈ G, ((κ * ∑ x_1, ∫ (x_2 : Space), kd (φ (x x_1)) (φ' (x x_1)) x_2) + ((∑ x_1, ∫ (x_2 : Space), V x_2 * ‖φ (x x_1) x_2‖ ^ 2) + 1 / 2 * ∑ x_1, ∑ x_2, (J (x x_1) (x x_1) (x x_2) (x x_2) - if ↑(x x_1) < up ↔ ↑(x x_2) < up then J (x x_1) (x x_2) (x x_2) (x x_1) else 0))) = …
  refine sum_congr rfl fun σ _ => ?_
  --> σ : Equiv.Perm (Fin (n + 2));  x✝ : σ ∈ G
  --> ⊢ (κ * ∑ x, ∫ (x_1 : Space), kd (φ (σ x)) (φ' (σ x)) x_1) + ((∑ x, ∫ (x_1 : Space), V x_1 * ‖φ (σ x) x_1‖ ^ 2) + 1 / 2 * ∑ x, ∑ x_1, (J (σ x) (σ x) (σ x_1) (σ x_1) - if ↑(σ x) < up ↔ ↑(σ x_1) < up then J (σ x) (σ x_1) (σ x_1) (σ x) else 0)) = … + …
  rw [← add_assoc]
  --> ⊢ (… + ∑ x, …) + … = …
  refine congrArg₂ _ (congrArg₂ _ (congrArg _ ?_) ?_) (congrArg _ ?_) <;> refine Fintype.sum_equiv σ _ _ fun i => ?_
  --> i : Fin (n + 2)
  --> ⊢ ∫ (x : Space), kd (φ (σ i)) (φ' (σ i)) x = ∫ (x : Space), kd (φ (σ i)) (φ' (σ i)) x
  exacts [rfl, rfl, Fintype.sum_equiv σ _ _ fun _ => rfl]
end ManyS
open Finset MeasureTheory
open scoped RealInnerProductSpace ComplexConjugate

noncomputable section LinkS
def Sec := Fin 2002
instance : Fintype Sec := inferInstanceAs (Fintype (Fin 2002))
instance : DecidableEq Sec := inferInstanceAs (DecidableEq (Fin 2002))
instance : MeasureSpace Sec := @MeasureSpace.mk _ ⊤ (@Measure.count _ ⊤)
instance : DiscreteMeasurableSpace Sec := ⟨fun _ => trivial⟩
instance : IsFiniteMeasure (volume : Measure Sec) := inferInstanceAs (IsFiniteMeasure Measure.count)
def sec (n : ℕ) : Sec := (⟨n % 2002, by omega⟩ : Fin 2002)
theorem sec_inj {a b : ℕ} (h : a < 2002) (k : b < 2002) : sec a = sec b ↔ a = b :=
  ⟨fun e => by have : a % 2002 = b % 2002 := congrArg Fin.val e; omega, congrArg _⟩
theorem sec_vol (s : Sec) : volume ({s} : Set Sec) = 1 := Measure.count_singleton s
attribute [irreducible] Sec sec
abbrev Om := Space × Sec
theorem HI.fib {α S K : Type} [RCLike K] [MeasureSpace α] [SFinite (volume : Measure α)] [Fintype S] [MeasureSpace S] [MeasurableSingletonClass S]
    [IsFiniteMeasure (volume : Measure S)] (v : ∀ s : S, volume ({s} : Set S) = 1) {f : α × S → K} {a : S → K}
    (h : ∀ s, HI volume (fun x => f (x, s)) (a s)) : HI volume f (∑ s, a s) := by
  classical
  exact (HI.sum univ fun s _ => (h s).prod (g := fun t => if t = s then 1 else 0) (b := 1)
    ⟨.of_finite, by rw [integral_fintype .of_finite]; simp [Measure.real, v]⟩).cg (by simp) (by simp)
instance : Wt Om := ⟨fun x => Real.exp (-1 * ‖x.1‖), (HI.fib sec_vol fun _ => (expint.mul_bdd (c := 1) (g := fun x : Space => Real.exp (-1 * ‖x‖))
  (by fun_prop) (ae_of_all _ (by simp))).hi).1⟩
theorem HI.sec {K : Type} [RCLike K] {f : Space → K} {a : K} (h : HI volume f a) (s : Sec) : HI volume (fun x : Om => if x.2 = s then f x.1 else 0) a :=
  (HI.fib sec_vol (f := fun x : Om => if x.2 = s then f x.1 else 0) (a := fun t => if t = s then a else 0) fun t => by
    --> ⊢ HI volume (fun x => if (x, t).2 = s then f (x, t).1 else 0) (if t = s then a else 0)
    by_cases e : t = s <;> simp only [e, if_true, if_false]
    --> e : t = s  ⊢ HI volume (fun x => f x) a
    exacts [h, ⟨by simp, by simp⟩]).cg (fun _ => rfl) (by simp)
open Classical in
def mode (σ : ℕ) (f : Space → ℂ) : Md Om := if h : Tame f then ⟨fun x => if x.2 = sec σ then f x.1 else 0,
  .ite (measurable_snd (measurableSet_singleton _)) (h.1.measurable.comp measurable_fst) measurable_const,
  (h.2 (-1)).imp fun C b x => le_trans (by dsimp only; split_ifs <;> simp) (b x.1)⟩ else 0
theorem mode_ap {f : Space → ℂ} (h : Tame f) (σ : ℕ) (x : Om) : (mode σ f).1 x = if x.2 = sec σ then f x.1 else 0 := by simp [mode, h]
def Aop (σ : ℕ) (f : Space → ℂ) : Fk Om →ₗ[ℝ] Fk Om := An (mode σ f)
theorem Aop_fn {f : Space → ℂ} (h : Tame f) (σ : ℕ) (x : Fk Om) (l : List Om) :
    (Aop σ f x).fn l = ∫ y, conj (f y) * x.fn ((y, sec σ) :: l) := by
  rw [Aop, An_f, ← (HI.fr (μ := volume) (ν := volume) (domint Wt.int (mode σ f).2 (x.tm.md l)).hi).2, integral_fintype .of_finite, sum_eq_single (sec σ)]
  --> ⊢ volume.real {sec σ} • ∫ (x_1 : Space), (starRingEnd ℂ) (↑(mode σ f) (x_1, sec σ)) * x.fn ((x_1, sec σ) :: l) = …
  all_goals simp +contextual [mode_ap h, Measure.real, sec_vol]
def RI (f g : Md Om) (r : ℝ) : Prop := HI volume (fun y => conj (f.1 y) * g.1 y) (r : ℂ)
theorem RI.sum {α β : Type} (s : Finset α) (t : Finset β) (a : α → ℝ) (b : β → ℝ) {f : α → Md Om} {g : β → Md Om} {r : α → β → ℝ}
    (h : ∀ i ∈ s, ∀ j ∈ t, RI (f i) (g j) (r i j)) : RI (∑ i ∈ s, a i • f i) (∑ j ∈ t, b j • g j) (∑ i ∈ s, ∑ j ∈ t, a i * b j * r i j) :=
  (HI.sum s fun i hi => HI.sum t fun j hj => HI.mul (h i hi j hj) (a i * b j)).cg (fun x => by simp [sum_mul_sum]; congr! 2; ring) (by simp)
theorem RI.mode {f g : Space → ℂ} (a : Tame f) (b : Tame g) {r : ℝ} {σ τ : ℕ} (c : σ < 2002) (d : τ < 2002)
    (h : σ = τ → HI volume (fun y => conj (f y) * g y) (r : ℂ)) : RI (mode σ f) (mode τ g) (if σ = τ then r else 0) := by
  by_cases e : σ = τ
  --> e : σ = τ
  · exact ((h e).sec (sec τ)).cg (fun x => by simp only [mode_ap a, mode_ap b, e]; split_ifs <;> simp) (by simp [e])
  --> e : ¬σ = τ
  · refine HI.cg (f := fun _ => 0) (a := 0) ⟨by simp, by simp⟩ (fun x => ?_) (by simp [e])
    --> x : Om  ⊢ (starRingEnd ℂ) (↑(_root_.mode σ f) x) * ↑(_root_.mode τ g) x = 0
    simp +contextual [mode_ap a, mode_ap b, sec_inj d c, Ne.symm e]
def PSD (n : ℕ) (m : ℕ → ℕ → ℝ) : Prop := … (left out)
def ext0 {n : ℕ} {α : Type} [Zero α] (x : Fin n → α) (i : ℕ) : α := if h : i < n then x ⟨i, h⟩ else 0
@[simp] theorem ext0_ap {n : ℕ} {α : Type} [Zero α] (x : Fin n → α) (i : Fin n) : ext0 x i = x i := by simp [ext0]
theorem PSD.fin {n : ℕ} {m : ℕ → ℕ → ℝ} {e : ℝ} (h : PSD n fun i j => m i j - if i = j then e else 0) (x : Fin n → ℝ) :
    e * ∑ i, x i ^ 2 ≤ x ⬝ᵥ (Matrix.of fun i j : Fin n => m i j).mulVec x := by
  have := h (ext0 x)
  simp only [sum_range, ext0_ap, mul_sub, sub_mul, sum_sub_distrib, Fin.val_inj, sub_nonneg] at this
  --> this : ∑ x_1, ∑ x_2, (x x_1 * if x_1 = x_2 then e else 0) * x x_2 ≤ ∑ x_1, ∑ x_2, x x_1 * m ↑x_1 ↑x_2 * x x_2
  simpa [dotProduct, Matrix.mulVec, mul_sum, mul_assoc, mul_left_comm _ e, sq] using this
theorem unit_of {n : ℕ} (M : Matrix (Fin n) (Fin n) ℝ) {e : ℝ} (he : 0 < e) (h : ∀ x, M.mulVec x = 0 → e * ∑ i, x i ^ 2 ≤ 0) : IsUnit M.det := by
  refine Ne.isUnit fun d => ?_
  --> d : M.det = 0  ⊢ False
  obtain ⟨x, a, b⟩ := Matrix.exists_mulVec_eq_zero_iff.2 d
  --> x : Fin n → ℝ;  a : x ≠ 0;  b : M.mulVec x = 0
  obtain ⟨i, hi⟩ := Function.ne_iff.1 a
  --> i : Fin n;  hi : x i ≠ 0 i
  exact (h x b).not_gt (mul_pos he (sum_pos' (fun _ _ => sq_nonneg _) ⟨i, mem_univ _, sq_pos_iff.2 hi⟩))
def NoAnc (x : Fk Om) : Prop := ∀ σ, 2 ≤ σ → σ < 2002 → ∀ f, Tame f → Aop σ f x = 0
theorem Pau.perm {N up : ℕ} {ψ : (Fin N → Space) → ℂ} (p : Pau up ψ) (σ : Equiv.Perm (Fin N)) (h : ∀ i, (σ i).1 < up ↔ i.1 < up) (x) :
    ψ (x ∘ σ) = (σ.sign : ℤ) * ψ x := by
  induction' k : σ.support.card using Nat.strong_induction_on with n ih generalizing σ x
  --> n : ℕ
  --> ih : ∀ m < n, ∀ (σ : Equiv.Perm (Fin N)), (∀ (i : Fin N), ↑(σ i) < up ↔ ↑i < up) → ∀ (x : Fin N → Space), #σ.support = m → ψ (x ∘ ⇑σ) = ↑↑(Equiv.Perm.sign σ) * ψ x
  --> k : #σ.support = n
  by_cases e : σ = 1
  --> e : σ = 1
  · simp [e]
  --> e : ¬σ = 1
  obtain ⟨i, hi⟩ : ∃ i, σ i ≠ i := not_forall.1 fun h => e (Equiv.ext h)
  have := ih _ (k ▸ Equiv.Perm.card_support_swap_mul hi) (Equiv.swap i (σ i) * σ) (fun j => by
    --> j : Fin N  ⊢ ↑((Equiv.swap i (σ i) * σ) j) < up ↔ ↑j < up
    have := h i; have := h j; simp only [Equiv.Perm.mul_apply, Equiv.swap_apply_def]; grind) (x ∘ Equiv.swap i (σ i)) rfl
  --> this : ψ ((x ∘ ⇑(Equiv.swap i (σ i))) ∘ ⇑(Equiv.swap i (σ i) * σ)) = ↑↑(Equiv.Perm.sign (Equiv.swap i (σ i) * σ)) * ψ (x ∘ ⇑(Equiv.swap i (σ i)))
  rw [p i (σ i) hi.symm (h i).symm] at this
  --> this : ψ ((x ∘ ⇑(Equiv.swap i (σ i))) ∘ ⇑(Equiv.swap i (σ i) * σ)) = ↑↑(Equiv.Perm.sign (Equiv.swap i (σ i) * σ)) * -ψ x
  simpa [Function.comp_def, hi.symm] using this
def spn (up i : ℕ) : ℕ := if i < up then 1 else 0
theorem spn2 (up i : ℕ) : spn up i < 2 := by unfold spn; /-> ⊢ (if i < up then 1 else 0) < 2 -/ split_ifs <;> omega
theorem spn3 (up i : ℕ) : spn up i < 2002 := by unfold spn; split_ifs <;> omega
theorem antisym {N up : ℕ} {ψ : (Fin N → Space) → ℂ} (p : Pau up ψ) : ∃ (Ψ : (Fin N → Om) → ℂ) (c : (Fin N → Sec) → ℝ) (π : (Fin N → Sec) → Equiv.Perm (Fin N)),
    (∀ i j, i ≠ j → ∀ x, Ψ (x ∘ Equiv.swap i j) = -Ψ x) ∧ (∀ x, Ψ x = c (fun i => (x i).2) * ψ fun i => (x (π (fun i => (x i).2) i)).1) ∧
    (∀ s, c s ≠ 0 → ∀ i, s (π s i) = sec (spn up i)) ∧ ∑ s, c s ^ 2 = 1 := by
  classical
  let G (s : Fin N → Sec) := univ.filter fun σ : Equiv.Perm (Fin N) => ∀ i, s (σ i) = sec (spn up i)
  choose! π hπ using fun s (h : (G s).Nonempty) => h
  --> π : (Fin N → Sec) → Equiv.Perm (Fin N);  hπ : ∀ (s : Fin N → Sec), (G s).Nonempty → π s ∈ G s
  let c s : ℝ := (G s).card * ((π s).sign : ℤ)
  have e : ∀ x : Fin N → Om, ∑ σ ∈ G (fun i => (x i).2), (σ.sign : ℤ) * ψ (fun i => (x (σ i)).1) = c (fun i => (x i).2) * ψ fun i => (x (π (fun i => (x i).2) i)).1 := fun x => by
    --> x : Fin N → Om  ⊢ (∑ σ ∈ G fun i => (x i).2, ↑↑(Equiv.Perm.sign σ) * ψ fun i => (x (σ i)).1) = …
    generalize (fun i => (x i).2) = s
    --> s : Fin N → Sec
    --> ⊢ (∑ σ ∈ G s, ↑↑(Equiv.Perm.sign σ) * ψ fun i => (x (σ i)).1) = ↑(c s) * ψ fun i => (x ((π s) i)).1
    rw [sum_congr rfl (g := fun _ => ((π s).sign : ℤ) * ψ fun i => (x (π s i)).1)]; /-> ⊢ (∑ x_1 ∈ G s, ↑↑(Equiv.Perm.sign (π s)) * ψ fun i => (x ((π s) i)).1) = ↑(c s) * ψ fun i => (x ((π s) i)).1 -/ · simp [c, mul_assoc]
    --> ⊢ ∀ x_1 ∈ G s, (↑↑(Equiv.Perm.sign x_1) * ψ fun i => (x (x_1 i)).1) = ↑↑(Equiv.Perm.sign (π s)) * ψ fun i => (x ((π s) i)).1
    intro σ hσ
    --> σ : Equiv.Perm (Fin N);  hσ : σ ∈ G s
    --> ⊢ (↑↑(Equiv.Perm.sign σ) * ψ fun i => (x (σ i)).1) = ↑↑(Equiv.Perm.sign (π s)) * ψ fun i => (x ((π s) i)).1
    have := p.perm ((π s)⁻¹ * σ) (fun i => by
      --> i : Fin N  ⊢ ↑(((π s)⁻¹ * σ) i) < up ↔ ↑i < up
      have a := (mem_filter.1 (hπ s ⟨σ, hσ⟩)).2 (((π s)⁻¹ * σ) i)
      --> a : s ((π s) (((π s)⁻¹ * σ) i)) = sec (spn up ↑(((π s)⁻¹ * σ) i))
      rw [← Equiv.Perm.mul_apply, mul_inv_cancel_left, (mem_filter.1 hσ).2, sec_inj (spn3 _ _) (spn3 _ _)] at a
      --> a : spn up ↑i = spn up ↑(((π s)⁻¹ * σ) i)
      unfold spn at a; split_ifs at a <;> omega) fun i => (x (π s i)).1
    --> this : ψ ((fun i => (x ((π s) i)).1) ∘ ⇑((π s)⁻¹ * σ)) = ↑↑(Equiv.Perm.sign ((π s)⁻¹ * σ)) * ψ fun i => (x ((π s) i)).1
    simp only [Function.comp_def, ← Equiv.Perm.mul_apply, mul_inv_cancel_left] at this
    --> this : (ψ fun x_1 => (x (σ x_1)).1) = ↑↑(Equiv.Perm.sign ((π s)⁻¹ * σ)) * ψ fun i => (x ((π s) i)).1
    rw [this]; /-> ⊢ ↑↑(Equiv.Perm.sign σ) * (↑↑(Equiv.Perm.sign ((π s)⁻¹ * σ)) * ψ fun i => (x ((π s) i)).1) = … -/ rcases Int.units_eq_one_or σ.sign with h | h <;> simp [h]
  have cp : 0 < ∑ s, c s ^ 2 := sum_pos' (fun _ _ => sq_nonneg _) ⟨fun i => sec (spn up i), mem_univ _, sq_pos_iff.2
    (mul_ne_zero (Nat.cast_ne_zero.2 (card_ne_zero_of_mem (a := 1) (by simp [G]))) (by simp))⟩
  refine ⟨_, fun s => (√(∑ s, c s ^ 2))⁻¹ * c s, π, ?_, fun _ => rfl, fun s h => (mem_filter.1 (hπ s ?_)).2, ?_⟩
  --> ⊢ ∀ (i j : Fin N), i ≠ j → ∀ (x : Fin N → Om), (↑((fun s => (√(∑ s, c s ^ 2))⁻¹ * c s) fun i_1 => ((x ∘ ⇑(Equiv.swap i j)) i_1).2) * ψ fun i_1 => ((x ∘ ⇑(Equiv.swap i j)) ((π fun i_2 => ((x ∘ ⇑(Equiv.swap i j)) i_2).2) i_1)).1) = -(↑((fun s => (√(∑ s, c s ^ 2))⁻¹ * c s) fun i => (x i).2) * …)
  · intro i j ij x
    --> i j : Fin N;  ij : i ≠ j;  x : Fin N → Om
    simp only [Complex.ofReal_mul, mul_assoc, ← e]
    --> ⊢ (↑(√(∑ s, c s ^ 2))⁻¹ * ∑ σ ∈ G …, ↑↑(Equiv.Perm.sign σ) * ψ fun i_1 => ((x ∘ ⇑(Equiv.swap i j)) (σ i_1)).1) = -(↑(√(∑ s, c s ^ 2))⁻¹ * ∑ σ ∈ G fun i => (x i).2, ↑↑(Equiv.Perm.sign σ) * ψ fun i => (x (σ i)).1)
    rw [← mul_neg, ← sum_neg_distrib]; congr 1
    --> ⊢ (∑ σ ∈ …, …) = ∑ x_1 ∈ G fun i => (x i).2, -(↑↑(Equiv.Perm.sign x_1) * ψ fun i => (x (x_1 i)).1)
    exact sum_equiv (Equiv.mulLeft (Equiv.swap i j)) (by simp [G]) (by simp [ij])
  --> s : Fin N → Sec;  h : (fun s => (√(∑ s, c s ^ 2))⁻¹ * c s) s ≠ 0  ⊢ (G s).Nonempty
  · by_contra k; /-> k : ¬(G s).Nonempty  ⊢ False -/ exact h (by simp [c, not_nonempty_iff_eq_empty.1 k])
  --> ⊢ ∑ s, (fun s => (√(∑ s, c s ^ 2))⁻¹ * c s) s ^ 2 = 1
  · simp only [mul_pow, ← mul_sum, inv_pow, Real.sq_sqrt cp.le, inv_mul_cancel₀ cp.ne']

def k1 (u : Space → ℂ) : Space → ℝ := kd u fun k x => fderiv ℝ u x (ev k)
theorem k1_mul (c : ℝ) (u : Space → ℂ) (y : Space) : k1 (fun x => c * u x) y = c ^ 2 * k1 u y := by
  have : fderiv ℝ (fun x => (c : ℂ) * u x) = c • fderiv ℝ u := fderiv_const_smul_field (f := u) c
  simp [k1, kd, Dm, this, mul_left_comm _ (c : ℂ), ← mul_add, mul_pow, mul_sum, mul_div_assoc]
theorem Test.k1 {N : ℕ} {ψ : (Fin N → Space) → ℂ} (h : Test ψ) (i x) : k1 (fun y => ψ (Function.update x i y)) (x i) = kn ψ i x := by
  have : HasFDerivAt (fun y => ψ (Function.update x i y)) _ (x i) := (h.s.differentiable (by simp) _).hasFDerivAt.comp (x i) (hasFDerivAt_update x (x i))
  --> this : HasFDerivAt (fun y => ψ (Function.update x i y)) (fderiv ℝ ψ (Function.update x i (x i)) ∘SL ContinuousLinearMap.pi (Pi.single i (ContinuousLinearMap.id ℝ Space))) (x i)
  simp only [_root_.k1, kd, kn, Dm, Dn, this.fderiv, Function.update_eq_self, ContinuousLinearMap.comp_apply]
  --> ⊢ ∑ x_1, ‖(fderiv ℝ ψ x) ((ContinuousLinearMap.pi (Pi.single i (ContinuousLinearMap.id ℝ Space))) (ev x_1)) + Complex.I * ↑(Av x_1 (x i)) * ψ x‖ ^ 2 / 2 = ∑ k, ‖(fderiv ℝ ψ x) (Pi.single i (ev k)) + Complex.I * ↑(Av k (x i)) * ψ x‖ ^ 2 / 2
  congr! 6; ext1 j; by_cases e : j = i
  --> x✝ : Fin 3;  a✝ : x✝ ∈ univ;  j : Fin N;  e : j = i
  --> ⊢ (ContinuousLinearMap.pi (Pi.single i (ContinuousLinearMap.id ℝ Space))) (ev x✝) j = Pi.single i (ev x✝) j
  · subst e; /-> this : HasFDerivAt (fun y => ψ (Function.update x j y)) (fderiv ℝ ψ (Function.update x j (x j)) ∘SL ContinuousLinearMap.pi (Pi.single j (ContinuousLinearMap.id ℝ Space))) (x j)  ⊢ (ContinuousLinearMap.pi (Pi.single j (ContinuousLinearMap.id ℝ Space))) (ev x✝) j = Pi.single j (ev x✝) j -/ simp
  --> x✝ : Fin 3;  a✝ : x✝ ∈ univ;  j : Fin N;  e : ¬j = i
  --> ⊢ (ContinuousLinearMap.pi (Pi.single i (ContinuousLinearMap.id ℝ Space))) (ev x✝) j = Pi.single i (ev x✝) j
  · simp [e]
def ov (f u : Space → ℂ) : ℂ := ∫ y, conj (f y) * u y
structure St (up : ℕ) {N : ℕ} (ψ : (Fin N → Space) → ℂ) (x : Fk Om) : Prop where
  n : ‖x‖ ^ 2 = 1
  anc : NoAnc x
  one : ∀ (M : ℕ) (χ : ℕ → Space → ℂ) (V : Space → ℝ) (κ : ℝ) (μ : ℕ → ℝ) (Z : ℕ → ℕ → ℕ → ℝ), (∀ I < M, Tame (χ I)) → Mod' V →
    (∀ σ < 2, ∀ u u', Sob u u' → 0 ≤ (∫ y, κ * kd u u' y + (V y - μ σ) * ‖u y‖ ^ 2) + ∑ I ∈ range M, ∑ J ∈ range M, Z σ I J * ⟪ov (χ I) u, ov (χ J) u⟫) →
    ∑ i : Fin N, μ (spn up i) ≤ κ * Kin ψ + Ex ψ (fun x => ∑ i, V (x i)) + ∑ σ ∈ range 2, ∑ I ∈ range M, ∑ J ∈ range M, Z σ I J * ⟪Aop σ (χ I) x, Aop σ (χ J) x⟫
  two : ∀ (v : Space × Space → ℝ) (n : ℕ) (ne : ℕ → ℕ) (g Y : ℕ → ℕ → ℝ) (f f' : ℕ → ℕ → Space → ℂ), Continuous v → (∀ p, 0 < v p) →
    (∀ q < n, ∀ e < ne q, Tame (f q e) ∧ Tame (f' q e)) →
    (∀ q < n, ∀ r < n, HI volume (fun p : Space × Space => ((v p)⁻¹ : ℝ) * (conj (∑ e ∈ range (ne q), g q e * (f q e p.1 * f' q e p.2)) *
      ∑ e ∈ range (ne r), g r e * (f r e p.1 * f' r e p.2))) (Y q r : ℂ)) → ∀ m : ℕ → ℕ → ℕ → Fk Om,
    ∑ σ ∈ range 2, ∑ τ ∈ range 2, (2 * ∑ q ∈ range n, ∑ e ∈ range (ne q), g q e * ⟪Aop τ (f' q e) (Aop σ (f q e) x), m σ τ q⟫ -
      ∑ q ∈ range n, ∑ r ∈ range n, Y q r * ⟪m σ τ q, m σ τ r⟫) ≤ Ex ψ fun x => ∑ i, ∑ j, if i = j then 0 else v (x i, x j)
theorem gram_qf {α : Type} [MeasureSpace α] {w : α → ℝ} {n m : ℕ} {f g : ℕ → α → ℂ} {Y : ℕ → ℕ → ℝ}
    (h : ∀ q < n, ∀ r < m, HI volume (fun p => w p * (conj (f q p) * g r p)) (Y q r : ℂ)) (c d : ℕ → ℂ) :
    HI volume (fun p => w p * ⟪∑ q ∈ range n, c q * f q p, ∑ r ∈ range m, d r * g r p⟫) (∑ q ∈ range n, ∑ r ∈ range m, Y q r * ⟪c q, d r⟫) :=
  (HI.sum _ fun q a => HI.sum _ fun r b => (h q (mem_range.1 a) r (mem_range.1 b)).mul (conj (c q) * d r)).re.cg
    (fun p => by rw [cip', ← Complex.re_ofReal_mul, map_sum, sum_mul_sum]; simp only [mul_sum, map_mul]; congr! 3; /-> a✝¹ : x✝¹ ∈ range n;  a✝ : x✝ ∈ range m  ⊢ ↑(w p) * ((starRingEnd ℂ) (c x✝¹) * (starRingEnd ℂ) (f x✝¹ p) * (d x✝ * g x✝ p)) = (starRingEnd ℂ) (c x✝¹) * d x✝ * (↑(w p) * ((starRingEnd ℂ) (f x✝¹ p) * g x✝ p)) -/ ring)
    (by simp only [Complex.re_sum, Complex.re_mul_ofReal, cip', mul_comm (Y _ _)])
theorem dualineq {α : Type} [MeasureSpace α] {w : α → ℝ} (hw : ∀ p, 0 < w p) {n : ℕ} {f : ℕ → α → ℂ} {Y : ℕ → ℕ → ℝ}
    (h : ∀ q < n, ∀ r < n, HI volume (fun p => w p * (conj (f q p) * f r p)) (Y q r : ℂ)) {u : α → ℂ} {a : ℕ → ℂ} {E : ℝ}
    (k : ∀ q < n, HI volume (fun p => conj (f q p) * u p) (a q)) (hE : HI volume (fun p => (w p)⁻¹ * ‖u p‖ ^ 2) E) (c : ℕ → ℂ) :
    2 * ∑ q ∈ range n, ⟪a q, c q⟫ - ∑ q ∈ range n, ∑ r ∈ range n, Y q r * ⟪c q, c r⟫ ≤ E := by
  have i1 : HI volume (fun p => ⟪∑ q ∈ range n, c q * f q p, u p⟫) (∑ q ∈ range n, ⟪a q, c q⟫) :=
    (HI.sum _ fun q hq => (k q (mem_range.1 hq)).mul (conj (c q))).re.cg (fun p => by simp only [cip', map_sum, sum_mul, map_mul, mul_assoc])
      (by simp only [Complex.re_sum, ← cip', real_inner_comm])
  refine ((i1.mul 2).sub (gram_qf h c c)).le hE fun p => ?_
  --> p : α
  --> ⊢ 2 * ⟪∑ q ∈ range n, c q * f q p, u p⟫ - w p * ⟪∑ q ∈ range n, c q * f q p, ∑ r ∈ range n, c r * f r p⟫ ≤ (w p)⁻¹ * ‖u p‖ ^ 2
  have := amgm (-u p) (∑ q ∈ range n, c q * f q p) _ (hw p)
  --> this : 0 ≤ 2 * ⟪-u p, ∑ q ∈ range n, c q * f q p⟫ + ‖-u p‖ ^ 2 / w p + w p * ‖∑ q ∈ range n, c q * f q p‖ ^ 2
  rw [inner_neg_left, norm_neg, real_inner_comm, div_eq_inv_mul] at this; rw [real_inner_self_eq_norm_sq]; /-> this : 0 ≤ 2 * -⟪∑ q ∈ range n, c q * f q p, u p⟫ + (w p)⁻¹ * ‖u p‖ ^ 2 + w p * ‖∑ q ∈ range n, c q * f q p‖ ^ 2  ⊢ 2 * ⟪∑ q ∈ range n, c q * f q p, u p⟫ - w p * ‖∑ q ∈ range n, c q * f q p‖ ^ 2 ≤ (w p)⁻¹ * ‖u p‖ ^ 2 -/ linarith
theorem sum_sec (f : Sec → ℝ) (h : ∀ s, (∀ σ < 2, s ≠ sec σ) → 0 ≤ f s) : ∑ σ ∈ range 2, f (sec σ) ≤ ∑ s, f s := by
  rw [← sum_image (f := f) (g := sec) fun a ha b hb => (sec_inj (by simp at ha; omega) (by simp at hb; omega)).1]
  --> ⊢ ∑ x ∈ image sec (range 2), f x ≤ ∑ s, f s
  exact sum_le_sum_of_subset_of_nonneg (subset_univ _) fun s _ k => h s fun σ a b => k (mem_image.2 ⟨σ, mem_range.2 a, b.symm⟩)

theorem st_ex {n up : ℕ} {ψ : (Fin (n + 2) → Space) → ℂ} (h : Test ψ) (p : Pau up ψ) (n1 : ∫ x, ‖ψ x‖ ^ 2 = 1) : ∃ x, St up ψ x := by
  obtain ⟨Ψ, c, π, as, eΨ, hπ, c1⟩ := antisym p
  --> Ψ : (Fin (n + 2) → Om) → ℂ;  c : (Fin (n + 2) → Sec) → ℝ
  --> π : (Fin (n + 2) → Sec) → Equiv.Perm (Fin (n + 2))
  --> as : ∀ (i j : Fin (n + 2)), i ≠ j → ∀ (x : Fin (n + 2) → Om), Ψ (x ∘ ⇑(Equiv.swap i j)) = -Ψ x
  --> eΨ : ∀ (x : Fin (n + 2) → Om), Ψ x = ↑(c fun i => (x i).2) * ψ fun i => (x ((π fun i => (x i).2) i)).1
  --> hπ : ∀ (s : Fin (n + 2) → Sec), c s ≠ 0 → ∀ (i : Fin (n + 2)), s ((π s) i) = sec (spn up ↑i)
  --> c1 : ∑ s, c s ^ 2 = 1
  have zp : ∀ {G : (Fin (n + 2) → Om) → ℝ} {a : (Fin (n + 2) → Sec) → ℝ}, (∀ s, HI volume (fun x : Fin (n + 2) → Space => G fun i => (x i, s i)) (a s)) → HI volume G (∑ s, a s) :=
    fun {G a} k => (HI.fib (f := fun p : (Fin (n + 2) → Space) × (Fin (n + 2) → Sec) => G fun i => (p.1 i, p.2 i))
      (fun s => by rw [volume_pi, Measure.pi_singleton]; simp [sec_vol]) k).emb _ (volume_measurePreserving_arrowProdEquivProdArrow Space Sec (Fin (n + 2)))
  have ex : ∀ {W : (Fin (n + 2) → Space) → ℝ}, Continuous W → HI volume (fun x : Fin (n + 2) → Om => W (fun i => (x i).1) * ‖Ψ x‖ ^ 2)
      (∑ s, c s ^ 2 * Ex ψ fun x => W (x ∘ (π s).symm)) := fun {W} cW => zp fun s =>
    (((h.ex (W := fun x => W (x ∘ (π s).symm)) (by fun_prop)).perm (π s)).mul _).cg (fun x => by simp [eΨ, Function.comp_def, mul_pow]; ring) rfl
  have sp0 : ∀ x : Fin (n + 2) → Om, (∀ σ < 2, (x 0).2 ≠ sec σ) → Ψ x = 0 := fun x k => by
    --> x : Fin (n + 2) → Om;  k : ∀ σ < 2, (x 0).2 ≠ sec σ  ⊢ Ψ x = 0
    rw [eΨ]; refine mul_eq_zero_of_left (Complex.ofReal_eq_zero.2 (by_contra fun e => ?_)) _
    --> e : ¬(c fun i => (x i).2) = 0  ⊢ False
    exact k _ (spn2 _ _) (by simpa using hπ _ e ((π fun i => (x i).2).symm 0))
  obtain ⟨R, hR⟩ := h.c.isBounded.exists_norm_le
  --> R : ℝ;  hR : ∀ x ∈ tsupport ψ, ‖x‖ ≤ R
  have bd : ∀ (x : Fin (n + 2) → Om) i, Ψ x ≠ 0 → ‖(x i).1‖ ≤ R := fun x i k => by
    --> x : Fin (n + 2) → Om;  i : Fin (n + 2);  k : Ψ x ≠ 0  ⊢ ‖(x i).1‖ ≤ R
    rw [eΨ] at k
    --> k : (↑(c fun i => (x i).2) * ψ fun i => (x ((π fun i => (x i).2) i)).1) ≠ 0
    simpa using (norm_le_pi_norm _ ((π fun i => (x i).2).symm i)).trans (hR _ (subset_tsupport _ (right_ne_zero_of_mul k)))
  obtain ⟨q, hq⟩ : ∃ q : ℝ, q ^ 2 = (n + 2).factorial := ⟨_, Real.sq_sqrt (by positivity)⟩
  obtain ⟨x, x1, x0⟩ : ∃ x : Fk Om, (∀ z, x.fn (List.ofFn z) = q * Ψ z) ∧ ∀ l : List Om, l.length ≠ n + 2 → x.fn l = 0 := by
    let Φ (l : List Om) : ℂ := if l.length = n + 2 then q * Ψ fun i => l[i.1]?.getD (0, sec 0) else 0
    have e : ∀ z, Φ (List.ofFn z) = q * Ψ z := fun z => by simp [Φ, -List.ofFn_succ]
    refine ⟨⟨Φ, fun m => ?_, fun l a b m => ?_, n + 3, fun l hl => if_neg (by omega)⟩, e, fun l hl => if_neg hl⟩
    --> m : ℕ  ⊢ (fun x => Φ (List.ofFn x)) ∈ Dom fun x => ∏ i, Wt.w (x i)
    · by_cases k : m = n + 2
      --> k : m = n + 2
      · subst k; simp only [e]
        --> ⊢ (fun x => ↑q * Ψ x) ∈ Dom fun x => ∏ i, Wt.w (x i)
        obtain ⟨C, hC⟩ := h.t.2 (-(n + 2))
        --> C : ℝ;  hC : ∀ (x : Fin (n + 2) → Space), ‖ψ x‖ ≤ C * Real.exp (-(↑n + 2) * ‖x‖)
        refine Submodule.smul_mem _ q (x := Ψ) ⟨?_, C, fun z => ?_⟩
        --> ⊢ Measurable Ψ
        · rw [funext eΨ]
          --> ⊢ Measurable fun x => ↑(c fun i => (x i).2) * ψ fun i => (x ((π fun i => (x i).2) i)).1
          exact (measurable_from_prod_countable_left (f := fun p : (Fin (n + 2) → Space) × (Fin (n + 2) → Sec) => c p.2 * ψ fun i => p.1 (π p.2 i))
            fun s => by have := h.t.1; dsimp only; fun_prop).comp (MeasurableEquiv.arrowProdEquivProdArrow Space Sec (Fin (n + 2))).measurable
        --> z : Fin (n + 2) → Om  ⊢ ‖Ψ z‖ ≤ C * (fun x => ∏ i, Wt.w (x i)) z
        have C0 : 0 ≤ C := (norm_nonneg _).trans (by simpa using hC 0)
        rw [eΨ]; refine (norm_mul_le_of_le (r₁ := 1) (by simpa using (single_le_sum (fun s _ => sq_nonneg (c s)) (mem_univ _)).trans c1.le) (hC _)).trans ?_
        --> ⊢ 1 * (C * Real.exp (-(↑n + 2) * ‖fun i => (z ((π fun i => (z i).2) i)).1‖)) ≤ C * (fun x => ∏ i, Wt.w (x i)) z
        simp only [Wt.w, ← Real.exp_sum, one_mul]; gcongr
        --> ⊢ -(↑n + 2) * ‖fun i => (z ((π fun i => (z i).2) i)).1‖ ≤ ∑ x, -1 * ‖(z x).1‖
        rw [← Equiv.sum_comp (π fun i => (z i).2), ← mul_sum]
        --> ⊢ -(↑n + 2) * ‖fun i => (z ((π fun i => (z i).2) i)).1‖ ≤ -1 * ∑ i, ‖(z ((π fun i => (z i).2) i)).1‖
        have := sum_le_sum fun i (_ : i ∈ univ) => norm_le_pi_norm (fun i => (z (π (fun i => (z i).2) i)).1) i
        --> this : ∑ i, ‖(z ((π fun i => (z i).2) i)).1‖ ≤ ∑ i, ‖fun i => (z ((π fun i => (z i).2) i)).1‖
        simp only [sum_const, card_fin, nsmul_eq_mul] at this; push_cast at this; /-> this : ∑ i, ‖(z ((π fun i => (z i).2) i)).1‖ ≤ (↑n + 2) * ‖fun i => (z ((π fun i => (z i).2) i)).1‖ -/ linarith
      --> k : ¬m = n + 2
      · simp only [Φ, List.length_ofFn, k, if_false]; exact Submodule.zero_mem _
    --> l : List Om;  a b : Om;  m : List Om  ⊢ Φ (l ++ a :: b :: m) = -Φ (l ++ b :: a :: m)
    · simp only [Φ, List.length_append, List.length_cons]; split_ifs with k
      --> k : l.length + (m.length + 1 + 1) = n + 2
      --> ⊢ (↑q * Ψ fun i => (l ++ a :: b :: m)[↑i]?.getD (0, sec 0)) = -(↑q * Ψ fun i => (l ++ b :: a :: m)[↑i]?.getD (0, sec 0))
      · rw [← mul_neg, ← as ⟨l.length, by omega⟩ ⟨l.length + 1, by omega⟩ (by simp)]
        --> ⊢ … = ↑q * Ψ ((fun i => …) ∘ ⇑(Equiv.swap ⟨l.length, ⋯⟩ ⟨l.length + 1, ⋯⟩))
        congr 2; ext1 i; simp only [Function.comp, Equiv.swap_apply_def, Fin.ext_iff]; congr 1; /-> i : Fin (n + 2)  ⊢ (l ++ a :: b :: m)[↑i]? = (l ++ b :: a :: m)[↑(if ↑i = l.length then ⟨l.length + 1, ⋯⟩ else if ↑i = l.length + 1 then ⟨l.length, ⋯⟩ else i)]? -/ grind
      --> k : ¬l.length + (m.length + 1 + 1) = n + 2  ⊢ 0 = -0
      · simp
  have lv : ∀ (y z : Fk Om) m, (∀ l : List Om, l.length ≠ m → y.fn l = 0) → ⟪y, z⟫ = (ipn m y.fn z.fn).re / m.factorial := fun y z m k =>
    (Fk.sum y z).unique (hasSum_single m fun j hj => by simp [ipn, fun r : Fin j → Om => k (List.ofFn r) (by simpa)])
  have nq : ∀ z : ℂ, ‖q * z‖ ^ 2 = (n + 2).factorial * ‖z‖ ^ 2 := fun z => by simp [mul_pow, hq]
  refine ⟨x, ?_, fun σ a b f t => Fk.ext fun l => ?_, fun M χ V κ μ Z t mV H => ?_, fun v nq' ne g Y f f' cv pv t H m => ?_⟩
  --> ⊢ ‖x‖ ^ 2 = 1
  · rw [← real_inner_self_eq_norm_sq, lv x x _ x0, (x.hi x _).uq ((ex (W := fun _ => 1) continuous_const).mul (n + 2).factorial) fun z => by
      --> z : Fin (n + 2) → Om
      --> ⊢ ⟪x.fn (List.ofFn z), x.fn (List.ofFn z)⟫ = ↑(n + 2).factorial * (1 * ‖Ψ z‖ ^ 2)
      rw [real_inner_self_eq_norm_sq, x1, nq, one_mul]]
    --> ⊢ (↑(n + 2).factorial * ∑ s, c s ^ 2 * Ex ψ fun x => 1) / ↑(n + 2).factorial = 1
    simp [Ex, n1, c1, Nat.factorial_ne_zero]
  --> σ : ℕ;  a : 2 ≤ σ;  b : σ < 2002;  f : Space → ℂ;  t : Tame f;  l : List Om
  --> ⊢ ((Aop σ f) x).fn l = Fk.fn 0 l
  · have : ∀ y, x.fn ((y, sec σ) :: l) = 0 := fun y => by
      --> y : Space  ⊢ x.fn ((y, sec σ) :: l) = 0
      obtain ⟨m, r, rfl⟩ : ∃ (m : ℕ) (r : Fin m → Om), List.ofFn r = l := ⟨_, _, List.ofFn_get l⟩
      --> ⊢ x.fn ((y, sec σ) :: List.ofFn r) = 0
      by_cases k : m = n + 1
      --> k : m = n + 1
      · subst k; rw [← List.ofFn_cons, x1, sp0, mul_zero]
        --> r : Fin (n + 1) → Om  ⊢ ∀ σ_1 < 2, (Fin.cons (y, sec σ) r 0).2 ≠ sec σ_1
        intro τ hτ; simp only [Fin.cons_zero, Ne, sec_inj b (show τ < 2002 by omega)]; /-> τ : ℕ;  hτ : τ < 2  ⊢ ¬σ = τ -/ omega
      --> k : ¬m = n + 1
      · exact x0 _ (by simpa)
    simp only [Aop_fn t, this, mul_zero, integral_zero]; /-> ⊢ 0 = Fk.fn 0 l -/ rfl
  --> M : ℕ;  χ : ℕ → Space → ℂ;  V : Space → ℝ;  κ : ℝ;  μ : ℕ → ℝ;  Z : ℕ → ℕ → ℕ → ℝ
  --> t : ∀ I < M, Tame (χ I);  mV : Mod' V
  --> H : ∀ σ < 2, ∀ (u : Space → ℂ) (u' : Fin 3 → Space → ℂ), Sob u u' → 0 ≤ (∫ (y : Space), κ * kd u u' y + (V y - μ σ) * ‖u y‖ ^ 2) + ∑ I ∈ range M, ∑ J ∈ range M, Z σ I J * ⟪ov (χ I) u, ov (χ J) u⟫
  --> ⊢ ∑ i, μ (spn up ↑i) ≤ (κ * Kin ψ + Ex ψ fun x => ∑ i, V (x i)) + ∑ σ ∈ range 2, ∑ I ∈ range M, ∑ J ∈ range M, Z σ I J * ⟪(Aop σ (χ I)) x, (Aop σ (χ J)) x⟫
  · let μ' (s : Sec) := if s = sec 1 then μ 1 else μ 0
    have eμ : ∀ σ < 2, μ' (sec σ) = μ σ := fun σ _ => by interval_cases σ <;> simp [μ', sec_inj]
    let F (z : Fin (n + 2) → Om) := κ * k1 (fun y => Ψ (Function.update z 0 (y, (z 0).2))) (z 0).1 + (V (z 0).1 - μ' (z 0).2) * ‖Ψ z‖ ^ 2
    let e (i : Fin (n + 2)) := κ * (∫ x, kn ψ i x) + Ex ψ (fun x => V (x i)) - μ (spn up i)
    have cV := mV.1
    --> cV : Continuous V
    have iF : ∀ i, HI volume F (∑ s, c s ^ 2 * e ((π s).symm i)) := by
      intro i
      --> i : Fin (n + 2)
      refine ((zp (G := fun z => κ * k1 (fun y => Ψ (Function.update z i (y, (z i).2))) (z i).1 + (V (z i).1 - μ' (z i).2) * ‖Ψ z‖ ^ 2) fun s => ?_).perm (Equiv.swap 0 i)).cg (fun z => ?_) rfl
      --> s : Fin (n + 2) → Sec
      --> ⊢ HI volume (fun x => κ * k1 (fun y => Ψ (Function.update (fun i => (x i, s i)) i (y, ((fun i => (x i, s i)) i).2))) ((fun i => (x i, s i)) i).1 + (V ((fun i => (x i, s i)) i).1 - μ' ((fun i => (x i, s i)) i).2) * ‖Ψ fun i => (x i, s i)‖ ^ 2) (c s ^ 2 * e ((Equiv.symm (π s)) i))
      · obtain ⟨j, rfl⟩ := (π s).surjective i
        --> j : Fin (n + 2)
        --> ⊢ HI volume (fun x => κ * k1 (fun y => Ψ (Function.update (fun i => (x i, s i)) ((π s) j) (y, ((fun i => (x i, s i)) ((π s) j)).2))) ((fun i => (x i, s i)) ((π s) j)).1 + (V ((fun i => (x i, s i)) ((π s) j)).1 - μ' ((fun i => (x i, s i)) ((π s) j)).2) * ‖Ψ fun i => (x i, s i)‖ ^ 2) (c s ^ 2 * e ((Equiv.symm (π s)) ((π s) j)))
        refine ((((((h.hk j).mul κ).add (h.ex (W := fun x => V (x j)) (by fun_prop))).sub (h.t.sq.hi.mul (μ (spn up j)))).perm (π s)).mul (c s ^ 2)).cg (fun z => ?_) (by simp [e, n1])
        --> z : Fin (n + 2) → Space
        --> ⊢ κ * k1 (fun y => Ψ (Function.update (fun i => (z i, s i)) ((π s) j) (y, ((fun i => (z i, s i)) ((π s) j)).2))) ((fun i => (z i, s i)) ((π s) j)).1 + (V ((fun i => (z i, s i)) ((π s) j)).1 - μ' ((fun i => (z i, s i)) ((π s) j)).2) * ‖Ψ fun i => (z i, s i)‖ ^ 2 = c s ^ 2 * (κ * kn ψ j (z ∘ ⇑(π s)) + V ((z ∘ ⇑(π s)) j) * ‖ψ (z ∘ ⇑(π s))‖ ^ 2 - μ (spn up ↑j) * ‖ψ (z ∘ ⇑(π s))‖ ^ 2)
        have : ∀ y, Ψ (Function.update (fun i => (z i, s i)) (π s j) (y, s (π s j))) = c s * ψ (Function.update (z ∘ π s) j y) := fun y => by
          --> y : Space
          --> ⊢ Ψ (Function.update (fun i => (z i, s i)) ((π s) j) (y, s ((π s) j))) = ↑(c s) * ψ (Function.update (z ∘ ⇑(π s)) j y)
          rw [show Function.update (fun i => (z i, s i)) (π s j) (y, s (π s j)) = fun i => (Function.update z (π s j) y i, s i) by ext1 i; grind, eΨ]
          --> ⊢ (↑(c fun i => (Function.update z ((π s) j) y i, s i).2) * ψ fun i => (Function.update z ((π s) j) y ((π fun i => (Function.update z ((π s) j) y i, s i).2) i), s ((π fun i => (Function.update z ((π s) j) y i, s i).2) i)).1) = …
          congr 2; ext1 i; /-> ⊢ … = Function.update (z ∘ ⇑(π s)) j y i -/ simp [Function.update_apply]
        simp only [this, k1_mul, ← h.k1]; rw [eΨ]
        --> ⊢ κ * (c s ^ 2 * k1 (fun x => ψ (Function.update (z ∘ ⇑(π s)) j x)) (z ((π s) j))) + (V (z ((π s) j)) - μ' (s ((π s) j))) * ‖↑(c fun i => (z i, s i).2) * ψ fun i => (z ((π fun i => (z i, s i).2) i), s ((π fun i => (z i, s i).2) i)).1‖ ^ 2 = c s ^ 2 * (κ * k1 (fun x => ψ (Function.update (z ∘ ⇑(π s)) j x)) ((z ∘ ⇑(π s)) j) + … - …)
        by_cases c0 : c s = 0
        --> c0 : c s = 0
        · simp [c0]
        --> c0 : ¬c s = 0
        rw [hπ s c0, eμ _ (spn2 _ _)]; simp [mul_pow, Function.comp_def]; /-> ⊢ κ * (c s ^ 2 * k1 (fun x => ψ (Function.update (fun x => z ((π s) x)) j x)) (z ((π s) j))) + (V (z ((π s) j)) - μ (spn up ↑j)) * ((c fun i => s i) ^ 2 * ‖ψ fun i => z ((π fun i => s i) i)‖ ^ 2) = c s ^ 2 * (κ * k1 (fun x => ψ (Function.update (fun x => z ((π s) x)) j x)) (z ((π s) j)) + V (z ((π s) j)) * ‖ψ fun x => z ((π s) x)‖ ^ 2 - μ (spn up ↑j) * ‖ψ fun x => z ((π s) x)‖ ^ 2) -/ ring
      --> z : Fin (n + 2) → Om
      --> ⊢ F z = κ * k1 (fun y => Ψ (Function.update (z ∘ ⇑(Equiv.swap 0 i)) i (y, ((z ∘ ⇑(Equiv.swap 0 i)) i).2))) ((z ∘ ⇑(Equiv.swap 0 i)) i).1 + (V ((z ∘ ⇑(Equiv.swap 0 i)) i).1 - μ' ((z ∘ ⇑(Equiv.swap 0 i)) i).2) * ‖Ψ (z ∘ ⇑(Equiv.swap 0 i))‖ ^ 2
      by_cases i0 : 0 = i
      --> i0 : 0 = i
      · simp [← i0, F]
      --> i0 : ¬0 = i
      have : ∀ w, Function.update (z ∘ Equiv.swap 0 i) i w = Function.update z 0 w ∘ Equiv.swap 0 i := by simp [Function.update_comp_equiv]
      have k := k1_mul (-1); simp only [Complex.ofReal_neg, Complex.ofReal_one, neg_one_mul] at k
      --> k : ∀ (u : Space → ℂ) (y : Space), k1 (fun x => -u x) y = (-1) ^ 2 * k1 u y
      simp [this, as 0 i i0, k, F]
    have eF : (n + 2) * ∫ z, F z = ∑ i, e i := by
      have := sum_congr rfl fun i (_ : i ∈ univ) => (iF i).2
      --> this : ∑ i, ∫ (x : Fin (n + 2) → Om), F x = ∑ i, ∑ s, c s ^ 2 * e ((Equiv.symm (π s)) i)
      rw [sum_comm] at this; /-> this : ∑ i, ∫ (x : Fin (n + 2) → Om), F x = ∑ y, ∑ x, c y ^ 2 * e ((Equiv.symm (π y)) x) -/ simpa [← mul_sum, Equiv.sum_comp, ← sum_mul, c1] using this
    have := (((iF 0).1.hi.cons.fr.mul (n + 2).factorial).add (HI.sum (range 2) fun σ _ => HI.sum (range M) fun I _ => HI.sum (range M) fun J _ =>
      ((Aop σ (χ I) x).hi (Aop σ (χ J) x) (n + 1)).mul (Z σ I J))).nn fun r => ?_
    --> this : 0 ≤ (↑(n + 2).factorial * ∫ (x : Fin (n + 2) → Om), F x) + ∑ i ∈ range 2, ∑ i_1 ∈ range M, ∑ i_2 ∈ range M, Z i i_1 i_2 * (ipn (n + 1) ((Aop i (χ i_1)) x).fn ((Aop i (χ i_2)) x).fn).re
    · have e2 : ∀ σ, ∀ I ∈ range M, ∀ J, (ipn (n + 1) (Aop σ (χ I) x).fn (Aop σ (χ J) x).fn).re = ⟪Aop σ (χ I) x, Aop σ (χ J) x⟫ * (n + 1).factorial := fun σ I hI J => by
        --> σ I : ℕ;  hI : I ∈ range M;  J : ℕ
        --> ⊢ (ipn (n + 1) ((Aop σ (χ I)) x).fn ((Aop σ (χ J)) x).fn).re = ⟪(Aop σ (χ I)) x, (Aop σ (χ J)) x⟫ * ↑(n + 1).factorial
        rw [lv _ _ (n + 1) fun l hl => by simp [Aop_fn (t I (mem_range.1 hI)), fun y => x0 (y :: l) (by simpa)]]; /-> ⊢ … = (ipn (n + 1) ((Aop σ (χ I)) x).fn ((Aop σ (χ J)) x).fn).re / ↑(n + 1).factorial * ↑(n + 1).factorial -/ field_simp
      simp +contextual only [e2] at this
      --> this : 0 ≤ … + ∑ x_1 ∈ range 2, ∑ x_2 ∈ range M, ∑ x_3 ∈ range M, Z x_1 x_2 x_3 * (⟪(Aop x_1 (χ x_2)) x, (Aop x_1 (χ x_3)) x⟫ * ↑(n + 1).factorial)
      simp only [← mul_assoc, ← sum_mul] at this
      --> this : 0 ≤ … + (∑ i ∈ range 2, ∑ i_1 ∈ range M, ∑ i_2 ∈ range M, Z i i_1 i_2 * ⟪(Aop i (χ i_1)) x, (Aop i (χ i_2)) x⟫) * ↑(n + 1).factorial
      rw [Nat.factorial_succ, Nat.cast_mul, mul_right_comm, ← add_mul] at this
      --> this : 0 ≤ ((↑(n + 1 + 1) * ∫ (x : Fin (n + 2) → Om), F x) + ∑ i ∈ range 2, …) * ↑(n + 1).factorial
      have := nonneg_of_mul_nonneg_left this (by positivity)
      --> this : 0 ≤ (↑(n + 1 + 1) * ∫ (x : Fin (n + 2) → Om), F x) + ∑ i ∈ range 2, ∑ i_1 ∈ range M, ∑ i_2 ∈ range M, Z i i_1 i_2 * ⟪(Aop i (χ i_1)) x, (Aop i (χ i_2)) x⟫
      have e3 : Ex ψ (fun x => ∑ i, V (x i)) = _ := ((HI.sum univ fun j _ => h.ex (W := fun x => V (x j)) (by fun_prop)).cg (fun _ => sum_mul ..) rfl).2
      --> e3 : (Ex ψ fun x => ∑ i, V (x i)) = ∑ i, Ex ψ fun x => V (x i)
      simp only [e, sum_sub_distrib, sum_add_distrib, ← mul_sum] at eF
      --> eF : … = ((κ * ∑ i, ∫ (x : Fin (n + 2) → Space), kn ψ i x) + ∑ x, Ex ψ fun x_1 => V (x_1 x)) - ∑ x, μ (spn up ↑x)
      push_cast at this; rw [Kin]; /-> this : 0 ≤ ((↑n + 1 + 1) * ∫ (x : Fin (n + 2) → Om), F x) + …  ⊢ ∑ i, μ (spn up ↑i) ≤ ((κ * ∑ i, ∫ (x : Fin (n + 2) → Space), kn ψ i x) + Ex ψ fun x => ∑ i, V (x i)) + … -/ linarith
    --> r : Fin (n + 1) → Om
    --> ⊢ 0 ≤ (↑(n + 2).factorial * ∫ (x : Om), F (Fin.cons (x, r).1 (x, r).2)) + ∑ i ∈ range 2, ∑ i_1 ∈ range M, ∑ i_2 ∈ range M, Z i i_1 i_2 * ⟪((Aop i (χ i_1)) x).fn (List.ofFn r), ((Aop i (χ i_2)) x).fn (List.ofFn r)⟫
    let u (s : Sec) (y : Space) := q * Ψ (Fin.cons (y, s) r)
    have su := fun s => Sob.cpt (u := u s) (by
      --> s : Sec  ⊢ ContDiff ℝ (↑⊤) (u s)
      have : ∀ y : Space, (fun i => ((Fin.cons (y, s) r : Fin (n + 2) → Om) i).2) = Fin.cons s fun i => (r i).2 := fun y => Fin.comp_cons Prod.snd _ _
      simp only [u, eΨ, this]
      --> ⊢ ContDiff ℝ ↑⊤ fun y => ↑q * (↑(c (Fin.cons s fun i => (r i).2)) * ψ fun i => (Fin.cons (y, s) r ((π (Fin.cons s fun i => (r i).2)) i)).1)
      refine contDiff_const.mul (contDiff_const.mul (h.s.comp (contDiff_pi.2 fun i => ?_)))
      --> i : Fin (n + 2)  ⊢ ContDiff ℝ ↑⊤ fun x => (Fin.cons (x, s) r ((π (Fin.cons s fun i => (r i).2)) i)).1
      generalize π _ i = j; /-> j : Fin (n + 2)  ⊢ ContDiff ℝ ↑⊤ fun x => (Fin.cons (x, s) r j).1 -/ induction j using Fin.cases <;> simp <;> fun_prop)
      (.mul_left (.intro (isCompact_closedBall 0 R) fun y hy => by_contra fun k => hy (by simpa using bd _ 0 k)))
    --> su : ∀ (s : Sec), Sob (u s) fun k x => (fderiv ℝ (u s) x) (ev k)
    have i1 := HI.fib sec_vol (f := fun w : Om => (n + 2).factorial * F (Fin.cons w r)) fun s =>
      (((su s).tk.cmul κ).add ((su s).t.sq.mul (mV.sub (.const (μ' s))))).hi.cg (fun y => by
        --> s : Sec;  y : Space
        --> ⊢ ↑(n + 2).factorial * F (Fin.cons (y, s) r) = κ * kd (u s) (fun k x => (fderiv ℝ (u s) x) (ev k)) y + (V y - μ' s) * ‖u s y‖ ^ 2
        change _ = κ * k1 (u s) y + _
        --> ⊢ ↑(n + 2).factorial * F (Fin.cons (y, s) r) = κ * k1 (u s) y + (V y - μ' s) * ‖u s y‖ ^ 2
        simp only [F, u, k1_mul, nq, hq, Fin.cons_zero, Fin.update_cons_zero]; ring) rfl
    --> i1 : HI volume (fun w => ↑(n + 2).factorial * F (Fin.cons w r)) (∑ s, ∫ (x : Space), κ * kd (u s) (fun k x => (fderiv ℝ (u s) x) (ev k)) x + (V x - μ' s) * ‖u s x‖ ^ 2)
    dsimp only; rw [← integral_const_mul, i1.2]
    --> ⊢ 0 ≤ (∑ s, ∫ (x : Space), κ * kd (u s) (fun k x => (fderiv ℝ (u s) x) (ev k)) x + (V x - μ' s) * ‖u s x‖ ^ 2) + …
    refine le_trans ?_ (add_le_add (sum_sec _ fun s hs => ?_) le_rfl)
    --> ⊢ 0 ≤ (∑ σ ∈ range 2, ∫ (x : Space), κ * kd (u (sec σ)) (fun k x => (fderiv ℝ (u (sec σ)) x) (ev k)) x + (V x - μ' (sec σ)) * ‖u (sec σ) x‖ ^ 2) + …
    · rw [← sum_add_distrib]; refine sum_nonneg fun σ hσ => (H σ (mem_range.1 hσ) _ _ (su (sec σ))).trans_eq ?_
      --> σ : ℕ;  hσ : σ ∈ range 2
      --> ⊢ (∫ (y : Space), κ * kd (u (sec σ)) … y + (V y - μ σ) * ‖u (sec σ) y‖ ^ 2) + ∑ I ∈ range M, ∑ J ∈ range M, Z σ I J * ⟪ov (χ I) (u (sec σ)), ov (χ J) (u (sec σ))⟫ = (∫ (x : Space), κ * kd (u (sec σ)) (fun k x => (fderiv ℝ (u (sec σ)) x) (ev k)) x + …) + ∑ i ∈ range M, ∑ i_1 ∈ range M, Z σ i i_1 * ⟪((Aop σ (χ i)) x).fn (List.ofFn r), ((Aop σ (χ i_1)) x).fn (List.ofFn r)⟫
      rw [eμ σ (mem_range.1 hσ)]; congr! 3 with I a J b
      --> I : ℕ;  a : I ∈ range M;  J : ℕ;  b : J ∈ range M
      --> ⊢ … = Z σ I J * ⟪((Aop σ (χ I)) x).fn (List.ofFn r), ((Aop σ (χ J)) x).fn (List.ofFn r)⟫
      simp only [Aop_fn (t I (mem_range.1 a)), Aop_fn (t J (mem_range.1 b)), ← List.ofFn_cons, x1]; /-> ⊢ … = Z σ I J * ⟪∫ (y : Space), (starRingEnd ℂ) (χ I y) * (↑q * Ψ (Fin.cons (y, sec σ) r)), ∫ (y : Space), (starRingEnd ℂ) (χ J y) * (↑q * Ψ (Fin.cons (y, sec σ) r))⟫ -/ rfl
    --> s : Sec;  hs : ∀ σ < 2, s ≠ sec σ
    --> ⊢ 0 ≤ ∫ (x : Space), κ * kd (u s) (fun k x => (fderiv ℝ (u s) x) (ev k)) x + (V x - μ' s) * ‖u s x‖ ^ 2
    · simp [show u s = fun _ => 0 from funext fun y => mul_eq_zero_of_right _ (sp0 _ hs), kd, Dm]
  --> v : Space × Space → ℝ;  nq' : ℕ;  ne : ℕ → ℕ;  g Y : ℕ → ℕ → ℝ;  f f' : ℕ → ℕ → Space → ℂ
  --> cv : Continuous v;  pv : ∀ (p : Space × Space), 0 < v p
  --> t : ∀ q < nq', ∀ e < ne q, Tame (f q e) ∧ Tame (f' q e)
  --> H : ∀ q < nq', ∀ r < nq', HI volume (fun p => ↑(v p)⁻¹ * ((starRingEnd ℂ) (∑ e ∈ range (ne q), ↑(g q e) * (f q e p.1 * f' q e p.2)) * ∑ e ∈ range (ne r), ↑(g r e) * (f r e p.1 * f' r e p.2))) ↑(Y q r)
  --> m : ℕ → ℕ → ℕ → Fk Om
  --> ⊢ ∑ σ ∈ range 2, ∑ τ ∈ range 2, (2 * ∑ q ∈ range nq', ∑ e ∈ range (ne q), g q e * ⟪(Aop τ (f' q e)) ((Aop σ (f q e)) x), m σ τ q⟫ - ∑ q ∈ range nq', ∑ r ∈ range nq', Y q r * ⟪m σ τ q, m σ τ r⟫) ≤ Ex ψ fun x => ∑ i, ∑ j, if i = j then 0 else v (x i, x j)
  · have iF := fun i j : Fin (n + 2) => ex (W := fun x => if i = j then 0 else v (x i, x j)) (by fun_prop)
    --> iF : ∀ (i j : Fin (n + 2)), HI volume (fun x => (if i = j then 0 else v ((fun i => (x i).1) i, (fun i => (x i).1) j)) * ‖Ψ x‖ ^ 2) (∑ s, c s ^ 2 * Ex ψ fun x => if i = j then 0 else v ((x ∘ ⇑(Equiv.symm (π s))) i, (x ∘ ⇑(Equiv.symm (π s))) j))
    have np : ∀ (σ : Equiv.Perm (Fin (n + 2))) z, ‖Ψ (z ∘ σ)‖ = ‖Ψ z‖ := fun σ => by
      --> σ : Equiv.Perm (Fin (n + 2))  ⊢ ∀ (z : Fin (n + 2) → Om), ‖Ψ (z ∘ ⇑σ)‖ = ‖Ψ z‖
      induction σ using Equiv.Perm.swap_induction_on with
      --> ⊢ ∀ (z : Fin (n + 2) → Om), ‖Ψ (z ∘ ⇑1)‖ = ‖Ψ z‖
      | one => simp
      --> i j : Fin (n + 2);  ij : i ≠ j;  ih : ∀ (z : Fin (n + 2) → Om), ‖Ψ (z ∘ ⇑σ)‖ = ‖Ψ z‖
      --> ⊢ ∀ (z : Fin (n + 2) → Om), ‖Ψ (z ∘ ⇑(Equiv.swap i j * σ))‖ = ‖Ψ z‖
      | swap_mul σ i j ij ih => intro z; /-> z : Fin (n + 2) → Om -/ rw [Equiv.Perm.coe_mul, ← Function.comp_assoc, ih, as i j ij, norm_neg]
    obtain ⟨I, i0⟩ : ∃ I, HI volume (fun z : Fin (n + 2) → Om => v ((z 0).1, (z 1).1) * ‖Ψ z‖ ^ 2) I := ⟨_, (iF 0 1).cg (by simp) rfl⟩
    have eI : (Ex ψ fun x => ∑ i, ∑ j, if i = j then 0 else v (x i, x j)) = (n + 2) * (n + 1) * I := by
      have := (ex (W := fun x => ∑ i, ∑ j, if i = j then 0 else v (x i, x j)) (by fun_prop)).uq (HI.sum univ fun (i : Fin (n + 2)) _ => HI.sum univ fun j _ =>
        (?_ : HI volume (fun z : Fin (n + 2) → Om => (if i = j then 0 else v ((z i).1, (z j).1)) * ‖Ψ z‖ ^ 2) (I - if i = j then I else 0))) fun _ => by simp only [sum_mul]
      --> this : (∑ s, c s ^ 2 * Ex ψ fun x => ∑ i, ∑ j, if i = j then 0 else v ((x ∘ ⇑(Equiv.symm (π s))) i, (x ∘ ⇑(Equiv.symm (π s))) j)) = ∑ i, ∑ i_1, (I - if i = i_1 then I else 0)
      · have e : ∀ (σ : Equiv.Perm (Fin (n + 2))) (x : Fin (n + 2) → Space), (∑ i, ∑ j, if i = j then 0 else v ((x ∘ σ) i, (x ∘ σ) j)) = ∑ i, ∑ j, if i = j then 0 else v (x i, x j) :=
          fun σ x => Fintype.sum_equiv σ _ _ fun i => Fintype.sum_equiv σ _ _ (by simp)
        simp only [e, ← sum_mul, c1, one_mul] at this
        --> this : (Ex ψ fun x => ∑ i, ∑ j, if i = j then 0 else v (x i, x j)) = ∑ i, ∑ i_1, (I - if i = i_1 then I else 0)
        rw [this]; simp; /-> ⊢ (↑n + 2) * ((↑n + 2) * I) - (↑n + 2) * I = (↑n + 2) * (↑n + 1) * I -/ ring
      --> i : Fin (n + 2);  x✝¹ : i ∈ univ;  j : Fin (n + 2);  x✝ : j ∈ univ
      --> ⊢ HI volume (fun z => (if i = j then 0 else v ((z i).1, (z j).1)) * ‖Ψ z‖ ^ 2) (I - if i = j then I else 0)
      by_cases ij : i = j
      --> ij : i = j
      · constructor <;> simp [ij]
      --> ij : ¬i = j
      obtain ⟨σ, rfl, rfl⟩ := perm2 (zero_ne_one' (Fin (n + 2))) ij
      --> σ : Equiv.Perm (Fin (n + 2));  x✝¹ : σ 0 ∈ univ;  x✝ : σ 1 ∈ univ;  ij : ¬σ 0 = σ 1
      --> ⊢ HI volume (fun z => (if σ 0 = σ 1 then 0 else v ((z (σ 0)).1, (z (σ 1)).1)) * ‖Ψ z‖ ^ 2) (I - if σ 0 = σ 1 then I else 0)
      exact (i0.perm σ).cg (by simp [np]) (by simp)
    rw [eI]
    --> ⊢ … ≤ (↑n + 2) * (↑n + 1) * I
    refine hasSum_le (fun k => ?_) (hasSum_sum fun σ _ => hasSum_sum fun τ _ => ((hasSum_sum fun q _ => hasSum_sum fun e _ => (Fk.sum _ _).mul_left _).mul_left 2).sub
      (hasSum_sum fun q _ => hasSum_sum fun e _ => (Fk.sum _ _).mul_left _)) (hasSum_ite_eq n _)
    --> k : ℕ
    --> ⊢ ∑ i ∈ range 2, ∑ i_1 ∈ range 2, (2 * ∑ i_2 ∈ range nq', ∑ i_3 ∈ range (ne i_2), g i_2 i_3 * ((ipn k ((Aop i_1 (f' i_2 i_3)) ((Aop i (f i_2 i_3)) x)).fn (m i i_1 i_2).fn).re / ↑k.factorial) - ∑ i_2 ∈ range nq', ∑ i_3 ∈ range nq', Y i_2 i_3 * ((ipn k (m i i_1 i_2).fn (m i i_1 i_3).fn).re / ↑k.factorial)) ≤ if k = n then (↑n + 2) * (↑n + 1) * I else 0
    simp only [← mul_div_assoc, ← sum_div, ← sub_div]
    --> ⊢ (∑ i ∈ range 2, ∑ i_1 ∈ range 2, (2 * ∑ i_2 ∈ range nq', ∑ i_3 ∈ range (ne i_2), g i_2 i_3 * … - ∑ i_2 ∈ range nq', ∑ i_3 ∈ range nq', Y i_2 i_3 * …)) / ↑k.factorial ≤ …
    rw [div_le_iff₀ (by positivity)]
    --> ⊢ ∑ i ∈ range 2, … ≤ (if k = n then (↑n + 2) * (↑n + 1) * I else 0) * ↑k.factorial
    have i1 : HI volume (fun z : Fin (k + 2) → Om => v ((z 0).1, (z 1).1) * ‖x.fn (List.ofFn z)‖ ^ 2) ((if k = n then (n + 2) * (n + 1) * I else 0) * k.factorial) := by
      by_cases e : k = n
      --> e : k = n
      · subst e; exact (i0.mul (k + 2).factorial).cg (fun z => by rw [x1, nq]; ring) (by simp [Nat.factorial_succ]; ring)
      --> e : ¬k = n
      · simp only [fun z : Fin (k + 2) → Om => x0 (List.ofFn z) (by simpa)]; /-> ⊢ HI volume (fun z => v ((z 0).1, (z 1).1) * ‖0‖ ^ 2) … -/ constructor <;> simp [e]
    refine (HI.sum _ fun σ _ => HI.sum _ fun τ _ => ((HI.sum _ fun q _ => HI.sum _ fun e _ => (Fk.hi _ _ k).mul _).mul 2).sub
      (HI.sum _ fun q _ => HI.sum _ fun e _ => (Fk.hi _ _ k).mul _)).le i1.cons.fr.cons.fr fun r => ?_
    --> r : Fin k → Om  ⊢ (long)
    let u (s s' : Sec) (p : Space × Space) := x.fn ((p.1, s) :: (p.2, s') :: List.ofFn r)
    have su : ∀ s s', Continuous (u s s') ∧ HasCompactSupport (u s s') := fun s s' => by
      --> s s' : Sec  ⊢ Continuous (u s s') ∧ HasCompactSupport (u s s')
      by_cases e : k = n
      --> e : k = n
      · subst e; simp only [u, ← List.ofFn_cons, x1]
        --> ψ : (Fin (k + 2) → Space) → ℂ;  n1 : ∫ (x : Fin (k + 2) → Space), ‖ψ x‖ ^ 2 = 1
        --> Ψ : (Fin (k + 2) → Om) → ℂ;  c : (Fin (k + 2) → Sec) → ℝ
        --> π : (Fin (k + 2) → Sec) → Equiv.Perm (Fin (k + 2))
        --> as : ∀ (i j : Fin (k + 2)), i ≠ j → ∀ (x : Fin (k + 2) → Om), Ψ (x ∘ ⇑(Equiv.swap i j)) = -Ψ x
        --> eΨ : ∀ (x : Fin (k + 2) → Om), Ψ x = ↑(c fun i => (x i).2) * ψ fun i => (x ((π fun i => (x i).2) i)).1
        --> hπ : ∀ (s : Fin (k + 2) → Sec), c s ≠ 0 → ∀ (i : Fin (k + 2)), s ((π s) i) = sec (spn up ↑i)
        --> zp : ∀ {G : (Fin (k + 2) → Om) → ℝ} {a : (Fin (k + 2) → Sec) → ℝ}, (∀ (s : Fin (k + 2) → Sec), …) → HI volume G (∑ s, a s)
        --> ex : ∀ {W : (Fin (k + 2) → Space) → ℝ}, …
        --> sp0 : ∀ (x : Fin (k + 2) → Om), (∀ σ < 2, (x 0).2 ≠ sec σ) → Ψ x = 0
        --> bd : ∀ (x : Fin (k + 2) → Om) (i : Fin (k + 2)), Ψ x ≠ 0 → ‖(x i).1‖ ≤ R
        --> hq : q ^ 2 = ↑(k + 2).factorial;  x1 : ∀ (z : Fin (k + 2) → Om), x.fn (List.ofFn z) = ↑q * Ψ z
        --> x0 : ∀ (l : List Om), l.length ≠ k + 2 → x.fn l = 0
        --> nq : ∀ (z : ℂ), ‖↑q * z‖ ^ 2 = ↑(k + 2).factorial * ‖z‖ ^ 2;  iF : ∀ (i j : Fin (k + 2)), …
        --> np : ∀ (σ : Equiv.Perm (Fin (k + 2))) (z : Fin (k + 2) → Om), ‖Ψ (z ∘ ⇑σ)‖ = ‖Ψ z‖
        --> eI : (Ex ψ fun x => ∑ i, ∑ j, if i = j then 0 else v (x i, x j)) = (↑k + 2) * (↑k + 1) * I
        --> i1 : HI volume … ((if k = k then (↑k + 2) * (↑k + 1) * I else 0) * ↑k.factorial)
        --> ⊢ (Continuous fun p => ↑q * Ψ (Fin.cons (p.1, s) (Fin.cons (p.2, s') r))) ∧ HasCompactSupport fun p => ↑q * Ψ (Fin.cons (p.1, s) (Fin.cons (p.2, s') r))
        refine ⟨?_, .mul_left (.intro (isCompact_closedBall 0 R) fun y hy => by_contra fun k => hy (by simpa [Prod.norm_def] using And.intro (bd _ 0 k) (bd _ 1 k)))⟩
        --> ⊢ Continuous fun p => ↑q * Ψ (Fin.cons (p.1, s) (Fin.cons (p.2, s') r))
        have : ∀ p : Space × Space, (fun i => ((Fin.cons (p.1, s) (Fin.cons (p.2, s') r) : Fin (k + 2) → Om) i).2) = Fin.cons s (Fin.cons s' fun i => (r i).2) := fun y =>
          (Fin.comp_cons Prod.snd _ _).trans (congrArg _ (Fin.comp_cons Prod.snd _ _))
        simp only [eΨ, this]
        --> ⊢ Continuous fun p => ↑q * (↑(c (Fin.cons s (Fin.cons s' fun i => (r i).2))) * ψ fun i => (Fin.cons (p.1, s) (Fin.cons (p.2, s') r) ((π (Fin.cons s (Fin.cons s' fun i => (r i).2))) i)).1)
        refine continuous_const.mul (continuous_const.mul (h.t.1.comp (continuous_pi fun i => ?_)))
        --> i : Fin (k + 2)  ⊢ Continuous fun a => (Fin.cons (a.1, s) (Fin.cons (a.2, s') r) …).1
        generalize π _ i = j; induction j using Fin.cases with
        --> ⊢ Continuous fun a => (Fin.cons (a.1, s) (Fin.cons (a.2, s') r) 0).1
        | zero => exact continuous_fst
        --> j : Fin (k + 1)  ⊢ Continuous fun a => (Fin.cons (a.1, s) (Fin.cons (a.2, s') r) j.succ).1
        | succ j => induction j using Fin.cases <;> simp only [Fin.cons_succ, Fin.cons_zero] <;> fun_prop
      --> e : ¬k = n
      · rw [show u s s' = 0 from funext fun p => x0 _ (by simpa)]; /-> ⊢ Continuous 0 ∧ HasCompactSupport 0 -/ exact ⟨continuous_zero, .zero⟩
    have iu := fun s s' => (Continuous.integrable_of_hasCompactSupport (μ := volume) (f := fun p => v p * ‖u s s' p‖ ^ 2) (by have := (su s s').1; /-> s s' : Sec;  this : Continuous (u s s')  ⊢ Continuous fun p => v p * ‖u s s' p‖ ^ 2 -/ fun_prop)
      ((su s s').2.mono fun x hx h0 => hx (by simp [h0]))).hi
    --> iu : ∀ (s s' : Sec), HI volume (fun p => v p * ‖u s s' p‖ ^ 2) (∫ (x : Space × Space), v x * ‖u s s' x‖ ^ 2)
    --> ⊢ (long)
    have i2 := (HI.fib sec_vol (f := fun p : (Om × Space) × Sec => v (p.1.1.1, p.1.2) * ‖u p.1.1.2 p.2 (p.1.1.1, p.1.2)‖ ^ 2) fun s' =>
      (((HI.fib sec_vol (f := fun p : (Space × Space) × Sec => v p.1.swap * ‖u p.2 s' p.1.swap‖ ^ 2) fun s =>
        (iu s s').emb .prodComm Measure.measurePreserving_swap).emb _ volume_preserving_prodAssoc.symm).emb (ν := volume) .prodComm Measure.measurePreserving_swap)).emb _ volume_preserving_prodAssoc.symm
    --> i2 : HI volume (fun x => v ((MeasurableEquiv.prodAssoc.symm x).1.1.1, (MeasurableEquiv.prodAssoc.symm x).1.2) * ‖u (MeasurableEquiv.prodAssoc.symm x).1.1.2 (MeasurableEquiv.prodAssoc.symm x).2 ((MeasurableEquiv.prodAssoc.symm x).1.1.1, (MeasurableEquiv.prodAssoc.symm x).1.2)‖ ^ 2) (∑ s, ∑ s_1, ∫ (x : Space × Space), v x * ‖u s_1 s x‖ ^ 2)
    --> ⊢ (long)
    refine le_trans ?_ ((HI.fr (μ := volume) (ν := volume) i2).2.ge.trans_eq ?_)
    --> ⊢ ∑ i ∈ range 2, ∑ i_1 ∈ range 2, (2 * ∑ i_2 ∈ range nq', ∑ i_3 ∈ range (ne i_2), g i_2 i_3 * ⟪… (List.ofFn r), (m i i_1 i_2).fn (List.ofFn r)⟫ - ∑ i_2 ∈ range nq', ∑ i_3 ∈ range nq', Y i_2 i_3 * ⟪(m i i_1 i_2).fn (List.ofFn r), (m i i_1 i_3).fn (List.ofFn r)⟫) ≤ ∑ s, ∑ s_1, ∫ (x : Space × Space), v x * ‖u s_1 s x‖ ^ 2
    · refine le_trans (sum_le_sum fun τ _ => le_trans (sum_le_sum fun σ _ => ?_) (sum_sec _ fun s _ => (iu _ _).nn fun p => by have := pv p; /-> τ : ℕ;  x✝¹ : τ ∈ range 2;  s : Sec;  x✝ : ∀ σ < 2, s ≠ sec σ;  p : Space × Space;  this : 0 < v p  ⊢ 0 ≤ v p * ‖u s (sec τ) p‖ ^ 2 -/ positivity))
        (sum_sec _ fun s _ => sum_nonneg fun s _ => (iu _ _).nn fun p => by have := pv p; positivity) |>.trans_eq' sum_comm
      --> τ : ℕ;  x✝¹ : τ ∈ range 2;  σ : ℕ;  x✝ : σ ∈ range 2
      --> ⊢ 2 * ∑ i ∈ range nq', ∑ i_1 ∈ range (ne i), g i i_1 * ⟪((Aop τ (f' i i_1)) ((Aop σ (f i i_1)) x)).fn (List.ofFn r), (m σ τ i).fn (List.ofFn r)⟫ - ∑ i ∈ range nq', ∑ i_1 ∈ range nq', Y i i_1 * ⟪(m σ τ i).fn (List.ofFn r), (m σ τ i_1).fn (List.ofFn r)⟫ ≤ ∫ (x : Space × Space), v x * ‖u (sec σ) (sec τ) x‖ ^ 2
      refine le_trans (le_of_eq ?_) (dualineq (fun p => inv_pos.2 (pv p)) H (u := u (sec σ) (sec τ))
        (a := fun q => ∑ e ∈ range (ne q), g q e • (Aop τ (f' q e) (Aop σ (f q e) x)).fn (List.ofFn r)) (fun q hq => ?_) (by simpa only [inv_inv] using iu _ _) fun q => (m σ τ q).fn (List.ofFn r))
      --> ⊢ … = 2 * ∑ q ∈ range nq', ⟪∑ e ∈ range (ne q), g q e • ((Aop τ (f' q e)) ((Aop σ (f q e)) x)).fn (List.ofFn r), (m σ τ q).fn (List.ofFn r)⟫ - ∑ q ∈ range nq', ∑ r_1 ∈ range nq', Y q r_1 * ⟪(m σ τ q).fn (List.ofFn r), (m σ τ r_1).fn (List.ofFn r)⟫
      · simp only [sum_inner, real_inner_smul_left]
      --> hq✝ : q✝ ^ 2 = ↑(n + 2).factorial;  x1 : ∀ (z : Fin (n + 2) → Om), x.fn (List.ofFn z) = ↑q✝ * Ψ z
      --> nq : ∀ (z : ℂ), ‖↑q✝ * z‖ ^ 2 = ↑(n + 2).factorial * ‖z‖ ^ 2;  q : ℕ;  hq : q < nq'
      --> ⊢ HI volume (fun p => (starRingEnd ℂ) (∑ e ∈ range (ne q), ↑(g q e) * (f q e p.1 * f' q e p.2)) * u (sec σ) (sec τ) p) (∑ e ∈ range (ne q), g q e • ((Aop τ (f' q e)) ((Aop σ (f q e)) x)).fn (List.ofFn r))
      simp only [map_sum, sum_mul]
      --> ⊢ HI volume (fun p => ∑ i ∈ range (ne q), (starRingEnd ℂ) (↑(g q i) * (f q i p.1 * f' q i p.2)) * u (sec σ) (sec τ) p) …
      refine HI.sum _ fun e he => ?_
      --> e : ℕ;  he : e ∈ range (ne q)
      --> ⊢ HI volume (fun p => (starRingEnd ℂ) (↑(g q e) * (f q e p.1 * f' q e p.2)) * u (sec σ) (sec τ) p) (g q e • …)
      obtain ⟨t1, t2⟩ := t q hq e (mem_range.1 he)
      --> t1 : Tame (f q e);  t2 : Tame (f' q e)
      have i3 := (Continuous.integrable_of_hasCompactSupport (μ := volume) (f := fun p : Space × Space => conj (f' q e p.2) * conj (f q e p.1) * u (sec σ) (sec τ) p)
        (by have := (su (sec σ) (sec τ)).1; have := t1.1; have := t2.1; fun_prop) (su _ _).2.mul_left).hi
      --> i3 : HI volume (fun p => (starRingEnd ℂ) (f' q e p.2) * (starRingEnd ℂ) (f q e p.1) * u (sec σ) (sec τ) p) (∫ (x : Space × Space), (starRingEnd ℂ) (f' q e x.2) * (starRingEnd ℂ) (f q e x.1) * u (sec σ) (sec τ) x)
      refine (i3.mul (g q e)).cg (fun p => by simp only [map_mul, Complex.conj_ofReal]; ring) ?_
      --> ⊢ g q e • … = ↑(g q e) * ∫ (x : Space × Space), (starRingEnd ℂ) (f' q e x.2) * (starRingEnd ℂ) (f q e x.1) * u (sec σ) (sec τ) x
      rw [← (HI.fr (μ := volume) (ν := volume) i3).2]
      --> ⊢ … = ↑(g q e) * ∫ (x : Space) (x_1 : Space), (starRingEnd ℂ) (f' q e (x_1, x).2) * (starRingEnd ℂ) (f q e (x_1, x).1) * u (sec σ) (sec τ) (x_1, x)
      simp only [Aop_fn t1, Aop_fn t2, mul_assoc, integral_const_mul]; /-> ⊢ g q e • ∫ (y : Space), (starRingEnd ℂ) (f' q e y) * ∫ (y_1 : Space), (starRingEnd ℂ) (f q e y_1) * x.fn ((y_1, sec σ) :: (y, sec τ) :: List.ofFn r) = ↑(g q e) * ∫ (x : Space), (starRingEnd ℂ) (f' q e x) * ∫ (a : Space), (starRingEnd ℂ) (f q e a) * u (sec σ) (sec τ) (a, x) -/ rfl
    · simp only [List.ofFn_cons]; rfl
end LinkS
open Finset MeasureTheory
open scoped RealInnerProductSpace ComplexConjugate
open Matrix MatrixOrder in
theorem dilate {x : Fk Om} (hx : NoAnc x) (n : ℕ) (hn : n ≤ 2000) (M : ℕ) (χ : ℕ → Space → ℂ) (t : ∀ I < M, Tame (χ I)) (S E W : ℕ → ℕ → ℝ)
    (hS : ∀ I < M, ∀ J < M, HI volume (fun y => conj (χ I y) * χ J y) (S I J : ℂ)) (sp : ℕ → ℕ) (hs : ∀ k, sp k < 2) {e : ℝ} (he : 0 < e)
    (p : PSD n fun k l => ∑ m ∈ range n, W k m * W l m - (if sp k = sp l then ∑ I ∈ range M, E k I * ∑ J ∈ range M, E l J * S I J else 0) - if k = l then e else 0)
    (B : ℕ → Fk Om →ₗ[ℝ] Fk Om) (hB : ∀ k, B k = ∑ I ∈ range M, E k I • Aop (sp k) (χ I)) :
    ∃ a c : ℕ → Fk Om →ₗ[ℝ] Fk Om, CAR (fun i : Fin n => a i) (fun i => c i) ∧ (∀ k < n, B k x = ∑ m ∈ range n, W k m • a m x) ∧
      ∀ k < n, ∀ l < n, B l (B k x) = ∑ m ∈ range n, W k m • ∑ j ∈ range n, W l j • a j (a m x) := by
  obtain ⟨h, th, nh⟩ : ∃ h : Space → ℂ, Tame h ∧ HI volume (fun y => conj (h y) * h y) ((1:ℝ):ℂ) := by
    let β : ContDiffBump (0 : Space) := default
    refine ⟨fun y => (√(β.normed volume y) : ℝ), .cpt (by have := β.continuous_normed (μ := volume); /-> this : Continuous (β.normed volume)  ⊢ Continuous fun y => ↑√(β.normed volume y) -/ fun_prop)
      (β.hasCompactSupport_normed.comp_left (g := fun t : ℝ => (√t : ℂ)) (by simp)), ?_⟩
    --> ⊢ HI volume (fun y => (starRingEnd ℂ) ((fun y => ↑√(β.normed volume y)) y) * (fun y => ↑√(β.normed volume y)) y) ↑1
    simp only [Complex.conj_ofReal, ← Complex.ofReal_mul, Real.mul_self_sqrt (β.nonneg_normed _)]
    --> ⊢ HI volume (fun y => ↑(β.normed volume y)) ↑1
    exact ⟨β.integrable_normed.ofReal, by rw [integral_complex_ofReal, β.integral_normed]⟩
  let f (k : Fin n) := ∑ I ∈ range M, E k I • mode (sp k) (χ I)
  let G : Matrix (Fin n) (Fin n) ℝ := .of fun k l => if sp k = sp l then ∑ I ∈ range M, E k I * ∑ J ∈ range M, E l J * S I J else 0
  let U : Matrix (Fin n) (Fin n) ℝ := .of fun k l => W k l
  let z (k : Fin n) := mode (k + 2) h
  have s2 : ∀ k, sp k < 2002 := fun k => (hs k).trans (by norm_num)
  have ff : ∀ k l, RI (f k) (f l) (G k l) := fun k l => by
    --> k l : Fin n  ⊢ RI (f k) (f l) (G k l)
    convert RI.sum (range M) (range M) (E k) (E l) fun I a J b => RI.mode (t I (mem_range.1 a)) (t J (mem_range.1 b)) (s2 k) (s2 l) fun _ => hS I (mem_range.1 a) J (mem_range.1 b) using 1
    --> ⊢ G k l = ∑ i ∈ range M, ∑ j ∈ range M, E (↑k) i * E (↑l) j * if sp ↑k = sp ↑l then S i j else 0
    simp [G, Finset.mul_sum, mul_assoc]
  have ne : ∀ k l, sp k ≠ l + 2 := fun k l => by have := hs k; /-> k l : ℕ;  this : sp k < 2  ⊢ sp k ≠ l + 2 -/ omega
  have all : ∀ k l, RI (Sum.elim f z k) (Sum.elim f z l) (fromBlocks G 0 0 1 k l) := by
    rintro (k | k) (l | l)
    --> k l : Fin n
    --> ⊢ RI ((f ⊕ᵥ z) (Sum.inl k)) ((f ⊕ᵥ z) (Sum.inl l)) (fromBlocks G 0 0 1 (Sum.inl k) (Sum.inl l))
    · exact ff k l
    --> k l : Fin n
    --> ⊢ RI ((f ⊕ᵥ z) (Sum.inl k)) ((f ⊕ᵥ z) (Sum.inr l)) (fromBlocks G 0 0 1 (Sum.inl k) (Sum.inr l))
    · simpa [ne] using RI.sum (range M) {()} (E k) (fun _ => 1) fun I a _ _ => RI.mode (r := 0) (τ := l + 2) (t I (mem_range.1 a)) th (s2 k) (by omega) (by simp [ne])
    --> k l : Fin n
    --> ⊢ RI ((f ⊕ᵥ z) (Sum.inr k)) ((f ⊕ᵥ z) (Sum.inl l)) (fromBlocks G 0 0 1 (Sum.inr k) (Sum.inl l))
    · simpa [ne] using RI.sum {()} (range M) (fun _ => 1) (E l) fun _ _ I a => RI.mode (r := 0) (σ := k + 2) th (t I (mem_range.1 a)) (by omega) (s2 l) (by simp [(ne _ _).symm])
    --> k l : Fin n
    --> ⊢ RI ((f ⊕ᵥ z) (Sum.inr k)) ((f ⊕ᵥ z) (Sum.inr l)) (fromBlocks G 0 0 1 (Sum.inr k) (Sum.inr l))
    · simpa [one_apply, Fin.val_inj] using RI.mode (σ := k + 2) (τ := l + 2) th th (by omega) (by omega) fun _ => nh
  have gs : ∀ k l, G k l = G l k := fun k l => (HI.re (ff k l)).uq (HI.re (ff l k)) fun _ => by simp [mul_comm]
  have gp : ∀ v, 0 ≤ v ⬝ᵥ G *ᵥ v := fun v => by
    --> v : Fin n → ℝ  ⊢ 0 ≤ v ⬝ᵥ G *ᵥ v
    refine ((HI.re (RI.sum univ univ v v fun k _ l _ => ff k l)).nn fun _ => by rw [← cip']; exact real_inner_self_nonneg).trans_eq ?_
    --> ⊢ (↑(∑ i, ∑ j, v i * v j * G i j)).re = v ⬝ᵥ G *ᵥ v
    simp only [Complex.ofReal_re, dotProduct, mulVec, Finset.mul_sum]; congr! 2; /-> x✝¹ : Fin n;  a✝¹ : x✝¹ ∈ univ;  x✝ : Fin n;  a✝ : x✝ ∈ univ  ⊢ v x✝¹ * v x✝ * G x✝¹ x✝ = v x✝¹ * (G x✝¹ x✝ * v x✝) -/ ring
  have p' : ∀ v : Fin n → ℝ, e * ∑ i, v i ^ 2 ≤ v ⬝ᵥ (U * Uᵀ - G) *ᵥ v := fun v => (p.fin v).trans_eq (by
    --> v : Fin n → ℝ
    --> ⊢ v ⬝ᵥ (of fun i j => ∑ m ∈ range n, W (↑i) m * W (↑j) m - if sp ↑i = sp ↑j then ∑ I ∈ range M, E (↑i) I * ∑ J ∈ range M, E (↑j) J * S I J else 0) *ᵥ v = v ⬝ᵥ (U * Uᵀ - G) *ᵥ v
    congr 2; ext k l; simp only [of_apply, sum_range (n := n)]; /-> k l : Fin n  ⊢ (∑ i, W ↑k ↑i * W ↑l ↑i - if sp ↑k = sp ↑l then ∑ I ∈ range M, E (↑k) I * ∑ J ∈ range M, E (↑l) J * S I J else 0) = (U * Uᵀ - G) k l -/ rfl)
  have ud : IsUnit U.det := det_transpose U ▸ unit_of Uᵀ he fun v hv => by
    --> v : Fin n → ℝ;  hv : Uᵀ *ᵥ v = 0  ⊢ e * ∑ i, v i ^ 2 ≤ 0
    have := p' v; rw [sub_mulVec, ← mulVec_mulVec, hv] at this
    --> this : e * ∑ i, v i ^ 2 ≤ v ⬝ᵥ (U *ᵥ 0 - G *ᵥ v)
    simp only [mulVec_zero, zero_sub, dotProduct_neg] at this; /-> this : e * ∑ i, v i ^ 2 ≤ -(v ⬝ᵥ G *ᵥ v) -/ linarith [gp v]
  obtain ⟨C, hC⟩ := CStarAlgebra.nonneg_iff_eq_mul_star_self.1 (PosSemidef.of_dotProduct_mulVec_nonneg (M := U * Uᵀ - G)
    (by ext k l; simp [Matrix.mul_apply, gs k l, mul_comm]) fun v => le_trans (by positivity) (p' v)).nonneg
  --> C : Matrix (Fin n) (Fin n) ℝ;  hC : U * Uᵀ - G = C * star C
  let K : Matrix (Fin n) (Fin n ⊕ Fin n) ℝ := U⁻¹ * fromCols (1 : Matrix (Fin n) (Fin n) ℝ) C
  let m (k : Fin n) := ∑ j, K k j • Sum.elim f z j
  have mm : ∀ k l, RI (m k) (m l) (if k = l then 1 else 0) := fun k l => by
    --> k l : Fin n  ⊢ RI (m k) (m l) (if k = l then 1 else 0)
    have : K * (fromBlocks G 0 0 (1 : Matrix (Fin n) (Fin n) ℝ) * Kᵀ) = 1 := by
      have e1 : fromCols (1 : Matrix (Fin n) (Fin n) ℝ) C * (fromBlocks G 0 0 (1 : Matrix (Fin n) (Fin n) ℝ) * (fromCols (1 : Matrix (Fin n) (Fin n) ℝ) C)ᵀ) = U * Uᵀ := by
        rw [eq_add_of_sub_eq' hC]; /-> ⊢ fromCols 1 C * (fromBlocks G 0 0 1 * (fromCols 1 C)ᵀ) = G + C * star C -/ simp [transpose_fromCols, fromBlocks_mul_fromRows, fromCols_mul_fromRows, star_eq_conjTranspose]
      simp only [K, transpose_mul]
      --> ⊢ U⁻¹ * fromCols 1 C * (fromBlocks G 0 0 1 * ((fromCols 1 C)ᵀ * U⁻¹ᵀ)) = 1
      rw [Matrix.mul_assoc, ← Matrix.mul_assoc (fromBlocks _ _ _ _), ← Matrix.mul_assoc (fromCols _ _), e1, Matrix.mul_assoc, ← transpose_mul, nonsing_inv_mul _ ud]
      --> ⊢ U⁻¹ * (U * 1ᵀ) = 1
      simp [nonsing_inv_mul _ ud]
    convert RI.sum univ univ (K k) (K l) fun i _ j _ => all i j using 1
    --> ⊢ (if k = l then 1 else 0) = ∑ i, ∑ j, K k i * K l j * fromBlocks G 0 0 1 i j
    refine (Matrix.one_apply (i := k) (j := l)).symm.trans ((congrFun₂ this k l).symm.trans ?_); simp only [Matrix.mul_apply, transpose_apply, Finset.mul_sum]; /-> ⊢ ∑ j, ∑ i, K k j * (fromBlocks G 0 0 1 j i * K l i) = ∑ i, ∑ j, K k i * K l j * fromBlocks G 0 0 1 i j -/ exact sum_congr rfl fun _ _ => sum_congr rfl fun _ _ => by ring
  have b1 : ∀ k : Fin n, An (f k) x = ∑ j, U k j • An (m j) x := fun k => by
    --> k : Fin n  ⊢ (An (f k)) x = ∑ j, U k j • (An (m j)) x
    have z0 : ∀ k, An (z k) x = 0 := fun k => hx (k + 2) (by omega) (by omega) h th
    have : ∀ j, An (m j) x = ∑ i, U⁻¹ j i • An (f i) x := fun j => by simp [m, K, z0]
    simp only [this, Finset.smul_sum, smul_smul]; rw [sum_comm]
    --> ⊢ (An (f k)) x = ∑ y, ∑ x_1, (U k x_1 * U⁻¹ x_1 y) • (An (f y)) x
    simp [← Finset.sum_smul, ← Matrix.mul_apply, mul_nonsing_inv _ ud, one_apply]
  have b0 : ∀ k (hk : k < n), B k = An (f ⟨k, hk⟩) := fun k _ => by simp [hB, f, Aop]
  refine ⟨ext0 fun k => An (m k), ext0 fun k => Cr (m k), ?_, fun k hk => ?_, fun k hk l hl => ?_⟩ <;> simp only [sum_range, ext0_ap]
  --> ⊢ CAR (fun k => An (m k)) fun k => Cr (m k)
  · exact ⟨fun _ => Cr_adj _, fun _ _ => An_An _ _, fun _ _ => Cr_Cr _ _, fun i j y => An_Cr _ _ _ _ (mm i j).2⟩
  --> k : ℕ;  hk : k < n  ⊢ (B k) x = ∑ x_1, W k ↑x_1 • (An (m x_1)) x
  · rw [b0 k hk]; /-> ⊢ (An (f ⟨k, hk⟩)) x = ∑ x_1, W k ↑x_1 • (An (m x_1)) x -/ exact b1 _
  --> k : ℕ;  hk : k < n;  l : ℕ;  hl : l < n
  --> ⊢ (B l) ((B k) x) = ∑ x_1, W k ↑x_1 • ∑ x_2, W l ↑x_2 • (An (m x_2)) ((An (m x_1)) x)
  · rw [b0 k hk, b0 l hl, b1, map_sum]; refine sum_congr rfl fun i _ => ?_
    --> i : Fin n;  x✝ : i ∈ univ
    --> ⊢ (An (f ⟨l, hl⟩)) (U ⟨k, hk⟩ i • (An (m i)) x) = W k ↑i • ∑ x_1, W l ↑x_1 • (An (m x_1)) ((An (m i)) x)
    rw [map_smul, An_An, b1]; /-> ⊢ U ⟨k, hk⟩ i • -(An (m i)) (∑ j, U ⟨l, hl⟩ j • (An (m j)) x) = … -/ simp [An_An (m i), U]

open Finset MeasureTheory
open scoped RealInnerProductSpace ComplexConjugate

noncomputable section G1S
theorem n3 {P : ℕ → Prop} (a : P 0) (b : P 1) (c : P 2) : ∀ k < 3, P k := fun k h => by interval_cases k <;> assumption
theorem sr2 {M : Type} [AddCommMonoid M] (f : ℕ → M) : ∑ i ∈ range 2, f i = f 0 + f 1 := by simp [sum_range_succ]
theorem sr3 {M : Type} [AddCommMonoid M] (f : ℕ → M) : ∑ i ∈ range 3, f i = f 0 + f 1 + f 2 := by simp [sum_range_succ]
theorem pr3 {M : Type} [CommMonoid M] (f : ℕ → M) : ∏ i ∈ range 3, f i = f 0 * f 1 * f 2 := by simp [prod_range_succ]
theorem scg {M : Type} [AddCommMonoid M] {n : ℕ} {f g : ℕ → M} (h : ∀ i < n, f i = g i) : ∑ i ∈ range n, f i = ∑ i ∈ range n, g i :=
  sum_congr rfl fun i hi => h i (mem_range.1 hi)
theorem sle {n : ℕ} {f g : ℕ → ℝ} (h : ∀ i < n, f i ≤ g i) : ∑ i ∈ range n, f i ≤ ∑ i ∈ range n, g i :=
  sum_le_sum fun i hi => h i (mem_range.1 hi)
theorem l03 : 0 < 3 := by omega
theorem l13 : 1 < 3 := by omega
theorem l23 : 2 < 3 := by omega
theorem HI.sr {α K : Type} [MeasurableSpace α] {μ : Measure α} [RCLike K] {n : ℕ} {f : ℕ → α → K} {a : ℕ → K} (h : ∀ i < n, HI μ (f i) (a i)) :
    HI μ (fun x => ∑ i ∈ range n, f i x) (∑ i ∈ range n, a i) := .sum _ fun i hi => h i (mem_range.1 hi)
theorem Tame.sr {E : Type} [NormedAddCommGroup E] {n : ℕ} {f : ℕ → E → ℂ} (h : ∀ i < n, Tame (f i)) (c : ℕ → ℂ) :
    Tame fun x => ∑ i ∈ range n, c i * f i x := .sum _ fun i hi => (h i (mem_range.1 hi)).cmul _
theorem HI.mp {α β K : Type} [MeasurableSpace α] [MeasurableSpace β] {μ : Measure α} {ν : Measure β} [RCLike K] {f : α → K} {a : K} (h : HI μ f a)
    {e : β → α} (he : MeasurePreserving e ν μ) : HI ν (fun x => f (e x)) a :=
  ⟨he.integrable_comp_of_integrable h.1, by rw [← integral_map he.aemeasurable (by rw [he.map_eq]; exact h.1.1), he.map_eq, h.2]⟩
section
variable {α : Type} [MeasureSpace α] {w w' : α → ℝ} {f g f' g' : α → ℂ} {ρ r' : ℝ}
def HR (f : α → ℂ) (ρ : ℝ) : Prop := ∃ z, HI volume f z ∧ z.re = ρ
theorem HR.cg (h : HR f ρ) (e : ∀ x, g x = f x) (e' : r' = ρ) : HR g r' := by rwa [funext e, e']
theorem HR.sr {n : ℕ} {f : ℕ → α → ℂ} {ρ : ℕ → ℝ} (c : ℕ → ℝ) (h : ∀ i < n, HR (f i) (ρ i)) :
    HR (fun x => ∑ i ∈ range n, c i * f i x) (∑ i ∈ range n, c i * ρ i) := by
  choose! z a b using h
  --> z : ℕ → ℂ;  a : ∀ i < n, HI volume (f i) (z i);  b : ∀ i < n, (z i).re = ρ i
  exact ⟨_, .sr fun i hi => (a i hi).mul _, by rw [Complex.re_sum]; /-> ⊢ ∑ i ∈ range n, (↑(c i) * z i).re = ∑ i ∈ range n, c i * ρ i -/ exact scg fun i hi => by simp [b i hi]⟩
def GR (w : α → ℝ) (f g : α → ℂ) (ρ : ℝ) : Prop := HR (fun x => w x * (conj (f x) * g x)) ρ
theorem GR.cg (h : GR w f g ρ) (e : ∀ x, g' x = g x) : GR w f g' ρ := by rwa [funext e]
theorem GR.l {n : ℕ} {f : ℕ → α → ℂ} {ρ : ℕ → ℝ} (c : ℕ → ℝ) (h : ∀ i < n, GR w (f i) g (ρ i)) :
    GR w (fun x => ∑ i ∈ range n, c i * f i x) g (∑ i ∈ range n, c i * ρ i) :=
  (HR.sr c h).cg (fun x => by simp only [map_sum, map_mul, Complex.conj_ofReal, sum_mul, mul_sum]; exact scg fun _ _ => by ring) rfl
theorem GR.r {n : ℕ} {g : ℕ → α → ℂ} {ρ : ℕ → ℝ} (c : ℕ → ℝ) (m : α → ℂ) (h : ∀ i < n, GR w f (fun x => m x * g i x) (ρ i)) :
    GR w f (fun x => m x * ∑ i ∈ range n, c i * g i x) (∑ i ∈ range n, c i * ρ i) :=
  (HR.sr c h).cg (fun x => by simp only [mul_sum]; exact scg fun _ _ => by ring) rfl
def GI (w : α → ℝ) (f g : α → ℂ) (ρ : ℝ) : Prop := HI volume (fun x => w x * (conj (f x) * g x)) (ρ : ℂ)
theorem GI.cg (h : GI w f g ρ) (e : ∀ x, f' x = f x) (e2 : ∀ x, g' x = g x) (e3 : r' = ρ) : GI w f' g' r' := by rwa [funext e, funext e2, e3]
theorem GI.symm (h : GI w f g ρ) : GI w g f ρ :=
  HI.cg (f := fun x => conj (w x * (conj (f x) * g x))) ⟨Complex.conjCLE.toContinuousLinearMap.integrable_comp h.1, by rw [integral_conj, h.2]⟩
    (fun x => by simp [mul_comm (f x)]) (Complex.conj_ofReal ρ).symm
theorem GI.r {n : ℕ} {g : ℕ → α → ℂ} {ρ : ℕ → ℝ} (c : ℕ → ℝ) (h : ∀ i < n, GI w f (g i) (ρ i)) :
    GI w f (fun x => ∑ i ∈ range n, c i * g i x) (∑ i ∈ range n, c i * ρ i) :=
  (HI.sr fun i hi => HI.mul (h i hi) (c i : ℂ)).cg (fun x => by simp only [mul_sum]; exact scg fun _ _ => by ring) (by simp)
theorem GI.l {n : ℕ} {f : ℕ → α → ℂ} {ρ : ℕ → ℝ} (c : ℕ → ℝ) (h : ∀ i < n, GI w (f i) g (ρ i)) :
    GI w (fun x => ∑ i ∈ range n, c i * f i x) g (∑ i ∈ range n, c i * ρ i) := (GI.r c fun i hi => (h i hi).symm).symm
theorem GI.r1 {n : ℕ} {g : ℕ → α → ℂ} {ρ : ℕ → ℝ} (h : ∀ i < n, GI w f (g i) (ρ i)) :
    GI w f (fun x => ∑ i ∈ range n, g i x) (∑ i ∈ range n, ρ i) := by simpa using GI.r (fun _ => 1) h
theorem GI.l1 {n : ℕ} {f : ℕ → α → ℂ} {ρ : ℕ → ℝ} (h : ∀ i < n, GI w (f i) g (ρ i)) :
    GI w (fun x => ∑ i ∈ range n, f i x) g (∑ i ∈ range n, ρ i) := by simpa using GI.l (fun _ => 1) h
theorem GI.one (h : GI (fun _ => 1) f g ρ) : HI volume (fun x => conj (f x) * g x) (ρ : ℂ) := HI.cg h (by simp) rfl
end
def GE (a b k g p x : ℝ) : ℂ := Complex.exp (-a * x ^ 2 + (b + k * Complex.I) * x + (g + p * Complex.I))
theorem GE_t {a : ℝ} (h : 0 < a) (b k g p : ℝ) : Tame (GE a b k g p) := by
  refine ⟨by unfold GE; fun_prop, fun c => ⟨Real.exp (g + (|b| - c) ^ 2 / (4 * a)), fun x => ?_⟩⟩
  --> c x : ℝ  ⊢ ‖GE a b k g p x‖ ≤ Real.exp (g + (|b| - c) ^ 2 / (4 * a)) * Real.exp (c * ‖x‖)
  rw [GE, Complex.norm_exp, ← Real.exp_add, Real.exp_le_exp]
  --> ⊢ (-↑a * ↑x ^ 2 + (↑b + ↑k * Complex.I) * ↑x + (↑g + ↑p * Complex.I)).re ≤ g + (|b| - c) ^ 2 / (4 * a) + c * ‖x‖
  have h1 : b * x ≤ |b| * |x| := abs_mul b x ▸ le_abs_self _
  have h2 : (|b| - c) * |x| - a * x ^ 2 ≤ (|b| - c) ^ 2 / (4 * a) := by
    rw [le_div_iff₀ (by positivity), ← sq_abs x]; /-> ⊢ ((|b| - c) * |x| - a * |x| ^ 2) * (4 * a) ≤ (|b| - c) ^ 2 -/ nlinarith [sq_nonneg (|b| - c - 2 * a * |x|)]
  simp [← Complex.ofReal_pow]; /-> ⊢ -(a * x ^ 2) + b * x + g ≤ g + (|b| - c) ^ 2 / (4 * a) + c * |x| -/ linarith
theorem GE_d (a b k g p x : ℝ) : HasDerivAt (GE a b k g p) ((b + k * Complex.I - 2 * a * x) * GE a b k g p x) x := by
  refine ((((((hasDerivAt_id (x : ℂ)).fun_pow 2).const_mul (-a : ℂ)).fun_add ((hasDerivAt_id _).const_mul (b + k * Complex.I))).add_const (g + p * Complex.I)).cexp.comp_ofReal).congr_deriv ?_
  --> ⊢ Complex.exp (-↑a * id ↑x ^ 2 + (↑b + ↑k * Complex.I) * id ↑x + (↑g + ↑p * Complex.I)) * (-↑a * (↑2 * id ↑x ^ (2 - 1) * 1) + (↑b + ↑k * Complex.I) * 1) = (↑b + ↑k * Complex.I - 2 * ↑a * ↑x) * GE a b k g p x
  simp only [GE, id]; push_cast; /-> ⊢ Complex.exp (-↑a * ↑x ^ 2 + (↑b + ↑k * Complex.I) * ↑x + (↑g + ↑p * Complex.I)) * (-↑a * (2 * ↑x ^ 1 * 1) + (↑b + ↑k * Complex.I) * 1) = (↑b + ↑k * Complex.I - 2 * ↑a * ↑x) * Complex.exp (-↑a * ↑x ^ 2 + (↑b + ↑k * Complex.I) * ↑x + (↑g + ↑p * Complex.I)) -/ ring
theorem GE_mul (a b k g p a' b' k' g' p' x : ℝ) : GE (a + a') (b + b') (k + k') (g + g') (p + p') x = GE a b k g p x * GE a' b' k' g' p' x := by
  simp only [GE, ← Complex.exp_add]; congr 1; push_cast; /-> ⊢ -(↑a + ↑a') * ↑x ^ 2 + (↑b + ↑b' + (↑k + ↑k') * Complex.I) * ↑x + (↑g + ↑g' + (↑p + ↑p') * Complex.I) = -↑a * ↑x ^ 2 + (↑b + ↑k * Complex.I) * ↑x + (↑g + ↑p * Complex.I) + (-↑a' * ↑x ^ 2 + (↑b' + ↑k' * Complex.I) * ↑x + (↑g' + ↑p' * Complex.I)) -/ ring
theorem GE_cmul (a b k g p a' b' k' g' p' x : ℝ) : GE (a + a') (b + b') (k' - k) (g + g') (p' - p) x = conj (GE a b k g p x) * GE a' b' k' g' p' x := by
  simp only [GE, ← Complex.exp_conj, ← Complex.exp_add]; congr 1; simp; /-> ⊢ (-↑a' + -↑a) * ↑x ^ 2 + (↑b + ↑b' + (↑k' - ↑k) * Complex.I) * ↑x + (↑g + ↑g' + (↑p' - ↑p) * Complex.I) = -(↑a * ↑x ^ 2) + (↑b + -(↑k * Complex.I)) * ↑x + (↑g + -(↑p * Complex.I)) + (-(↑a' * ↑x ^ 2) + (↑b' + ↑k' * Complex.I) * ↑x + (↑g' + ↑p' * Complex.I)) -/ ring
theorem GE_g1 (a z x : ℝ) : (g1 a z x : ℂ) = GE a (2 * a * z) 0 (-a * z ^ 2) 0 x := by
  simp only [GE, g1]; push_cast; congr 1; /-> ⊢ -↑a * (↑x - ↑z) ^ 2 = -↑a * ↑x ^ 2 + (2 * ↑a * ↑z + 0 * Complex.I) * ↑x + (-↑a * ↑z ^ 2 + 0 * Complex.I) -/ ring
theorem Mod'.x : Mod' fun x : ℝ => (x : ℂ) := (Mod'.clm (ContinuousLinearMap.id ℝ ℝ)).ofReal
def P3 (f : ℕ → ℝ → ℂ) (x : Space) : ℂ := f 0 (x 0) * f 1 (x 1) * f 2 (x 2)
theorem Tame.p3 {f g h : ℝ → ℂ} (a : Tame f) (b : Tame g) (c : Tame h) : Tame fun x : Space => f (x 0) * g (x 1) * h (x 2) := by
  refine ⟨by have := a.1; have := b.1; have := c.1; fun_prop, fun k => ?_⟩
  --> k : ℝ  ⊢ ∃ C, ∀ (x : Space), ‖f (x.ofLp 0) * g (x.ofLp 1) * h (x.ofLp 2)‖ ≤ C * Real.exp (k * ‖x‖)
  obtain ⟨A, a⟩ := a.2 (-|k|); obtain ⟨B, b⟩ := b.2 (-|k|); obtain ⟨C, c⟩ := c.2 (-|k|)
  --> A : ℝ;  a : ∀ (x : ℝ), ‖f x‖ ≤ A * Real.exp (-|k| * ‖x‖);  B : ℝ
  --> b : ∀ (x : ℝ), ‖g x‖ ≤ B * Real.exp (-|k| * ‖x‖);  C : ℝ
  --> c : ∀ (x : ℝ), ‖h x‖ ≤ C * Real.exp (-|k| * ‖x‖)
  refine ⟨|A * B * C|, fun x => (norm_mul_le_of_le (norm_mul_le_of_le (a _) (b _)) (c _)).trans ?_⟩
  --> x : Space
  --> ⊢ A * Real.exp (-|k| * ‖x.ofLp 0‖) * (B * Real.exp (-|k| * ‖x.ofLp 1‖)) * (C * Real.exp (-|k| * ‖x.ofLp 2‖)) ≤ |A * B * C| * Real.exp (k * ‖x‖)
  have : ‖x‖ ≤ ‖x 0‖ + ‖x 1‖ + ‖x 2‖ := abs_le_of_sq_le_sq' (by
    --> ⊢ ‖x‖ ^ 2 ≤ (‖x.ofLp 0‖ + ‖x.ofLp 1‖ + ‖x.ofLp 2‖) ^ 2
    rw [EuclideanSpace.norm_sq_eq, Fin.sum_univ_three]; nlinarith [norm_nonneg (x 0), norm_nonneg (x 1), norm_nonneg (x 2)]) (by positivity) |>.2
  refine le_trans (le_of_eq ?_) (mul_le_mul (le_abs_self _) (Real.exp_le_exp.2 (show -|k| * ‖x 0‖ + -|k| * ‖x 1‖ + -|k| * ‖x 2‖ ≤ _ by
    nlinarith [abs_nonneg k, neg_abs_le k, norm_nonneg x])) (by positivity) (by positivity))
  --> ⊢ … = A * B * C * Real.exp (-|k| * ‖x.ofLp 0‖ + -|k| * ‖x.ofLp 1‖ + -|k| * ‖x.ofLp 2‖)
  simp only [Real.exp_add]; /-> ⊢ … = A * B * C * (Real.exp (-|k| * ‖x.ofLp 0‖) * Real.exp (-|k| * ‖x.ofLp 1‖) * Real.exp (-|k| * ‖x.ofLp 2‖)) -/ ring
theorem HD.p3 {f g h f' g' h' : ℝ → ℂ} (a : ∀ x, HasDerivAt f (f' x) x) (b : ∀ x, HasDerivAt g (g' x) x) (c : ∀ x, HasDerivAt h (h' x) x) :
    HD (ev 0) (fun x : Space => f (x 0) * g (x 1) * h (x 2)) (fun x => f' (x 0) * g (x 1) * h (x 2)) ∧
    HD (ev 1) (fun x : Space => f (x 0) * g (x 1) * h (x 2)) (fun x => f (x 0) * g' (x 1) * h (x 2)) ∧
    HD (ev 2) (fun x : Space => f (x 0) * g (x 1) * h (x 2)) (fun x => f (x 0) * g (x 1) * h' (x 2)) := by
  have := fun k => (((HD.co k 0).comp fun _ => a _).mul ((HD.co k 1).comp fun _ => b _)).mul ((HD.co k 2).comp fun _ => c _)
  --> this : ∀ (k : Fin 3), HD (ev k) (fun x => f (x.ofLp 0) * g (x.ofLp 1) * h (x.ofLp 2)) fun x => ((if 0 = k then 1 else 0) • f' (x.ofLp 0) * g (x.ofLp 1) + f (x.ofLp 0) * (if 1 = k then 1 else 0) • g' (x.ofLp 1)) * h (x.ofLp 2) + f (x.ofLp 0) * g (x.ofLp 1) * (if 2 = k then 1 else 0) • h' (x.ofLp 2)
  refine ⟨?_, ?_, ?_⟩ <;> exact (this _).cg (fun _ => rfl) (by simp)
theorem GI.t3 {w : ℕ → ℝ → ℝ} {f g : ℕ → ℝ → ℂ} {r : ℕ → ℝ} (h : ∀ d < 3, GI (w d) (f d) (g d) (r d)) :
    GI (fun x : Space => w 0 (x 0) * w 1 (x 1) * w 2 (x 2)) (P3 f) (P3 g) (r 0 * r 1 * r 2) :=
  (HI.sp fun d : Fin 3 => h d d.2).cg (fun x => by simp only [Fin.prod_univ_three, P3, map_mul, Fin.val_zero, Fin.val_one, Fin.val_two]; push_cast; ring) (by simp [Fin.prod_univ_three])
structure TS (u : Space → ℂ) (u' : Fin 3 → Space → ℂ) (t : Space → ℂ) : Prop where
  s : Sob u u'
  tt : Tame t
  w : ∀ e e', Sob e e' → HI volume (fun x => (∑ k, conj (Dm u u' k x) * Dm e e' k x) - 2 * (conj (t x) * e x)) 0
theorem TS.sr {n : ℕ} {u t : ℕ → Space → ℂ} {u' : ℕ → Fin 3 → Space → ℂ} (h : ∀ i < n, TS (u i) (u' i) (t i)) (c : ℕ → ℂ) :
    TS (fun x => ∑ i ∈ range n, c i * u i x) (fun k x => ∑ i ∈ range n, c i * u' i k x) fun x => ∑ i ∈ range n, c i * t i x :=
  ⟨.sum _ c fun i hi => (h i (mem_range.1 hi)).s, .sr (fun i hi => (h i hi).tt) c, fun e e' s =>
    (HI.sr fun i hi => ((h i hi).w e e' s).mul (conj (c i))).cg (fun x => by
      --> ⊢ ∑ k, (starRingEnd ℂ) (Dm (fun x => ∑ i ∈ range n, c i * u i x) (fun k x => ∑ i ∈ range n, c i * u' i k x) k x) * Dm e e' k x - 2 * ((starRingEnd ℂ) (∑ i ∈ range n, c i * t i x) * e x) = ∑ i ∈ range n, (starRingEnd ℂ) (c i) * (∑ k, (starRingEnd ℂ) (Dm (u i) (u' i) k x) * Dm e e' k x - 2 * ((starRingEnd ℂ) (t i x) * e x))
      generalize Dm e e' = D
      --> D : Fin 3 → Space → ℂ
      --> ⊢ ∑ k, … * D k x - … = ∑ i ∈ range n, (starRingEnd ℂ) (c i) * (∑ k, … * D k x - 2 * ((starRingEnd ℂ) (t i x) * e x))
      simp only [Fin.sum_univ_three, Dm, mul_sum, ← sum_add_distrib, map_sum, sum_mul, ← sum_sub_distrib]
      exact scg fun _ _ => by simp only [map_add, map_mul]; ring) (by simp)⟩
theorem TS.re {u t e : Space → ℂ} {u' e'} (h : TS u u' t) (s : Sob e e') :
    HI volume (fun x => ∑ k, ⟪Dm u u' k x, Dm e e' k x⟫ / 2) (∫ x, ⟪t x, e x⟫) :=
  (((h.w e e' s).re.mul (1 / 2)).add (h.tt.ip s.t).hi).cg (fun x => by simp only [cip, Fin.sum_univ_three]; simp; ring) (by simp)
theorem TS.kin {u t : Space → ℂ} {u'} (h : TS u u' t) : HI volume (kd u u') (∫ x, ⟪t x, u x⟫) :=
  (h.re h.s).cg (fun x => by simp only [kd, real_inner_self_eq_norm_sq]) rfl

namespace Numerics
def kp (d : ℕ) : ℂ := if d = 1 then Complex.I else 1
def xi (d : ℕ) (x : ℝ) : ℂ := kp d * x
theorem gi_ok (d : ℕ) {n : ℕ} (hn : n < 5) {a : ℝ} (h : 0 < a) (b k g p : ℝ) : HR (fun x => xi d x ^ n * GE a b k g p x) (gi d n a b k g p) := by
  have t := fun n : ℕ => (GE_t h b k g p).mul (Mod'.x.pow n)
  --> t : ∀ (n : ℕ), Tame fun x => ↑x ^ n * GE a b k g p x
  choose M hM using fun n => (⟨_, (t n).hi⟩ : ∃ M, HI volume (fun x : ℝ => (x : ℂ) ^ n * GE a b k g p x) M)
  --> M : ℕ → ℂ;  hM : ∀ (n : ℕ), HI volume (fun x => ↑x ^ n * GE a b k g p x) (M n)
  obtain ⟨w, hw⟩ : ∃ w, 1 / (a + a) = w := ⟨_, rfl⟩
  have a0 : (a : ℂ) ≠ 0 := mod_cast h.ne'
  have aw : (2 * a * w : ℂ) = 1 := by rw [← hw]; push_cast; field_simp; /-> ⊢ 2 = 1 + 1 -/ norm_num
  have rc : ∀ n : ℕ, M (n + 1) = w * ((b + k * Complex.I) * M n + n * M (n - 1)) := fun n => by
    --> hn : n✝ < 5  ⊢ M (n + 1) = ↑w * ((↑b + ↑k * Complex.I) * M n + ↑n * M (n - 1))
    have := (ibp0 (v := (1 : ℝ)) (fun x => by
      --> x : ℝ
      --> ⊢ HasDerivAt (fun t => ↑(x + t • 1) ^ n * GE a b k g p (x + t • 1)) ((↑b + ↑k * Complex.I) * (↑x ^ n * GE a b k g p x) + ↑n * (↑x ^ (n - 1) * GE a b k g p x) - 2 * ↑a * (↑x ^ (n + 1) * GE a b k g p x)) 0
      simp only [smul_eq_mul, mul_one]; apply HasDerivAt.comp_const_add (f := fun x : ℝ => (x : ℂ) ^ n * GE a b k g p x); rw [add_zero]
      --> ⊢ HasDerivAt (fun x => ↑x ^ n * GE a b k g p x) … x
      exact ((hasDerivAt_pow n (x : ℂ)).comp_ofReal.fun_mul (GE_d a b k g p x)).congr_deriv (by ring)) (t n)
      ((((t n).cmul (b + k * Complex.I)).add ((t (n - 1)).cmul n)).sub ((t (n + 1)).cmul (2 * a)))).uq
      ((((hM n).mul (b + k * Complex.I)).add ((hM (n - 1)).mul n)).sub ((hM (n + 1)).mul (2 * a))) fun _ => rfl
    --> this : 0 = (↑b + ↑k * Complex.I) * M n + ↑n * M (n - 1) - 2 * ↑a * M (n + 1)
    linear_combination w * this - M (n + 1) * aw
  have m0 : M 0 = (√(Real.pi / a) * Real.exp (g + (b * (b * w) - k * (k * w)) / 2) : ℝ) * (Real.cos (p + b * (k * w)) + Real.sin (p + b * (k * w)) * Complex.I) := by
    rw [← (hM 0).2]; simp only [pow_zero, one_mul, GE]
    --> ⊢ ∫ (x : ℝ), Complex.exp (-↑a * ↑x ^ 2 + (↑b + ↑k * Complex.I) * ↑x + (↑g + ↑p * Complex.I)) = …
    rw [integral_cexp_quadratic (by simpa), Complex.ofReal_cos, Complex.ofReal_sin, Complex.cos_add_sin_I, Complex.ofReal_mul, Complex.ofReal_exp, mul_assoc, ← Complex.exp_add,
      Real.sqrt_eq_rpow, Complex.ofReal_cpow (by positivity)]
    --> ⊢ (↑Real.pi / - -↑a) ^ (1 / 2) * Complex.exp (↑g + ↑p * Complex.I - (↑b + ↑k * Complex.I) ^ 2 / (4 * -↑a)) = ↑(Real.pi / a) ^ ↑(1 / 2) * Complex.exp (↑… + ↑(p + b * (k * w)) * Complex.I)
    refine congrArg₂ _ (by simp) (congrArg _ ?_)
    --> ⊢ ↑g + ↑p * Complex.I - … = … + ↑(p + b * (k * w)) * Complex.I
    rw [← hw, ← two_mul]; push_cast; field_simp; /-> ⊢ ((↑g + ↑p * Complex.I) * 4 * ↑a - -(↑b + Complex.I * ↑k) ^ 2) * 2 ^ 2 = 4 * (↑g * ↑a * 2 ^ 2 + (↑b ^ 2 - ↑k ^ 2) + Complex.I * 2 * (↑p * ↑a * 2 + ↑b * ↑k)) -/ linear_combination (4 * k ^ 2) * Complex.I_sq
  refine ⟨_, ((hM n).mul (kp d ^ n)).cg (fun x => by rw [xi]; ring) rfl, ?_⟩
  --> ⊢ (kp d ^ n * M n).re = gi d n a b k g p
  simp only [gi, hw]
  --> ⊢ (kp d ^ n * M n).re = √(Real.pi / a) * Real.exp (g + (b * (b * w) - k * (k * w)) / 2) * if n = 0 then Real.cos (p + b * (k * w)) else if d = 1 then mom n (Real.cos (p + b * (k * w))) (Real.sin (p + b * (k * w))) (-(k * w)) (b * w) (-w) else mom n (Real.cos (p + b * (k * w))) (Real.sin (p + b * (k * w))) (b * w) (k * w) w
  generalize √(Real.pi / a) * Real.exp _ = A at m0 ⊢; generalize Real.cos _ = C at m0 ⊢; generalize Real.sin _ = S at m0 ⊢
  --> A C S : ℝ;  m0 : M 0 = ↑A * (↑C + ↑S * Complex.I)
  --> ⊢ (kp d ^ n * M n).re = A * if n = 0 then C else if d = 1 then mom n C S (-(k * w)) (b * w) (-w) else mom n C S (b * w) (k * w) w
  have m1 : M 1 = _ := rc 0; have m2 : M 2 = _ := rc 1; have m3 : M 3 = _ := rc 2; have m4 : M 4 = _ := rc 3
  --> m1 : M 1 = ↑w * ((↑b + ↑k * Complex.I) * M 0 + ↑0 * M (0 - 1))
  --> m2 : M 2 = ↑w * ((↑b + ↑k * Complex.I) * M 1 + ↑1 * M (1 - 1))
  --> m3 : M 3 = ↑w * ((↑b + ↑k * Complex.I) * M 2 + ↑2 * M (2 - 1))
  --> m4 : M 4 = ↑w * ((↑b + ↑k * Complex.I) * M 3 + ↑3 * M (3 - 1))
  by_cases e : d = 1 <;> interval_cases n <;> simp [kp, e, mom, m0, m1, m2, m3, m4, pow_succ] <;> ring
def nw1 (d w : ℕ) (x : ℝ) : ℝ := if w = 0 then 1 else ∑ i ∈ range (nun d), nuc d i * g1 (nua d i) (nuz d i) x
def nu (x : Space) : ℝ := nw1 0 1 (x 0) + nw1 1 1 (x 1) + nw1 2 1 (x 2)
theorem g_p3 {f g : ℕ → ℝ → ℂ} {r : ℕ → ℝ} (h : ∀ d < 3, GI (nw1 d 0) (f d) (g d) (r d)) : GI (fun _ => 1) (P3 f) (P3 g) (∏ d ∈ range 3, r d) := by
  simpa [nw1, pr3] using GI.t3 h
theorem g_pw {f g : ℕ → ℝ → ℂ} {r : ℕ → ℕ → ℝ} (h : ∀ d < 3, ∀ w, GI (nw1 d w) (f d) (g d) (r d w)) :
    GI nu (P3 f) (P3 g) (r 0 1 * r 1 0 * r 2 0 + r 0 0 * (r 1 1 * r 2 0 + r 1 0 * r 2 1)) := by
  have k := fun j => GI.t3 fun d hd => h d hd (if d = j then 1 else 0)
  --> k : ∀ (j : ℕ), GI (fun x => nw1 0 (if 0 = j then 1 else 0) (x.ofLp 0) * nw1 1 (if 1 = j then 1 else 0) (x.ofLp 1) * nw1 2 (if 2 = j then 1 else 0) (x.ofLp 2)) (P3 f) (P3 g) (r 0 (if 0 = j then 1 else 0) * r 1 (if 1 = j then 1 else 0) * r 2 (if 2 = j then 1 else 0))
  have z : ∀ d x, nw1 d 0 x = 1 := by simp [nw1]
  exact ((HI.add (k 0) (k 1)).add (k 2)).cg (fun x => by simp [nu, z]; ring) (by simp; /-> ⊢ ↑(r 0 1) * ↑(r 1 0) * ↑(r 2 0) + ↑(r 0 0) * (↑(r 1 1) * ↑(r 2 0) + ↑(r 1 0) * ↑(r 2 1)) = ↑(r 0 1) * ↑(r 1 0) * ↑(r 2 0) + ↑(r 0 0) * ↑(r 1 1) * ↑(r 2 0) + ↑(r 0 0) * ↑(r 1 0) * ↑(r 2 1) -/ ring)
def prm (d k : ℕ) : ℝ → ℂ := GE (pa k) (fb d (pb d k)) (fk d (pb d k)) (pg d k) 0
def pv (d v k : ℕ) (x : ℝ) : ℂ := ∑ n ∈ range 3, vc d v k n * (xi d x ^ n * prm d k x)
def fv (d v a : ℕ) (x : ℝ) : ℂ := ∑ i ∈ range (fl a), fc d a i * pv d v (fo a + i) x
theorem pv_0 (d k : ℕ) : pv d 0 k = prm d k := by ext x; /-> x : ℝ  ⊢ pv d 0 k x = prm d k x -/ simp [pv, sr3, vc, dl]
theorem xi_c (d : ℕ) (x : ℝ) : conj (xi d x) = sg d * xi d x := by by_cases e : d = 1 <;> simp [xi, kp, sg, e]
def PT (d : ℕ) (f : ℝ → ℂ) : Prop := ∀ x, f (sg d * x) = conj (f x)
theorem PT.mul {d : ℕ} {f : ℝ → ℂ} {m : ℝ → ℝ} (h : PT d f) (k : ∀ x, m (sg d * x) = m x) : PT d fun x => m x * f x := fun x => by simp [h x, k]
theorem fv_pt (d v a : ℕ) : PT d (fv d v a) := fun x => by
  --> ⊢ fv d v a (sg d * x) = (starRingEnd ℂ) (fv d v a x)
  have h1 : ∀ k, prm d k (sg d * x) = conj (prm d k x) := fun k => by by_cases e : d = 1 <;> simp [prm, GE, sg, fb, fk, e, ← Complex.exp_conj]
  have h2 : xi d (sg d * x) = conj (xi d x) := by rw [xi_c]; simp [xi]; /-> ⊢ kp d * (↑(sg d) * ↑x) = ↑(sg d) * (kp d * ↑x) -/ ring
  simp [fv, pv, h1, h2]
theorem g_fv {d w a : ℕ} (v : ℕ) {g : ℝ → ℂ} {r : ℕ → ℕ → ℝ} (h : ∀ i < fl a, ∀ n < 3, GR (nw1 d w) (prm d (fo a + i)) (fun x => xi d x ^ n * g x) (r i n)) :
    GR (nw1 d w) (fv d v a) g (∑ i ∈ range (fl a), fc d a i * ∑ n ∈ range 3, vs d v (fo a + i) n * r i n) :=
  .l _ fun i hi => (HR.sr (vs d v (fo a + i)) (h i hi)).cg (fun x => by simp [pv, sr3, vs, xi_c]; ring) rfl
theorem g_pv {d w k : ℕ} (v : ℕ) {g : ℝ → ℂ} {r : ℕ → ℝ} (h : ∀ n < 3, GR (nw1 d w) (prm d k) (fun x => xi d x ^ n * g x) (r n)) :
    GR (nw1 d w) (pv d v k) g (∑ n ∈ range 3, vs d v k n * r n) :=
  (HR.sr (vs d v k) h).cg (fun x => by simp [pv, sr3, vs, xi_c]; ring) rfl
def bas (a : ℕ → ℕ) : Space → ℂ := P3 fun d => fv d 0 (a d)
def tb (a : ℕ → ℕ) (x : Space) : ℂ := ∑ j ∈ range 5, tc j * P3 (fun d => fv d (tv j d) (a d)) x
def fd (d a : ℕ) (x : ℝ) : ℂ := sg d * kp d * fv d 3 a x
def bas' (a : ℕ → ℕ) : Fin 3 → Space → ℂ := ![fun x => fd 0 (a 0) (x 0) * fv 1 0 (a 1) (x 1) * fv 2 0 (a 2) (x 2),
  fun x => fv 0 0 (a 0) (x 0) * fd 1 (a 1) (x 1) * fv 2 0 (a 2) (x 2), fun x => fv 0 0 (a 0) (x 0) * fv 1 0 (a 1) (x 1) * fd 2 (a 2) (x 2)]
theorem fv_d (d a : ℕ) (x : ℝ) : HasDerivAt (fv d 0 a) (fd d a x) x := by
  unfold fd fv; simp only [pv_0, mul_sum]
  --> ⊢ HasDerivAt (fun x => ∑ x_1 ∈ range (fl a), ↑(fc d a x_1) * prm d (fo a + x_1) x) (∑ i ∈ range (fl a), ↑(sg d) * kp d * (↑(fc d a i) * pv d 3 (fo a + i) x)) x
  refine HasDerivAt.fun_sum fun i _ => ((GE_d _ _ _ _ _ x).const_mul _).congr_deriv ?_
  --> i : ℕ;  x✝ : i ∈ range (fl a)
  --> ⊢ ↑(fc d a i) * ((↑(fb d (pb d (fo a + i))) + ↑(fk d (pb d (fo a + i))) * Complex.I - 2 * ↑(pa (fo a + i)) * ↑x) * GE (pa (fo a + i)) (fb d (pb d (fo a + i))) (fk d (pb d (fo a + i))) (pg d (fo a + i)) 0 x) = …
  rw [← prm]; by_cases e : d = 1 <;> simp [pv, sr3, vc, dl, xi, kp, sg, fb, fk, e] <;> ring_nf <;> simp only [Complex.I_sq, true_or]; /-> e : d = 1  ⊢ -(↑(fc 1 a i) * ↑(pb 1 (fo a + i)) * Complex.I * prm 1 (fo a + i) x) - ↑(fc 1 a i) * ↑(pa (fo a + i)) * ↑x * prm 1 (fo a + i) x * 2 = -(↑(fc 1 a i) * ↑(pb 1 (fo a + i)) * Complex.I * prm 1 (fo a + i) x) + ↑(fc 1 a i) * -1 * ↑(pa (fo a + i)) * ↑x * prm 1 (fo a + i) x * 2 -/ ring
theorem fd_d (d a : ℕ) (x : ℝ) : HasDerivAt (fd d a) (2 * hq d * (x : ℂ) ^ 2 * fv d 0 a x - 2 * fv d 1 a x) x := by
  have : ∀ k x, pv d 3 k x = (pb d k - 2 * pa k * kp d * x) * prm d k x := fun k x => by simp [pv, sr3, vc, dl, xi]; /-> k : ℕ  ⊢ ↑(pb d k) * prm d k x + -(2 * ↑(pa k) * (kp d * ↑x * prm d k x)) = (↑(pb d k) - 2 * ↑(pa k) * kp d * ↑x) * prm d k x -/ ring
  unfold fd fv; simp only [pv_0, this, mul_sum, ← sum_sub_distrib]
  --> ⊢ HasDerivAt (fun x => ∑ i ∈ range (fl a), ↑(sg d) * kp d * (↑(fc d a i) * ((↑(pb d (fo a + i)) - 2 * ↑(pa (fo a + i)) * kp d * ↑x) * prm d (fo a + i) x))) (∑ x_1 ∈ range (fl a), (2 * ↑(hq d) * ↑x ^ 2 * (↑(fc d a x_1) * prm d (fo a + x_1) x) - 2 * (↑(fc d a x_1) * pv d 1 (fo a + x_1) x))) x
  refine HasDerivAt.fun_sum fun i _ => ((((((hasDerivAt_id' (x : ℂ)).comp_ofReal.const_mul _).const_sub _).fun_mul (GE_d _ _ _ _ _ x)).const_mul _).const_mul _).congr_deriv ?_
  --> i : ℕ;  x✝ : i ∈ range (fl a)  ⊢ (long)
  rw [← prm]; by_cases e : d = 1 <;> simp [pv, sr3, vc, dl, xi, kp, sg, fb, fk, e] <;> ring_nf; simp only [Complex.I_sq, Complex.I_pow_three]; /-> e : d = 1  ⊢ (long) -/ ring
theorem fv_2 (d a : ℕ) (x : ℝ) : fv d 2 a x = xi d x * fv d 0 a x := by
  simp only [fv, mul_sum]; /-> ⊢ ∑ i ∈ range (fl a), ↑(fc d a i) * pv d 2 (fo a + i) x = ∑ i ∈ range (fl a), xi d x * (↑(fc d a i) * pv d 0 (fo a + i) x) -/ exact scg fun _ _ => by simp [pv, sr3, vc, dl]; /-> x✝ : x✝¹ < fl a  ⊢ ↑(fc d a x✝¹) * (xi d x * prm d (fo a + x✝¹) x) = xi d x * (↑(fc d a x✝¹) * prm d (fo a + x✝¹) x) -/ ring
theorem bas_sm (a : ℕ → ℕ) : ContDiff ℝ (⊤ : ℕ∞) (bas a) := by
  have o : ContDiff ℝ (⊤ : ℕ∞) fun x : ℝ => (x : ℂ) := Complex.ofRealCLM.contDiff
  have : ∀ d a, ContDiff ℝ (⊤ : ℕ∞) (fv d 0 a) := fun d a => by
    --> d a : ℕ  ⊢ ContDiff ℝ (↑⊤) (fv d 0 a)
    unfold fv; simp only [pv_0, prm, GE]
    --> ⊢ ContDiff ℝ ↑⊤ fun x => ∑ x_1 ∈ range (fl a), ↑(fc d a x_1) * Complex.exp (-↑(pa (fo a + x_1)) * ↑x ^ 2 + (↑(fb d (pb d (fo a + x_1))) + ↑(fk d (pb d (fo a + x_1))) * Complex.I) * ↑x + (↑(pg d (fo a + x_1)) + ↑0 * Complex.I))
    exact ContDiff.sum fun i _ => contDiff_const.mul (((contDiff_const.mul (o.pow 2)).add (contDiff_const.mul o)).add contDiff_const).cexp
  unfold bas P3; /-> ⊢ ContDiff ℝ ↑⊤ fun x => (fun d => fv d 0 (a d)) 0 (x.ofLp 0) * (fun d => fv d 0 (a d)) 1 (x.ofLp 1) * (fun d => fv d 0 (a d)) 2 (x.ofLp 2) -/ fun_prop
variable [Fact Facts]
theorem gw_ok {d : ℕ} (hd : d < 3) (w : ℕ) {n : ℕ} (hn : n < 5) {a : ℝ} (h : 0 < a) (b k g p : ℝ) :
    HR (fun x => nw1 d w x * (xi d x ^ n * GE a b k g p x)) (gw d w n a b k g p) := by
  unfold gw nw1; split_ifs
  --> h✝ : w = 0  ⊢ HR (fun x => ↑1 * (xi d x ^ n * GE a b k g p x)) (gi d n a b k g p)
  · simpa using gi_ok d hn h b k g p
  --> h✝ : ¬w = 0
  --> ⊢ HR (fun x => ↑(∑ i ∈ range (nun d), nuc d i * g1 (nua d i) (nuz d i) x) * (xi d x ^ n * GE a b k g p x)) (∑ i ∈ range (nun d), nuc d i * gi d n (nua d i + a) (nub d i + b) k (nug d i + g) p)
  refine (HR.sr _ fun i hi => gi_ok d hn (add_pos_of_nonneg_of_pos (F_nu d hd i hi) h) _ k _ p).cg (fun x => ?_) rfl
  --> x : ℝ
  --> ⊢ … = ∑ i ∈ range (nun d), ↑(nuc d i) * (xi d x ^ n * GE (nua d i + a) (nub d i + b) k (nug d i + g) p x)
  push_cast; rw [sum_mul]; refine scg fun i _ => ?_
  --> i : ℕ;  x✝ : i < nun d
  --> ⊢ ↑(nuc d i) * ↑(g1 (nua d i) (nuz d i) x) * (xi d x ^ n * GE a b k g p x) = …
  have := GE_mul (nua d i) (nub d i) 0 (nug d i) 0 a b k g p x
  --> this : GE (nua d i + a) (nub d i + b) (0 + k) (nug d i + g) (0 + p) x = GE (nua d i) (nub d i) 0 (nug d i) 0 x * GE a b k g p x
  simp only [zero_add] at this; rw [this, GE_g1, nub, nug]; /-> this : GE (nua d i + a) (nub d i + b) k (nug d i + g) p x = GE (nua d i) (nub d i) 0 (nug d i) 0 x * GE a b k g p x  ⊢ ↑(nuc d i) * GE (nua d i) (2 * nua d i * nuz d i) 0 (-nua d i * nuz d i ^ 2) 0 x * (xi d x ^ n * GE a b k g p x) = ↑(nuc d i) * (xi d x ^ n * (GE (nua d i) (2 * nua d i * nuz d i) 0 (-nua d i * nuz d i ^ 2) 0 x * GE a b k g p x)) -/ ring
theorem pm_ok {d : ℕ} (hd : d < 3) (w : ℕ) {n l : ℕ} (hn : n < 5) (hl : 0 < pa l) {a : ℝ} (h : 0 ≤ a) (b k g p : ℝ) :
    GR (nw1 d w) (prm d l) (fun x => xi d x ^ n * GE a b k g p x) (pm d w n l a b k g p) :=
  (gw_ok hd w hn (add_pos_of_pos_of_nonneg hl h) _ _ _ _).cg (fun x => by dsimp only; rw [mul_left_comm (conj _), prm, ← GE_cmul, sub_zero]) rfl
theorem pp_ok {d : ℕ} (hd : d < 3) (w : ℕ) {n k l : ℕ} (hn : n < 5) (hk : 0 < pa k) (hl : 0 < pa l) {a : ℝ} (h : 0 ≤ a) (b g : ℝ) :
    GR (nw1 d w) (prm d k) (fun x => xi d x ^ n * prm d l x * GE a b 0 g 0 x) (pp d w n k l a b g) :=
  (pm_ok hd w hn hk (add_nonneg h hl.le) _ _ _ _).cg fun x => by rw [mul_assoc, mul_comm (prm _ _ _), prm, ← GE_mul, zero_add, zero_add]
theorem g_re {d w : ℕ} {f g : ℝ → ℂ} {r : ℝ} (h : GR (nw1 d w) f g r) (a : PT d f) (b : PT d g) : GI (nw1 d w) f g r := by
  obtain ⟨z, h, rfl⟩ := h
  --> z : ℂ;  h : HI volume (fun x => ↑(nw1 d w x) * ((starRingEnd ℂ) (f x) * g x)) z
  --> ⊢ GI (nw1 d w) f g z.re
  refine h.cg (fun _ => rfl) (Complex.conj_eq_iff_re.1 ?_)
  --> ⊢ (starRingEnd ℂ) z = z
  have : MeasurePreserving fun x : ℝ => sg d * x := by
    unfold sg; split_ifs <;> simp only [neg_one_mul, one_mul]
    --> h✝ : d = 1  ⊢ MeasurePreserving (fun x => -x) volume volume
    exacts [Measure.measurePreserving_neg _, .id _]
  have e : ∀ x, nw1 d w (sg d * x) = nw1 d w x := fun x => by by_cases e : d = 1 <;> simp [sg, e, nw1, nun, sr2, g1, F_nuz.1, F_nuz.2.2.1]
  refine Eq.trans ?_ (h.mp this).2
  --> ⊢ (starRingEnd ℂ) z = ∫ (x : ℝ), ↑(nw1 d w (sg d * x)) * ((starRingEnd ℂ) (f (sg d * x)) * g (sg d * x)) ∂volume
  rw [← h.2, ← integral_conj]; /-> ⊢ ∫ (x : ℝ), (starRingEnd ℂ) (↑(nw1 d w x) * ((starRingEnd ℂ) (f x) * g x)) = … -/ simp [a _, b _, e]
theorem g_con {d w v u a b : ℕ} (ha : a < nba) (hb : b < nba) {m : ℝ → ℝ} (hm : ∀ x, m (sg d * x) = m x) (T : ℕ → ℕ → ℝ)
    (h : ∀ k l, 0 < pa k → 0 < pa l → GR (nw1 d w) (pv d v k) (fun x => m x * pv d u l x) (T k l)) :
    GI (nw1 d w) (fv d v a) (fun x => m x * fv d u b x) (∑ i ∈ range (fl a), fc d a i * ∑ j ∈ range (fl b), fc d b j * T (fo a + i) (fo b + j)) :=
  g_re (.l _ fun i hi => .r _ _ fun j hj => h _ _ (F_pos a ha i hi) (F_pos b hb j hj)) (fv_pt _ _ _) ((fv_pt _ _ _).mul hm)
theorem o1_ok {d a b : ℕ} (hd : d < 3) (v : ℕ) (ha : a < nba) (hb : b < nba) {e : ℝ} (he : 0 ≤ e) (z : ℝ) (hz : d = 1 → z = 0) :
    GI (nw1 d 0) (fv d v a) (fun x => g1 e z x * fv d 0 b x) (o1 d v a b e z) :=
  g_con ha hb (fun x => by by_cases e : d = 1 <;> simp [sg, e, hz, g1]) (fun k l => ∑ n ∈ range 3, vs d v k n * pp d 0 n k l e (2 * e * z) (-e * z ^ 2))
    fun k l hk hl => g_pv v fun n hn => (pp_ok hd 0 (by omega) hk hl he _ _).cg fun x => by rw [pv_0, GE_g1]; /-> ⊢ xi d x ^ n * (GE e (2 * e * z) 0 (-e * z ^ 2) 0 x * prm d l x) = xi d x ^ n * prm d l x * GE e (2 * e * z) 0 (-e * z ^ 2) 0 x -/ ring
theorem fv_t (d v : ℕ) {a : ℕ} (ha : a < nba) : Tame (fv d v a) :=
  .sr (fun i hi => .sr (fun n _ => (GE_t (F_pos a ha i hi) _ _ _ _).mul (((Mod'.const _).mul .x).pow n)) _) _
theorem bas_ts {a : ℕ → ℕ} (h : ∀ d < 3, a d < nba) : TS (bas a) (bas' a) (tb a) := by
  have t := fun d hd v => fv_t d v (h d hd)
  --> t : ∀ d < 3, ∀ (v : ℕ), Tame (fv d v (a d))
  have t1 : ∀ d < 3, Tame (fd d (a d)) := fun d hd => (t d hd 3).cmul _
  have t2 := fun d hd => ((t d hd 0).mul ((Mod'.const (2 * hq d : ℂ)).mul (Mod'.x.pow 2))).sub ((t d hd 1).cmul 2)
  --> t2 : ∀ d < 3, Tame fun x => 2 * ↑(hq d) * ↑x ^ 2 * fv d 0 (a d) x - 2 * fv d 1 (a d) x
  have d := HD.p3 (fv_d 0 (a 0)) (fv_d 1 (a 1)) (fv_d 2 (a 2))
  have d0 := HD.p3 (fd_d 0 (a 0)) (fv_d 1 (a 1)) (fv_d 2 (a 2))
  have d1 := HD.p3 (fv_d 0 (a 0)) (fd_d 1 (a 1)) (fv_d 2 (a 2))
  have d2 := HD.p3 (fv_d 0 (a 0)) (fv_d 1 (a 1)) (fd_d 2 (a 2))
  have a0 := t 0 l03 0; have a1 := t 1 l13 0; have a2 := t 2 l23 0
  --> a0 : Tame (fv 0 0 (a 0));  a1 : Tame (fv 1 0 (a 1));  a2 : Tame (fv 2 0 (a 2))
  have s : Sob (bas a) (bas' a) := ⟨a0.p3 a1 a2, f3 ((t1 0 l03).p3 a1 a2) (a0.p3 (t1 1 l13) a2) (a0.p3 a1 (t1 2 l23)), f3 d.1 d.2.1 d.2.2,
    _, (t1 0 l03).p3 (t1 1 l13) a2, d0.2.1, d1.1⟩
  refine ⟨s, .sr (fun j _ => (t 0 l03 _).p3 (t 1 l13 _) (t 2 l23 _)) _, fun e e' se => ?_⟩
  --> e : Space → ℂ;  e' : Fin 3 → Space → ℂ;  se : Sob e e'
  --> ⊢ HI volume (fun x => ∑ k, (starRingEnd ℂ) (Dm (bas a) (bas' a) k x) * Dm e e' k x - 2 * ((starRingEnd ℂ) (tb a x) * e x)) 0
  have dA : ∀ k, HD (ev k) (Av k) fun _ => 0 := f3 (((HD.co 0 1).cmul _).cg Av0 (by simp)) (((HD.co 1 0).cmul _).cg Av1 (by simp)) ((HD.const _ _).cg Av2 fun _ => rfl)
  --> dA : ∀ (k : Fin 3), HD (ev k) (Av k) fun x => 0
  have key : ∀ k w, HD (ev k) (bas' a k) w → Tame w → HI volume (fun x => conj (w x + Complex.I * Av k x * bas' a k x) * e x + conj (Dm (bas a) (bas' a) k x) * e' k x) 0 := fun k w dw tw => by
    --> k : Fin 3;  w : Space → ℂ;  dw : HD (ev k) (bas' a k) w;  tw : Tame w
    --> ⊢ HI volume (fun x => (starRingEnd ℂ) (w x + Complex.I * ↑(Av k x) * bas' a k x) * e x + … * e' k x) 0
    have h1 : HD (ev k) (Dm (bas a) (bas' a) k) fun x => w x + Complex.I * Av k x * bas' a k x := (dw.add (((dA k).ofReal.cmul Complex.I).mul (s.d k))).cg (fun _ => rfl) (by simp)
    exact ibp0 (HD.mul (f := fun x => conj (Dm (bas a) (bas' a) k x)) (fun x => (h1 x).star) (se.d k)) (se.t.mul (s.tD k).conj.mod)
      ((se.t.mul (tw.add ((s.t' k).mul (by md))).conj.mod).add ((se.t' k).mul (s.tD k).conj.mod))
  refine (((key 0 _ d0.1 ((t2 0 l03).p3 a1 a2)).add (key 1 _ d1.2.1 (a0.p3 (t2 1 l13) a2))).add (key 2 _ d2.2.2 (a0.p3 a1 (t2 2 l23)))).cg (fun x => ?_) (by simp)
  --> x : Space  ⊢ (long)
  simp [Fin.sum_univ_three, Dm, tb, sum_range_succ, tc, tv, P3, bas, bas', fd, fv_2, xi, kp, sg, hq, Av0, Av1, Av2, map_ofNat]
  ring_nf <;> simp only [Complex.I_sq, Complex.I_pow_three] <;> ring
def rf (d : ℕ) (c x : ℝ) : ℝ := (if d = 1 then 0 else 2 * c) - x
theorem fv_rf {d a : ℕ} (hd : d < 3) (ha : a < nba) (x : ℝ) :
    fv d 0 a (rf d (fct d a) x) = (-1) ^ fp a * Complex.exp ((fk d (2 * fct d a) * x : ℝ) * Complex.I) * fv d 0 a x := by
  have h := fun i (hi : i ∈ range (fl a)) => F_sym d hd a ha i (mem_range.1 hi)
  --> h : ∀ i ∈ range (fl a), fs a i < fl a ∧ fs a (fs a i) = i ∧ pa (fo a + fs a i) = pa (fo a + i) ∧ pz d (fo a + fs a i) = 2 * fct d a - pz d (fo a + i) ∧ fc d a (fs a i) = (-1) ^ fp a * fc d a i
  simp only [fv, pv_0, mul_sum]; symm
  --> ⊢ ∑ i ∈ range (fl a), … * (↑(fc d a i) * prm d (fo a + i) x) = ∑ x_1 ∈ range (fl a), ↑(fc d a x_1) * prm d (fo a + x_1) (rf d (fct d a) x)
  refine sum_nbij' (fs a) (fs a) (fun i hi => mem_range.2 (h i hi).1) (fun i hi => mem_range.2 (h i hi).1) (fun i hi => (h i hi).2.1) (fun i hi => (h i hi).2.1) fun i hi => ?_
  --> i : ℕ;  hi : i ∈ range (fl a)  ⊢ … = ↑(fc d a (fs a i)) * prm d (fo a + fs a i) (rf d (fct d a) x)
  obtain ⟨-, -, h1, h2, h3⟩ := h i hi
  --> h1 : pa (fo a + fs a i) = pa (fo a + i);  h2 : pz d (fo a + fs a i) = 2 * fct d a - pz d (fo a + i)
  --> h3 : fc d a (fs a i) = (-1) ^ fp a * fc d a i
  have : prm d (fo a + fs a i) (rf d (fct d a) x) = Complex.exp ((fk d (2 * fct d a) * x : ℝ) * Complex.I) * prm d (fo a + i) x := by
    simp only [prm, GE, ← Complex.exp_add, pb, pg, h1, h2, fb, fk, rf]; congr 1; split_ifs <;> push_cast <;> ring
  rw [this, h3]; push_cast; /-> ⊢ (-1) ^ fp a * Complex.exp (↑(fk d (2 * fct d a)) * ↑x * Complex.I) * (↑(fc d a i) * prm d (fo a + i) x) = (-1) ^ fp a * ↑(fc d a i) * (Complex.exp (↑(fk d (2 * fct d a)) * ↑x * Complex.I) * prm d (fo a + i) x) -/ ring
end Numerics
end G1S
open Finset MeasureTheory
open scoped RealInnerProductSpace ComplexConjugate

noncomputable section RadS
theorem cell (g : ℕ → ℝ) (x : ℝ) (h : g 0 ≤ x) : ∀ N, x < g N → ∃ n < N, g n ≤ x ∧ x ≤ g (n + 1)
  | 0, k => absurd h k.not_ge
  | N + 1, k => (lt_or_ge x (g N)).elim (fun l => (cell g x h N l).imp fun _ a => ⟨by omega, a.2⟩) fun l => ⟨N, by omega, l, k.le⟩
theorem cvx {s t x : ℝ} (h : s ≤ x) (k : x ≤ t) : ∃ l, 0 ≤ l ∧ 0 ≤ 1 - l ∧ x = (1 - l) * s + l * t := by
  obtain ⟨a, b, h1, h2, h3, h4⟩ := Icc_subset_segment (𝕜 := ℝ) ⟨h, k⟩
  obtain rfl := eq_sub_of_add_eq h3
  exact ⟨b, h2, h1, h4.symm⟩
theorem expc {l : ℝ} (h : 0 ≤ l) (k : 0 ≤ 1 - l) (a b : ℝ) : Real.exp ((1 - l) * a + l * b) ≤ (1 - l) * Real.exp a + l * Real.exp b :=
  convexOn_exp.2 trivial trivial k h (by ring)
theorem minc {l : ℝ} (h : 0 ≤ l) (k : 0 ≤ 1 - l) (a b : ℝ) : min a b ≤ (1 - l) * a + l * b := by nlinarith [min_le_left a b, min_le_right a b]
theorem pmle (c : ℝ) {l u g : ℝ} (h : l ≤ g) (k : g ≤ u) : max c 0 * l + min c 0 * u ≤ c * g := by
  rcases le_total c 0 with e | e <;> simp [e] <;> nlinarith
theorem expl {l : ℝ} (h : 0 ≤ l) (k : 0 ≤ 1 - l) (a b : ℝ) :
    ((1 - l) * Real.exp a + l * Real.exp b) * max 0 (1 - ((b - a) / 2) ^ 2) ≤ Real.exp ((1 - l) * a + l * b) := by
  rcases le_total (1 - ((b - a) / 2) ^ 2) 0 with e | e
  --> e : 1 - ((b - a) / 2) ^ 2 ≤ 0
  · rw [max_eq_left e, mul_zero]; /-> ⊢ 0 ≤ Real.exp ((1 - l) * a + l * b) -/ positivity
  --> e : 0 ≤ 1 - ((b - a) / 2) ^ 2
  rw [max_eq_right e]
  --> ⊢ ((1 - l) * Real.exp a + l * Real.exp b) * (1 - ((b - a) / 2) ^ 2) ≤ Real.exp ((1 - l) * a + l * b)
  have key : ∀ s : ℝ, s ^ 2 ≤ ((b - a) / 2) ^ 2 → (Real.exp (s + s) - 1 - 2 * s) * (1 - ((b - a) / 2) ^ 2) ≤ 4 * s ^ 2 := fun s hs => by
    --> s : ℝ;  hs : s ^ 2 ≤ ((b - a) / 2) ^ 2
    --> ⊢ (Real.exp (s + s) - 1 - 2 * s) * (1 - ((b - a) / 2) ^ 2) ≤ 4 * s ^ 2
    have h1 : Real.exp s ≤ 1 + s + s ^ 2 := by linarith [le_of_abs_le (Real.abs_exp_sub_one_sub_id_le ((sq_le_one_iff_abs_le_one s).1 (by linarith)))]
    have h2 := mul_self_le_mul_self (Real.exp_pos s).le h1
    --> h2 : Real.exp s * Real.exp s ≤ (1 + s + s ^ 2) * (1 + s + s ^ 2)
    rw [Real.exp_add]
    --> ⊢ (Real.exp s * Real.exp s - 1 - 2 * s) * (1 - ((b - a) / 2) ^ 2) ≤ 4 * s ^ 2
    refine (mul_le_mul (b := s ^ 2 * (2 + (s + 1) ^ 2)) (d := 1 - s ^ 2) (by linarith) (by linarith) e (by positivity)).trans ?_
    --> ⊢ s ^ 2 * (2 + (s + 1) ^ 2) * (1 - s ^ 2) ≤ 4 * s ^ 2
    have : 0 ≤ s ^ 2 * ((s ^ 2 + s) ^ 2 + (s - 1) ^ 2) := by positivity
    linarith
  have k1 := mul_le_mul_of_nonneg_left (key (-l * ((b - a) / 2)) (by rw [mul_pow]; exact mul_le_of_le_one_left (sq_nonneg _) (by nlinarith))) k
  --> k1 : (1 - l) * ((Real.exp (-l * ((b - a) / 2) + -l * ((b - a) / 2)) - 1 - 2 * (-l * ((b - a) / 2))) * (1 - ((b - a) / 2) ^ 2)) ≤ (1 - l) * (4 * (-l * ((b - a) / 2)) ^ 2)
  have k2 := mul_le_mul_of_nonneg_left (key ((1 - l) * ((b - a) / 2)) (by rw [mul_pow]; exact mul_le_of_le_one_left (sq_nonneg _) (by nlinarith))) h
  --> k2 : l * ((Real.exp ((1 - l) * ((b - a) / 2) + (1 - l) * ((b - a) / 2)) - 1 - 2 * ((1 - l) * ((b - a) / 2))) * (1 - ((b - a) / 2) ^ 2)) ≤ l * (4 * ((1 - l) * ((b - a) / 2)) ^ 2)
  rw [show -l * ((b - a) / 2) + -l * ((b - a) / 2) = a - ((1 - l) * a + l * b) by ring, Real.exp_sub] at k1
  --> k1 : (1 - l) * ((Real.exp a / Real.exp ((1 - l) * a + l * b) - 1 - 2 * (-l * ((b - a) / 2))) * (1 - ((b - a) / 2) ^ 2)) ≤ …
  rw [show (1 - l) * ((b - a) / 2) + (1 - l) * ((b - a) / 2) = b - ((1 - l) * a + l * b) by ring, Real.exp_sub] at k2
  --> k2 : l * ((Real.exp b / Real.exp ((1 - l) * a + l * b) - 1 - 2 * ((1 - l) * ((b - a) / 2))) * (1 - ((b - a) / 2) ^ 2)) ≤ …
  rw [← div_le_one (Real.exp_pos _)]; generalize Real.exp ((1 - l) * a + l * b) = E at k1 k2 ⊢; /-> E : ℝ;  k1 : (1 - l) * ((Real.exp a / E - 1 - 2 * (-l * ((b - a) / 2))) * (1 - ((b - a) / 2) ^ 2)) ≤ …;  k2 : l * ((Real.exp b / E - 1 - 2 * ((1 - l) * ((b - a) / 2))) * (1 - ((b - a) / 2) ^ 2)) ≤ …  ⊢ ((1 - l) * Real.exp a + l * Real.exp b) * (1 - ((b - a) / 2) ^ 2) / E ≤ 1 -/ linear_combination k1 + k2 + sq_nonneg ((2 * l - 1) * ((b - a) / 2))
def sy (a z x : ℝ) : ℝ := (g1 a z x + g1 a (-z) x) / 2
theorem g1_neg (a z x : ℝ) : g1 a z (-x) = g1 a (-z) x := by unfold g1; congr 1; ring
@[simp] theorem sy_neg (a z x : ℝ) : sy a z (-x) = sy a z x := by simp [sy, g1_neg, add_comm]
@[simp] theorem sy_0 (a x : ℝ) : sy a 0 x = g1 a 0 x := by simp [sy]
@[simp] theorem g1_0 (z x : ℝ) : g1 0 z x = 1 := by simp [g1]
@[simp] theorem sy_1 (z x : ℝ) : sy 0 z x = 1 := by simp [sy]
theorem exp_ax (a z : ℝ) (x : Space) : Real.exp (-a * ‖x - ax z‖ ^ 2) = g1 a z (x 0) * (g1 a 0 (x 1) * g1 a 0 (x 2)) := by
  simp only [g1, ← Real.exp_add, nrm3, Fin.sum_univ_three]; simp [ax]; /-> ⊢ -(a * ((x.ofLp 0 - z) ^ 2 + x.ofLp 1 ^ 2 + x.ofLp 2 ^ 2)) = -(a * (x.ofLp 0 - z) ^ 2) + (-(a * x.ofLp 1 ^ 2) + -(a * x.ofLp 2 ^ 2)) -/ ring
namespace Numerics
def Rf (r : ℕ) (u : ℝ) : ℝ := ∑ j ∈ range (rn r), rc r j * Real.exp (-ra r j * u)
def Yf (r : ℕ) (u : ℝ) : ℝ := Real.exp (ryb r * u) * ∑ j ∈ range (ryn r), ryc r j * Real.exp (-rya r j * u)
theorem rl_le {l : ℝ} (h : 0 ≤ l) (k : 0 ≤ 1 - l) (n : ℕ) (c a : ℕ → ℝ) (s t : ℝ) : (1 - l) * ∑ j ∈ range n, rl (c j) (a j) s s + l * ∑ j ∈ range n, rl (c j) (a j) s t ≤
    ∑ j ∈ range n, c j * Real.exp (-a j * ((1 - l) * s + l * t)) := by
  simp only [mul_sum, ← sum_add_distrib]; refine sle fun j _ => ?_
  --> j : ℕ;  x✝ : j < n
  --> ⊢ (1 - l) * rl (c j) (a j) s s + l * rl (c j) (a j) s t ≤ c j * Real.exp (-a j * ((1 - l) * s + l * t))
  refine le_trans (le_of_eq ?_) (pmle (c j) ((mul_le_mul_of_nonneg_left (Real.add_one_le_exp (-a j * l * (t - s))) (Real.exp_pos (-a j * s)).le).trans_eq ?_)
    ((expc h k (-a j * s) (-a j * t)).trans_eq' ?_))
  --> ⊢ … = max (c j) 0 * (Real.exp (-a j * s) * (-a j * l * (t - s) + 1)) + min (c j) 0 * ((1 - l) * Real.exp (-a j * s) + l * Real.exp (-a j * t))
  · unfold rl; /-> ⊢ (1 - l) * (max (c j) 0 * (Real.exp (-a j * s) * (1 - a j * (s - s))) + min (c j) 0 * Real.exp (-a j * s)) + l * (max (c j) 0 * (Real.exp (-a j * s) * (1 - a j * (t - s))) + min (c j) 0 * Real.exp (-a j * t)) = … -/ ring
  --> ⊢ Real.exp (-a j * s) * Real.exp (-a j * l * (t - s)) = Real.exp (-a j * ((1 - l) * s + l * t))
  · rw [← Real.exp_add]; congr 1; /-> ⊢ -a j * s + -a j * l * (t - s) = -a j * ((1 - l) * s + l * t) -/ ring
  --> ⊢ Real.exp ((1 - l) * (-a j * s) + l * (-a j * t)) = Real.exp (-a j * ((1 - l) * s + l * t))
  · congr 1; /-> ⊢ (1 - l) * (-a j * s) + l * (-a j * t) = -a j * ((1 - l) * s + l * t) -/ ring
theorem rt_le {n : ℕ} (c : ℕ → ℝ) {a : ℕ → ℝ} (h : ∀ j < n, 0 ≤ a j) {s u : ℝ} (k : s ≤ u) : ∑ j ∈ range n, rt (c j) (a j) s ≤ ∑ j ∈ range n, c j * Real.exp (-a j * u) :=
  sle fun j hj => by
    --> ⊢ rt (c j) (a j) s ≤ c j * Real.exp (-a j * u)
    unfold rt; split_ifs with e; /-> e : a j = 0  ⊢ c j ≤ c j * Real.exp (-a j * u) -/ · simp [e]
    --> e : ¬a j = 0  ⊢ min (c j) 0 * Real.exp (-a j * s) ≤ c j * Real.exp (-a j * u)
    exact le_trans (by simp) (pmle (c j) (u := Real.exp (-a j * s)) (Real.exp_pos _).le (Real.exp_le_exp.2 (by nlinarith [h j hj])))
theorem nod1 (G d : ℕ) (x : ℝ) (hx : d ≠ 0 → gx G d 0 ≤ x) : ∃ w : ℕ → ℝ, (∀ n, 0 ≤ w n) ∧ ∑ n ∈ range (gn G d + 2), w n = 1 ∧ ∀ a z, 0 ≤ a →
    ∑ n ∈ range (gn G d + 2), w n * nl G d a z n ≤ g1 a z x ∧ g1 a z x ≤ ∑ n ∈ range (gn G d + 2), w n * nh G d a z n := by
  by_cases h : gx G d 0 ≤ x ∧ x < gx G d (gn G d)
  --> h : gx G d 0 ≤ x ∧ x < gx G d (gn G d)
  · obtain ⟨n, hn, h1, h2⟩ := cell _ x h.1 _ h.2
    --> n : ℕ;  hn : n < gn G d;  h1 : gx G d n ≤ x;  h2 : x ≤ gx G d (n + 1)
    obtain ⟨l, l0, l1, e⟩ := cvx h1 h2
    --> l : ℝ;  l0 : 0 ≤ l;  l1 : 0 ≤ 1 - l;  e : x = (1 - l) * gx G d n + l * gx G d (n + 1)
    have es : ∀ f : ℕ → ℝ, ∑ m ∈ range (gn G d + 2), ((if m = n then 1 - l else 0) + if m = n + 1 then l else 0) * f m = (1 - l) * f n + l * f (n + 1) := fun f => by
      --> f : ℕ → ℝ
      --> ⊢ ∑ m ∈ range (gn G d + 2), ((if m = n then 1 - l else 0) + if m = n + 1 then l else 0) * f m = (1 - l) * f n + l * f (n + 1)
      simp only [add_mul, ite_mul, zero_mul, sum_add_distrib, sum_ite_eq', mem_range]; /-> ⊢ ((if n < gn G d + 2 then (1 - l) * f n else 0) + if n + 1 < gn G d + 2 then l * f (n + 1) else 0) = (1 - l) * f n + l * f (n + 1) -/ rw [if_pos (by omega), if_pos (by omega)]
    refine ⟨fun m => (if m = n then 1 - l else 0) + if m = n + 1 then l else 0, fun _ => by positivity, by simpa only [mul_one, sub_add_cancel] using es fun _ => 1, fun a z ha => ?_⟩
    --> a z : ℝ;  ha : 0 ≤ a
    --> ⊢ ∑ n_1 ∈ range (gn G d + 2), (fun m => (if m = n then 1 - l else 0) + if m = n + 1 then l else 0) n_1 * nl G d a z n_1 ≤ g1 a z x ∧ g1 a z x ≤ ∑ n_1 ∈ range (gn G d + 2), (fun m => (if m = n then 1 - l else 0) + if m = n + 1 then l else 0) n_1 * nh G d a z n_1
    rw [es, es]; simp only [nl, nh, if_pos hn.le, if_pos (show n + 1 ≤ _ from hn), gau, g1]
    have p0 : gx G d (n + 1) - gx G d n ≤ gh G d n := le_max_left _ _
    have p1 : gx G d (n + 1) - gx G d n ≤ gh G d (n + 1) := le_max_right _ _
    generalize gx G d (n + 1) = t at *; generalize gx G d n = s at *
    --> t : ℝ;  h2 : x ≤ t;  s : ℝ;  h1 : s ≤ x;  e : x = (1 - l) * s + l * t;  p0 : t - s ≤ gh G d n
    --> p1 : t - s ≤ gh G d (n + 1)
    --> ⊢ (1 - l) * (Real.exp (-a * (s - z) ^ 2) * max 0 (1 - (a * gh G d n * (|s - z| + gh G d n / 2)) ^ 2)) + l * (Real.exp (-a * (t - z) ^ 2) * max 0 (1 - (a * gh G d (n + 1) * (|t - z| + gh G d (n + 1) / 2)) ^ 2)) ≤ Real.exp (-a * (x - z) ^ 2) ∧ Real.exp (-a * (x - z) ^ 2) ≤ (1 - l) * (Real.exp (-a * (s - z) ^ 2) * Real.exp (a * gh G d n ^ 2 / 4)) + l * (Real.exp (-a * (t - z) ^ 2) * Real.exp (a * gh G d (n + 1) ^ 2 / 4))
    have st : 0 ≤ t - s := by linarith
    have ee : -a * (x - z) ^ 2 = (1 - l) * (-a * (s - z) ^ 2) + l * (-a * (t - z) ^ 2) + a * (t - s) ^ 2 * (l * (1 - l)) := by rw [e]; /-> ⊢ -a * ((1 - l) * s + l * t - z) ^ 2 = … -/ ring
    rw [ee]; constructor
    --> ⊢ … ≤ Real.exp ((1 - l) * (-a * (s - z) ^ 2) + l * (-a * (t - z) ^ 2) + a * (t - s) ^ 2 * (l * (1 - l)))
    · refine le_trans ?_ ((expl l0 l1 _ _).trans (Real.exp_le_exp.2 (le_add_of_nonneg_right (by positivity))))
      --> ⊢ … ≤ ((1 - l) * Real.exp (-a * (s - z) ^ 2) + l * Real.exp (-a * (t - z) ^ 2)) * max 0 (1 - ((-a * (t - z) ^ 2 - -a * (s - z) ^ 2) / 2) ^ 2)
      have q : ∀ y H, t - s ≤ H → y = s ∨ y = t → ((-a * (t - z) ^ 2 - -a * (s - z) ^ 2) / 2) ^ 2 ≤ (a * H * (|y - z| + H / 2)) ^ 2 := fun y H hH hy => by
        --> y H : ℝ;  hH : t - s ≤ H;  hy : y = s ∨ y = t
        --> ⊢ ((-a * (t - z) ^ 2 - -a * (s - z) ^ 2) / 2) ^ 2 ≤ (a * H * (|y - z| + H / 2)) ^ 2
        have : |(s + t) / 2 - z| ≤ |y - z| + H / 2 := by rcases hy with rfl | rfl <;> rw [abs_le] <;> constructor <;> linarith [le_abs_self (y - z), neg_abs_le (y - z)]
        have H0 := st.trans hH
        --> H0 : 0 ≤ H
        calc _ = (a * (t - s) * |(s + t) / 2 - z|) ^ 2 := by rw [mul_pow, sq_abs]; /-> ⊢ ((-a * (t - z) ^ 2 - -a * (s - z) ^ 2) / 2) ^ 2 = (a * (t - s)) ^ 2 * ((s + t) / 2 - z) ^ 2 -/ ring
          _ ≤ _ := by gcongr
      rw [add_mul, mul_assoc (1 - l), mul_assoc l]
      --> ⊢ … ≤ (1 - l) * (Real.exp (-a * (s - z) ^ 2) * …) + l * (Real.exp (-a * (t - z) ^ 2) * max 0 (1 - ((-a * (t - z) ^ 2 - -a * (s - z) ^ 2) / 2) ^ 2))
      gcongr _ * (_ * max 0 (1 - ?_)) + _ * (_ * max 0 (1 - ?_))
      --> ⊢ ((-a * (t - z) ^ 2 - -a * (s - z) ^ 2) / 2) ^ 2 ≤ (a * gh G d n * (|s - z| + gh G d n / 2)) ^ 2
      exacts [q _ _ p0 (.inl rfl), q _ _ p1 (.inr rfl)]
    --> ⊢ Real.exp ((1 - l) * (-a * (s - z) ^ 2) + l * (-a * (t - z) ^ 2) + a * (t - s) ^ 2 * (l * (1 - l))) ≤ …
    · have q : ∀ H, t - s ≤ H → a * (t - s) ^ 2 * (l * (1 - l)) ≤ a * H ^ 2 / 4 := fun H hH => by
        --> H : ℝ;  hH : t - s ≤ H  ⊢ a * (t - s) ^ 2 * (l * (1 - l)) ≤ a * H ^ 2 / 4
        rw [div_eq_mul_inv]; gcongr; /-> ⊢ l * (1 - l) ≤ 4⁻¹ -/ nlinarith [sq_nonneg (2 * l - 1)]
      rw [Real.exp_add]; refine (mul_le_mul_of_nonneg_right (expc l0 l1 _ _) (Real.exp_pos _).le).trans ?_
      --> ⊢ ((1 - l) * Real.exp (-a * (s - z) ^ 2) + l * Real.exp (-a * (t - z) ^ 2)) * Real.exp (a * (t - s) ^ 2 * (l * (1 - l))) ≤ …
      rw [add_mul, mul_assoc (1 - l), mul_assoc l]
      --> ⊢ (1 - l) * (Real.exp (-a * (s - z) ^ 2) * …) + l * (Real.exp (-a * (t - z) ^ 2) * Real.exp (a * (t - s) ^ 2 * (l * (1 - l)))) ≤ …
      gcongr _ * (_ * Real.exp ?_) + _ * (_ * Real.exp ?_)
      --> ⊢ a * (t - s) ^ 2 * (l * (1 - l)) ≤ a * gh G d n ^ 2 / 4
      exacts [q _ p0, q _ p1]
  --> h : ¬(gx G d 0 ≤ x ∧ x < gx G d (gn G d))
  refine ⟨fun m => if m = gn G d + 1 then 1 else 0, fun _ => by positivity, by simp, fun a z ha => ?_⟩
  --> a z : ℝ;  ha : 0 ≤ a
  --> ⊢ ∑ n ∈ range (gn G d + 2), (fun m => if m = gn G d + 1 then 1 else 0) n * nl G d a z n ≤ g1 a z x ∧ g1 a z x ≤ ∑ n ∈ range (gn G d + 2), (fun m => if m = gn G d + 1 then 1 else 0) n * nh G d a z n
  simp only [ite_mul, zero_mul, one_mul, sum_ite_eq', mem_range, show gn G d + 1 < gn G d + 2 by omega, if_true, nl, nh, Nat.not_add_one_le_self, if_false]
  --> ⊢ (if a = 0 then 1.0 else 0.0) ≤ g1 a z x ∧ g1 a z x ≤ Real.exp (-a * max 0 (if d = 0 then min (z - gx G d 0) (gx G d (gn G d) - z) else gx G d (gn G d) - z) ^ 2)
  constructor
  --> ⊢ (if a = 0 then 1.0 else 0.0) ≤ g1 a z x
  · split_ifs with e; /-> e : a = 0  ⊢ 1.0 ≤ g1 a z x -/ · norm_num [e]
    --> e : ¬a = 0  ⊢ 0.0 ≤ g1 a z x
    norm_num [(g1_pos a z x).le]
  --> ⊢ g1 a z x ≤ Real.exp (-a * max 0 (if d = 0 then min (z - gx G d 0) (gx G d (gn G d) - z) else gx G d (gn G d) - z) ^ 2)
  rw [g1, Real.exp_le_exp, ← sq_abs (x - z)]
  --> ⊢ -a * |x - z| ^ 2 ≤ -a * …
  refine mul_le_mul_of_nonpos_left (pow_le_pow_left₀ (le_max_left _ _) (max_le (abs_nonneg _) ?_) 2) (by linarith)
  --> ⊢ (if d = 0 then min (z - gx G d 0) (gx G d (gn G d) - z) else gx G d (gn G d) - z) ≤ |x - z|
  have := le_abs_self (x - z); have := neg_abs_le (x - z)
  --> this✝ : x - z ≤ |x - z|;  this : -|x - z| ≤ x - z
  split_ifs with e
  --> e : d = 0  ⊢ min (z - gx G d 0) (gx G d (gn G d) - z) ≤ |x - z|
  · by_contra! k; rw [lt_min_iff] at k; /-> k : |x - z| < z - gx G d 0 ∧ |x - z| < gx G d (gn G d) - z  ⊢ False -/ exact h ⟨by linarith, by linarith⟩
  --> e : ¬d = 0  ⊢ gx G d (gn G d) - z ≤ |x - z|
  · by_contra! k; /-> k : |x - z| < gx G d (gn G d) - z  ⊢ False -/ exact h ⟨hx e, by linarith⟩
theorem nod2 {G d : ℕ} (x : ℝ) (h : gx G d 0 = 0) : ∃ w : ℕ → ℝ, (∀ n, 0 ≤ w n) ∧ ∑ n ∈ range (gn G d + 2), w n = 1 ∧ ∀ a z, 0 ≤ a →
    0 ≤ ∑ n ∈ range (gn G d + 2), w n * sl G d a z n ∧ ∑ n ∈ range (gn G d + 2), w n * sl G d a z n ≤ sy a z x ∧ sy a z x ≤ ∑ n ∈ range (gn G d + 2), w n * sh G d a z n := by
  obtain ⟨w, h1, h2, h3⟩ := nod1 G d |x| fun _ => h ▸ abs_nonneg x
  --> w : ℕ → ℝ;  h1 : ∀ (n : ℕ), 0 ≤ w n;  h2 : ∑ n ∈ range (gn G d + 2), w n = 1
  --> h3 : ∀ (a z : ℝ), 0 ≤ a → ∑ n ∈ range (gn G d + 2), w n * nl G d a z n ≤ g1 a z |x| ∧ g1 a z |x| ≤ ∑ n ∈ range (gn G d + 2), w n * nh G d a z n
  refine ⟨w, h1, h2, fun a z ha => ⟨sum_nonneg fun n _ => mul_nonneg (h1 n) (by unfold sl nl gau; positivity), ?_⟩⟩
  --> a z : ℝ;  ha : 0 ≤ a
  --> ⊢ ∑ n ∈ range (gn G d + 2), w n * sl G d a z n ≤ sy a z x ∧ sy a z x ≤ ∑ n ∈ range (gn G d + 2), w n * sh G d a z n
  rw [show sy a z x = sy a z |x| by rcases abs_choice x with e | e <;> simp [e]]
  --> ⊢ … ≤ sy a z |x| ∧ sy a z |x| ≤ …
  simp only [sl, sh, sy, ← mul_div_assoc, ← sum_div, mul_add, sum_add_distrib]
  --> ⊢ (∑ x ∈ range (gn G d + 2), w x * nl G d a z x + ∑ x ∈ range (gn G d + 2), w x * nl G d a (-z) x) / 2 ≤ (g1 a z |x| + g1 a (-z) |x|) / 2 ∧ (g1 a z |x| + g1 a (-z) |x|) / 2 ≤ (∑ x ∈ range (gn G d + 2), w x * nh G d a z x + ∑ x ∈ range (gn G d + 2), w x * nh G d a (-z) x) / 2
  constructor <;> linarith [h3 a z ha, h3 a (-z) ha]
structure Nod (G : ℕ) (x : Space) (L : (ℕ → ℕ → ℕ → ℝ) →ₗ[ℝ] ℝ) : Prop where
  ge : ∀ c l, (∀ m < gn G 1 + 2, ∀ n < gn G 2 + 2, ∀ k < gn G 0 + 2, c ≤ l k m n) → c ≤ L l
  le : ∀ {nt : ℕ} {ln : ℕ → ℕ} {a : ℕ → ℕ → ℝ} {ya za : ℕ → ℝ}, (∀ t < nt, 0 ≤ ya t ∧ 0 ≤ za t ∧ ∀ j < ln t, 0 ≤ a t j) → ∀ (c z : ℕ → ℕ → ℝ) (yz zz : ℕ → ℝ) l,
    (l = fun k m n => ∑ t ∈ range nt, ((∑ j ∈ range (ln t), max (c t j) 0 * nl G 0 (a t j) (z t j) k) * (sl G 1 (ya t) (yz t) m * sl G 2 (za t) (zz t) n) +
      (∑ j ∈ range (ln t), min (c t j) 0 * nh G 0 (a t j) (z t j) k) * (sh G 1 (ya t) (yz t) m * sh G 2 (za t) (zz t) n))) →
    L l ≤ ∑ t ∈ range nt, (∑ j ∈ range (ln t), c t j * g1 (a t j) (z t j) (x 0)) * (sy (ya t) (yz t) (x 1) * sy (za t) (zz t) (x 2))
variable [Fact Facts]
theorem nod3 {G : ℕ} (hG : G < 3) (x : Space) : ∃ L, Nod G x L := by
  obtain ⟨u, u0, u1, u2⟩ := nod1 G 0 (x 0) (by simp)
  --> u : ℕ → ℝ;  u0 : ∀ (n : ℕ), 0 ≤ u n;  u1 : ∑ n ∈ range (gn G 0 + 2), u n = 1
  --> u2 : ∀ (a z : ℝ), 0 ≤ a → ∑ n ∈ range (gn G 0 + 2), u n * nl G 0 a z n ≤ g1 a z (x.ofLp 0) ∧ g1 a z (x.ofLp 0) ≤ ∑ n ∈ range (gn G 0 + 2), u n * nh G 0 a z n
  obtain ⟨v, v0, v1, v2⟩ := nod2 (x 1) (F_gx G hG).1
  --> v : ℕ → ℝ;  v0 : ∀ (n : ℕ), 0 ≤ v n;  v1 : ∑ n ∈ range (gn G 1 + 2), v n = 1
  --> v2 : ∀ (a z : ℝ), 0 ≤ a → 0 ≤ ∑ n ∈ range (gn G 1 + 2), v n * sl G 1 a z n ∧ ∑ n ∈ range (gn G 1 + 2), v n * sl G 1 a z n ≤ sy a z (x.ofLp 1) ∧ sy a z (x.ofLp 1) ≤ ∑ n ∈ range (gn G 1 + 2), v n * sh G 1 a z n
  obtain ⟨w, w0, w1, w2⟩ := nod2 (x 2) (F_gx G hG).2
  --> w : ℕ → ℝ;  w0 : ∀ (n : ℕ), 0 ≤ w n;  w1 : ∑ n ∈ range (gn G 2 + 2), w n = 1
  --> w2 : ∀ (a z : ℝ), 0 ≤ a → 0 ≤ ∑ n ∈ range (gn G 2 + 2), w n * sl G 2 a z n ∧ ∑ n ∈ range (gn G 2 + 2), w n * sl G 2 a z n ≤ sy a z (x.ofLp 2) ∧ sy a z (x.ofLp 2) ≤ ∑ n ∈ range (gn G 2 + 2), w n * sh G 2 a z n
  obtain ⟨L, hL⟩ : ∃ L : (ℕ → ℕ → ℕ → ℝ) →ₗ[ℝ] ℝ, ∀ l, L l = ∑ k ∈ range (gn G 0 + 2), ∑ m ∈ range (gn G 1 + 2), ∑ n ∈ range (gn G 2 + 2), u k * (v m * w n) * l k m n := by
    refine ⟨⟨⟨fun l => ∑ k ∈ range (gn G 0 + 2), ∑ m ∈ range (gn G 1 + 2), ∑ n ∈ range (gn G 2 + 2), u k * (v m * w n) * l k m n, ?_⟩, ?_⟩, fun _ => rfl⟩
    --> ⊢ ∀ (x y : ℕ → ℕ → ℕ → ℝ), ∑ k ∈ range (gn G 0 + 2), ∑ m ∈ range (gn G 1 + 2), ∑ n ∈ range (gn G 2 + 2), u k * (v m * w n) * (x + y) k m n = ∑ k ∈ range (gn G 0 + 2), ∑ m ∈ range (gn G 1 + 2), ∑ n ∈ range (gn G 2 + 2), u k * (v m * w n) * x k m n + ∑ k ∈ range (gn G 0 + 2), ∑ m ∈ range (gn G 1 + 2), ∑ n ∈ range (gn G 2 + 2), u k * (v m * w n) * y k m n
    · simp [mul_add, sum_add_distrib]
    --> ⊢ ∀ (m : ℝ) (x : ℕ → ℕ → ℕ → ℝ), { toFun := fun l => …, map_add' := ⋯ }.toFun (m • x) = (RingHom.id ℝ) m • { toFun := fun l => ∑ k ∈ range (gn G 0 + 2), ∑ m ∈ range (gn G 1 + 2), ∑ n ∈ range (gn G 2 + 2), u k * (v m * w n) * l k m n, map_add' := ⋯ }.toFun x
    · intro c l; /-> c : ℝ;  l : ℕ → ℕ → ℕ → ℝ  ⊢ … (c • l) = (RingHom.id ℝ) c • … l -/ simp [mul_sum, mul_left_comm c]
  have sp : ∀ f g h : ℕ → ℝ, L (fun k m n => f k * (g m * h n)) = (∑ k ∈ range (gn G 0 + 2), u k * f k) * ((∑ k ∈ range (gn G 1 + 2), v k * g k) * ∑ k ∈ range (gn G 2 + 2), w k * h k) := fun f g h => by
    --> f g h : ℕ → ℝ
    --> ⊢ (L fun k m n => f k * (g m * h n)) = (∑ k ∈ range (gn G 0 + 2), u k * f k) * ((∑ k ∈ range (gn G 1 + 2), v k * g k) * ∑ k ∈ range (gn G 2 + 2), w k * h k)
    rw [hL, sum_mul_sum, sum_mul]; simp only [mul_sum]; congr! 3; /-> a✝² : x✝² ∈ range (gn G 0 + 2);  a✝¹ : x✝¹ ∈ range (gn G 1 + 2);  a✝ : x✝ ∈ range (gn G 2 + 2)  ⊢ u x✝² * (v x✝¹ * w x✝) * (f x✝² * (g x✝¹ * h x✝)) = u x✝² * f x✝² * (v x✝¹ * g x✝¹ * (w x✝ * h x✝)) -/ ring
  refine ⟨L, fun c l h => ?_, fun {nt ln a ya za} h c z yz zz l e => ?_⟩
  --> c : ℝ;  l : ℕ → ℕ → ℕ → ℝ;  h : ∀ m < gn G 1 + 2, ∀ n < gn G 2 + 2, ∀ k < gn G 0 + 2, c ≤ l k m n
  --> ⊢ c ≤ L l
  · refine le_trans (b := L fun _ _ _ => 1 * (1 * c)) (by rw [sp]; simp [← sum_mul, u1, v1, w1]) ?_
    --> ⊢ (L fun x x_1 x_2 => 1 * (1 * c)) ≤ L l
    rw [hL, hL]; /-> ⊢ ∑ k ∈ range (gn G 0 + 2), ∑ m ∈ range (gn G 1 + 2), ∑ n ∈ range (gn G 2 + 2), u k * (v m * w n) * (1 * (1 * c)) ≤ ∑ k ∈ range (gn G 0 + 2), ∑ m ∈ range (gn G 1 + 2), ∑ n ∈ range (gn G 2 + 2), u k * (v m * w n) * l k m n -/ exact sle fun k a => sle fun m b => sle fun n d => mul_le_mul_of_nonneg_left (by simpa using h m b n d k a) (mul_nonneg (u0 _) (mul_nonneg (v0 _) (w0 _)))
  --> nt : ℕ;  ln : ℕ → ℕ;  a : ℕ → ℕ → ℝ;  ya za : ℕ → ℝ
  --> h : ∀ t < nt, 0 ≤ ya t ∧ 0 ≤ za t ∧ ∀ j < ln t, 0 ≤ a t j;  c z : ℕ → ℕ → ℝ;  yz zz : ℕ → ℝ
  --> l : ℕ → ℕ → ℕ → ℝ
  --> e : l = fun k m n => ∑ t ∈ range nt, ((∑ j ∈ range (ln t), max (c t j) 0 * nl G 0 (a t j) (z t j) k) * (sl G 1 (ya t) (yz t) m * sl G 2 (za t) (zz t) n) + (∑ j ∈ range (ln t), min (c t j) 0 * nh G 0 (a t j) (z t j) k) * (sh G 1 (ya t) (yz t) m * sh G 2 (za t) (zz t) n))
  --> ⊢ L l ≤ ∑ t ∈ range nt, (∑ j ∈ range (ln t), c t j * g1 (a t j) (z t j) (x.ofLp 0)) * (sy (ya t) (yz t) (x.ofLp 1) * sy (za t) (zz t) (x.ofLp 2))
  have ls : ∀ f g : ℕ → ℕ → ℕ → ℕ → ℝ, L (fun k m n => ∑ t ∈ range nt, (f t k m n + g t k m n)) = ∑ t ∈ range nt, (L (f t) + L (g t)) := fun f g => by
    --> f g : ℕ → ℕ → ℕ → ℕ → ℝ
    --> ⊢ (L fun k m n => ∑ t ∈ range nt, (f t k m n + g t k m n)) = ∑ t ∈ range nt, (L (f t) + L (g t))
    simp only [← map_add, ← map_sum]; congr 1; ext; /-> ⊢ ∑ t ∈ range nt, (f t x✝² x✝¹ x✝ + g t x✝² x✝¹ x✝) = (∑ x ∈ range nt, (f x + g x)) x✝² x✝¹ x✝ -/ simp
  rw [e, ls]; refine sle fun t ht => ?_
  --> t : ℕ;  ht : t < nt
  --> ⊢ ((L fun k m n => (∑ j ∈ range (ln t), max (c t j) 0 * nl G 0 (a t j) (z t j) k) * (sl G 1 (ya t) (yz t) m * sl G 2 (za t) (zz t) n)) + L fun k m n => (∑ j ∈ range (ln t), min (c t j) 0 * nh G 0 (a t j) (z t j) k) * (sh G 1 (ya t) (yz t) m * sh G 2 (za t) (zz t) n)) ≤ …
  obtain ⟨h1, h2, h3⟩ := h t ht
  --> h1 : 0 ≤ ya t;  h2 : 0 ≤ za t;  h3 : ∀ j < ln t, 0 ≤ a t j
  obtain ⟨a0, a1, a2⟩ := v2 _ (yz t) h1; obtain ⟨b0, b1, b2⟩ := w2 _ (zz t) h2
  --> a0 : 0 ≤ ∑ n ∈ range (gn G 1 + 2), v n * sl G 1 (ya t) (yz t) n
  --> a1 : ∑ n ∈ range (gn G 1 + 2), v n * sl G 1 (ya t) (yz t) n ≤ sy (ya t) (yz t) (x.ofLp 1)
  --> a2 : sy (ya t) (yz t) (x.ofLp 1) ≤ ∑ n ∈ range (gn G 1 + 2), v n * sh G 1 (ya t) (yz t) n
  --> b0 : 0 ≤ ∑ n ∈ range (gn G 2 + 2), w n * sl G 2 (za t) (zz t) n
  --> b1 : ∑ n ∈ range (gn G 2 + 2), w n * sl G 2 (za t) (zz t) n ≤ sy (za t) (zz t) (x.ofLp 2)
  --> b2 : sy (za t) (zz t) (x.ofLp 2) ≤ ∑ n ∈ range (gn G 2 + 2), w n * sh G 2 (za t) (zz t) n
  have sw : ∀ (c : ℕ → ℝ) (f : ℕ → ℕ → ℝ), ∑ k ∈ range (gn G 0 + 2), u k * ∑ j ∈ range (ln t), c j * f j k = ∑ j ∈ range (ln t), c j * ∑ k ∈ range (gn G 0 + 2), u k * f j k := fun c f => by
    --> e : l = fun k m n => ∑ t ∈ range nt, ((∑ j ∈ range (ln t), max (c✝ t j) 0 * nl G 0 (a t j) (z t j) k) * … + (∑ j ∈ range (ln t), min (c✝ t j) 0 * nh G 0 (a t j) (z t j) k) * …)
    --> c : ℕ → ℝ;  f : ℕ → ℕ → ℝ
    --> ⊢ ∑ k ∈ range (gn G 0 + 2), u k * ∑ j ∈ range (ln t), c j * f j k = ∑ j ∈ range (ln t), c j * ∑ k ∈ range (gn G 0 + 2), u k * f j k
    simp only [mul_sum]; rw [sum_comm]; congr! 2; /-> a✝¹ : x✝¹ ∈ range (ln t);  a✝ : x✝ ∈ range (gn G 0 + 2)  ⊢ u x✝ * (c x✝¹ * f x✝¹ x✝) = c x✝¹ * (u x✝ * f x✝¹ x✝) -/ ring
  rw [sp, sp, sw, sw]; simp only [sum_mul (range (ln t)), ← sum_add_distrib, mul_assoc]
  refine sle fun j hj => ?_
  --> j : ℕ;  hj : j < ln t  ⊢ (long)
  obtain ⟨c1, c2⟩ := u2 _ (z t j) (h3 j hj)
  --> c1 : ∑ n ∈ range (gn G 0 + 2), u n * nl G 0 (a t j) (z t j) n ≤ g1 (a t j) (z t j) (x.ofLp 0)
  --> c2 : g1 (a t j) (z t j) (x.ofLp 0) ≤ ∑ n ∈ range (gn G 0 + 2), u n * nh G 0 (a t j) (z t j) n
  --> ⊢ (long)
  exact pmle _ (mul_le_mul c1 (mul_le_mul a1 b1 b0 (a0.trans a1)) (mul_nonneg a0 b0) (g1_pos ..).le)
    (mul_le_mul c2 (mul_le_mul a2 b2 (b0.trans b1) ((a0.trans a1).trans a2)) (mul_nonneg (a0.trans a1) (b0.trans b1)) ((g1_pos ..).le.trans c2))
theorem y_le {r : ℕ} (hr : r < 10) {s u m : ℝ} (h : s ≤ u) (k : m ≤ ∑ j ∈ range (ryn r), ryc r j * Real.exp (-rya r j * u)) (p : 0 < Real.exp (ryb r * s) * m) :
    0 < Yf r u ∧ 1 / Yf r u ≤ 1 / (Real.exp (ryb r * s) * m) := by
  have : _ ≤ Yf r u := mul_le_mul (Real.exp_le_exp.2 (mul_le_mul_of_nonneg_left h (F_rad r hr).1)) k (pos_of_mul_pos_right p (Real.exp_pos _).le).le (Real.exp_pos _).le
  --> this : Real.exp (ryb r * s) * m ≤ Yf r u
  exact ⟨p.trans_le this, one_div_le_one_div_of_le p this⟩
theorem ry_le {r : ℕ} (hr : r < 10) {s u t : ℝ} (h : s ≤ u) (k : u ≤ t) (p : 0 < ry r s t) : 0 < Yf r u ∧ 1 / Yf r u ≤ 1 / ry r s t := by
  obtain ⟨l, l0, l1, rfl⟩ := cvx h k
  --> l : ℝ;  l0 : 0 ≤ l;  l1 : 0 ≤ 1 - l;  h : s ≤ (1 - l) * s + l * t;  k : (1 - l) * s + l * t ≤ t
  --> ⊢ 0 < Yf r ((1 - l) * s + l * t) ∧ 1 / Yf r ((1 - l) * s + l * t) ≤ 1 / ry r s t
  exact y_le hr h ((minc l0 l1 _ _).trans (rl_le l0 l1 ..)) p
theorem rad {r : ℕ} (hr : r < 10) {x : ℝ} (x0 : 0 ≤ x) : 0 < Yf r (x ^ 2) ∧ (0 < x → 1 / Yf r (x ^ 2) ≤ Rf r (x ^ 2) + rbe r * (1 / x) + rg r / x ^ 2) := by
  obtain ⟨-, a0, a1, hh, hz⟩ := F_rad r hr
  --> a0 : ∀ j < rn r, 0 ≤ ra r j;  a1 : ∀ j < ryn r, 0 ≤ rya r j;  hh : 0 < rh r (rp 0)
  --> hz : 0 < rz r (rp rnn)
  have g0 : 0 ≤ rg r := abs_nonneg _
  have p0 : ∀ n, 0 < rp n := fun _ => Real.exp_pos _
  rcases le_total x (rp 0) with h | h
  --> h : x ≤ rp 0
  · obtain ⟨h1, h2⟩ := lt_min_iff.1 hh
    --> h1 : 0 < ry r 0 (rp 0 ^ 2)
    --> h2 : 0 < (∑ j ∈ range (rn r), min (rc r j) 0 - 1 / ry r 0 (rp 0 ^ 2)) * rp 0 ^ 2 + min (rbe r) 0 * rp 0 + rg r
    have h' := pow_le_pow_left₀ x0 h 2
    --> h' : x ^ 2 ≤ rp 0 ^ 2
    obtain ⟨y0, y1⟩ := ry_le hr (sq_nonneg x) h' h1
    --> y0 : 0 < Yf r (x ^ 2);  y1 : 1 / Yf r (x ^ 2) ≤ 1 / ry r 0 (rp 0 ^ 2)
    refine ⟨y0, fun xp => ?_⟩
    --> xp : 0 < x  ⊢ 1 / Yf r (x ^ 2) ≤ Rf r (x ^ 2) + rbe r * (1 / x) + rg r / x ^ 2
    have k1 : ∑ j ∈ range (rn r), min (rc r j) 0 ≤ Rf r (x ^ 2) := sle fun j hj =>
      le_trans (by simp) (pmle (rc r j) (Real.exp_pos _).le (Real.exp_le_one_iff.2 (by nlinarith [a0 j hj, sq_nonneg x])))
    have k2 : ∑ j ∈ range (rn r), min (rc r j) 0 ≤ 0 := sum_nonpos fun _ _ => min_le_right _ _
    have k3 := pmle (rbe r) x0 h
    --> k3 : max (rbe r) 0 * 0 + min (rbe r) 0 * rp 0 ≤ rbe r * x
    have k4 := one_div_pos.2 y0
    --> k4 : 0 < 1 / Yf r (x ^ 2)
    refine le_of_mul_le_mul_right ?_ (pow_pos xp 2)
    --> ⊢ 1 / Yf r (x ^ 2) * x ^ 2 ≤ (Rf r (x ^ 2) + rbe r * (1 / x) + rg r / x ^ 2) * x ^ 2
    rw [show (Rf r (x ^ 2) + rbe r * (1 / x) + rg r / x ^ 2) * x ^ 2 = Rf r (x ^ 2) * x ^ 2 + rbe r * x + rg r by field_simp]
    --> ⊢ 1 / Yf r (x ^ 2) * x ^ 2 ≤ Rf r (x ^ 2) * x ^ 2 + rbe r * x + rg r
    nlinarith [sq_nonneg x]
  --> h : rp 0 ≤ x
  rcases lt_or_ge x (rp rnn) with k | k
  --> k : x < rp rnn
  · obtain ⟨n, hn, h1, h2⟩ := cell rp x h _ k
    --> n : ℕ;  hn : n < rnn;  h1 : rp n ≤ x;  h2 : x ≤ rp (n + 1)
    obtain ⟨q1, q2⟩ := lt_min_iff.1 (F_rad2 n hn r hr)
    --> q1 : 0 < min (ry r (rp n ^ 2) (rp (n + 1) ^ 2)) 1
    --> q2 : 0 < min (ru r (rp n) (rp (n + 1)) (rp n ^ 2)) (ru r (rp n) (rp (n + 1)) (rp (n + 1) ^ 2)) - 1 / ry r (rp n ^ 2) (rp (n + 1) ^ 2) + rg r / rp (n + 1) ^ 2
    have s0 := p0 n; have t0 := p0 (n + 1)
    --> s0 : 0 < rp n;  t0 : 0 < rp (n + 1)
    generalize rp (n + 1) = t at *; generalize rp n = s at *
    --> t : ℝ;  h2 : x ≤ t;  t0 : 0 < t;  s : ℝ;  h1 : s ≤ x;  s0 : 0 < s
    --> q1 : 0 < min (ry r (s ^ 2) (t ^ 2)) 1
    --> q2 : 0 < min (ru r s t (s ^ 2)) (ru r s t (t ^ 2)) - 1 / ry r (s ^ 2) (t ^ 2) + rg r / t ^ 2
    have e1 := pow_le_pow_left₀ s0.le h1 2; have e2 := pow_le_pow_left₀ x0 h2 2
    --> e1 : s ^ 2 ≤ x ^ 2;  e2 : x ^ 2 ≤ t ^ 2
    obtain ⟨y0, y1⟩ := ry_le hr e1 e2 (lt_min_iff.1 q1).1
    --> y0 : 0 < Yf r (x ^ 2);  y1 : 1 / Yf r (x ^ 2) ≤ 1 / ry r (s ^ 2) (t ^ 2)
    refine ⟨y0, fun xp => ?_⟩
    --> xp : 0 < x  ⊢ 1 / Yf r (x ^ 2) ≤ Rf r (x ^ 2) + rbe r * (1 / x) + rg r / x ^ 2
    obtain ⟨l, l0, l1, e⟩ := cvx e1 e2
    --> l : ℝ;  l0 : 0 ≤ l;  l1 : 0 ≤ 1 - l;  e : x ^ 2 = (1 - l) * s ^ 2 + l * t ^ 2
    have k1 : _ ≤ Rf r _ := rl_le l0 l1 (rn r) (rc r) (ra r) (s ^ 2) (t ^ 2)
    --> k1 : (1 - l) * ∑ j ∈ range (rn r), rl (rc r j) (ra r j) (s ^ 2) (s ^ 2) + l * ∑ j ∈ range (rn r), rl (rc r j) (ra r j) (s ^ 2) (t ^ 2) ≤ Rf r ((1 - l) * s ^ 2 + l * t ^ 2)
    rw [← e] at k1
    --> k1 : … ≤ Rf r (x ^ 2)
    have k2 := minc l0 l1 (ru r s t (s ^ 2)) (ru r s t (t ^ 2))
    --> k2 : min (ru r s t (s ^ 2)) (ru r s t (t ^ 2)) ≤ (1 - l) * ru r s t (s ^ 2) + l * ru r s t (t ^ 2)
    have k3 : rg r / t ^ 2 ≤ rg r / x ^ 2 := by gcongr
    have k4 := pmle (rbe r) (l := (3 * t ^ 2 - x ^ 2) / (2 * t ^ 3)) (g := 1 / x) (u := (s ^ 2 + s * t + t ^ 2 - x ^ 2) / (s * t * (s + t)))
      (by rw [div_le_div_iff₀ (by positivity) xp]; /-> ⊢ (3 * t ^ 2 - x ^ 2) * x ≤ 1 * (2 * t ^ 3) -/ linarith [show 0 ≤ (x - t) ^ 2 * (x + 2 * t) by positivity])
      (by rw [div_le_div_iff₀ xp (by positivity)]; /-> ⊢ 1 * (s * t * (s + t)) ≤ (s ^ 2 + s * t + t ^ 2 - x ^ 2) * x -/ linarith [mul_nonneg (mul_nonneg (sub_nonneg.2 h1) (sub_nonneg.2 h2)) (show 0 ≤ x + s + t by positivity)])
    --> k4 : max (rbe r) 0 * ((3 * t ^ 2 - x ^ 2) / (2 * t ^ 3)) + min (rbe r) 0 * ((s ^ 2 + s * t + t ^ 2 - x ^ 2) / (s * t * (s + t))) ≤ rbe r * (1 / x)
    rw [e] at k4
    --> k4 : max (rbe r) 0 * ((3 * t ^ 2 - ((1 - l) * s ^ 2 + l * t ^ 2)) / (2 * t ^ 3)) + min (rbe r) 0 * ((s ^ 2 + s * t + t ^ 2 - ((1 - l) * s ^ 2 + l * t ^ 2)) / (s * t * (s + t))) ≤ rbe r * (1 / x)
    generalize min (ru r s t _) _ = m at q2 k2; unfold ru at k2
    --> m : ℝ;  q2 : 0 < m - 1 / ry r (s ^ 2) (t ^ 2) + rg r / t ^ 2
    --> k2 : m ≤ (1 - l) * (∑ j ∈ range (rn r), rl (rc r j) (ra r j) (s ^ 2) (s ^ 2) + (max (rbe r) 0 * ((3 * t ^ 2 - s ^ 2) / (2 * t ^ 3)) + min (rbe r) 0 * ((s ^ 2 + s * t + t ^ 2 - s ^ 2) / (s * t * (s + t))))) + l * (∑ j ∈ range (rn r), rl (rc r j) (ra r j) (s ^ 2) (t ^ 2) + (max (rbe r) 0 * ((3 * t ^ 2 - t ^ 2) / (2 * t ^ 3)) + min (rbe r) 0 * ((s ^ 2 + s * t + t ^ 2 - t ^ 2) / (s * t * (s + t)))))
    linear_combination k1 + k2 + k3 + k4 + q2 + y1
  --> k : rp rnn ≤ x
  obtain ⟨h1, h2⟩ := lt_min_iff.1 hz; obtain ⟨h2, h3⟩ := lt_min_iff.1 h2
  --> h1 : 0 < Real.exp (ryb r * rp rnn ^ 2) * ∑ j ∈ range (ryn r), rt (ryc r j) (rya r j) (rp rnn ^ 2)
  --> h2✝ : 0 < min (∑ j ∈ range (rn r), rt (rc r j) (ra r j) (rp rnn ^ 2) - 1 / (Real.exp (ryb r * rp rnn ^ 2) * ∑ j ∈ range (ryn r), rt (ryc r j) (rya r j) (rp rnn ^ 2))) ((∑ j ∈ range (rn r), rt (rc r j) (ra r j) (rp rnn ^ 2) - 1 / (Real.exp (ryb r * rp rnn ^ 2) * ∑ j ∈ range (ryn r), rt (ryc r j) (rya r j) (rp rnn ^ 2))) * rp rnn + rbe r)
  --> h2 : 0 < ∑ j ∈ range (rn r), rt (rc r j) (ra r j) (rp rnn ^ 2) - 1 / (Real.exp (ryb r * rp rnn ^ 2) * ∑ j ∈ range (ryn r), rt (ryc r j) (rya r j) (rp rnn ^ 2))
  --> h3 : 0 < (∑ j ∈ range (rn r), rt (rc r j) (ra r j) (rp rnn ^ 2) - 1 / (Real.exp (ryb r * rp rnn ^ 2) * ∑ j ∈ range (ryn r), rt (ryc r j) (rya r j) (rp rnn ^ 2))) * rp rnn + rbe r
  have e := pow_le_pow_left₀ (p0 _).le k 2
  --> e : rp rnn ^ 2 ≤ x ^ 2
  obtain ⟨y0, y1⟩ := y_le hr e (rt_le _ a1 e) h1
  --> y0 : 0 < Yf r (x ^ 2)
  --> y1 : 1 / Yf r (x ^ 2) ≤ 1 / (Real.exp (ryb r * rp rnn ^ 2) * ∑ j ∈ range (ryn r), rt (ryc r j) (rya r j) (rp rnn ^ 2))
  refine ⟨y0, fun xp => ?_⟩
  --> xp : 0 < x  ⊢ 1 / Yf r (x ^ 2) ≤ Rf r (x ^ 2) + rbe r * (1 / x) + rg r / x ^ 2
  have k1 : _ ≤ Rf r _ := rt_le (rc r) a0 e
  --> k1 : ∑ j ∈ range (rn r), rt (rc r j) (ra r j) (rp rnn ^ 2) ≤ Rf r (x ^ 2)
  have k2 := div_pos (h3.trans_le (add_le_add (mul_le_mul_of_nonneg_left k h2.le) le_rfl)) xp
  --> k2 : 0 < ((∑ j ∈ range (rn r), rt (rc r j) (ra r j) (rp rnn ^ 2) - 1 / (Real.exp (ryb r * rp rnn ^ 2) * ∑ j ∈ range (ryn r), rt (ryc r j) (rya r j) (rp rnn ^ 2))) * x + rbe r) / x
  rw [add_div, mul_div_cancel_right₀ _ xp.ne'] at k2
  --> k2 : 0 < … - … + rbe r / x
  rw [mul_one_div]; /-> ⊢ 1 / Yf r (x ^ 2) ≤ Rf r (x ^ 2) + rbe r / x + rg r / x ^ 2 -/ linarith [show 0 ≤ rg r / x ^ 2 by positivity]
theorem rad0 {r : ℕ} (hr : r < 10) {x : ℝ} (x0 : 0 < x) : 0 ≤ Rf r (x ^ 2) + rbe r * (1 / x) + rg r / x ^ 2 :=
  (one_div_pos.2 (rad hr x0.le).1).le.trans ((rad hr x0.le).2 x0)
theorem Rf_m {r : ℕ} (hr : r < 10) (z : ℝ) : Mod' fun x : Space => Rf r (‖x - ax z‖ ^ 2) := by
  simp only [Rf, exp_ax]; /-> ⊢ Mod' fun x => ∑ x_1 ∈ range (rn r), rc r x_1 * (g1 (ra r x_1) z (x.ofLp 0) * (g1 (ra r x_1) 0 (x.ofLp 1) * g1 (ra r x_1) 0 (x.ofLp 2))) -/ md <;> exact .g1 ((F_rad r hr).2.1 _ (mem_range.1 ‹_›)) _ (by fun_prop)
end Numerics
end RadS
open Finset MeasureTheory
open scoped RealInnerProductSpace ComplexConjugate

noncomputable section TwoS
section
variable {α : Type} [MeasureSpace α]
def QI (w : α × α → ℝ) (f g h k : α → ℂ) (r : ℝ) : Prop := HI volume (fun p : α × α => w p * (conj (f p.1) * g p.1 * (conj (h p.2) * k p.2))) (r : ℂ)
theorem QI.s4 {w : α × α → ℝ} {f g h k : ℕ → α → ℂ} {r : ℕ → ℕ → ℕ → ℕ → ℝ} {n1 n2 n3 n4 : ℕ} (a b c d : ℕ → ℝ)
    (H : ∀ i < n1, ∀ j < n2, ∀ l < n3, ∀ m < n4, QI w (f i) (g j) (h l) (k m) (r i j l m)) :
    QI w (fun x => ∑ i ∈ range n1, a i * f i x) (fun x => ∑ i ∈ range n2, b i * g i x) (fun x => ∑ i ∈ range n3, c i * h i x) (fun x => ∑ i ∈ range n4, d i * k i x)
      (∑ i ∈ range n1, a i * ∑ j ∈ range n2, b j * ∑ l ∈ range n3, c l * ∑ m ∈ range n4, d m * r i j l m) := by
  refine (HI.sr fun i hi => (HI.sr fun j hj => (HI.sr fun l hl => (HI.sr fun m hm => HI.mul (H i hi j hj l hl m hm) (d m : ℂ)).mul (c l : ℂ)).mul (b j : ℂ)).mul (a i : ℂ)).cg (fun p => ?_) (by simp)
  --> p : α × α
  --> ⊢ ↑(w p) * ((starRingEnd ℂ) (… p.1) * … p.1 * ((starRingEnd ℂ) (… p.2) * … p.2)) = ∑ i ∈ range n1, ↑(a i) * ∑ i_1 ∈ range n2, ↑(b i_1) * ∑ i_2 ∈ range n3, ↑(c i_2) * ∑ i_3 ∈ range n4, ↑(d i_3) * (↑(w p) * ((starRingEnd ℂ) (f i p.1) * g i_1 p.1 * ((starRingEnd ℂ) (h i_2 p.2) * k i_3 p.2)))
  have : ∀ (w : ℂ) (a b c d : ℕ → ℂ), w * ((∑ i ∈ range n1, a i) * (∑ i ∈ range n2, b i) * ((∑ i ∈ range n3, c i) * ∑ i ∈ range n4, d i)) =
      ∑ i ∈ range n1, ∑ j ∈ range n2, ∑ l ∈ range n3, ∑ m ∈ range n4, w * (a i * b j * (c l * d m)) := by intros; /-> w✝ : ℂ;  a✝ b✝ c✝ d✝ : ℕ → ℂ  ⊢ w✝ * (((∑ i ∈ range n1, a✝ i) * ∑ i ∈ range n2, b✝ i) * ((∑ i ∈ range n3, c✝ i) * ∑ i ∈ range n4, d✝ i)) = ∑ i ∈ range n1, ∑ j ∈ range n2, ∑ l ∈ range n3, ∑ m ∈ range n4, w✝ * (a✝ i * b✝ j * (c✝ l * d✝ m)) -/ simp only [← mul_sum, ← sum_mul]
  simp only [map_sum, map_mul, Complex.conj_ofReal]; rw [this]; simp only [mul_sum]
  --> ⊢ ∑ i ∈ range n1, ∑ j ∈ range n2, ∑ l ∈ range n3, ∑ m ∈ range n4, ↑(w p) * (↑(a i) * (starRingEnd ℂ) (f i p.1) * (↑(b j) * g j p.1) * (↑(c l) * (starRingEnd ℂ) (h l p.2) * (↑(d m) * k m p.2))) = ∑ x ∈ range n1, ∑ x_1 ∈ range n2, ∑ x_2 ∈ range n3, ∑ i ∈ range n4, ↑(a x) * (↑(b x_1) * (↑(c x_2) * (↑(d i) * (↑(w p) * ((starRingEnd ℂ) (f x p.1) * g x_1 p.1 * ((starRingEnd ℂ) (h x_2 p.2) * k i p.2))))))
  exact scg fun _ _ => scg fun _ _ => scg fun _ _ => scg fun _ _ => by ring
theorem QI.w {w : ℕ → α × α → ℝ} {v : α × α → ℝ} {f g h k : α → ℂ} {r : ℕ → ℝ} {n : ℕ} (c : ℕ → ℝ) (H : ∀ t < n, QI (w t) f g h k (r t))
    (e : ∀ p, v p = ∑ t ∈ range n, c t * w t p) : QI v f g h k (∑ t ∈ range n, c t * r t) :=
  (HI.sr fun t ht => HI.mul (H t ht) (c t : ℂ)).cg (fun p => by rw [e]; push_cast; simp only [sum_mul, mul_assoc]) (by simp)
theorem GI.uq {w : α → ℝ} {f g : α → ℂ} {r s : ℝ} (h : GI w f g r) (k : GI w f g s) : r = s := Complex.ofReal_injective (HI.uq h k fun _ => rfl)
theorem GI.ip {f g : α → ℂ} {r : ℝ} (h : GI (fun _ => 1) f g r) : HI volume (fun x => ⟪f x, g x⟫) r := h.one.re.cg (fun _ => cip' _ _) rfl
theorem GI.mv {w : α → ℝ} {f g : α → ℂ} {r : ℝ} (h : GI (fun _ => 1) f (fun x => w x * g x) r) : GI w f g r := h.one.cg (fun _ => mul_left_comm ..) rfl
end
section
variable {F : Type} [SeminormedAddCommGroup F] [InnerProductSpace ℝ F]
def QF (n : ℕ) (m : ℕ → ℕ → ℝ) (c d : ℕ → F) : ℝ := ∑ i ∈ range n, ∑ j ∈ range n, m i j * ⟪c i, d j⟫
variable {n : ℕ} {m m' : ℕ → ℕ → ℝ} {c d : ℕ → F}
theorem QF_add : QF n (fun i j => m i j + m' i j) c d = QF n m c d + QF n m' c d := by simp only [QF, add_mul, sum_add_distrib]
theorem QF_sub : QF n (fun i j => m i j - m' i j) c d = QF n m c d - QF n m' c d := by simp only [QF, sub_mul, sum_sub_distrib]
theorem QF_mul (a : ℝ) : QF n (fun i j => a * m i j) c d = a * QF n m c d := by simp only [QF, mul_sum, mul_assoc]
theorem QF_sum (s : Finset ℕ) (m : ℕ → ℕ → ℕ → ℝ) : QF n (fun i j => ∑ k ∈ s, m k i j) c d = ∑ k ∈ s, QF n (m k) c d := by
  simp only [QF, sum_mul]; /-> ⊢ ∑ x ∈ range n, ∑ x_1 ∈ range n, ∑ i ∈ s, m i x x_1 * ⟪c x, d x_1⟫ = ∑ k ∈ s, ∑ i ∈ range n, ∑ j ∈ range n, m k i j * ⟪c i, d j⟫ -/ exact sum_comm_cycle
theorem QF_t : QF n (fun i j => m j i) c d = QF n m d c := by rw [QF, sum_comm]; /-> ⊢ ∑ y ∈ range n, ∑ x ∈ range n, m y x * ⟪c x, d y⟫ = QF n m d c -/ simp only [QF, real_inner_comm]
theorem QF_d (a : ℕ → ℝ) : QF n (fun i j => if i = j then a i else 0) c d = ∑ i ∈ range n, a i * ⟪c i, d i⟫ := scg fun i hi => by simp [hi]
theorem QF_r (a : ℕ → ℕ → ℝ) : QF n m c (fun K => ∑ J ∈ range n, a J K • d J) = QF n (fun I J => ∑ K ∈ range n, a J K * m I K) c d := scg fun I _ => by
  --> ⊢ ∑ j ∈ range n, m I j * ⟪c I, (fun K => ∑ J ∈ range n, a J K • d J) j⟫ = ∑ j ∈ range n, (fun I J => ∑ K ∈ range n, a J K * m I K) I j * ⟪c I, d j⟫
  simp only [inner_sum, real_inner_smul_right, mul_sum, sum_mul]; rw [sum_comm]; /-> ⊢ ∑ y ∈ range n, ∑ x ∈ range n, m I x * (a y x * ⟪c I, d y⟫) = ∑ x ∈ range n, ∑ i ∈ range n, a x i * m I i * ⟪c I, d x⟫ -/ exact scg fun _ _ => scg fun _ _ => by ring
theorem QF_l (a : ℕ → ℕ → ℝ) : QF n m (fun K => ∑ J ∈ range n, a J K • c J) d = QF n (fun I J => ∑ K ∈ range n, a I K * m K J) c d := by
  rw [← QF_t, QF_r, ← QF_t]
theorem QF_nn (h : Numerics.psd n m) (c : ℕ → F) : 0 ≤ QF n m c c := psdv _ _ h c
theorem QF_abs {e : ℝ} (h : ∑ i ∈ range n, ∑ j ∈ range n, |m i j - m' i j| ≤ e) (c : ℕ → F) : QF n m c c ≤ QF n (fun i j => m' i j + if i = j then e else 0) c c := by
  rw [QF_add, QF_d, ← sub_le_iff_le_add', ← QF_sub, ← mul_sum]; simp only [real_inner_self_eq_norm_sq]
  --> ⊢ QF n (fun i j => m i j - m' i j) c c ≤ e * ∑ x ∈ range n, ‖c x‖ ^ 2
  refine le_trans ?_ (mul_le_mul_of_nonneg_right h (by positivity))
  --> ⊢ … ≤ (∑ i ∈ range n, ∑ j ∈ range n, |m i j - m' i j|) * ∑ x ∈ range n, ‖c x‖ ^ 2
  simp only [sum_mul]; refine sum_le_sum fun i hi => sum_le_sum fun j hj => (le_abs_self _).trans ?_
  --> i : ℕ;  hi : i ∈ range n;  j : ℕ;  hj : j ∈ range n
  --> ⊢ |(fun i j => m i j - m' i j) i j * ⟪c i, c j⟫| ≤ |m i j - m' i j| * ∑ x ∈ range n, ‖c x‖ ^ 2
  rw [abs_mul]; refine mul_le_mul_of_nonneg_left ((abs_real_inner_le_norm _ _).trans ?_) (abs_nonneg _)
  --> ⊢ ‖c i‖ * ‖c j‖ ≤ ∑ x ∈ range n, ‖c x‖ ^ 2
  linarith [single_le_sum (fun i _ => sq_nonneg ‖c i‖) hi, single_le_sum (fun i _ => sq_nonneg ‖c i‖) hj, sq_nonneg (‖c i‖ - ‖c j‖)]
end
theorem cg1 {a : ℝ} (h : 0 < a) (b g : ℂ) : HI volume (fun x : ℝ => Complex.exp (-a * x ^ 2 + b * x + g)) ((√(Real.pi / a) : ℝ) * Complex.exp (g + b ^ 2 / (4 * a))) :=
  ⟨integrable_cexp_quadratic (by simpa) _ _, by
    --> ⊢ ∫ (x : ℝ), Complex.exp (-↑a * ↑x ^ 2 + b * ↑x + g) = ↑√(Real.pi / a) * Complex.exp (g + b ^ 2 / (4 * ↑a))
    rw [integral_cexp_quadratic (by simpa), Real.sqrt_eq_rpow, Complex.ofReal_cpow (by positivity)]; /-> ⊢ (↑Real.pi / - -↑a) ^ (1 / 2) * Complex.exp (g - b ^ 2 / (4 * -↑a)) = ↑(Real.pi / a) ^ ↑(1 / 2) * Complex.exp (g + b ^ 2 / (4 * ↑a)) -/ simp [div_neg]⟩
theorem cg2 {p q u : ℝ} (h : 0 < q) (k : 0 < p * q - u * u) (b c g : ℂ) :
    HI volume (fun z : ℝ × ℝ => Complex.exp (-p * z.1 ^ 2 - q * z.2 ^ 2 + 2 * u * z.1 * z.2 + b * z.1 + c * z.2 + g))
      ((Real.pi / √(p * q - u * u) : ℝ) * Complex.exp ((b * (q * b + 2 * u * c) + p * c * c) / (4 * (p * q - u * u : ℝ)) + g)) := by
  have sh : MeasurePreserving (fun z : ℝ × ℝ => (id z.1, z.2 - u / q * z.1)) (volume.prod volume) (volume.prod volume) :=
    (MeasurePreserving.id volume).skew_product (g := fun x y => y - u / q * x) (by fun_prop) (ae_of_all _ fun _ => map_sub_right_eq_self _ _)
  obtain ⟨t, ht⟩ : ∃ t, p * q - u * u = t := ⟨_, rfl⟩
  rw [ht] at k ⊢
  --> k : 0 < t  ⊢ HI volume … (↑(Real.pi / √t) * Complex.exp (… / (4 * ↑t) + g))
  obtain rfl : p = (t + u * u) / q := by rw [← ht]; field_simp; /-> ⊢ p * q = p * q - u ^ 2 + u ^ 2 -/ ring
  --> ⊢ HI volume (fun z => Complex.exp (-↑((t + u * u) / q) * ↑z.1 ^ 2 - ↑q * ↑z.2 ^ 2 + 2 * ↑u * ↑z.1 * ↑z.2 + b * ↑z.1 + c * ↑z.2 + g)) (↑(Real.pi / √t) * Complex.exp ((b * (↑q * b + 2 * ↑u * c) + ↑((t + u * u) / q) * c * c) / (4 * ↑t) + g))
  have q0 : (q : ℂ) ≠ 0 := mod_cast h.ne'
  have t0 : (t : ℂ) ≠ 0 := mod_cast k.ne'
  refine (((cg1 (div_pos k h) (b + c * u / q) g).prod (cg1 h c 0)).mp sh).cg (fun z => ?_) ?_
  --> z : ℝ × ℝ
  --> ⊢ … = Complex.exp (-↑(t / q) * ↑(id z.1, z.2 - u / q * z.1).1 ^ 2 + (b + c * ↑u / ↑q) * ↑(id z.1, z.2 - u / q * z.1).1 + g) * Complex.exp (-↑q * ↑(id z.1, z.2 - u / q * z.1).2 ^ 2 + c * ↑(id z.1, z.2 - u / q * z.1).2 + 0)
  · simp only [← Complex.exp_add, id]; congr 1; push_cast; field_simp; /-> ⊢ -((↑t + ↑u ^ 2) * ↑z.1 ^ 2) - ↑q ^ 2 * ↑z.2 ^ 2 + ↑u * ↑q * ↑z.1 * ↑z.2 * 2 + ↑q * ↑z.1 * b + ↑q * ↑z.2 * c + ↑q * g = ↑z.1 * (-(↑t * ↑z.1) + (↑q * b + ↑u * c)) + ↑q * g + ((↑q * ↑z.2 - ↑u * ↑z.1) * (-(↑q * ↑z.2 - ↑u * ↑z.1) + c) + ↑q * 0) -/ ring
  --> ⊢ ↑(Real.pi / √t) * … = ↑√(Real.pi / (t / q)) * Complex.exp (g + (b + c * ↑u / ↑q) ^ 2 / (4 * ↑(t / q))) * (↑√(Real.pi / q) * Complex.exp (0 + c ^ 2 / (4 * ↑q)))
  rw [mul_mul_mul_comm, ← Complex.exp_add, ← Complex.ofReal_mul, ← Real.sqrt_mul (by positivity), show Real.pi / (t / q) * (Real.pi / q) = Real.pi ^ 2 / t by field_simp,
    Real.sqrt_div' _ k.le, Real.sqrt_sq Real.pi_pos.le]
  --> ⊢ … = ↑(Real.pi / √t) * Complex.exp (g + … + (0 + c ^ 2 / (4 * ↑q)))
  refine congrArg _ (congrArg _ ?_); push_cast; field_simp; /-> ⊢ b * ↑q * (b * ↑q + 2 * ↑u * c) + c ^ 2 * (↑t + ↑u ^ 2) + ↑q * ↑t * 4 * g = ↑q * ↑t * 4 * g + (b * ↑q + ↑u * c) ^ 2 + ↑t * (↑q * 4 * 0 + c ^ 2) -/ ring
theorem QI.t3 {w : ℕ → ℝ × ℝ → ℝ} {f g h k : ℕ → ℝ → ℂ} {r : ℕ → ℝ} (H : ∀ d < 3, QI (w d) (f d) (g d) (h d) (k d) (r d)) :
    QI (fun p : Space × Space => w 0 (p.1 0, p.2 0) * w 1 (p.1 1, p.2 1) * w 2 (p.1 2, p.2 2)) (P3 f) (P3 g) (P3 h) (P3 k) (r 0 * r 1 * r 2) := by
  have e := EuclideanSpace.volume_preserving_symm_measurableEquiv_toLp (Fin 3)
  --> e : MeasurePreserving (⇑(MeasurableEquiv.toLp 2 (Fin 3 → ℝ)).symm) volume volume
  have := ((HI.pi fun d : Fin 3 => H d d.2).mp (volume_measurePreserving_arrowProdEquivProdArrow ℝ ℝ (Fin 3)).symm).mp (e.prod e)
  refine this.cg (fun p => ?_) (by simp [Fin.prod_univ_three])
  --> p : WithLp 2 (Fin 3 → ℝ) × WithLp 2 (Fin 3 → ℝ)  ⊢ (long)
  simp [Fin.prod_univ_three, P3, MeasurableEquiv.arrowProdEquivProdArrow]; ring
def W2 (u h : ℝ) (p : ℝ × ℝ) : ℝ := Real.exp (-u * (p.1 - p.2) ^ 2 + h * (p.1 + p.2))
theorem nrm2 (x y : Space) : ‖x - y‖ ^ 2 = (x 0 - y 0) ^ 2 + (x 1 - y 1) ^ 2 + (x 2 - y 2) ^ 2 := by rw [nrm3, Fin.sum_univ_three]; rfl
namespace Numerics
theorem e2_ok {d k m : ℕ} {u h : ℝ} {l n : ℕ} (hh : d = 1 → h = 0) (a : 0 < pa k + pa l) (b : 0 < pa m + pa n) (a' : 0 < pa k + pa l + 2 * u) (b' : 0 < pa m + pa n + 2 * u) :
    QI (W2 u h) (prm d k) (prm d l) (prm d m) (prm d n) (e2 d u h k l m n) := by
  refine (cg2 (p := pa k + pa l + u) (q := pa m + pa n + u) (u := u) (by linarith) (by linarith [mul_pos a b', mul_pos a' b]) (sg d * kp d * (sg d * pb d k + pb d l + h))
    (sg d * kp d * (sg d * pb d m + pb d n + h)) (pg d k + pg d l + pg d m + pg d n)).cg (fun p => ?_) ?_
  --> p : ℝ × ℝ
  --> ⊢ ↑(W2 u h p) * ((starRingEnd ℂ) (prm d k p.1) * prm d l p.1 * ((starRingEnd ℂ) (prm d m p.2) * prm d n p.2)) = Complex.exp (-↑(pa k + pa l + u) * ↑p.1 ^ 2 - ↑(pa m + pa n + u) * ↑p.2 ^ 2 + 2 * ↑u * ↑p.1 * ↑p.2 + ↑(sg d) * kp d * (↑(sg d) * ↑(pb d k) + ↑(pb d l) + ↑h) * ↑p.1 + ↑(sg d) * kp d * (↑(sg d) * ↑(pb d m) + ↑(pb d n) + ↑h) * ↑p.2 + (↑(pg d k) + ↑(pg d l) + ↑(pg d m) + ↑(pg d n)))
  · simp only [W2, prm, GE, Complex.ofReal_exp, ← Complex.exp_conj, ← Complex.exp_add]; congr 1
    by_cases e : d = 1 <;> simp [e, kp, sg, fb, fk, hh] <;> ring
  simp only [e2]; push_cast; refine congrArg _ (congrArg _ (congrArg₂ _ (congrArg₂ _ ?_ rfl) rfl))
  have : (sg d : ℂ) = (sg d * kp d) ^ 2 := by by_cases e : d = 1 <;> simp [e, kp, sg]
  generalize sg d * kp d = z at this ⊢; rw [this]; /-> z : ℂ;  this : ↑(sg d) = z ^ 2  ⊢ (long) -/ ring
def c4 (d k0 : ℕ) (T : ℕ → ℕ → ℕ → ℕ → ℝ) (a b c e : ℕ) : ℝ := ∑ i ∈ range (fl a), fc d a i * ∑ j ∈ range (fl b), fc d b j * ∑ k ∈ range (fl c), fc d c k *
  ∑ l ∈ range (fl e), fc d e l * T (k0 + (fo a + i - k0)) (k0 + (fo b + j - k0)) (k0 + (fo c + k - k0)) (k0 + (fo e + l - k0))
theorem c4_ok {d k0 a b c e : ℕ} {w T} (P : ℕ → Prop) (H : ∀ k l m n, P k → P l → P m → P n → QI w (prm d k) (prm d l) (prm d m) (prm d n) (T k l m n))
    (ha : k0 ≤ fo a ∧ ∀ i < fl a, P (fo a + i)) (hb : k0 ≤ fo b ∧ ∀ i < fl b, P (fo b + i)) (hc : k0 ≤ fo c ∧ ∀ i < fl c, P (fo c + i)) (he : k0 ≤ fo e ∧ ∀ i < fl e, P (fo e + i)) :
    QI w (fv d 0 a) (fv d 0 b) (fv d 0 c) (fv d 0 e) (c4 d k0 T a b c e) := by
  refine QI.s4 _ _ _ _ fun i hi j hj k hk l hl => ?_
  --> i : ℕ;  hi : i < fl a;  j : ℕ;  hj : j < fl b;  k : ℕ;  hk : k < fl c;  l : ℕ;  hl : l < fl e
  --> ⊢ QI w (pv d 0 (fo a + i)) (pv d 0 (fo b + j)) (pv d 0 (fo c + k)) (pv d 0 (fo e + l)) (T (k0 + (fo a + i - k0)) (k0 + (fo b + j - k0)) (k0 + (fo c + k - k0)) (k0 + (fo e + l - k0)))
  have s : ∀ a, k0 ≤ a → ∀ i, k0 + (a + i - k0) = a + i := by omega
  simp only [pv_0, s _ ha.1, s _ hb.1, s _ hc.1, s _ he.1]
  --> ⊢ QI w (prm d (fo a + i)) (prm d (fo b + j)) (prm d (fo c + k)) (prm d (fo e + l)) (T (fo a + i) (fo b + j) (fo c + k) (fo e + l))
  exact H _ _ _ _ (ha.2 i hi) (hb.2 j hj) (hc.2 k hk) (he.2 l hl)
def cf (c I : ℕ) : Space → ℂ := bas fun d => ca0 c + cix c I d
def Th (c : ℕ) (m : ℝ) : ℝ := ∑ s ∈ range 3, thc c s * Real.exp (thl s * m)
def vv (c : ℕ) (p : Space × Space) : ℝ := (Th c (p.1 0 + p.2 0) * Yf (cr c) (‖p.1 - p.2‖ ^ 2))⁻¹
def wd (c t d : ℕ) (p : ℝ × ℝ) : ℝ := if d = 0 then ∑ s ∈ range 3, ryc (cr c) t * thc c s * W2 (rya (cr c) t - ryb (cr c)) (thl s) p else W2 (rya (cr c) t - ryb (cr c)) 0 p
def y1 (c t I J K L d : ℕ) : ℝ := c4 d (cko c) (fun k l m n => if d = 0 then ∑ s ∈ range 3, ryc (cr c) t * thc c s * e2 d (rya (cr c) t - ryb (cr c)) (thl s) k l m n
  else e2 d (rya (cr c) t - ryb (cr c)) 0 k l m n) (ca0 c + cix c I d) (ca0 c + cix c J d) (ca0 c + cix c K d) (ca0 c + cix c L d)
def y2 (c I J K L : ℕ) : ℝ := ∑ t ∈ range (ryn (cr c)), y1 c t I J K L 0 * y1 c t I J K L 1 * y1 c t I J K L 2
def y3 (c r s e f : ℕ) : ℝ := y2 c (ceI c r e) (ceI c s f) (ceJ c r e) (ceJ c s f)
def y4 (c r p q : ℕ) : ℝ := ∑ e ∈ range (cne c r), cg c p e * if crb c q = r then ∑ f ∈ range (cne c r), cg c q f *
  (if f ≤ e then (if f ≤ e then y3 c r r e f else 0) else if e ≤ f then y3 c r r f e else 0) else 0
theorem ychk_eq (c : ℕ) : ychk c = ∑ r ∈ range 7, ∑ p ∈ range (cnq c), ∑ q ∈ range (cnq c), |if crb c p = r then y4 c r p q - cy c p q else 0| := rfl
theorem cr_lt (c : ℕ) : cr c < 10 := by unfold cr; /-> ⊢ (if c = 2 then 7 else 6) < 10 -/ split_ifs <;> omega
variable [Fact Facts]
theorem thc_pos {c : ℕ} (hc : c < 3) (s : ℕ) : 0 < thc c s := by
  obtain ⟨a, b, d, e, f, g, -⟩ := F_th
  --> a : 0 < tha 0;  b : 0 < tha 1;  d : 0 < tha 2;  e : 1 ≤ thk 0;  f : 1 ≤ thk 1;  g : 1 ≤ thk 2
  unfold thc; /-> ⊢ 0 < if s = 0 then thk c else tha c * Real.exp (-2 * thl s * ctr c 0) -/ interval_cases c <;> positivity
theorem Th_pos {c : ℕ} (hc : c < 3) (m : ℝ) : 0 < Th c m := sum_pos (fun s _ => mul_pos (thc_pos hc s) (Real.exp_pos _)) (by simp)
theorem vv_pos {c : ℕ} (hc : c < 3) (p) : 0 < vv c p := inv_pos.2 (mul_pos (Th_pos hc _) (rad (cr_lt c) (norm_nonneg _)).1)
theorem vv_c {c : ℕ} (hc : c < 3) : Continuous (vv c) := Continuous.inv₀ (by unfold Th Yf; fun_prop) fun p => (inv_pos.1 (vv_pos hc p)).ne'
theorem y1_ok {c t I J K L : ℕ} (hc : c < 3) (ht : t < ryn (cr c)) (hI : I < cnc c) (hJ : J < cnc c) (hK : K < cnc c) (hL : L < cnc c) (d : ℕ) (hd : d < 3) :
    QI (wd c t d) (fv d 0 (ca0 c + cix c I d)) (fv d 0 (ca0 c + cix c J d)) (fv d 0 (ca0 c + cix c K d)) (fv d 0 (ca0 c + cix c L d)) (y1 c t I J K L d) := by
  have k := fun I hI => have h := F_cf c hc I hI d hd; And.intro h.2.1 fun i hi => And.intro (F_pos _ h.1 i hi) (h.2.2.2 i hi)
  --> k : ∀ I < cnc c, cko c ≤ fo (ca0 c + cix c I d) ∧ ∀ i < fl (ca0 c + cix c I d), 0 < pa (fo (ca0 c + cix c I d) + i) ∧ ryb (cr c) < pa (fo (ca0 c + cix c I d) + i)
  refine c4_ok (fun k => 0 < pa k ∧ ryb (cr c) < pa k) (fun k l m n ⟨_, _⟩ ⟨_, _⟩ ⟨_, _⟩ ⟨_, _⟩ => ?_) (k I hI) (k J hJ) (k K hK) (k L hL)
  --> k l m n : ℕ;  x✝³ : 0 < pa k ∧ ryb (cr c) < pa k;  x✝² : 0 < pa l ∧ ryb (cr c) < pa l
  --> x✝¹ : 0 < pa m ∧ ryb (cr c) < pa m;  x✝ : 0 < pa n ∧ ryb (cr c) < pa n;  left✝³ : 0 < pa k
  --> right✝³ : ryb (cr c) < pa k;  left✝² : 0 < pa l;  right✝² : ryb (cr c) < pa l;  left✝¹ : 0 < pa m
  --> right✝¹ : ryb (cr c) < pa m;  left✝ : 0 < pa n;  right✝ : ryb (cr c) < pa n
  --> ⊢ QI (wd c t d) (prm d k) (prm d l) (prm d m) (prm d n) (if d = 0 then ∑ s ∈ range 3, ryc (cr c) t * thc c s * e2 d (rya (cr c) t - ryb (cr c)) (thl s) k l m n else e2 d (rya (cr c) t - ryb (cr c)) 0 k l m n)
  have := (F_rad _ (cr_lt c)).2.2.1 t ht
  --> this : 0 ≤ rya (cr c) t
  unfold wd; split_ifs with e
  --> e : d = 0
  --> ⊢ QI (fun p => ∑ s ∈ range 3, ryc (cr c) t * thc c s * W2 (rya (cr c) t - ryb (cr c)) (thl s) p) (prm d k) (prm d l) (prm d m) (prm d n) (∑ s ∈ range 3, …)
  · exact QI.w _ (fun s _ => e2_ok (by omega) (by linarith) (by linarith) (by linarith) (by linarith)) fun _ => rfl
  --> e : ¬d = 0
  --> ⊢ QI (fun p => W2 (rya (cr c) t - ryb (cr c)) 0 p) (prm d k) (prm d l) (prm d m) (prm d n) (e2 d (rya (cr c) t - ryb (cr c)) 0 k l m n)
  · exact e2_ok (fun _ => rfl) (by linarith) (by linarith) (by linarith) (by linarith)
theorem y_zero {c t d a b e f : ℕ} {r : ℝ} (hd : d < 3) (h : QI (wd c t d) (fv d 0 a) (fv d 0 b) (fv d 0 e) (fv d 0 f) r) (ha : a < nba ∧ fct d a = ctr c d) (hb : b < nba ∧ fct d b = ctr c d)
    (he : e < nba ∧ fct d e = ctr c d) (hf : f < nba ∧ fct d f = ctr c d) (o : (fp a + fp b + fp e + fp f) % 2 = 1) : r = 0 := by
  have m : MeasurePreserving (rf d (ctr c d)) := Measure.measurePreserving_sub_left _ _
  have k : ∀ a, a < nba ∧ fct d a = ctr c d → ∀ x, fv d 0 a (rf d (ctr c d) x) = (-1) ^ fp a * Complex.exp ((fk d (2 * ctr c d) * x : ℝ) * Complex.I) * fv d 0 a x :=
    fun a h x => by rw [← h.2, fv_rf hd h.1]
  have k2 : ∀ a b, a < nba ∧ fct d a = ctr c d → b < nba ∧ fct d b = ctr c d → ∀ x, conj (fv d 0 a (rf d (ctr c d) x)) * fv d 0 b (rf d (ctr c d) x) =
      (-1) ^ (fp a + fp b) * (conj (fv d 0 a x) * fv d 0 b x) := fun a b ha hb x => by
    --> h : QI (wd c t d) (fv d 0 a✝) (fv d 0 b✝) (fv d 0 e) (fv d 0 f) r
    --> ha✝ : a✝ < nba ∧ fct d a✝ = ctr c d;  hb✝ : b✝ < nba ∧ fct d b✝ = ctr c d
    --> o : (fp a✝ + fp b✝ + fp e + fp f) % 2 = 1;  x : ℝ
    --> ⊢ (starRingEnd ℂ) (fv d 0 a (rf d (ctr c d) x)) * fv d 0 b (rf d (ctr c d) x) = (-1) ^ (fp a + fp b) * ((starRingEnd ℂ) (fv d 0 a x) * fv d 0 b x)
    rw [k a ha, k b hb]; simp only [map_mul, map_pow, map_neg, map_one, ← Complex.exp_conj, Complex.conj_ofReal, Complex.conj_I, mul_neg, Complex.exp_neg]; field_simp; /-> ⊢ (-1) ^ fp a * (starRingEnd ℂ) (fv d 0 a x) * (-1) ^ fp b * fv d 0 b x = (starRingEnd ℂ) (fv d 0 a x) * fv d 0 b x * (-1) ^ (fp a + fp b) -/ ring
  have ww : ∀ p : ℝ × ℝ, wd c t d (rf d (ctr c d) p.1, rf d (ctr c d) p.2) = wd c t d p := fun p => by
    --> p : ℝ × ℝ  ⊢ wd c t d (rf d (ctr c d) p.1, rf d (ctr c d) p.2) = wd c t d p
    by_cases e : d = 0 <;> simp [wd, e, W2, rf, sr3, thc, thl, mul_assoc, ← Real.exp_add, -Real.exp_eq_exp] <;> ring_nf
  have := (HI.mp h (m.prod m)).uq (HI.mul h ((-1) ^ (fp a + fp b + fp e + fp f))) fun p => by
    --> p : ℝ × ℝ  ⊢ (long)
    simp only [Prod.map]; rw [ww, k2 a b ha hb, k2 e f he hf]; /-> ⊢ ↑(wd c t d p) * ((-1) ^ (fp a + fp b) * ((starRingEnd ℂ) (fv d 0 a p.1) * fv d 0 b p.1) * ((-1) ^ (fp e + fp f) * ((starRingEnd ℂ) (fv d 0 e p.2) * fv d 0 f p.2))) = (-1) ^ (fp a + fp b + fp e + fp f) * (↑(wd c t d p) * ((starRingEnd ℂ) (fv d 0 a p.1) * fv d 0 b p.1 * ((starRingEnd ℂ) (fv d 0 e p.2) * fv d 0 f p.2))) -/ ring
  --> this : ↑r = (-1) ^ (fp a + fp b + fp e + fp f) * ↑r
  rw [(Nat.odd_iff.2 o).neg_one_pow] at this
  --> this : ↑r = -1 * ↑r
  exact Complex.ofReal_eq_zero.1 (by linear_combination this / 2)
theorem dual {c up : ℕ} (hc : c < 3) {ψ : (Fin 24 → Space) → ℂ} {x} (S : St up ψ x) (m : ℕ → ℕ → ℕ → Fk Om) :
    ∑ σ ∈ range 2, ∑ τ ∈ range 2, (2 * ∑ q ∈ range (cnq c), ⟪∑ e ∈ range (cne c (crb c q)), cg c q e • Aop τ (cf c (ceJ c (crb c q) e)) (Aop σ (cf c (ceI c (crb c q) e)) x), m σ τ q⟫ -
      QF (cnq c) (fun p q => cy c p q + dl p q (cep c)) (m σ τ) (m σ τ)) ≤ Ex ψ fun x => ∑ i, ∑ j, if i = j then 0 else vv c (x i, x j) := by
  have t : ∀ I < cnc c, Tame (cf c I) := fun I hI => (bas_ts fun d hd => (F_cf c hc I hI d hd).1).s.t
  have ce := F_ce c hc; have cq := F_cq c hc
  --> ce : ∀ r < 7, ∀ e < cne c r, ceI c r e < cnc c ∧ ceJ c r e < cnc c ∧ ∀ d < 3, (fp (ca0 c + cix c (ceI c r e) d) + fp (ca0 c + cix c (ceJ c r e) d)) % 2 = r / 2 ^ d % 2
  --> cq : ∀ q < cnq c, crb c q < 7
  have g : ∀ r < 7, ∀ s < 7, ∀ e < cne c r, ∀ f < cne c s, GI (fun p => (vv c p)⁻¹) (fun p => cf c (ceI c r e) p.1 * cf c (ceJ c r e) p.2)
      (fun p => cf c (ceI c s f) p.1 * cf c (ceJ c s f) p.2) (y3 c r s e f) := fun r hr s hs e he f hf => by
    --> r : ℕ;  hr : r < 7;  s : ℕ;  hs : s < 7;  e : ℕ;  he : e < cne c r;  f : ℕ;  hf : f < cne c s
    --> ⊢ GI (fun p => (vv c p)⁻¹) (fun p => cf c (ceI c r e) p.1 * cf c (ceJ c r e) p.2) (fun p => cf c (ceI c s f) p.1 * cf c (ceJ c s f) p.2) (y3 c r s e f)
    refine HI.cg (QI.w (v := fun p => (vv c p)⁻¹) (fun _ => 1) (fun t ht => QI.t3 (y1_ok hc ht (ce r hr e he).1 (ce s hs f hf).1 (ce r hr e he).2.1 (ce s hs f hf).2.1)) fun p => ?_)
      (fun p => by simp only [cf, bas, map_mul]; ring) (by simp only [one_mul, y3, y2])
    --> p : Space × Space
    --> ⊢ (vv c p)⁻¹ = ∑ t ∈ range (ryn (cr c)), 1 * (wd c t 0 (p.1.ofLp 0, p.2.ofLp 0) * wd c t 1 (p.1.ofLp 1, p.2.ofLp 1) * wd c t 2 (p.1.ofLp 2, p.2.ofLp 2))
    simp only [vv, inv_inv, Yf, mul_sum, wd, if_true, one_ne_zero, OfNat.ofNat_ne_zero, if_false]; refine scg fun t _ => ?_
    --> t : ℕ;  x✝ : t < ryn (cr c)
    --> ⊢ Th c (p.1.ofLp 0 + p.2.ofLp 0) * (Real.exp (ryb (cr c) * ‖p.1 - p.2‖ ^ 2) * (ryc (cr c) t * Real.exp (-rya (cr c) t * ‖p.1 - p.2‖ ^ 2))) = 1 * ((∑ x ∈ range 3, ryc (cr c) t * thc c x * W2 (rya (cr c) t - ryb (cr c)) (thl x) (p.1.ofLp 0, p.2.ofLp 0)) * W2 (rya (cr c) t - ryb (cr c)) 0 (p.1.ofLp 1, p.2.ofLp 1) * W2 (rya (cr c) t - ryb (cr c)) 0 (p.1.ofLp 2, p.2.ofLp 2))
    simp only [Th, one_mul, sum_mul]; refine scg fun s _ => ?_
    --> hs : s✝ < 7;  hf : f < cne c s✝;  x✝ : s < 3
    --> ⊢ thc c s * Real.exp (thl s * (p.1.ofLp 0 + p.2.ofLp 0)) * … = ryc (cr c) t * thc c s * W2 (rya (cr c) t - ryb (cr c)) (thl s) (p.1.ofLp 0, p.2.ofLp 0) * … * …
    trans ryc (cr c) t * thc c s * (Real.exp (thl s * (p.1 0 + p.2 0)) * Real.exp (ryb (cr c) * ‖p.1 - p.2‖ ^ 2) * Real.exp (-rya (cr c) t * ‖p.1 - p.2‖ ^ 2)); /-> ⊢ … = ryc (cr c) t * thc c s * (Real.exp (thl s * (p.1.ofLp 0 + p.2.ofLp 0)) * Real.exp (ryb (cr c) * ‖p.1 - p.2‖ ^ 2) * Real.exp (-rya (cr c) t * ‖p.1 - p.2‖ ^ 2)) -/ · ring
    --> ⊢ ryc (cr c) t * thc c s * (… * … * …) = …
    simp only [W2, mul_assoc, ← Real.exp_add, nrm2]; congr 3; ring
  refine le_trans ?_ (S.two (vv c) (cnq c) (fun q => cne c (crb c q)) (cg c) (fun p q => y4 c (crb c p) p q) (fun q e => cf c (ceI c (crb c q) e)) (fun q e => cf c (ceJ c (crb c q) e))
    (vv_c hc) (vv_pos hc) (fun q hq e he => ⟨t _ (ce _ (cq q hq) e he).1, t _ (ce _ (cq q hq) e he).2.1⟩) (fun p hp q hq => ?_) m)
  --> ⊢ … ≤ ∑ σ ∈ range 2, ∑ τ ∈ range 2, (2 * ∑ q ∈ range (cnq c), ∑ e ∈ range (cne c (crb c q)), cg c q e * ⟪(Aop τ (cf c (ceJ c (crb c q) e))) ((Aop σ (cf c (ceI c (crb c q) e))) x), m σ τ q⟫ - ∑ q ∈ range (cnq c), ∑ r ∈ range (cnq c), y4 c (crb c q) q r * ⟪m σ τ q, m σ τ r⟫)
  · refine sle fun σ _ => sle fun τ _ => sub_le_sub (le_of_eq (by simp only [sum_inner, real_inner_smul_left])) (QF_abs ((F_y c hc).trans_eq' ?_) _)
    --> σ : ℕ;  x✝¹ : σ < 2;  τ : ℕ;  x✝ : τ < 2
    --> ⊢ ychk c = ∑ i ∈ range (cnq c), ∑ j ∈ range (cnq c), |y4 c (crb c i) i j - cy c i j|
    rw [ychk_eq, ← sum_comm_cycle]; /-> ⊢ ∑ x ∈ range (cnq c), ∑ y ∈ range (cnq c), ∑ z ∈ range 7, |if crb c x = z then y4 c z x y - cy c x y else 0| = … -/ exact scg fun p hp => scg fun q _ => by simp [apply_ite abs, cq p hp]
  --> p : ℕ;  hp : p < cnq c;  q : ℕ;  hq : q < cnq c
  --> ⊢ HI volume (fun p_1 => ↑(vv c p_1)⁻¹ * ((starRingEnd ℂ) (∑ e ∈ range (cne c (crb c p)), ↑(cg c p e) * (cf c (ceI c (crb c p) e) p_1.1 * cf c (ceJ c (crb c p) e) p_1.2)) * ∑ e ∈ range (cne c (crb c q)), ↑(cg c q e) * (cf c (ceI c (crb c q) e) p_1.1 * cf c (ceJ c (crb c q) e) p_1.2))) ↑(y4 c (crb c p) p q)
  refine GI.l (w := fun p => (vv c p)⁻¹) (cg c p) fun e he => ?_
  --> e : ℕ;  he : e < cne c (crb c p)
  --> ⊢ GI (fun p => (vv c p)⁻¹) (fun p_1 => cf c (ceI c (crb c p) e) p_1.1 * cf c (ceJ c (crb c p) e) p_1.2) (fun p => ∑ e ∈ range (cne c (crb c q)), ↑(cg c q e) * (cf c (ceI c (crb c q) e) p.1 * cf c (ceJ c (crb c q) e) p.2)) (if crb c q = crb c p then ∑ f ∈ range (cne c (crb c p)), cg c q f * if f ≤ e then if f ≤ e then y3 c (crb c p) (crb c p) e f else 0 else if e ≤ f then y3 c (crb c p) (crb c p) f e else 0 else 0)
  have hr := cq p hp; have hs := cq q hq
  --> hr : crb c p < 7;  hs : crb c q < 7
  generalize crb c p = r at *; generalize crb c q = s at *
  --> r : ℕ;  he : e < cne c r;  hr : r < 7;  s : ℕ;  hs : s < 7
  --> ⊢ GI (fun p => (vv c p)⁻¹) (fun p => cf c (ceI c r e) p.1 * cf c (ceJ c r e) p.2) (fun p => ∑ e ∈ range (cne c s), ↑(cg c q e) * (cf c (ceI c s e) p.1 * cf c (ceJ c s e) p.2)) (if s = r then ∑ f ∈ range (cne c r), cg c q f * if f ≤ e then if f ≤ e then y3 c r r e f else 0 else if e ≤ f then y3 c r r f e else 0 else 0)
  split_ifs with rs
  --> rs : s = r
  --> ⊢ GI (fun p => (vv c p)⁻¹) … … (∑ x ∈ range (cne c r), cg c q x * if x ≤ e then y3 c r r e x else if e ≤ x then y3 c r r x e else 0)
  · subst rs; refine GI.r _ fun f hf => ?_
    --> he : e < cne c s;  hr : s < 7;  f : ℕ;  hf : f < cne c s
    --> ⊢ GI (fun p => (vv c p)⁻¹) (fun p => cf c (ceI c s e) p.1 * cf c (ceJ c s e) p.2) (fun p => cf c (ceI c s f) p.1 * cf c (ceJ c s f) p.2) (if f ≤ e then y3 c s s e f else if e ≤ f then y3 c s s f e else 0)
    split_ifs
    --> h✝ : f ≤ e  ⊢ GI (fun p => (vv c p)⁻¹) … … (y3 c s s e f)
    exacts [g s hs s hs e he f hf, (g s hs s hs f hf e he).symm, by omega]
  --> rs : ¬s = r  ⊢ GI (fun p => (vv c p)⁻¹) … … 0
  refine (GI.r (cg c q) (g r hr s hs e he)).cg (fun _ => rfl) (fun _ => rfl) (sum_eq_zero fun f hf => mul_eq_zero_of_right _ ?_).symm
  --> f : ℕ;  hf : f ∈ range (cne c s)  ⊢ y3 c r s e f = 0
  unfold y3 y2; refine sum_eq_zero fun t ht => ?_
  --> t : ℕ;  ht : t ∈ range (ryn (cr c))
  --> ⊢ y1 c t (ceI c r e) (ceI c s f) (ceJ c r e) (ceJ c s f) 0 * y1 c t (ceI c r e) (ceI c s f) (ceJ c r e) (ceJ c s f) 1 * y1 c t (ceI c r e) (ceI c s f) (ceJ c r e) (ceJ c s f) 2 = 0
  obtain ⟨d, hd, ne⟩ := (by decide : ∀ r < 7, ∀ s < 7, s ≠ r → ∃ d < 3, r / 2 ^ d % 2 ≠ s / 2 ^ d % 2) r hr s hs rs
  --> d : ℕ;  hd : d < 3;  ne : r / 2 ^ d % 2 ≠ s / 2 ^ d % 2
  obtain ⟨a1, a2, a3⟩ := ce r hr e he; obtain ⟨b1, b2, b3⟩ := ce s hs f (mem_range.1 hf)
  --> a1 : ceI c r e < cnc c;  a2 : ceJ c r e < cnc c
  --> a3 : ∀ d < 3, (fp (ca0 c + cix c (ceI c r e) d) + fp (ca0 c + cix c (ceJ c r e) d)) % 2 = r / 2 ^ d % 2
  --> b1 : ceI c s f < cnc c;  b2 : ceJ c s f < cnc c
  --> b3 : ∀ d < 3, (fp (ca0 c + cix c (ceI c s f) d) + fp (ca0 c + cix c (ceJ c s f) d)) % 2 = s / 2 ^ d % 2
  have k := fun I hI => have h := F_cf c hc I hI d hd; And.intro h.1 h.2.2.1
  --> k : ∀ I < cnc c, ca0 c + cix c I d < nba ∧ fct d (ca0 c + cix c I d) = ctr c d
  rw [← a3 d hd, ← b3 d hd] at ne
  --> ne : (fp (ca0 c + cix c (ceI c r e) d) + fp (ca0 c + cix c (ceJ c r e) d)) % 2 ≠ (fp (ca0 c + cix c (ceI c s f) d) + fp (ca0 c + cix c (ceJ c s f) d)) % 2
  rw [← pr3]; /-> ⊢ ∏ i ∈ range 3, y1 c t (ceI c r e) (ceI c s f) (ceJ c r e) (ceJ c s f) i = 0 -/ exact prod_eq_zero (mem_range.2 hd) (y_zero hd (y1_ok hc (mem_range.1 ht) a1 b1 a2 b2 d hd) (k _ a1) (k _ b1) (k _ a2) (k _ b2) (by omega))
end Numerics
end TwoS
open Finset MeasureTheory
open scoped RealInnerProductSpace ComplexConjugate

noncomputable section UBS
namespace Numerics
def ubi (I d : ℕ) : ℕ := ua0 + uix I d
def orb (a : ℕ) (x : Space) : ℂ := ∑ I ∈ range um, ucf a I * bas (ubi I) x
def eri (t I J K L d : ℕ) : ℝ := c4 d uk0 (e2 d (ra 9 t) 0) (ubi I d) (ubi J d) (ubi K d) (ubi L d)
def uj (E : ℕ → ℕ → ℕ → ℕ → ℝ) (a b c d : ℕ) : ℝ := ∑ I ∈ range um, ucf a I * ∑ J ∈ range um, ucf b J * ∑ K ∈ range um, ucf c K * ∑ L ∈ range um, ucf d L * E I J K L
theorem uj_sum (E : ℕ → ℕ → ℕ → ℕ → ℝ) : ∑ a : Fin 24, ∑ b : Fin 24, (uj E a a b b - (if (a.1 < 7 ↔ b.1 < 7) then 1 else 0) * uj E a b b a) =
    ∑ I ∈ range um, ∑ J ∈ range um, ∑ K ∈ range um, ∑ L ∈ range um, (udt I J * udt K L - uds 0 I L * uds 0 J K - uds 1 I L * uds 1 J K) * E I J K L := by
  have : ∀ I J K L, udt I J * udt K L - uds 0 I L * uds 0 J K - uds 1 I L * uds 1 J K = ∑ a : Fin 24, ∑ b : Fin 24,
      (ucf a I * ucf a J * (ucf b K * ucf b L) - (if (a.1 < 7 ↔ b.1 < 7) then 1 else 0) * (ucf a I * ucf a L * (ucf b J * ucf b K))) := fun I J K L => by
    --> I J K L : ℕ
    --> ⊢ … - uds 1 I L * uds 1 J K = ∑ a, ∑ b, (ucf (↑a) I * ucf (↑a) J * (ucf (↑b) K * ucf (↑b) L) - (if ↑a < 7 ↔ ↑b < 7 then 1 else 0) * (ucf (↑a) I * ucf (↑a) L * (ucf (↑b) J * ucf (↑b) K)))
    simp only [udt, uds, sum_range, sum_mul_sum, ← sum_sub_distrib]; refine sum_congr rfl fun a _ => sum_congr rfl fun b _ => ?_
    --> a : Fin 24;  x✝¹ : a ∈ univ;  b : Fin 24;  x✝ : b ∈ univ
    --> ⊢ … - dl (us ↑a) 0 (ucf (↑a) I * ucf (↑a) L) * dl (us ↑b) 0 (ucf (↑b) J * ucf (↑b) K) - dl (us ↑a) 1 (ucf (↑a) I * ucf (↑a) L) * dl (us ↑b) 1 (ucf (↑b) J * ucf (↑b) K) = ucf (↑a) I * ucf (↑a) J * (ucf (↑b) K * ucf (↑b) L) - …
    by_cases h : a.1 < 7 <;> by_cases k : b.1 < 7 <;> simp [dl, us, h, k]
  simp only [this, sum_mul, sum_comm (γ := ℕ) (α := Fin 24), uj, mul_sum, ← sum_sub_distrib]
  exact sum_congr rfl fun a _ => sum_congr rfl fun b _ => scg fun _ _ => scg fun _ _ => scg fun _ _ => scg fun _ _ => by ring
theorem utr (T : ℕ → ℕ → ℝ) : ∑ a : Fin 24, ∑ I ∈ range um, ucf a I * ∑ J ∈ range um, ucf a J * T I J = ∑ I ∈ range um, ∑ J ∈ range um, udt I J * T I J := by
  simp only [udt, sum_range (n := 24), sum_mul, mul_sum, sum_comm (γ := ℕ) (α := Fin 24), mul_assoc]
variable [Fact Facts]
theorem uo_ok {I J : ℕ} (hI : I < um) (hJ : J < um) (v : ℕ → ℕ) : GI (fun _ => 1) (P3 fun d => fv d (v d) (ubi I d)) (bas (ubi J)) (∏ d ∈ range 3, uo d (v d) (uix I d) (uix J d)) :=
  g_p3 fun d hd => (o1_ok hd (v d) (F_uix I hI d hd).1 (F_uix J hJ d hd).1 le_rfl 0 fun _ => rfl).cg (fun _ => rfl) (by simp [ubi]) rfl
theorem orb_on {a b : ℕ} (ha : a < 24) (hb : b < 24) (e : a < 7 ↔ b < 7) : HI volume (fun x => conj (orb a x) * orb b x) (if a = b then 1 else 0) := by
  have es : us b = us a := by simp only [us, e]
  have s2 : us a < 2 := by unfold us; /-> ⊢ (if a < 7 then 0 else 1) < 2 -/ split_ifs <;> omega
  have g : ∀ k i j, GI _ _ _ (gd k (us a) i j) := fun k i j => GI.l (n := 17) (gs k (us a) i) fun p _ => GI.r (n := 17) (gs k (us a) j) fun q _ =>
    GI.l (uc (us a) p) fun I hI => GI.r (uc (us a) q) fun J hJ => uo_ok hI hJ fun _ => 0
  --> g : ∀ (k i j : ℕ), GI (fun x => 1) (fun x => ∑ i_1 ∈ range 17, ↑(gs k (us a) i i_1) * ∑ i ∈ range um, ↑(uc (us a) i_1 i) * P3 (fun d => fv d 0 (ubi i d)) x) (fun x => ∑ i ∈ range 17, ↑(gs k (us a) j i) * ∑ i_1 ∈ range um, ↑(uc (us a) i i_1) * bas (ubi i_1) x) (gd k (us a) i j)
  have o : ∀ k < 18, ∀ i < k, ∀ j, i < j → gd k (us a) i j = 0 := by
    intro k; induction k with
    --> ⊢ 0 < 18 → ∀ i < 0, ∀ (j : ℕ), i < j → gd 0 (us a) i j = 0
    | zero => omega
    | succ k ih =>
      --> k : ℕ;  ih : k < 18 → ∀ i < k, ∀ (j : ℕ), i < j → gd k (us a) i j = 0
      --> ⊢ k + 1 < 18 → ∀ i < k + 1, ∀ (j : ℕ), i < j → gd (k + 1) (us a) i j = 0
      intro hk i hi j ij
      --> hk : k + 1 < 18;  i : ℕ;  hi : i < k + 1;  j : ℕ;  ij : i < j
      have e1 : ∀ i p, gs (k + 1) (us a) i p = if i < k + 1 then gs k (us a) i p else gs k (us a) i p - gd k (us a) k i / gd k (us a) k k * gs k (us a) k p := fun i p => by
        --> hi : i✝ < k + 1;  ij : i✝ < j;  p : ℕ
        --> ⊢ gs (k + 1) (us a) i p = if i < k + 1 then gs k (us a) i p else gs k (us a) i p - gd k (us a) k i / gd k (us a) k k * gs k (us a) k p
        rw [gs]; /-> ⊢ (if k + 1 = 0 then dl i p 1 else if i < k + 1 then gs (k + 1 - 1) (us a) i p else gs (k + 1 - 1) (us a) i p - ((∑ q ∈ range 17, gs (k + 1 - 1) (us a) (k + 1 - 1) q * ∑ r ∈ range 17, gs (k + 1 - 1) (us a) i r * uov (us a) q r) / ∑ q ∈ range 17, gs (k + 1 - 1) (us a) (k + 1 - 1) q * ∑ r ∈ range 17, gs (k + 1 - 1) (us a) (k + 1 - 1) r * uov (us a) q r) * gs (k + 1 - 1) (us a) (k + 1 - 1) p) = … -/ simp only [Nat.add_one_ne_zero, if_false, Nat.add_sub_cancel, gd]
      rw [gd]; simp only [e1, hi, if_true]; split_ifs with hj
      --> hj : j < k + 1
      --> ⊢ ∑ x ∈ range 17, gs k (us a) i x * ∑ x_1 ∈ range 17, gs k (us a) j x_1 * uov (us a) x x_1 = 0
      · exact ih (by omega) i (by omega) j ij
      --> hj : ¬j < k + 1
      --> ⊢ ∑ x ∈ range 17, gs k (us a) i x * ∑ x_1 ∈ range 17, (gs k (us a) j x_1 - gd k (us a) k j / gd k (us a) k k * gs k (us a) k x_1) * uov (us a) x x_1 = 0
      trans gd k (us a) i j - gd k (us a) k j / gd k (us a) k k * gd k (us a) i k
      --> ⊢ … = gd k (us a) i j - gd k (us a) k j / gd k (us a) k k * gd k (us a) i k
      · generalize gd k (us a) k j / gd k (us a) k k = c
        --> c : ℝ
        --> ⊢ ∑ x ∈ range 17, gs k (us a) i x * ∑ x_1 ∈ range 17, (gs k (us a) j x_1 - c * gs k (us a) k x_1) * uov (us a) x x_1 = gd k (us a) i j - c * gd k (us a) i k
        simp only [gd, mul_sum, ← sum_sub_distrib]; /-> ⊢ ∑ x ∈ range 17, ∑ i_1 ∈ range 17, gs k (us a) i x * ((gs k (us a) j i_1 - c * gs k (us a) k i_1) * uov (us a) x i_1) = ∑ x ∈ range 17, ∑ x_1 ∈ range 17, (gs k (us a) i x * (gs k (us a) j x_1 * uov (us a) x x_1) - c * (gs k (us a) i x * (gs k (us a) k x_1 * uov (us a) x x_1))) -/ exact scg fun _ _ => scg fun _ _ => by ring
      --> ⊢ gd k (us a) i j - gd k (us a) k j / gd k (us a) k k * gd k (us a) i k = 0
      by_cases ik : i = k
      --> ik : i = k
      · rw [ik, div_mul_cancel₀ _ (F_gd k (by omega) _ s2 k (by omega)).ne', sub_self]
      --> ik : ¬i = k
      rw [ih (by omega) i (by omega) j ij, ih (by omega) i (by omega) k (by omega)]; /-> ⊢ 0 - gd k (us a) k j / gd k (us a) k k * 0 = 0 -/ simp
  have eo : ∀ a x, orb a x = (1 / √(gd 17 (us a) (ui a) (ui a)) : ℝ) * ∑ p ∈ range 17, gs 17 (us a) (ui a) p * ∑ I ∈ range um, uc (us a) p I * bas (ubi I) x := fun a x => by
    --> ha : a✝ < 24;  e : a✝ < 7 ↔ b < 7;  es : us b = us a✝;  s2 : us a✝ < 2
    --> g : ∀ (k i j : ℕ), GI (fun x => 1) (fun x => ∑ i_1 ∈ range 17, ↑(gs k (us a✝) i i_1) * ∑ i ∈ range um, ↑(uc (us a✝) i_1 i) * P3 (fun d => fv d 0 (ubi i d)) x) (fun x => ∑ i ∈ range 17, ↑(gs k (us a✝) j i) * ∑ i_1 ∈ range um, ↑(uc (us a✝) i i_1) * bas (ubi i_1) x) (gd k (us a✝) i j)
    --> o : ∀ k < 18, ∀ i < k, ∀ (j : ℕ), i < j → gd k (us a✝) i j = 0;  x : Space
    --> ⊢ orb a x = ↑(1 / √(gd 17 (us a) (ui a) (ui a))) * ∑ p ∈ range 17, ↑(gs 17 (us a) (ui a) p) * ∑ I ∈ range um, ↑(uc (us a) p I) * bas (ubi I) x
    simp only [orb, ucf]; push_cast; simp only [mul_sum, sum_mul, mul_assoc]; /-> ⊢ ∑ x_1 ∈ range um, ∑ x_2 ∈ range 17, 1 / ↑√(gd 17 (us a) (ui a) (ui a)) * (↑(gs 17 (us a) (ui a) x_2) * (↑(uc (us a) x_2 x_1) * bas (ubi x_1) x)) = ∑ x_1 ∈ range 17, ∑ i ∈ range um, 1 / ↑√(gd 17 (us a) (ui a) (ui a)) * (↑(gs 17 (us a) (ui a) x_1) * (↑(uc (us a) x_1 i) * bas (ubi i) x)) -/ exact sum_comm
  refine ((g 17 (ui a) (ui b)).one.mul ((1 / √(gd 17 (us a) (ui a) (ui a)) * (1 / √(gd 17 (us a) (ui b) (ui b))) : ℝ) : ℂ)).cg (fun x => ?_) ?_
  --> x : Space
  --> ⊢ (starRingEnd ℂ) (orb a x) * orb b x = ↑(1 / √(gd 17 (us a) (ui a) (ui a)) * (1 / √(gd 17 (us a) (ui b) (ui b)))) * ((starRingEnd ℂ) (∑ i ∈ range 17, ↑(gs 17 (us a) (ui a) i) * ∑ i_1 ∈ range um, ↑(uc (us a) i i_1) * P3 (fun d => fv d 0 (ubi i_1 d)) x) * ∑ i ∈ range 17, ↑(gs 17 (us a) (ui b) i) * ∑ i_1 ∈ range um, ↑(uc (us a) i i_1) * bas (ubi i_1) x)
  · rw [eo, eo, es, map_mul, Complex.conj_ofReal, Complex.ofReal_mul]; /-> ⊢ ↑(1 / √(gd 17 (us a) (ui a) (ui a))) * (starRingEnd ℂ) (∑ p ∈ range 17, ↑(gs 17 (us a) (ui a) p) * ∑ I ∈ range um, ↑(uc (us a) p I) * bas (ubi I) x) * (↑(1 / √(gd 17 (us a) (ui b) (ui b))) * ∑ p ∈ range 17, ↑(gs 17 (us a) (ui b) p) * ∑ I ∈ range um, ↑(uc (us a) p I) * bas (ubi I) x) = ↑(1 / √(gd 17 (us a) (ui a) (ui a))) * ↑(1 / √(gd 17 (us a) (ui b) (ui b))) * … -/ exact mul_mul_mul_comm ..
  --> ⊢ (if a = b then 1 else 0) = ↑(1 / √(gd 17 (us a) (ui a) (ui a)) * (1 / √(gd 17 (us a) (ui b) (ui b)))) * ↑(gd 17 (us a) (ui a) (ui b))
  have ia : ui a < 17 := by unfold ui; /-> ⊢ (if a < 7 then a else a - 7) < 17 -/ split_ifs <;> omega
  have ib : ui b < 17 := by unfold ui; /-> ⊢ (if b < 7 then b else b - 7) < 17 -/ split_ifs <;> omega
  split_ifs with ab
  --> ab : a = b
  --> ⊢ 1 = ↑(1 / √(gd 17 (us a) (ui a) (ui a)) * (1 / √(gd 17 (us a) (ui b) (ui b)))) * ↑(gd 17 (us a) (ui a) (ui b))
  · have := F_gd 17 (by omega) _ s2 _ ia
    --> this : 0 < gd 17 (us a) (ui a) (ui a)
    rw [← ab, ← Complex.ofReal_mul, div_mul_div_comm, Real.mul_self_sqrt this.le, div_mul_cancel₀ _ this.ne']; /-> ⊢ 1 = ↑(1 * 1) -/ simp
  --> ab : ¬a = b
  --> ⊢ 0 = ↑(1 / √(gd 17 (us a) (ui a) (ui a)) * (1 / √(gd 17 (us a) (ui b) (ui b)))) * ↑(gd 17 (us a) (ui a) (ui b))
  rcases lt_or_gt_of_ne (show ui a ≠ ui b by unfold ui; split_ifs <;> omega) with h | h
  --> h : ui a < ui b
  · rw [o 17 (by omega) _ ia _ h]; /-> ⊢ 0 = ↑(1 / √(gd 17 (us a) (ui a) (ui a)) * (1 / √(gd 17 (us a) (ui b) (ui b)))) * ↑0 -/ simp
  --> h : ui b < ui a
  · rw [(g 17 (ui a) (ui b)).uq (g 17 (ui b) (ui a)).symm, o 17 (by omega) _ ib _ h]; simp
theorem upper {hi : ℝ} (h : (1 + 8 * (25 * rg 8 + 24 * rg 9)) * ukin + (4 * unuc 0 + 5 * unuc 1 + 16 * unuc 2) + uel / 2 + enuc - 6.5 < hi) :
    ∃ E < hi, ∃ ψ : (Fin 24 → Space) → ℂ, Test ψ ∧ Pau 7 ψ ∧ ∫ x, ‖ψ x‖ ^ 2 = 1 ∧ En ψ - 6.5 ≤ E := by
  obtain ⟨E, h1, h2⟩ := exists_between h
  --> E : ℝ
  --> h1 : (1 + 8 * (25 * rg 8 + 24 * rg 9)) * ukin + (4 * unuc 0 + 5 * unuc 1 + 16 * unuc 2) + uel / 2 + enuc - 6.5 < E
  --> h2 : E < hi
  have ts := fun a : ℕ => TS.sr (fun I hI => bas_ts (a := ubi I) fun d hd => (F_uix I hI d hd).1) fun I => ucf a I
  --> ts : ∀ (a : ℕ), TS (fun x => ∑ i ∈ range um, ↑(ucf a i) * bas (ubi i) x) (fun k x => ∑ i ∈ range um, ↑(ucf a i) * bas' (ubi i) k x) fun x => ∑ i ∈ range um, ↑(ucf a i) * tb (ubi i) x
  have m := Rf_m (r := 8) (by omega)
  --> m : ∀ (z : ℝ), Mod' fun x => Rf 8 (‖x - ax z‖ ^ 2)
  have g8 : 0 ≤ rg 8 := abs_nonneg _
  have g9 : 0 ≤ rg 9 := abs_nonneg _
  have cw : Continuous fun p : Space × Space => Rf 9 (‖p.1 - p.2‖ ^ 2) := by unfold Rf; /-> ⊢ Continuous fun p => ∑ j ∈ range (rn 9), rc 9 j * Real.exp (-ra 9 j * ‖p.1 - p.2‖ ^ 2) -/ fun_prop
  have nn : ∀ A, ∃ v : ℕ → ℝ, (∀ a, HI volume (fun x => Rf 8 (‖x - ax (nx A)‖ ^ 2) * ‖orb a x‖ ^ 2) (v a)) ∧ ∑ a : Fin 24, v a = unuc A := fun A => by
    --> A : ℕ
    --> ⊢ ∃ v, (∀ (a : ℕ), HI volume (fun x => Rf 8 (‖x - ax (nx A)‖ ^ 2) * ‖orb a x‖ ^ 2) (v a)) ∧ ∑ a, v ↑a = unuc A
    have : ∀ t < rn 8, ∀ I < um, ∀ J < um, GI (fun x => Real.exp (-ra 8 t * ‖x - ax (nx A)‖ ^ 2)) (bas (ubi I)) (bas (ubi J)) (∏ d ∈ range 3, uv d A t (uix I d) (uix J d)) := fun t ht I hI J hJ =>
      .mv ((g_p3 fun d hd => o1_ok hd 0 (F_uix I hI d hd).1 (F_uix J hJ d hd).1 ((F_rad 8 (by omega)).2.1 t ht) (dl d 0 (nx A)) (by simp +contextual [dl])).cg (fun _ => rfl)
        (fun x => by simp only [exp_ax]; simp [P3, bas, dl, ubi]; ring) rfl)
    refine ⟨_, fun a => (HI.sr fun t ht => (HI.nsq (GI.l (ucf a) fun I hI => GI.r (ucf a) (this t ht I hI))).mul (rc 8 t)).cg (fun x => by simp only [Rf, sum_mul, mul_assoc, orb]) rfl, ?_⟩
    --> ⊢ ∑ a, ∑ i ∈ range (rn 8), rc 8 i * ∑ i_1 ∈ range um, ucf (↑a) i_1 * ∑ i_2 ∈ range um, ucf (↑a) i_2 * ∏ d ∈ range 3, uv d A i (uix i_1 d) (uix i_2 d) = unuc A
    rw [sum_comm]; /-> ⊢ ∑ y ∈ range (rn 8), ∑ x, rc 8 y * ∑ i ∈ range um, ucf (↑x) i * ∑ i_1 ∈ range um, ucf (↑x) i_1 * ∏ d ∈ range 3, uv d A y (uix i d) (uix i_1 d) = unuc A -/ exact scg fun t _ => by rw [← mul_sum, utr]
  choose v v1 v2 using nn
  --> v : ℕ → ℕ → ℝ
  --> v1 : ∀ (A a : ℕ), HI volume (fun x => Rf 8 (‖x - ax (nx A)‖ ^ 2) * ‖orb a x‖ ^ 2) (v A a)
  --> v2 : ∀ (A : ℕ), ∑ a, v A ↑a = unuc A
  obtain ⟨ψ, t, p, n1, e⟩ := slater (n := 22) 7 (fun a => orb a) _ (fun a => (ts a).s) (fun a => ContDiff.sum fun _ _ => contDiff_const.mul (bas_sm _))
    (fun a b e => by simpa only [Fin.val_inj] using orb_on a.2 b.2 e)
    (V := fun x => -(4 * -Rf 8 (‖x - ax (nx 0)‖ ^ 2) + 5 * -Rf 8 (‖x - ax (nx 1)‖ ^ 2) + 16 * -Rf 8 (‖x - ax (nx 2)‖ ^ 2))) (by md <;> exact m _) cw
    (fun a b c d => ∑ t ∈ range (rn 9), rc 9 t * uj (fun I J K L => eri t I J K L 0 * eri t I J K L 1 * eri t I J K L 2) a b c d)
    (fun a b c d => QI.w (w := fun t (p : Space × Space) => W2 (ra 9 t) 0 (p.1 0, p.2 0) * W2 (ra 9 t) 0 (p.1 1, p.2 1) * W2 (ra 9 t) 0 (p.1 2, p.2 2)) _
      (fun t ht => QI.s4 _ _ _ _ fun I hI J hJ K hK L hL => QI.t3 (w := fun _ => W2 (ra 9 t) 0) (r := eri t I J K L) fun d hd => by
        --> a b c d✝ : Fin (22 + 2);  t : ℕ;  ht : t < rn 9;  I : ℕ;  hI : I < um;  J : ℕ;  hJ : J < um;  K : ℕ
        --> hK : K < um;  L : ℕ;  hL : L < um;  d : ℕ;  hd : d < 3
        --> ⊢ QI (W2 (ra 9 t) 0) (fv d 0 (ubi I d)) (fv d 0 (ubi J d)) (fv d 0 (ubi K d)) (fv d 0 (ubi L d)) (eri t I J K L d)
        have k := fun I hI => And.intro (F_uix I hI d hd).2 (F_pos _ (F_uix I hI d hd).1)
        --> k : ∀ I < um, uk0 ≤ fo (ua0 + uix I d) ∧ ∀ i < fl (ua0 + uix I d), 0 < pa (fo (ua0 + uix I d) + i)
        have := (F_rad 9 (by omega)).2.1 t ht
        --> this : 0 ≤ ra 9 t
        exact c4_ok (fun k => 0 < pa k) (fun k l m n _ _ _ _ => e2_ok (fun _ => rfl) (by positivity) (by positivity) (by positivity) (by positivity)) (k I hI) (k J hJ) (k K hK) (k L hL))
      fun p => scg fun t _ => by simp only [W2, ← Real.exp_add, nrm2]; congr 2; /-> a b c d : Fin (22 + 2);  p : Space × Space;  t : ℕ;  x✝ : t < rn 9  ⊢ -ra 9 t * ((p.1.ofLp 0 - p.2.ofLp 0) ^ 2 + (p.1.ofLp 1 - p.2.ofLp 1) ^ 2 + (p.1.ofLp 2 - p.2.ofLp 2) ^ 2) = -ra 9 t * (p.1.ofLp 0 - p.2.ofLp 0) ^ 2 + 0 * (p.1.ofLp 0 + p.2.ofLp 0) + (-ra 9 t * (p.1.ofLp 1 - p.2.ofLp 1) ^ 2 + 0 * (p.1.ofLp 1 + p.2.ofLp 1)) + (-ra 9 t * (p.1.ofLp 2 - p.2.ofLp 2) ^ 2 + 0 * (p.1.ofLp 2 + p.2.ofLp 2)) -/ ring)
    (1 + 8 * (25 * rg 8 + 24 * rg 9)) (E + 6.5 - enuc) (by positivity) (by
      refine lt_of_eq_of_lt (b := (1 + 8 * (25 * rg 8 + 24 * rg 9)) * ukin + (4 * unuc 0 + 5 * unuc 1 + 16 * unuc 2) + 1 / 2 * uel) ?_ (by linarith)
      refine congrArg₂ _ (congrArg₂ _ (congrArg _ ?_) ?_) (congrArg _ ?_)
      --> ⊢ ∑ a, ∫ (x : Space), kd (orb ↑a) (fun k x => ∑ i ∈ range um, ↑(ucf (↑a) i) * bas' (ubi i) k x) x = ukin
      · rw [ukin, ← utr]; /-> ⊢ … = ∑ a, ∑ I ∈ range um, ucf (↑a) I * ∑ J ∈ range um, ucf (↑a) J * ∑ j ∈ range 5, tc j * ∏ d ∈ range 3, uo d (tv j d) (uix I d) (uix J d) -/ exact sum_congr rfl fun a _ => (ts a).kin.2.trans (GI.l _ fun I hI => GI.r _ fun J hJ => GI.l tc fun j _ => uo_ok hI hJ (tv j)).ip.2
      --> ⊢ ∑ a, ∫ (x : Space), -(4 * -Rf 8 (‖x - ax (nx 0)‖ ^ 2) + 5 * -Rf 8 (‖x - ax (nx 1)‖ ^ 2) + 16 * -Rf 8 (‖x - ax (nx 2)‖ ^ 2)) * ‖orb (↑a) x‖ ^ 2 = 4 * unuc 0 + 5 * unuc 1 + 16 * unuc 2
      · simp only [← v2, mul_sum, ← sum_add_distrib]
        --> ⊢ … = ∑ x, (4 * v 0 ↑x + 5 * v 1 ↑x + 16 * v 2 ↑x)
        exact sum_congr rfl fun a _ => (((((v1 0 a).mul 4).add ((v1 1 a).mul 5)).add ((v1 2 a).mul 16)).cg (fun x => by ring) rfl).2
      --> ⊢ ∑ a, ∑ b, (∑ t ∈ range (rn 9), rc 9 t * uj (fun I J K L => eri t I J K L 0 * eri t I J K L 1 * eri t I J K L 2) ↑a ↑a ↑b ↑b - if ↑a < 7 ↔ ↑b < 7 then ∑ t ∈ range (rn 9), rc 9 t * uj (fun I J K L => eri t I J K L 0 * eri t I J K L 1 * eri t I J K L 2) ↑a ↑b ↑b ↑a else 0) = uel
      rw [show uel = ∑ t ∈ range (rn 9), rc 9 t * uee t by rw [F_ub.1, uel, ← sum_mul_range]; /-> ⊢ ∑ i ∈ range (3 * 6), rc 9 (i / 6 * 6 + i % 6) * uee (i / 6 * 6 + i % 6) = ∑ t ∈ range 18, rc 9 t * uee t -/ simp only [Nat.div_add_mod']]
      --> ⊢ … = ∑ t ∈ range (rn 9), rc 9 t * uee t
      have : ∀ t, _ = uee t := fun t => uj_sum fun I J K L => eri t I J K L 0 * eri t I J K L 1 * eri t I J K L 2
      --> this : ∀ (t : ℕ), ∑ a, ∑ b, (uj (fun I J K L => eri t I J K L 0 * eri t I J K L 1 * eri t I J K L 2) ↑a ↑a ↑b ↑b - (if ↑a < 7 ↔ ↑b < 7 then 1 else 0) * uj (fun I J K L => eri t I J K L 0 * eri t I J K L 1 * eri t I J K L 2) ↑a ↑b ↑b ↑a) = uee t
      simp only [← this, mul_sum, sum_comm (γ := ℕ) (α := Fin 24)]
      --> ⊢ … = ∑ x, ∑ y, ∑ x_1 ∈ range (rn 9), rc 9 x_1 * (uj (fun I J K L => eri x_1 I J K L 0 * eri x_1 I J K L 1 * eri x_1 I J K L 2) ↑x ↑x ↑y ↑y - (if ↑x < 7 ↔ ↑y < 7 then 1 else 0) * uj (fun I J K L => eri x_1 I J K L 0 * eri x_1 I J K L 1 * eri x_1 I J K L 2) ↑x ↑y ↑y ↑x)
      refine sum_congr rfl fun a _ => sum_congr rfl fun b _ => ?_
      --> a : Fin (22 + 2);  x✝¹ : a ∈ univ;  b : Fin (22 + 2);  x✝ : b ∈ univ
      --> ⊢ … = ∑ x ∈ range (rn 9), rc 9 x * (uj (fun I J K L => eri x I J K L 0 * eri x I J K L 1 * eri x I J K L 2) ↑a ↑a ↑b ↑b - (if ↑a < 7 ↔ ↑b < 7 then 1 else 0) * uj (fun I J K L => eri x I J K L 0 * eri x I J K L 1 * eri x I J K L 2) ↑a ↑b ↑b ↑a)
      split_ifs <;> simp [mul_sub])
  --> ψ : (Fin (22 + 2) → Space) → ℂ;  t : Test ψ;  p : Pau 7 ψ
  --> n1 : ∫ (x : Fin (22 + 2) → Space), ‖ψ x‖ ^ 2 = 1
  --> e : (1 + 8 * (25 * rg 8 + 24 * rg 9)) * Kin ψ + Ex ψ (Pot (fun x => -(4 * -Rf 8 (‖x - ax (nx 0)‖ ^ 2) + 5 * -Rf 8 (‖x - ax (nx 1)‖ ^ 2) + 16 * -Rf 8 (‖x - ax (nx 2)‖ ^ 2))) fun p => Rf 9 (‖p.1 - p.2‖ ^ 2)) ≤ E + 6.5 - enuc
  have b : ∀ z (x : Space), 0 < ‖x - ax z‖ → 0 ≤ -(-1) * (1 / ‖x - ax z‖ - -Rf 8 (‖x - ax z‖ ^ 2)) + rg 8 / ‖x - ax z‖ ^ 2 := fun z x h =>
    (rad0 (r := 8) (by omega) h).trans_eq (by simp [rbe]; /-> z : ℝ;  x : Space;  h : 0 < ‖x - ax z‖  ⊢ Rf 8 (‖x - ax z‖ ^ 2) + ‖x - ax z‖⁻¹ = ‖x - ax z‖⁻¹ + Rf 8 (‖x - ax z‖ ^ 2) -/ ring)
  have := t.cmp n1 (-1) _ _ g8 g9 (m (nx 0)).neg.1 (m (nx 1)).neg.1 (m (nx 2)).neg.1 cw (fun x y => by simp only [norm_sub_rev x y]) (b _) (b _) (b _)
    fun x y h => (rad0 (r := 9) (by omega) h).trans_eq (by simp [rbe]; /-> x y : Space;  h : 0 < ‖x - y‖  ⊢ Rf 9 (‖x - y‖ ^ 2) + -‖x - y‖⁻¹ = Rf 9 (‖x - y‖ ^ 2) - ‖x - y‖⁻¹ -/ ring)
  --> this : 0 ≤ -1 * (En ψ - (Kin ψ + Ex ψ (Pot (fun x => -(4 * -Rf 8 (‖x - ax (nx 0)‖ ^ 2) + 5 * -Rf 8 (‖x - ax (nx 1)‖ ^ 2) + 16 * -Rf 8 (‖x - ax (nx 2)‖ ^ 2))) fun p => Rf 9 (‖p.1 - p.2‖ ^ 2)) + nuclearRepulsion nuclei)) + 8 * (25 * rg 8 + ↑(22 + 2) * rg 9) * Kin ψ
  rw [enn, ← enuc] at this; push_cast at this
  --> this : 0 ≤ -1 * (En ψ - (… + enuc)) + 8 * (25 * rg 8 + 24 * rg 9) * Kin ψ
  exact ⟨E, h2, ψ, t, p, n1, by linarith⟩
end Numerics
end UBS
open Finset MeasureTheory
open scoped RealInnerProductSpace ComplexConjugate

noncomputable section PotS
theorem sum_blk {M : Type} [AddCommMonoid M] (l : ℕ → ℕ) (f : ℕ → M) (n : ℕ) : ∑ i ∈ range (∑ h ∈ range n, l h), f i = ∑ t ∈ range n, ∑ j ∈ range (l t), f (∑ h ∈ range t, l h + j) := by
  induction n with
  | zero => simp
  | succ n ih => rw [sum_range_succ, sum_range_add, ih, sum_range_succ]
theorem sum_mr {M : Type} [AddCommMonoid M] (n m : ℕ) (f : ℕ → M) : ∑ i ∈ range (n * m), f i = ∑ t ∈ range n, ∑ j ∈ range m, f (t * m + j) := by
  rw [← sum_mul_range]; simp only [Nat.div_add_mod']
def Ons (w : Space × Space → ℝ) (V : Space → ℝ) (c : ℝ) : Prop := ∀ x : Fin 24 → Space, ∑ i, V (x i) - c ≤ 1 / 2 * (∑ i, ∑ j, w (x i, x j) - ∑ i, w (x i, x i))
theorem Ons.add {w V c w' V' c'} (h : Ons w V c) (k : Ons w' V' c') : Ons (fun p => w p + w' p) (fun x => V x + V' x) (c + c') := fun x => by
  --> ⊢ ∑ i, (fun x => V x + V' x) (x i) - (c + c') ≤ 1 / 2 * (∑ i, ∑ j, (fun p => w p + w' p) (x i, x j) - ∑ i, (fun p => w p + w' p) (x i, x i))
  simp only [sum_add_distrib]; /-> ⊢ ∑ x_1, V (x x_1) + ∑ x_1, V' (x x_1) - (c + c') ≤ 1 / 2 * (∑ x_1, ∑ x_2, w (x x_1, x x_2) + ∑ x_1, ∑ x_2, w' (x x_1, x x_2) - (∑ x_1, w (x x_1, x x_1) + ∑ x_1, w' (x x_1, x x_1))) -/ linarith [h x, k x]
theorem Ons.mul {w V c} (h : Ons w V c) {a : ℝ} (k : 0 ≤ a) : Ons (fun p => a * w p) (fun x => a * V x) (a * c) := fun x => by
  --> ⊢ ∑ i, (fun x => a * V x) (x i) - a * c ≤ 1 / 2 * (∑ i, ∑ j, (fun p => a * w p) (x i, x j) - ∑ i, (fun p => a * w p) (x i, x i))
  simp only [← mul_sum]; /-> ⊢ a * ∑ i, V (x i) - a * c ≤ 1 / 2 * (a * ∑ i, ∑ i_1, w (x i, x i_1) - a * ∑ i, w (x i, x i)) -/ linarith [mul_le_mul_of_nonneg_left (h x) k]
theorem Ons.cg {w V c w' V' c'} (h : Ons w V c) (a : ∀ p, w' p = w p) (b : ∀ x, V' x = V x) (d : c' = c) : Ons w' V' c' := by rwa [funext a, funext b, d]
theorem Ons.sr {n : ℕ} {w : ℕ → Space × Space → ℝ} {V : ℕ → Space → ℝ} {c : ℕ → ℝ} (h : ∀ i < n, Ons (w i) (V i) (c i)) :
    Ons (fun p => ∑ i ∈ range n, w i p) (fun x => ∑ i ∈ range n, V i x) (∑ i ∈ range n, c i) := by
  induction n with
  --> h : ∀ i < 0, Ons (w i) (V i) (c i)
  --> ⊢ Ons (fun p => ∑ i ∈ range 0, w i p) (fun x => ∑ i ∈ range 0, V i x) (∑ i ∈ range 0, c i)
  | zero => simp [Ons]
  --> ih : (∀ i < n, Ons (w i) (V i) (c i)) → Ons (fun p => ∑ i ∈ range n, w i p) (fun x => ∑ i ∈ range n, V i x) (∑ i ∈ range n, c i)
  --> h : ∀ i < n + 1, Ons (w i) (V i) (c i)
  --> ⊢ Ons (fun p => ∑ i ∈ range (n + 1), w i p) (fun x => ∑ i ∈ range (n + 1), V i x) (∑ i ∈ range (n + 1), c i)
  | succ n ih => simp only [sum_range_succ]; /-> ⊢ Ons (fun p => ∑ i ∈ range n, w i p + w n p) (fun x => ∑ i ∈ range n, V i x + V n x) (∑ i ∈ range n, c i + c n) -/ exact (ih fun i _ => h i (by omega)).add (h n (by omega))
def mid (p : Space × Space) : Space := (2⁻¹ : ℝ) • (p.1 + p.2)
theorem mid_ap (p : Space × Space) (k : Fin 3) : mid p k = 2⁻¹ * (p.1 k + p.2 k) := rfl
theorem ons_site (t c u v z : ℝ) : Ons (fun p => g1 (4 * t) u (mid p 0) * g1 (4 * t) v (mid p 1) * g1 (4 * t) z (mid p 2) * Real.exp (-t * ‖p.1 - p.2‖ ^ 2))
    (fun x => c * (g1 (2 * t) u (x 0) * g1 (2 * t) v (x 1) * g1 (2 * t) z (x 2)) - 1 / 2 * (g1 (4 * t) u (x 0) * g1 (4 * t) v (x 1) * g1 (4 * t) z (x 2))) (c ^ 2 / 2) := by
  have : ∀ G : Space → ℝ, Ons (fun p => G p.1 * G p.2) (fun x => c * G x - 1 / 2 * (G x * G x)) (c ^ 2 / 2) := fun G x => by
    --> G : Space → ℝ;  x : Fin 24 → Space
    --> ⊢ ∑ i, (fun x => c * G x - 1 / 2 * (G x * G x)) (x i) - c ^ 2 / 2 ≤ 1 / 2 * (∑ i, ∑ j, (fun p => G p.1 * G p.2) (x i, x j) - ∑ i, (fun p => G p.1 * G p.2) (x i, x i))
    simp only [sum_sub_distrib, ← mul_sum, ← sum_mul]; /-> ⊢ c * ∑ i, G (x i) - 1 / 2 * ∑ i, G (x i) * G (x i) - c ^ 2 / 2 ≤ 1 / 2 * ((∑ i, G (x i)) * ∑ i, G (x i) - ∑ i, G (x i) * G (x i)) -/ linarith [sq_nonneg (∑ i, G (x i) - c)]
  refine (this fun x => g1 (2 * t) u (x 0) * g1 (2 * t) v (x 1) * g1 (2 * t) z (x 2)).cg (fun p => ?_) (fun x => congrArg _ (congrArg _ ?_)) rfl <;>
    simp only [g1, ← Real.exp_add, mid_ap, nrm2] <;> refine congrArg _ ?_ <;> ring
theorem g1_g1 {a b : ℝ} (h : 0 < a + b) (z y : ℝ) : HI volume (fun x => g1 a z x * g1 b y x) (g1 (a * b / (a + b)) z y * √(Real.pi / (a + b))) :=
  ((g1_hi h ((a * z + b * y) / (a + b))).mul _).cg (fun x => by simp only [g1, ← Real.exp_add]; refine congrArg _ ?_; field_simp; ring) rfl
namespace Numerics
theorem ons_har {t c : ℝ} (t0 : 0 < t) (c0 : c < 0) (n : ℕ) (k : ℕ → ℝ) (a z : ℕ → ℕ → ℝ) (h : ∀ e < n, ∀ d < 3, 0 < a e d ∧ a e d < 2 * t) :
    Ons (fun p => -(c * Real.exp (-t * ‖p.1 - p.2‖ ^ 2))) (fun x => ∑ e ∈ range n, k e * ∏ d : Fin 3, g1 (a e d) (z e d) (x d))
      ((∑ e ∈ range n, ∑ f ∈ range n, k e * k f * ∏ d ∈ range 3, hg t (a e d) (z e d) (a f d) (z f d)) / (-2 * c) - 12 * c) := by
  intro x
  --> x : Fin 24 → Space
  --> ⊢ ∑ i, … (x i) - … ≤ 1 / 2 * (∑ i, ∑ j, (fun p => -(c * Real.exp (-t * ‖p.1 - p.2‖ ^ 2))) (x i, x j) - ∑ i, (fun p => -(c * Real.exp (-t * ‖p.1 - p.2‖ ^ 2))) (x i, x i))
  obtain ⟨S, hS⟩ : ∃ S, √(Real.pi / (2 * t + 2 * t)) = S := ⟨_, rfl⟩
  have S0 : 0 < S := by rw [← hS]; /-> ⊢ 0 < √(Real.pi / (2 * t + 2 * t)) -/ positivity
  have ks : ∀ {ι κ : Type} (s : Finset ι) (u : Finset κ) (α : ι → ℝ) (β : κ → ℝ) (f : ι → Fin 3 → ℝ → ℝ) (g : κ → Fin 3 → ℝ → ℝ) (r : ι → κ → Fin 3 → ℝ),
      (∀ i ∈ s, ∀ j ∈ u, ∀ d, HI volume (fun y => S⁻¹ * (f i d y * g j d y)) (r i j d)) →
      HI volume (fun y : Space => S⁻¹ ^ 3 * ((∑ i ∈ s, α i * ∏ d, f i d (y d)) * ∑ j ∈ u, β j * ∏ d, g j d (y d))) (∑ i ∈ s, ∑ j ∈ u, α i * β j * ∏ d, r i j d) := fun s u α β f g r H =>
    (HI.sum s fun i hi => HI.sum u fun j hj => (HI.sp (H i hi j hj)).mul _).cg (fun y => by
      --> ι✝ κ✝ : Type;  s : Finset ι✝;  u : Finset κ✝;  α : ι✝ → ℝ;  β : κ✝ → ℝ;  f : ι✝ → Fin 3 → ℝ → ℝ
      --> g : κ✝ → Fin 3 → ℝ → ℝ;  r : ι✝ → κ✝ → Fin 3 → ℝ
      --> H : ∀ i ∈ s, ∀ j ∈ u, ∀ (d : Fin 3), HI volume (fun y => S⁻¹ * (f i d y * g j d y)) (r i j d)
      --> y : Space
      --> ⊢ S⁻¹ ^ 3 * ((∑ i ∈ s, α i * ∏ d, f i d (y.ofLp d)) * ∑ j ∈ u, β j * ∏ d, g j d (y.ofLp d)) = ∑ i ∈ s, ∑ i_1 ∈ u, α i * β i_1 * ∏ i_2, S⁻¹ * (f i i_2 (y.ofLp i_2) * g i_1 i_2 (y.ofLp i_2))
      rw [sum_mul_sum]; simp only [mul_sum, Fin.prod_univ_three]; exact sum_congr rfl fun _ _ => sum_congr rfl fun _ _ => by ring) rfl
  have p : ∀ e ∈ range n, ∀ d : Fin 3, 0 < hp t (a e d) ∧ hp t (a e d) * (2 * t) / (hp t (a e d) + 2 * t) = a e d := fun e he d => by
    --> e : ℕ;  he : e ∈ range n;  d : Fin 3
    --> ⊢ 0 < hp t (a e ↑d) ∧ hp t (a e ↑d) * (2 * t) / (hp t (a e ↑d) + 2 * t) = a e ↑d
    obtain ⟨h1, h2⟩ := h e (mem_range.1 he) d d.2; rw [← sub_pos] at h2
    --> h1 : 0 < a e ↑d;  h2 : 0 < 2 * t - a e ↑d
    unfold hp; /-> ⊢ 0 < 2 * t * a e ↑d / (2 * t - a e ↑d) ∧ 2 * t * a e ↑d / (2 * t - a e ↑d) * (2 * t) / (2 * t * a e ↑d / (2 * t - a e ↑d) + 2 * t) = a e ↑d -/ exact ⟨by positivity, by rw [div_eq_iff (by positivity)]; field_simp; /-> ⊢ 2 * t = a e ↑d + (2 * t - a e ↑d) -/ ring⟩
  let F (i : Fin 24) (d : Fin 3) := g1 (2 * t) (x i d)
  let G (e : ℕ) (d : Fin 3) (y : ℝ) := g1 (hp t (a e d)) (z e d) y * S / √(Real.pi / (hp t (a e d) + 2 * t))
  have i1 := ks univ univ (fun _ => 1) (fun _ => 1) F F (fun i j d => g1 t (x i d) (x j d)) fun i _ j _ d => ((g1_g1 (by positivity) _ _).mul _).cg (fun _ => rfl) (by
    --> i : Fin 24;  x✝¹ : i ∈ univ;  j : Fin 24;  x✝ : j ∈ univ;  d : Fin 3
    --> ⊢ g1 t ((x i).ofLp d) ((x j).ofLp d) = S⁻¹ * (g1 (2 * t * (2 * t) / (2 * t + 2 * t)) ((x i).ofLp d) ((x j).ofLp d) * √(Real.pi / (2 * t + 2 * t)))
    rw [hS, show 2 * t * (2 * t) / (2 * t + 2 * t) = t by field_simp; ring]; /-> ⊢ g1 t ((x i).ofLp d) ((x j).ofLp d) = S⁻¹ * (g1 t ((x i).ofLp d) ((x j).ofLp d) * S) -/ field_simp)
  --> i1 : HI volume (fun y => S⁻¹ ^ 3 * ((∑ i, 1 * ∏ d, F i d (y.ofLp d)) * ∑ j, 1 * ∏ d, F j d (y.ofLp d))) (∑ i, ∑ j, 1 * 1 * ∏ d, g1 t ((x i).ofLp d) ((x j).ofLp d))
  have i2 := ks univ (range n) (fun _ => 1) k F G (fun i e d => g1 (a e d) (z e d) (x i d)) fun i _ e he d => by
    --> i : Fin 24;  x✝ : i ∈ univ;  e : ℕ;  he : e ∈ range n;  d : Fin 3
    --> ⊢ HI volume (fun y => S⁻¹ * (F i d y * G e d y)) (g1 (a e ↑d) (z e ↑d) ((x i).ofLp d))
    obtain ⟨p1, p2⟩ := p e he d
    --> p1 : 0 < hp t (a e ↑d);  p2 : hp t (a e ↑d) * (2 * t) / (hp t (a e ↑d) + 2 * t) = a e ↑d
    exact ((g1_g1 (a := hp t (a e d)) (b := 2 * t) (by positivity) (z e d) (x i d)).mul (√(Real.pi / (hp t (a e d) + 2 * t)))⁻¹).cg (fun _ => by simp only [F, G]; field_simp) (by
      --> ⊢ g1 (a e ↑d) (z e ↑d) ((x i).ofLp d) = (√(Real.pi / (hp t (a e ↑d) + 2 * t)))⁻¹ * (g1 (hp t (a e ↑d) * (2 * t) / (hp t (a e ↑d) + 2 * t)) (z e ↑d) ((x i).ofLp d) * √(Real.pi / (hp t (a e ↑d) + 2 * t)))
      rw [p2, mul_comm, mul_inv_cancel_right₀ (by positivity)])
  --> i2 : HI volume (fun y => S⁻¹ ^ 3 * ((∑ i, 1 * ∏ d, F i d (y.ofLp d)) * ∑ j ∈ range n, k j * ∏ d, G j d (y.ofLp d))) (∑ i, ∑ j ∈ range n, 1 * k j * ∏ d, g1 (a j ↑d) (z j ↑d) ((x i).ofLp d))
  have i3 := ks (range n) (range n) k k G G (fun e f d => hg t (a e d) (z e d) (a f d) (z f d)) fun e he f hf d =>
    ((g1_g1 (add_pos (p e he d).1 (p f hf d).1) (z e d) (z f d)).mul (S / √(Real.pi / (hp t (a e d) + 2 * t)) / √(Real.pi / (hp t (a f d) + 2 * t)))).cg
      (fun _ => by simp only [G]; field_simp) (by simp only [hg, hS, gau, g1]; /-> e : ℕ;  he : e ∈ range n;  f : ℕ;  hf : f ∈ range n;  d : Fin 3  ⊢ (long) -/ ring)
  --> i3 : HI volume (fun y => S⁻¹ ^ 3 * ((∑ i ∈ range n, k i * ∏ d, G i d (y.ofLp d)) * ∑ j ∈ range n, k j * ∏ d, G j d (y.ofLp d))) (∑ i ∈ range n, ∑ j ∈ range n, k i * k j * ∏ d, hg t (a i ↑d) (z i ↑d) (a j ↑d) (z j ↑d))
  have := (((i1.mul (c ^ 2)).add (i2.mul (2 * c))).add i3).nn fun y =>
    (show 0 ≤ S⁻¹ ^ 3 * (c * (∑ i, 1 * ∏ d, F i d (y d)) + ∑ e ∈ range n, k e * ∏ d, G e d (y d)) ^ 2 by positivity).trans_eq (by ring)
  --> this : 0 ≤ c ^ 2 * ∑ i, ∑ j, 1 * 1 * ∏ d, g1 t ((x i).ofLp d) ((x j).ofLp d) + 2 * c * ∑ i, ∑ j ∈ range n, 1 * k j * ∏ d, g1 (a j ↑d) (z j ↑d) ((x i).ofLp d) + ∑ i ∈ range n, ∑ j ∈ range n, k i * k j * ∏ d, hg t (a i ↑d) (z i ↑d) (a j ↑d) (z j ↑d)
  have e : ∀ x y : Space, ∏ d, g1 t (x d) (y d) = Real.exp (-t * ‖x - y‖ ^ 2) := fun x y => by
    --> i1 : HI volume … (∑ i, ∑ j, 1 * 1 * ∏ d, g1 t ((x✝ i).ofLp d) ((x✝ j).ofLp d))
    --> i2 : HI volume … (∑ i, ∑ j ∈ range n, 1 * k j * ∏ d, g1 (a j ↑d) (z j ↑d) ((x✝ i).ofLp d))
    --> this : 0 ≤ c ^ 2 * ∑ i, ∑ j, 1 * 1 * ∏ d, g1 t ((x✝ i).ofLp d) ((x✝ j).ofLp d) + 2 * c * ∑ i, ∑ j ∈ range n, 1 * k j * ∏ d, g1 (a j ↑d) (z j ↑d) ((x✝ i).ofLp d) + …
    --> x y : Space  ⊢ ∏ d, g1 t (x.ofLp d) (y.ofLp d) = Real.exp (-t * ‖x - y‖ ^ 2)
    simp only [Fin.prod_univ_three, g1, ← Real.exp_add, nrm2]; /-> ⊢ Real.exp (-t * (y.ofLp 0 - x.ofLp 0) ^ 2 + -t * (y.ofLp 1 - x.ofLp 1) ^ 2 + -t * (y.ofLp 2 - x.ofLp 2) ^ 2) = Real.exp (-t * ((x.ofLp 0 - y.ofLp 0) ^ 2 + (x.ofLp 1 - y.ofLp 1) ^ 2 + (x.ofLp 2 - y.ofLp 2) ^ 2)) -/ exact congrArg _ (by ring)
  simp only [one_mul, e] at this
  --> this : 0 ≤ c ^ 2 * ∑ x_1, ∑ x_2, Real.exp (-t * ‖x x_1 - x x_2‖ ^ 2) + 2 * c * ∑ x_1, ∑ x_2 ∈ range n, k x_2 * ∏ x_3, g1 (a x_2 ↑x_3) (z x_2 ↑x_3) ((x x_1).ofLp x_3) + …
  simp only [sum_neg_distrib, ← mul_sum, sub_self, norm_zero, zero_pow two_ne_zero, mul_zero, Real.exp_zero, sum_const, card_fin, nsmul_eq_mul]
  --> ⊢ ∑ x_1, ∑ x_2 ∈ range n, k x_2 * ∏ x_3, g1 (a x_2 ↑x_3) (z x_2 ↑x_3) ((x x_1).ofLp x_3) - … ≤ 1 / 2 * (-(c * ∑ i, ∑ i_1, Real.exp (-t * ‖x i - x i_1‖ ^ 2)) - -(c * (↑24 * 1)))
  rw [sub_le_comm, le_sub_iff_add_le, le_div_iff₀ (by linarith)]; simp only [prod_range]; push_cast; /-> ⊢ (… - 1 / 2 * (… - -(c * (24 * 1))) + 12 * c) * (-2 * c) ≤ ∑ x ∈ range n, ∑ x_1 ∈ range n, k x * k x_1 * ∏ i, hg t (a x ↑i) (z x ↑i) (a x_1 ↑i) (z x_1 ↑i) -/ linarith
def mf (m : ℕ) (x : ℝ) : ℝ := ∑ i ∈ range (ml m), mc m i * g1 (ua (mu m i)) (uz (mu m i)) x
def tf (t : ℕ) (x : Space) : ℝ := mf (tm t 0) (x 0) * (mf (tm t 1) (x 1) * mf (tm t 2) (x 2))
def VV (x : Space) : ℝ := ∑ t ∈ range nv, tf t x
def Vp (p : ℕ) (x : Space) : ℝ := ∑ e ∈ range (en p), ec p e * (g1 (ea p e 0) (ez p e 0) (x 0) * (sy (ea p e 1) (ez p e 1) (x 1) * sy (ea p e 2) (ez p e 2) (x 2)))
def Vt (c : ℕ → ℕ → ℝ) (x : Space) : ℝ := ∑ A ∈ range 3, ∑ j ∈ range 4, c A j * tf (ht A j) x
def VF (x : Space) : ℝ := VV x - Vt (fun A j => nq A * rc A j) x
def wlr (p : Space × Space) : ℝ := ∑ l ∈ range 6, -(rc 7 (l + 1) * Real.exp (-ra 7 (l + 1) * ‖p.1 - p.2‖ ^ 2)) +
  ∑ w ∈ range 2, -2 * Vp (11 + w) (mid p) * Real.exp (-ra 7 (7 + w) * ‖p.1 - p.2‖ ^ 2)
variable [Fact Facts]
theorem mf_sy {t d : ℕ} (h : t < nv + 13) (hd : d < 3) (d0 : d ≠ 0) (x : ℝ) : mf (tm t d) x = sy (ua (mu (tm t d) 0)) (uz (mu (tm t d) 0)) x := by
  obtain ⟨a, b⟩ := F_t t h d hd
  --> a : tm t d < nmm;  b : md (tm t d) = d
  obtain ⟨h1, h2, h3, h4, h5⟩ := (F_m _ a).2.2.resolve_left (by omega)
  --> h1 : ml (tm t d) = 2;  h2 : 2 * mc (tm t d) 0 = 1;  h3 : 2 * mc (tm t d) 1 = 1
  --> h4 : ua (mu (tm t d) 1) = ua (mu (tm t d) 0);  h5 : uz (mu (tm t d) 1) = -uz (mu (tm t d) 0)
  rw [mf, h1, sr2, h4, h5, sy, show mc (tm t d) 0 = 1 / 2 by linarith, show mc (tm t d) 1 = 1 / 2 by linarith]; /-> ⊢ 1 / 2 * g1 (ua (mu (tm t d) 0)) (uz (mu (tm t d) 0)) x + 1 / 2 * g1 (ua (mu (tm t d) 0)) (-uz (mu (tm t d) 0)) x = (g1 (ua (mu (tm t d) 0)) (uz (mu (tm t d) 0)) x + g1 (ua (mu (tm t d) 0)) (-uz (mu (tm t d) 0)) x) / 2 -/ ring
theorem tf_eq {t : ℕ} (h : t < nv + 13) (x : Space) : tf t x = mf (tm t 0) (x 0) * (sy (ua (mu (tm t 1) 0)) (uz (mu (tm t 1) 0)) (x 1) * sy (ua (mu (tm t 2) 0)) (uz (mu (tm t 2) 0)) (x 2)) := by
  rw [tf, mf_sy h l13 one_ne_zero, mf_sy h l23 two_ne_zero]
theorem tf_m {t : ℕ} (h : t < nv + 13) : Mod' (tf t) := by
  have : ∀ d : Fin 3, Mod' fun x : Space => mf (tm t d) (x d) := fun d =>
    .sum _ fun i hi => (Mod'.const _).mul (.g1 ((F_m _ (F_t t h d d.2).1).2.1 i (mem_range.1 hi)).2 _ (by fun_prop))
  exact (this 0).mul ((this 1).mul (this 2))
theorem ht_lt {A j : ℕ} (hA : A < 3) (hj : j < 4) : ht A j < nv + 13 := by unfold ht; /-> ⊢ nv + (1 + 4 * A + j) < nv + 13 -/ omega
theorem VV_m : Mod' VV := .sum _ fun t h => tf_m (by simp at h; /-> h : t < nv  ⊢ t < nv + 13 -/ omega)
theorem Vt_m (c) : Mod' (Vt c) := .sum _ fun _ a => .sum _ fun _ b => (Mod'.const _).mul (tf_m (ht_lt (mem_range.1 a) (mem_range.1 b)))
theorem VF_m : Mod' VF := VV_m.sub (Vt_m _)
theorem tf_one (x : Space) : tf nv x = 1 := by
  obtain ⟨-, a, b, c⟩ := F_one
  --> a : ml (tm nv 0) = 1;  b : mc (tm nv 0) 0 = 1;  c : ∀ d < 3, ua (mu (tm nv d) 0) = 0
  rw [tf_eq (by omega)]; /-> ⊢ mf (tm nv 0) (x.ofLp 0) * (sy (ua (mu (tm nv 1) 0)) (uz (mu (tm nv 1) 0)) (x.ofLp 1) * sy (ua (mu (tm nv 2) 0)) (uz (mu (tm nv 2) 0)) (x.ofLp 2)) = 1 -/ simp [mf, a, b, c]
theorem tf_ht {A j : ℕ} (hA : A < 3) (hj : j < 4) (x : Space) : tf (ht A j) x = Real.exp (-ra A j * ‖x - ax (nx A)‖ ^ 2) := by
  obtain ⟨-, -, a, b, c, d, e, f⟩ := (F_ht A hA).2.2.2 j hj
  --> a : ml (tm (ht A j) 0) = 1;  b : mc (tm (ht A j) 0) 0 = 1;  c : un (mu (tm (ht A j) 0) 0) = A
  --> d : uz (mu (tm (ht A j) 1) 0) = 0;  e : uz (mu (tm (ht A j) 2) 0) = 0
  --> f : ∀ d < 3, ua (mu (tm (ht A j) d) 0) = ra A j
  rw [tf_eq (ht_lt hA hj), exp_ax, d, e]; /-> ⊢ mf (tm (ht A j) 0) (x.ofLp 0) * (sy (ua (mu (tm (ht A j) 1) 0)) 0 (x.ofLp 1) * sy (ua (mu (tm (ht A j) 2) 0)) 0 (x.ofLp 2)) = g1 (ra A j) (nx A) (x.ofLp 0) * (g1 (ra A j) 0 (x.ofLp 1) * g1 (ra A j) 0 (x.ofLp 2)) -/ simp [mf, a, b, f, uz, c, hA]
theorem VV_eq (x : Space) : VV x = ∑ p ∈ range 13, Vp p x := by
  have sw : ∀ (s : Finset ℕ) (f : ℕ → ℕ → ℕ → ℝ), ∑ t ∈ range nv, ∑ i ∈ range (ml (tm t 0)), ∑ p ∈ s, f t i p = ∑ p ∈ s, ∑ t ∈ range nv, ∑ i ∈ range (ml (tm t 0)), f t i p :=
    fun s f => (scg fun _ _ => sum_comm).trans sum_comm
  have k : ∀ G : ℕ → ℕ → ℝ, ∑ t ∈ range nv, ∑ i ∈ range (ml (tm t 0)), mc (tm t 0) i * G t i = ∑ p ∈ range 13, ∑ e ∈ range (en p), ec p e * G (et p e) (ei p e) := fun G => by
    --> G : ℕ → ℕ → ℝ
    --> ⊢ ∑ t ∈ range nv, ∑ i ∈ range (ml (tm t 0)), mc (tm t 0) i * G t i = ∑ p ∈ range 13, ∑ e ∈ range (en p), ec p e * G (et p e) (ei p e)
    rw [scg fun t h => scg fun i k => congrArg (· * G t i) (F_sc t h i k)]; simp only [sum_mul, sw]
    --> ⊢ ∑ x ∈ range 13, ∑ p ∈ range (en x), ∑ t ∈ range nv, ∑ i ∈ range (ml (tm t 0)), (if et x p = t ∧ ei x p = i then ec x p else 0) * G t i = …
    exact scg fun p hp => scg fun e he => by simp [ite_and, F_e p hp e he]
  refine Eq.trans (scg fun t h => ?_) (k fun t i => g1 (ua (mu (tm t 0) i)) (uz (mu (tm t 0) i)) (x 0) * (sy (ua (mu (tm t 1) 0)) (uz (mu (tm t 1) 0)) (x 1) * sy (ua (mu (tm t 2) 0)) (uz (mu (tm t 2) 0)) (x 2)))
  --> t : ℕ;  h : t < nv
  --> ⊢ tf t x = ∑ i ∈ range (ml (tm t 0)), mc (tm t 0) i * (g1 (ua (mu (tm t 0) i)) (uz (mu (tm t 0) i)) (x.ofLp 0) * (sy (ua (mu (tm t 1) 0)) (uz (mu (tm t 1) 0)) (x.ofLp 1) * sy (ua (mu (tm t 2) 0)) (uz (mu (tm t 2) 0)) (x.ofLp 2)))
  rw [tf_eq (by omega)]; /-> ⊢ mf (tm t 0) (x.ofLp 0) * … = ∑ i ∈ range (ml (tm t 0)), mc (tm t 0) i * (g1 (ua (mu (tm t 0) i)) (uz (mu (tm t 0) i)) (x.ofLp 0) * (sy (ua (mu (tm t 1) 0)) (uz (mu (tm t 1) 0)) (x.ofLp 1) * sy (ua (mu (tm t 2) 0)) (uz (mu (tm t 2) 0)) (x.ofLp 2))) -/ simp only [mf, sum_mul, mul_assoc]
theorem nuc_eq {A : ℕ} (hA : A < 3) (x : Space) : nq A * Rf A (‖x - ax (nx A)‖ ^ 2) = ∑ j ∈ range 4, nq A * rc A j * tf (ht A j) x - Vp A x := by
  rw [Rf, (F_ht A hA).2.2.1, mul_sum, sum_range_add, Vp, sub_eq_add_neg (∑ j ∈ range 4, _), ← sum_neg_distrib]
  --> ⊢ ∑ x_1 ∈ range 4, nq A * (rc A x_1 * Real.exp (-ra A x_1 * ‖x - ax (nx A)‖ ^ 2)) + ∑ x_1 ∈ range (en A), nq A * (rc A (4 + x_1) * Real.exp (-ra A (4 + x_1) * ‖x - ax (nx A)‖ ^ 2)) = … + ∑ x_1 ∈ range (en A), -(ec A x_1 * (g1 (ea A x_1 0) (ez A x_1 0) (x.ofLp 0) * (sy (ea A x_1 1) (ez A x_1 1) (x.ofLp 1) * sy (ea A x_1 2) (ez A x_1 2) (x.ofLp 2))))
  refine congrArg₂ _ (scg fun j hj => by rw [tf_ht hA hj, mul_assoc]) (scg fun e he => ?_)
  --> e : ℕ;  he : e < en A
  --> ⊢ nq A * (rc A (4 + e) * Real.exp (-ra A (4 + e) * ‖x - ax (nx A)‖ ^ 2)) = -(ec A e * (g1 (ea A e 0) (ez A e 0) (x.ofLp 0) * (sy (ea A e 1) (ez A e 1) (x.ofLp 1) * sy (ea A e 2) (ez A e 2) (x.ofLp 2))))
  obtain ⟨a, b, c, d, f⟩ := F_nuc A hA e he
  --> a : ec A e = -nq A * rc A (4 + e);  b : un (eu A e 0) = A;  c : ez A e 1 = 0;  d : ez A e 2 = 0
  --> f : ∀ d < 3, ea A e d = ra A (4 + e)
  rw [exp_ax, a, c, d]; simp [f, ez, uz, b, hA]; /-> ⊢ nq A * (rc A (4 + e) * (g1 (ra A (4 + e)) (nx A) (x.ofLp 0) * (g1 (ra A (4 + e)) 0 (x.ofLp 1) * g1 (ra A (4 + e)) 0 (x.ofLp 2)))) = nq A * rc A (4 + e) * (g1 (ra A (4 + e)) (nx A) (x.ofLp 0) * (g1 (ra A (4 + e)) 0 (x.ofLp 1) * g1 (ra A (4 + e)) 0 (x.ofLp 2))) -/ ring
theorem ons_all : Ons wlr (fun x => VF x + (4 * Rf 0 (‖x - ax (nx 0)‖ ^ 2) + 5 * Rf 1 (‖x - ax (nx 1)‖ ^ 2) + 16 * Rf 2 (‖x - ax (nx 2)‖ ^ 2)))
    (∑ l ∈ range 6, (eh l - 12 * rc 7 (l + 1)) + ∑ w ∈ range 2, ew w) := by
  refine Ons.cg (w := wlr) (V := fun x => ∑ l ∈ range 6, Vp (3 + l) x + ∑ w ∈ range 2, (Vp (9 + w) x + Vp (11 + w) x)) (.add (.sr fun l hl => ?_) (.sr fun w hw => ?_)) (fun _ => rfl) (fun x => ?_) rfl
  --> l : ℕ;  hl : l < 6
  --> ⊢ Ons (fun p => -(rc 7 (l + 1) * Real.exp (-ra 7 (l + 1) * ‖p.1 - p.2‖ ^ 2))) (Vp (3 + l)) (eh l - 12 * rc 7 (l + 1))
  · obtain ⟨a, b⟩ := F_lev.2.2.2.2 l (by omega)
    --> a : 0 < ra 7 (l + 1);  b : rc 7 (l + 1) < 0
    refine (ons_har a b _ (ec (3 + l)) (ea (3 + l)) (ez (3 + l)) fun e he => (F_har l hl e he).2.2).cg (fun _ => rfl) (fun x => scg fun e he => ?_) rfl
    --> x : Space;  e : ℕ;  he : e < en (3 + l)
    --> ⊢ ec (3 + l) e * (g1 (ea (3 + l) e 0) (ez (3 + l) e 0) (x.ofLp 0) * (sy (ea (3 + l) e 1) (ez (3 + l) e 1) (x.ofLp 1) * sy (ea (3 + l) e 2) (ez (3 + l) e 2) (x.ofLp 2))) = ec (3 + l) e * ∏ d, g1 (ea (3 + l) e ↑d) (ez (3 + l) e ↑d) (x.ofLp d)
    simp [Fin.prod_univ_three, (F_har l hl e he).1, (F_har l hl e he).2.1, mul_assoc]
  --> w : ℕ;  hw : w < 2
  --> ⊢ Ons (fun p => -2 * Vp (11 + w) (mid p) * Real.exp (-ra 7 (7 + w) * ‖p.1 - p.2‖ ^ 2)) (fun x => Vp (9 + w) x + Vp (11 + w) x) (ew w)
  · obtain ⟨a, b, c⟩ := F_win w hw
    --> a : en (9 + w) = 56;  b : en (11 + w) = 56
    --> c : ∀ e < 56, ec (11 + w) e ≤ 0 ∧ ec (9 + w) e = -2 * ec (11 + w) e * wz w e ∧ ez (11 + w) e 1 = ez (11 + w) (e / 7 * 7) 1 ∧ ez (11 + w) e 2 = ez (11 + w) (e / 7 * 7) 2 ∧ ∀ d < 3, ea (9 + w) e d = 2 * ra 7 (7 + w) ∧ ea (11 + w) e d = 4 * ra 7 (7 + w) ∧ ez (9 + w) e d = ez (11 + w) e d
    have k := fun e => ons_site (ra 7 (7 + w)) (wz w e) (ez (11 + w) e 0)
    refine (Ons.sr fun e he => (((k e (ez (11 + w) e 1) (ez (11 + w) e 2)).add (k e (ez (11 + w) e 1) (-ez (11 + w) e 2))).add
      ((k e (-ez (11 + w) e 1) (ez (11 + w) e 2)).add (k e (-ez (11 + w) e 1) (-ez (11 + w) e 2)))).mul (a := -ec (11 + w) e / 2) (by linarith [(c e he).1])).cg (fun p => ?_) (fun x => ?_) (scg (n := 56) fun _ _ => by ring)
    --> p : Space × Space  ⊢ (long)
    · simp only [Vp, b, mul_sum, sum_mul]; exact scg fun e he => by simp only [(c e he).2.2.2.2, l03, l13, l23, sy]; /-> e : ℕ;  he : e < 56  ⊢ (long) -/ ring
    --> x : Space  ⊢ (long)
    · simp only [Vp, a, b, ← sum_add_distrib]; exact scg fun e he => by simp only [(c e he).2.2.2.2, (c e he).2.1, l03, l13, l23, sy]; ring
  --> x : Space  ⊢ … = ∑ l ∈ range 6, Vp (3 + l) x + ∑ w ∈ range 2, (Vp (9 + w) x + Vp (11 + w) x)
  have a := nuc_eq l03 x; have b := nuc_eq l13 x; have c := nuc_eq l23 x
  --> a : nq 0 * Rf 0 (‖x - ax (nx 0)‖ ^ 2) = ∑ j ∈ range 4, nq 0 * rc 0 j * tf (ht 0 j) x - Vp 0 x
  --> b : nq 1 * Rf 1 (‖x - ax (nx 1)‖ ^ 2) = ∑ j ∈ range 4, nq 1 * rc 1 j * tf (ht 1 j) x - Vp 1 x
  --> c : nq 2 * Rf 2 (‖x - ax (nx 2)‖ ^ 2) = ∑ j ∈ range 4, nq 2 * rc 2 j * tf (ht 2 j) x - Vp 2 x
  rw [VF, VV_eq, Vt]; simp only [sum_range_succ, sum_range_zero] at a b c ⊢; norm_num [nq] at a b c ⊢; linarith
theorem cap {w : ℕ} (hw : w < 2) (x : Space) : rc 7 (7 + w) ≤ 2 * Vp (11 + w) x * (1 + thc 2 2 * Real.exp (-6 * x 0)) := by
  obtain ⟨L, h⟩ := nod3 (G := 1 + w) (by omega) x
  --> L : (ℕ → ℕ → ℕ → ℝ) →ₗ[ℝ] ℝ;  h : Nod (1 + w) x L
  trans ∑ t ∈ range 8, (∑ j ∈ range (7 * 2), wc w (t * 7 + j / 2) (j % 2) * g1 (4 * ra 7 (7 + w)) (wx w (t * 7 + j / 2) (j % 2)) (x 0)) *
    (sy (4 * ra 7 (7 + w)) (ez (11 + w) (t * 7) 1) (x 1) * sy (4 * ra 7 (7 + w)) (ez (11 + w) (t * 7) 2) (x 2))
  --> ⊢ rc 7 (7 + w) ≤ ∑ t ∈ range 8, (∑ j ∈ range (7 * 2), wc w (t * 7 + j / 2) (j % 2) * g1 (4 * ra 7 (7 + w)) (wx w (t * 7 + j / 2) (j % 2)) (x.ofLp 0)) * (sy (4 * ra 7 (7 + w)) (ez (11 + w) (t * 7) 1) (x.ofLp 1) * sy (4 * ra 7 (7 + w)) (ez (11 + w) (t * 7) 2) (x.ofLp 2))
  · interval_cases w
    --> hw : 0 < 2;  h : Nod (1 + 0) x L
    --> ⊢ rc 7 (7 + 0) ≤ ∑ t ∈ range 8, (∑ j ∈ range (7 * 2), wc 0 (t * 7 + j / 2) (j % 2) * g1 (4 * ra 7 (7 + 0)) (wx 0 (t * 7 + j / 2) (j % 2)) (x.ofLp 0)) * (sy (4 * ra 7 (7 + 0)) (ez (11 + 0) (t * 7) 1) (x.ofLp 1) * sy (4 * ra 7 (7 + 0)) (ez (11 + 0) (t * 7) 2) (x.ofLp 2))
    exacts [(h.ge _ low6 F_cap0).trans (h.le F_sep6 _ _ _ _ _ (by rfl)), (h.ge _ low7 F_cap1).trans (h.le F_sep7 _ _ _ _ _ (by rfl))]
  --> ⊢ ∑ t ∈ range 8, (∑ j ∈ range (7 * 2), wc w (t * 7 + j / 2) (j % 2) * g1 (4 * ra 7 (7 + w)) (wx w (t * 7 + j / 2) (j % 2)) (x.ofLp 0)) * (sy (4 * ra 7 (7 + w)) (ez (11 + w) (t * 7) 1) (x.ofLp 1) * sy (4 * ra 7 (7 + w)) (ez (11 + w) (t * 7) 2) (x.ofLp 2)) ≤ …
  obtain ⟨-, b, c⟩ := F_win w hw
  --> b : en (11 + w) = 56
  --> c : ∀ e < 56, ec (11 + w) e ≤ 0 ∧ ec (9 + w) e = -2 * ec (11 + w) e * wz w e ∧ ez (11 + w) e 1 = ez (11 + w) (e / 7 * 7) 1 ∧ ez (11 + w) e 2 = ez (11 + w) (e / 7 * 7) 2 ∧ ∀ d < 3, ea (9 + w) e d = 2 * ra 7 (7 + w) ∧ ea (11 + w) e d = 4 * ra 7 (7 + w) ∧ ez (9 + w) e d = ez (11 + w) e d
  have t0 : 0 < ra 7 (7 + w) := by convert (F_lev.2.2.2.2 (6 + w) (by omega)).1 using 2; /-> ⊢ 7 + w = 6 + w + 1 -/ omega
  rw [Vp, b, sum_mr 8 7, mul_sum, sum_mul]; refine (scg fun t ht => ?_).le
  --> t : ℕ;  ht : t < 8
  --> ⊢ … = (2 * ∑ j ∈ range 7, ec (11 + w) (t * 7 + j) * (g1 (ea (11 + w) (t * 7 + j) 0) (ez (11 + w) (t * 7 + j) 0) (x.ofLp 0) * (sy (ea (11 + w) (t * 7 + j) 1) (ez (11 + w) (t * 7 + j) 1) (x.ofLp 1) * sy (ea (11 + w) (t * 7 + j) 2) (ez (11 + w) (t * 7 + j) 2) (x.ofLp 2)))) * …
  rw [sum_mul_range 7 2 fun j s => wc w (t * 7 + j) s * g1 (4 * ra 7 (7 + w)) (wx w (t * 7 + j) s) (x 0), mul_sum, sum_mul, sum_mul]; refine scg fun j hj => ?_
  --> j : ℕ;  hj : j < 7
  --> ⊢ (∑ j_1 ∈ range 2, wc w (t * 7 + j) j_1 * g1 (4 * ra 7 (7 + w)) (wx w (t * 7 + j) j_1) (x.ofLp 0)) * … = 2 * (ec (11 + w) (t * 7 + j) * …) * …
  obtain ⟨-, -, c1, c2, c3⟩ := c (t * 7 + j) (by omega)
  --> c1 : ez (11 + w) (t * 7 + j) 1 = ez (11 + w) ((t * 7 + j) / 7 * 7) 1
  --> c2 : ez (11 + w) (t * 7 + j) 2 = ez (11 + w) ((t * 7 + j) / 7 * 7) 2
  --> c3 : ∀ d < 3, ea (9 + w) (t * 7 + j) d = 2 * ra 7 (7 + w) ∧ ea (11 + w) (t * 7 + j) d = 4 * ra 7 (7 + w) ∧ ez (9 + w) (t * 7 + j) d = ez (11 + w) (t * 7 + j) d
  rw [c1, c2, show (t * 7 + j) / 7 = t by omega]; simp only [c3, l03, l13, l23, sr2, wc, wx, if_true, one_ne_zero, if_false, sub_zero]
  have : ∀ z, g1 (4 * ra 7 (7 + w)) (z - 3 / (4 * ra 7 (7 + w))) (x 0) = g1 (4 * ra 7 (7 + w)) z (x 0) * Real.exp (-6 * x 0) / Real.exp (9 / (4 * ra 7 (7 + w)) - 6 * z) := fun z => by
    --> z : ℝ
    --> ⊢ g1 (4 * ra 7 (7 + w)) (z - 3 / (4 * ra 7 (7 + w))) (x.ofLp 0) = g1 (4 * ra 7 (7 + w)) z (x.ofLp 0) * Real.exp (-6 * x.ofLp 0) / Real.exp (9 / (4 * ra 7 (7 + w)) - 6 * z)
    simp only [g1, ← Real.exp_add, ← Real.exp_sub]; refine congrArg _ ?_; field_simp; /-> ⊢ -(4 * ra 7 (7 + w) * x.ofLp 0 - (4 * ra 7 (7 + w) * z - 3)) ^ 2 = 4 * ra 7 (7 + w) * (-(4 * ra 7 (7 + w) * (x.ofLp 0 - z) ^ 2) + -(x.ofLp 0 * 6)) - (9 - 4 * ra 7 (7 + w) * z * 6) -/ ring
  rw [this]; field_simp
theorem wle (p : Space × Space) (h : 0 < ‖p.1 - p.2‖) : wlr p + (vv 0 p + vv 1 p + vv 2 p) - rc 7 0 ≤ 1 / ‖p.1 - p.2‖ + rg 6 / ‖p.1 - p.2‖ ^ 2 := by
  obtain ⟨n6, n7, z, e, -⟩ := F_lev
  --> n6 : rn 6 = 7;  n7 : rn 7 = 9;  z : ra 7 0 = 0;  e : ∀ j < 7, rc 6 j = rc 7 j ∧ ra 6 j = ra 7 j
  obtain ⟨-, -, -, k0, k1, k2, t0, t1, t2, t3⟩ := F_th
  --> k0 : 1 ≤ thk 0;  k1 : 1 ≤ thk 1;  k2 : 1 ≤ thk 2;  t0 : 1 < thc 2 2 * thc 0 1
  --> t1 : 1 + thc 2 2 * thc 0 1 ≤ thk 1 * (thc 2 2 * thc 0 1 - 1)
  --> t2 : thc 2 2 ≤ thc 1 2 * (thc 2 2 * thc 0 1 - 1);  t3 : thc 0 1 ≤ thc 1 1 * (thc 2 2 * thc 0 1 - 1)
  obtain ⟨y6, r6⟩ := rad (r := 6) (by omega) h.le; obtain ⟨y7, r7⟩ := rad (r := 7) (by omega) h.le
  --> y6 : 0 < Yf 6 (‖p.1 - p.2‖ ^ 2)
  --> r6 : 0 < ‖p.1 - p.2‖ → 1 / Yf 6 (‖p.1 - p.2‖ ^ 2) ≤ Rf 6 (‖p.1 - p.2‖ ^ 2) + rbe 6 * (1 / ‖p.1 - p.2‖) + rg 6 / ‖p.1 - p.2‖ ^ 2
  --> y7 : 0 < Yf 7 (‖p.1 - p.2‖ ^ 2)
  --> r7 : 0 < ‖p.1 - p.2‖ → 1 / Yf 7 (‖p.1 - p.2‖ ^ 2) ≤ Rf 7 (‖p.1 - p.2‖ ^ 2) + rbe 7 * (1 / ‖p.1 - p.2‖) + rg 7 / ‖p.1 - p.2‖ ^ 2
  replace r6 := r6 h; replace r7 := r7 h
  --> r6 : 1 / Yf 6 (‖p.1 - p.2‖ ^ 2) ≤ Rf 6 (‖p.1 - p.2‖ ^ 2) + rbe 6 * (1 / ‖p.1 - p.2‖) + rg 6 / ‖p.1 - p.2‖ ^ 2
  --> r7 : 1 / Yf 7 (‖p.1 - p.2‖ ^ 2) ≤ Rf 7 (‖p.1 - p.2‖ ^ 2) + rbe 7 * (1 / ‖p.1 - p.2‖) + rg 7 / ‖p.1 - p.2‖ ^ 2
  have c0 := cap (w := 0) (by omega) (mid p); have c1 := cap (w := 1) (by omega) (mid p)
  --> c0 : rc 7 (7 + 0) ≤ 2 * Vp (11 + 0) (mid p) * (1 + thc 2 2 * Real.exp (-6 * (mid p).ofLp 0))
  --> c1 : rc 7 (7 + 1) ≤ 2 * Vp (11 + 1) (mid p) * (1 + thc 2 2 * Real.exp (-6 * (mid p).ofLp 0))
  rw [show -6 * mid p 0 = thl 2 * (p.1 0 + p.2 0) by simp [mid_ap, thl]; ring] at c0 c1
  --> c0 : rc 7 (7 + 0) ≤ 2 * Vp (11 + 0) (mid p) * (1 + thc 2 2 * Real.exp (thl 2 * (p.1.ofLp 0 + p.2.ofLp 0)))
  --> c1 : rc 7 (7 + 1) ≤ 2 * Vp (11 + 1) (mid p) * (1 + thc 2 2 * Real.exp (thl 2 * (p.1.ofLp 0 + p.2.ofLp 0)))
  rw [Rf, n6, scg (g := fun j => rc 7 j * Real.exp (-ra 7 j * ‖p.1 - p.2‖ ^ 2)) fun j hj => by simp only [e j hj], sum_range_succ', z, show rbe 6 = 1 by simp [rbe]] at r6
  --> r6 : 1 / Yf 6 (‖p.1 - p.2‖ ^ 2) ≤ ∑ k ∈ range 6, rc 7 (k + 1) * Real.exp (-ra 7 (k + 1) * ‖p.1 - p.2‖ ^ 2) + rc 7 0 * Real.exp (-0 * ‖p.1 - p.2‖ ^ 2) + 1 * (1 / ‖p.1 - p.2‖) + rg 6 / ‖p.1 - p.2‖ ^ 2
  rw [Rf, n7, sum_range_succ, sum_range_succ, sum_range_succ', z, show rbe 7 = 1 by simp [rbe], show rg 7 = rg 6 from rfl] at r7
  --> r7 : 1 / Yf 7 (‖p.1 - p.2‖ ^ 2) ≤ ∑ k ∈ range 6, rc 7 (k + 1) * Real.exp (-ra 7 (k + 1) * ‖p.1 - p.2‖ ^ 2) + rc 7 0 * Real.exp (-0 * ‖p.1 - p.2‖ ^ 2) + rc 7 7 * Real.exp (-ra 7 7 * ‖p.1 - p.2‖ ^ 2) + rc 7 8 * Real.exp (-ra 7 8 * ‖p.1 - p.2‖ ^ 2) + 1 * (1 / ‖p.1 - p.2‖) + rg 6 / ‖p.1 - p.2‖ ^ 2
  simp only [neg_zero, zero_mul, Real.exp_zero] at r6 r7
  --> r6 : 1 / Yf 6 (‖p.1 - p.2‖ ^ 2) ≤ … + rc 7 0 * 1 + 1 * (1 / ‖p.1 - p.2‖) + rg 6 / ‖p.1 - p.2‖ ^ 2
  --> r7 : 1 / Yf 7 (‖p.1 - p.2‖ ^ 2) ≤ … + rc 7 0 * 1 + … + … + 1 * (1 / ‖p.1 - p.2‖) + rg 6 / ‖p.1 - p.2‖ ^ 2
  simp only [wlr, sr2, vv, Th, sr3, sum_neg_distrib, show thl 0 = 0 from rfl, zero_mul, Real.exp_zero, mul_one, show cr 0 = 6 from rfl, show cr 1 = 6 from rfl, show cr 2 = 7 from rfl, mul_inv, Nat.reduceAdd] at c0 c1 ⊢
  --> c0 : rc 7 7 ≤ 2 * Vp 11 (mid p) * (1 + thc 2 2 * Real.exp (thl 2 * (p.1.ofLp 0 + p.2.ofLp 0)))
  --> c1 : rc 7 8 ≤ 2 * Vp 12 (mid p) * (1 + thc 2 2 * Real.exp (thl 2 * (p.1.ofLp 0 + p.2.ofLp 0)))
  --> ⊢ (long)
  have uv : Real.exp (thl 1 * (p.1 0 + p.2 0)) * Real.exp (thl 2 * (p.1 0 + p.2 0)) = 1 := by simp [← Real.exp_add, thl]
  have u0 := Real.exp_pos (thl 1 * (p.1 0 + p.2 0)); have v0 := Real.exp_pos (thl 2 * (p.1 0 + p.2 0))
  --> u0 : 0 < Real.exp (thl 1 * (p.1.ofLp 0 + p.2.ofLp 0))
  --> v0 : 0 < Real.exp (thl 2 * (p.1.ofLp 0 + p.2.ofLp 0))  ⊢ (long)
  generalize Real.exp (thl 1 * (p.1 0 + p.2 0)) = u at *; generalize Real.exp (thl 2 * (p.1 0 + p.2 0)) = v at *
  --> u : ℝ;  u0 : 0 < u;  v : ℝ;  c0 : rc 7 7 ≤ 2 * Vp 11 (mid p) * (1 + thc 2 2 * v)
  --> c1 : rc 7 8 ≤ 2 * Vp 12 (mid p) * (1 + thc 2 2 * v);  v0 : 0 < v;  uv : u * v = 1  ⊢ (long)
  have a1 := thc_pos l03 1; have a2 := thc_pos l03 2; have b1 := thc_pos l13 1; have b2 := thc_pos l13 2; have d1 := thc_pos l23 1; have d2 := thc_pos l23 2
  --> a1 : 0 < thc 0 1;  a2 : 0 < thc 0 2;  b1 : 0 < thc 1 1;  b2 : 0 < thc 1 2;  d1 : 0 < thc 2 1
  --> d2 : 0 < thc 2 2  ⊢ (long)
  have s0 : (thc 0 0 + thc 0 1 * u + thc 0 2 * v)⁻¹ ≤ (1 + thc 0 1 * u)⁻¹ := inv_anti₀ (by positivity) (by linarith [mul_pos a2 v0, show 1 ≤ thc 0 0 from k0])
  have s2 : (thc 2 0 + thc 2 1 * u + thc 2 2 * v)⁻¹ ≤ (1 + thc 2 2 * v)⁻¹ := inv_anti₀ (by positivity) (by linarith [mul_pos d1 u0, show 1 ≤ thc 2 0 from k2])
  have s1 : (thc 1 0 + thc 1 1 * u + thc 1 2 * v)⁻¹ ≤ (thc 2 2 * thc 0 1 * (u * v) - 1) / (1 + thc 2 2 * thc 0 1 * (u * v) + thc 0 1 * u + thc 2 2 * v) := by
    rw [uv, ← one_div, show thc 1 0 = thk 1 from rfl, div_le_div_iff₀ (by positivity) (by positivity)]
    --> ⊢ 1 * (1 + thc 2 2 * thc 0 1 * 1 + thc 0 1 * u + thc 2 2 * v) ≤ (thc 2 2 * thc 0 1 * 1 - 1) * (thk 1 + thc 1 1 * u + thc 1 2 * v)
    linarith [mul_le_mul_of_nonneg_right t2 v0.le, mul_le_mul_of_nonneg_right t3 u0.le]
  rw [show (thc 2 2 * thc 0 1 * (u * v) - 1) / (1 + thc 2 2 * thc 0 1 * (u * v) + thc 0 1 * u + thc 2 2 * v) = 1 - (1 + thc 0 1 * u)⁻¹ - (1 + thc 2 2 * v)⁻¹ by
    rw [div_eq_iff (by positivity)]; field_simp; ring] at s1
  --> s1 : (thc 1 0 + thc 1 1 * u + thc 1 2 * v)⁻¹ ≤ 1 - (1 + thc 0 1 * u)⁻¹ - (1 + thc 2 2 * v)⁻¹
  --> ⊢ (long)
  rw [← div_le_iff₀ (by positivity)] at c0 c1
  --> c0 : rc 7 7 / (1 + thc 2 2 * v) ≤ 2 * Vp 11 (mid p)
  --> c1 : rc 7 8 / (1 + thc 2 2 * v) ≤ 2 * Vp 12 (mid p)  ⊢ (long)
  have q1 := mul_le_mul_of_nonneg_right (add_le_add s0 s1) (inv_pos.2 y6).le
  --> q1 : ((thc 0 0 + thc 0 1 * u + thc 0 2 * v)⁻¹ + (thc 1 0 + thc 1 1 * u + thc 1 2 * v)⁻¹) * (Yf 6 (‖p.1 - p.2‖ ^ 2))⁻¹ ≤ ((1 + thc 0 1 * u)⁻¹ + (1 - (1 + thc 0 1 * u)⁻¹ - (1 + thc 2 2 * v)⁻¹)) * (Yf 6 (‖p.1 - p.2‖ ^ 2))⁻¹
  --> ⊢ (long)
  have q2 := mul_le_mul_of_nonneg_right s2 (inv_pos.2 y7).le
  --> q2 : (thc 2 0 + thc 2 1 * u + thc 2 2 * v)⁻¹ * (Yf 7 (‖p.1 - p.2‖ ^ 2))⁻¹ ≤ (1 + thc 2 2 * v)⁻¹ * (Yf 7 (‖p.1 - p.2‖ ^ 2))⁻¹
  --> ⊢ (long)
  have q3 := mul_le_mul_of_nonneg_right r6 (sub_nonneg.2 (inv_le_one_of_one_le₀ (show 1 ≤ 1 + thc 2 2 * v by linarith [mul_pos d2 v0])))
  --> q3 : 1 / Yf 6 (‖p.1 - p.2‖ ^ 2) * (1 - (1 + thc 2 2 * v)⁻¹) ≤ (∑ k ∈ range 6, rc 7 (k + 1) * Real.exp (-ra 7 (k + 1) * ‖p.1 - p.2‖ ^ 2) + rc 7 0 * 1 + 1 * (1 / ‖p.1 - p.2‖) + rg 6 / ‖p.1 - p.2‖ ^ 2) * (1 - (1 + thc 2 2 * v)⁻¹)
  --> ⊢ (long)
  have q4 := mul_le_mul_of_nonneg_right r7 (show 0 ≤ (1 + thc 2 2 * v)⁻¹ by positivity)
  --> q4 : 1 / Yf 7 (‖p.1 - p.2‖ ^ 2) * (1 + thc 2 2 * v)⁻¹ ≤ (∑ k ∈ range 6, rc 7 (k + 1) * Real.exp (-ra 7 (k + 1) * ‖p.1 - p.2‖ ^ 2) + rc 7 0 * 1 + rc 7 7 * Real.exp (-ra 7 7 * ‖p.1 - p.2‖ ^ 2) + rc 7 8 * Real.exp (-ra 7 8 * ‖p.1 - p.2‖ ^ 2) + 1 * (1 / ‖p.1 - p.2‖) + rg 6 / ‖p.1 - p.2‖ ^ 2) * (1 + thc 2 2 * v)⁻¹
  --> ⊢ (long)
  linear_combination q1 + q2 + q3 + q4 + mul_le_mul_of_nonneg_right c0 (Real.exp_pos (-ra 7 7 * ‖p.1 - p.2‖ ^ 2)).le + mul_le_mul_of_nonneg_right c1 (Real.exp_pos (-ra 7 8 * ‖p.1 - p.2‖ ^ 2)).le
end Numerics
end PotS
open Finset MeasureTheory
open scoped RealInnerProductSpace ComplexConjugate

noncomputable section TabS
def cis (t : ℝ) : ℂ := Complex.exp (t * Complex.I)
theorem cis_add (s t : ℝ) : cis (s + t) = cis s * cis t := by simp [cis, add_mul, Complex.exp_add]
theorem cis_nat (n : ℕ) (t : ℝ) : cis (n * t) = cis t ^ n := by simp [cis, mul_assoc, Complex.exp_nat_mul]
theorem cis_conj (t : ℝ) : conj (cis t) = cis (-t) := by simp [cis, ← Complex.exp_conj]
theorem GE_cis (a z k p x : ℝ) : GE a (2 * a * z) k (-a * z ^ 2) p x = g1 a z x * (cis (k * x) * cis p) := by
  simp only [GE, g1, cis, Complex.ofReal_exp, ← Complex.exp_add]; refine congrArg _ ?_; push_cast; /-> ⊢ -↑a * ↑x ^ 2 + (2 * ↑a * ↑z + ↑k * Complex.I) * ↑x + (-↑a * ↑z ^ 2 + ↑p * Complex.I) = -↑a * (↑x - ↑z) ^ 2 + (↑k * ↑x * Complex.I + ↑p * Complex.I) -/ ring
theorem ov_hi {f u : Space → ℂ} (a : Tame f) (b : Tame u) : HI volume (fun x => conj (f x) * u x) (ov f u) := (b.mul a.conj.mod).hi
theorem ov_ip {n : ℕ} {f : ℕ → Space → ℂ} {u : Space → ℂ} (a : ∀ i < n, Tame (f i)) (b : Tame u) (c : ℕ → ℂ) :
    HI volume (fun x => ⟪∑ i ∈ range n, c i * f i x, u x⟫) (∑ i ∈ range n, ⟪c i, ov (f i) u⟫) :=
  (HI.sr fun i hi => (ov_hi (a i hi) b).mul (conj (c i))).re.cg (fun p => by simp only [cip', map_sum, sum_mul, map_mul, mul_assoc]) (by simp only [Complex.re_sum, ← cip'])
namespace Numerics
def fr1 (q : ℕ) (x : ℝ) : ℂ := ∑ j ∈ range 2, GE (qa q) (qt q j 0) (qt q j 1) (qt q j 2) (qt q j 3) x
theorem fr1_eq (q : ℕ) (x : ℝ) :
    (qd q = 0 → fr1 q x = g1 (qa q) (qz q) x * (cis (13 / 20 * qo q * x) * Complex.I ^ qp q + cis (-(13 / 20 * qo q * x)) * (-Complex.I) ^ qp q)) ∧
    (qd q = 1 → fr1 q x = cis (-(13 / 20 * qo q * x)) * (g1 (qa q) (qz q) x * Complex.I ^ qp q + g1 (qa q) (-qz q) x * (-Complex.I) ^ qp q)) ∧
    (qd q = 2 → fr1 q x = g1 (qa q) (qz q) x + g1 (qa q) (-qz q) x * (-1) ^ qp q) := by
  have e : fr1 q x = ∑ j ∈ range 2, g1 (qa q) (qx q j) x * (cis (qk q j * x) * cis (qf q j)) := scg fun j _ => GE_cis ..
  have a : cis (Real.pi / 2) = Complex.I := by simp [cis]
  have b : cis (-(qp q * (Real.pi / 2))) = (-Complex.I) ^ qp q := by rw [← cis_conj, cis_nat, a]; /-> ⊢ (starRingEnd ℂ) (Complex.I ^ qp q) = (-Complex.I) ^ qp q -/ simp
  have c : cis Real.pi = -1 := by simp [cis]
  have d : cis 0 = 1 := by simp [cis]
  refine ⟨?_, ?_, ?_⟩ <;> intro h <;> simp [e, sr2, qx, qk, qf, h, sg, cis_nat, a, b, c, d, neg_div] <;> ring
theorem fr1_pt {q : ℕ} (h : qd q < 3) : PT (qd q) (fr1 q) := fun x => by
  --> ⊢ fr1 q (sg (qd q) * x) = (starRingEnd ℂ) (fr1 q x)
  interval_cases e : qd q
  --> e : qd q = 0;  h : 0 < 3  ⊢ fr1 q (sg 0 * x) = (starRingEnd ℂ) (fr1 q x)
  · simp [(fr1_eq q _).1 e, sg, cis_conj, add_comm]
  --> e : qd q = 1;  h : 1 < 3  ⊢ fr1 q (sg 1 * x) = (starRingEnd ℂ) (fr1 q x)
  · simp [(fr1_eq q _).2.1 e, sg, cis_conj, g1_neg, add_comm]
  --> e : qd q = 2;  h : 2 < 3  ⊢ fr1 q (sg 2 * x) = (starRingEnd ℂ) (fr1 q x)
  · simp [(fr1_eq q _).2.2 e, sg]
def Fr (b i : ℕ) (x : Space) : ℂ := ∑ j ∈ range 2, fg i j * P3 (fun d => fr1 (fi b i j d)) x
theorem same_ok {a b u v : ℕ} (h : same a b u v = 1) : a = u ∧ b = v ∨ a = v ∧ b = u := by unfold same at h; /-> h : (if a = u ∧ b = v ∨ a = v ∧ b = u then 1 else 0) = 1 -/ split_ifs at h with k <;> first | exact k | omega
def OKb (a : ℕ → ℕ) : Prop := ∀ d < 3, a d < nba
def pw3 (r : ℕ → ℕ → ℝ) : ℝ := r 0 1 * r 1 0 * r 2 0 + r 0 0 * (r 1 1 * r 2 0 + r 1 0 * r 2 1)
variable [Fact Facts]
theorem mf_ev {t d : ℕ} (h : t < nv + 13) (hd : d < 3) (x : ℝ) : mf (tm t d) (sg d * x) = mf (tm t d) x := by
  unfold sg; split_ifs with e
  --> e : d = 1  ⊢ mf (tm t d) (-1 * x) = mf (tm t d) x
  · simp [mf_sy h hd (by omega)]
  --> e : ¬d = 1  ⊢ mf (tm t d) (1 * x) = mf (tm t d) x
  · simp
theorem qq_ok {t d a b : ℕ} (h : t < nv + 13) (hd : d < 3) (ha : a < nba) (hb : b < nba) (v w : ℕ) :
    GI (nw1 d w) (fv d v a) (fun x => mf (tm t d) x * fv d 0 b x) (qq3 a b (tm t d) v w) := by
  obtain ⟨m1, m2⟩ := F_t t h d hd
  --> m1 : tm t d < nmm;  m2 : md (tm t d) = d
  simp only [qq3, qq2, m2]
  --> ⊢ GI (nw1 d w) (fv d v a) … (∑ x ∈ range (fl a), fc d a x * ∑ x_1 ∈ range (fl b), fc d b x_1 * qq1 (fo a + x) (fo b + x_1) (tm t d) v w)
  refine g_con ha hb (mf_ev h hd) (fun k l => qq1 k l (tm t d) v w) fun k l hk hl => ?_
  --> k l : ℕ;  hk : 0 < pa k;  hl : 0 < pa l
  --> ⊢ GR (nw1 d w) (pv d v k) (fun x => ↑(mf (tm t d) x) * pv d 0 l x) (qq1 k l (tm t d) v w)
  simp only [qq1, m2]
  --> ⊢ GR (nw1 d w) (pv d v k) … (∑ x ∈ range 3, vs d v k x * ∑ i ∈ range (ml (tm t d)), mc (tm t d) i * qq0 k l (mu (tm t d) i) w x)
  refine g_pv v fun n hn => (GR.r (g := fun i x => g1 (ua (mu (tm t d) i)) (uz (mu (tm t d) i)) x) _ (fun x => xi d x ^ n * prm d l x) fun i hi => ?_).cg fun x => by
    --> n : ℕ;  hn : n < 3;  x : ℝ
    --> ⊢ xi d x ^ n * (↑(mf (tm t d) x) * pv d 0 l x) = xi d x ^ n * prm d l x * ∑ i ∈ range (ml (tm t d)), ↑(mc (tm t d) i) * ↑(g1 (ua (mu (tm t d) i)) (uz (mu (tm t d) i)) x)
    rw [pv_0, mf]; push_cast; /-> ⊢ xi d x ^ n * ((∑ x_1 ∈ range (ml (tm t d)), ↑(mc (tm t d) x_1) * ↑(g1 (ua (mu (tm t d) x_1)) (uz (mu (tm t d) x_1)) x)) * prm d l x) = xi d x ^ n * prm d l x * ∑ x_1 ∈ range (ml (tm t d)), ↑(mc (tm t d) x_1) * ↑(g1 (ua (mu (tm t d) x_1)) (uz (mu (tm t d) x_1)) x) -/ ring
  --> n : ℕ;  hn : n < 3;  i : ℕ;  hi : i < ml (tm t d)
  --> ⊢ GR (nw1 d w) (prm d k) (fun x => xi d x ^ n * prm d l x * ↑(g1 (ua (mu (tm t d) i)) (uz (mu (tm t d) i)) x)) (qq0 k l (mu (tm t d) i) w n)
  obtain ⟨u1, u2⟩ := (F_m _ m1).2.1 i hi
  --> u1 : ud (mu (tm t d) i) = md (tm t d);  u2 : 0 ≤ ua (mu (tm t d) i)
  simp only [qq0, u1, m2, GE_g1]; /-> ⊢ GR (nw1 d w) (prm d k) (fun x => xi d x ^ n * prm d l x * GE (ua (mu (tm t d) i)) (2 * ua (mu (tm t d) i) * uz (mu (tm t d) i)) 0 (-ua (mu (tm t d) i) * uz (mu (tm t d) i) ^ 2) 0 x) (pp d w n k l (ua (mu (tm t d) i)) (ub (mu (tm t d) i)) (ug (mu (tm t d) i))) -/ exact pp_ok hd w (by omega) hk hl u2 _ _
theorem tq_ok {t : ℕ} (h : t < nv + 13) {a b : ℕ → ℕ} (ha : OKb a) (hb : OKb b) (v : ℕ → ℕ) :
    GI (fun _ => 1) (P3 fun d => fv d (v d) (a d)) (fun x => tf t x * bas b x) (∏ d ∈ range 3, qq3 (a d) (b d) (tm t d) (v d) 0) ∧
    GI nu (P3 fun d => fv d (v d) (a d)) (fun x => tf t x * bas b x) (pw3 fun d w => qq3 (a d) (b d) (tm t d) (v d) w) := by
  have k := fun d hd => qq_ok h hd (ha d hd) (hb d hd) (v d)
  --> k : ∀ d < 3, ∀ (w : ℕ), GI (nw1 d w) (fv d (v d) (a d)) (fun x => ↑(mf (tm t d) x) * fv d 0 (b d) x) (qq3 (a d) (b d) (tm t d) (v d) w)
  refine ⟨(g_p3 fun d hd => k d hd 0).cg (fun _ => rfl) ?_ rfl, (g_pw k).cg (fun _ => rfl) ?_ rfl⟩ <;> intro x <;> simp only [tf, bas, P3] <;> push_cast <;> ring
theorem to_ok {a b : ℕ → ℕ} (ha : OKb a) (hb : OKb b) (v : ℕ → ℕ) :
    GI (fun _ => 1) (P3 fun d => fv d (v d) (a d)) (bas b) (∏ d ∈ range 3, qq3 (a d) (b d) (tm nv d) (v d) 0) :=
  (tq_ok (t := nv) (by omega) ha hb v).1.cg (fun _ => rfl) (by simp [tf_one]) rfl
theorem sf_ok (I : ℕ) (hI : I < mm0 + mm1) (J : ℕ) (hJ : J < mm0 + mm1) : HI volume (fun x => conj (bas (ix I) x) * bas (ix J) x) (sf I J : ℂ) :=
  (to_ok (F_ix I hI) (F_ix J hJ) fun _ => 0).one
theorem ix_t (I : ℕ) (hI : I < mm0 + mm1) : Tame (bas (ix I)) := (bas_ts (F_ix I hI)).s.t
theorem gst_lt {g t : ℕ} (hg : g < ngr + 1) (h : t < gl g) : gst g + t < nv + 13 := by
  have := sum_le_sum_of_subset (f := gl) (range_mono (show g + 1 ≤ ngr + 1 from hg))
  --> this : ∑ x ∈ range (g + 1), gl x ≤ ∑ x ∈ range (ngr + 1), gl x
  rw [sum_range_succ, sum_range_succ, F_one.1] at this; unfold nv gst; /-> this : ∑ x ∈ range g, gl x + gl g ≤ ∑ x ∈ range ngr, gl x + 1  ⊢ ∑ h ∈ range g, gl h + t < ∑ h ∈ range ngr, gl h + 13 -/ linarith
theorem _root_.HR.cj {f : ℝ → ℂ} {r : ℝ} (h : HR f r) : HR (fun x => conj (f x)) r := by
  obtain ⟨z, h, e⟩ := h
  --> z : ℂ;  h : HI volume f z;  e : z.re = r
  exact ⟨conj z, ⟨Complex.conjCLE.toContinuousLinearMap.integrable_comp h.1, by rw [integral_conj, h.2]⟩, e⟩
theorem fold_ok (P : ℝ → Prop) (f : ℕ → ℕ → ℝ) {a b : ℕ} (h1 : P (f a b)) (h2 : P (f b a)) : P (if same (kp1 (kpi a b)) (kp2 (kpi a b)) a b = 1 then f (kp1 (kpi a b)) (kp2 (kpi a b)) else f a b) := by
  split_ifs with h; swap; /-> h : ¬same (kp1 (kpi a b)) (kp2 (kpi a b)) a b = 1  ⊢ P (f a b) -/ exact h1
  --> h : same (kp1 (kpi a b)) (kp2 (kpi a b)) a b = 1  ⊢ P (f (kp1 (kpi a b)) (kp2 (kpi a b)))
  rcases same_ok h with e | e <;> rwa [e.1, e.2]
theorem jj_ok {g s t : ℕ} (hg : g < ngr + 1) (hs : s < gl g) (ht : t < gl g) {a b : ℕ → ℕ} (ha : OKb a) (hb : OKb b) :
    GI nu (fun x => tf (gst g + s) x * bas a x) (fun x => tf (gst g + t) x * bas b x) (pw3 fun d w => jj3 (a d) (b d) (job (gst g + s) (gst g + t) d) w) := by
  refine HI.cg (g_pw (f := fun d => fv d 0 (a d)) (g := fun d x => (mf (tm (gst g + s) d) x * mf (tm (gst g + t) d) x : ℝ) * fv d 0 (b d) x)
    (r := fun d w => jj3 (a d) (b d) (job (gst g + s) (gst g + t) d) w) fun d hd w => ?_) (fun x => by simp only [tf, bas, P3, map_mul, Complex.conj_ofReal]; push_cast; ring) rfl
  --> d : ℕ;  hd : d < 3;  w : ℕ
  --> ⊢ GI (nw1 d w) (fv d 0 (a d)) (fun x => ↑(mf (tm (gst g + s) d) x * mf (tm (gst g + t) d) x) * fv d 0 (b d) x) (jj3 (a d) (b d) (job (gst g + s) (gst g + t) d) w)
  obtain ⟨j1, j2⟩ := F_jb g hg s hs t ht d hd
  --> j1 : job (gst g + s) (gst g + t) d < njb
  --> j2 : same (jb1 (job (gst g + s) (gst g + t) d)) (jb2 (job (gst g + s) (gst g + t) d)) (tm (gst g + s) d) (tm (gst g + t) d) = 1
  generalize job _ _ d = j at j1 j2 ⊢
  --> j : ℕ;  j1 : j < njb;  j2 : same (jb1 j) (jb2 j) (tm (gst g + s) d) (tm (gst g + t) d) = 1
  --> ⊢ GI (nw1 d w) (fv d 0 (a d)) … (jj3 (a d) (b d) j w)
  have key : ∀ s t, s < nv + 13 → t < nv + 13 → jb1 j = tm s d ∧ jb2 j = tm t d →
      GI (nw1 d w) (fv d 0 (a d)) (fun x => (mf (tm s d) x * mf (tm t d) x : ℝ) * fv d 0 (b d) x) (jj3 (a d) (b d) j w) := by
    rintro s t hs ht ⟨e1, e2⟩
    --> hs✝ : s✝ < gl g;  ht✝ : t✝ < gl g
    --> j2 : same (jb1 j) (jb2 j) (tm (gst g + s✝) d) (tm (gst g + t✝) d) = 1;  hs : s < nv + 13
    --> ht : t < nv + 13;  e1 : jb1 j = tm s d;  e2 : jb2 j = tm t d
    obtain ⟨m1, m2⟩ := F_t s hs d hd; obtain ⟨m3, m4⟩ := F_t t ht d hd
    --> m1 : tm s d < nmm;  m2 : md (tm s d) = d;  m3 : tm t d < nmm;  m4 : md (tm t d) = d
    have p := F_pr j j1
    --> p : ∀ i < ml (jb1 j), ∀ h < ml (jb2 j), same (pr1 (pri (mu (jb1 j) i) (mu (jb2 j) h))) (pr2 (pri (mu (jb1 j) i) (mu (jb2 j) h))) (mu (jb1 j) i) (mu (jb2 j) h) = 1
    suffices H : ∀ a < nba, ∀ b < nba, GI (nw1 d w) (fv d 0 a) (fun x => (mf (tm s d) x * mf (tm t d) x : ℝ) * fv d 0 b x) (jj2 a b j w) from
      fold_ok _ (fun a b => jj2 a b j w) (H _ (ha d hd) _ (hb d hd)) (HI.cg (H _ (hb d hd) _ (ha d hd)).symm (fun x => by simp only [map_mul, Complex.conj_ofReal]; ring) rfl)
    --> ⊢ ∀ a < nba, ∀ b < nba, GI (nw1 d w) (fv d 0 a) (fun x => ↑(mf (tm s d) x * mf (tm t d) x) * fv d 0 b x) (jj2 a b j w)
    intro a ha b hb
    --> ha✝ : OKb a✝;  hb✝ : OKb b✝;  a : ℕ;  ha : a < nba;  b : ℕ;  hb : b < nba
    rw [e1, e2] at p; simp only [jj2, e1, m2]
    --> p : ∀ i < ml (tm s d), ∀ h < ml (tm t d), same (pr1 (pri (mu (tm s d) i) (mu (tm t d) h))) (pr2 (pri (mu (tm s d) i) (mu (tm t d) h))) (mu (tm s d) i) (mu (tm t d) h) = 1
    --> ⊢ GI (nw1 d w) (fv d 0 a) … (∑ x ∈ range (fl a), fc d a x * ∑ x_1 ∈ range (fl b), fc d b x_1 * jj1 (fo a + x) (fo b + x_1) j w)
    refine g_con ha hb (m := fun x => mf (tm s d) x * mf (tm t d) x) (fun x => by simp only [mf_ev hs hd, mf_ev ht hd]) (fun k l => jj1 k l j w) fun k l hk hl => ?_
    --> k l : ℕ;  hk : 0 < pa k;  hl : 0 < pa l
    --> ⊢ GR (nw1 d w) (pv d 0 k) (fun x => ↑(mf (tm s d) x * mf (tm t d) x) * pv d 0 l x) (jj1 k l j w)
    suffices H : ∀ k l, 0 < pa k → 0 < pa l → GR (nw1 d w) (pv d 0 k) (fun x => (mf (tm s d) x * mf (tm t d) x : ℝ) * pv d 0 l x) (jf k l j w) from
      fold_ok _ (fun a b => jf a b j w) (H _ _ hk hl) (HR.cg (HR.cj (H _ _ hl hk)) (fun x => by simp only [map_mul, Complex.conj_ofReal, Complex.conj_conj]; ring) rfl)
    --> ⊢ ∀ (k l : ℕ), 0 < pa k → 0 < pa l → GR (nw1 d w) (pv d 0 k) … (jf k l j w)
    intro k l hk hl
    --> hk✝ : 0 < pa k✝;  hl✝ : 0 < pa l✝
    simp only [jf, e1, e2, pv_0]
    --> ⊢ GR (nw1 d w) (prm d k) (fun x => ↑(mf (tm s d) x * mf (tm t d) x) * prm d l x) (∑ x ∈ range (ml (tm s d)), mc (tm s d) x * ∑ x_1 ∈ range (ml (tm t d)), mc (tm t d) x_1 * jp k l (pri (mu (tm s d) x) (mu (tm t d) x_1)) w)
    refine (GR.r _ (prm d l) fun i hi => GR.r (g := fun h x => g1 (ua (mu (tm s d) i)) (uz (mu (tm s d) i)) x * g1 (ua (mu (tm t d) h)) (uz (mu (tm t d) h)) x) _ (prm d l) fun h hh => ?_).cg fun x => by
      --> x : ℝ
      --> ⊢ … = prm d l x * ∑ i ∈ range (ml (tm s d)), ↑(mc (tm s d) i) * ∑ i_1 ∈ range (ml (tm t d)), ↑(mc (tm t d) i_1) * (↑(g1 (ua (mu (tm s d) i)) (uz (mu (tm s d) i)) x) * ↑(g1 (ua (mu (tm t d) i_1)) (uz (mu (tm t d) i_1)) x))
      rw [mul_comm, mf, mf, sum_mul_sum]; push_cast; simp only [mul_sum]; exact scg fun _ _ => scg fun _ _ => by ring
    --> i : ℕ;  hi : i < ml (tm s d);  h : ℕ;  hh : h < ml (tm t d)
    --> ⊢ GR (nw1 d w) (prm d k) (fun x => prm d l x * (↑(g1 (ua (mu (tm s d) i)) (uz (mu (tm s d) i)) x) * ↑(g1 (ua (mu (tm t d) h)) (uz (mu (tm t d) h)) x))) (jp k l (pri (mu (tm s d) i) (mu (tm t d) h)) w)
    obtain ⟨u1, u2⟩ := (F_m _ m1).2.1 i hi; obtain ⟨u3, u4⟩ := (F_m _ m3).2.1 h hh
    --> u1 : ud (mu (tm s d) i) = md (tm s d);  u2 : 0 ≤ ua (mu (tm s d) i)
    --> u3 : ud (mu (tm t d) h) = md (tm t d);  u4 : 0 ≤ ua (mu (tm t d) h)
    rcases same_ok (p i hi h hh) with e | e <;> simp only [jp, e, u1, u3, m2, m4] <;> refine (pp_ok hd w (n := 0) (by omega) hk hl (by positivity) _ _).cg fun x => ?_ <;>
      simp only [GE_g1, ← GE_mul, pow_zero, one_mul, ub, ug, add_zero, add_comm]
  rcases same_ok j2 with e | e
  --> e : jb1 j = tm (gst g + s) d ∧ jb2 j = tm (gst g + t) d
  · exact key _ _ (gst_lt hg hs) (gst_lt hg ht) e
  --> e : jb1 j = tm (gst g + t) d ∧ jb2 j = tm (gst g + s) d
  · exact (key _ _ (gst_lt hg ht) (gst_lt hg hs) e).cg (fun _ => rfl) (fun x => by rw [mul_comm (mf _ _)]) rfl
theorem rr_ok {a b : ℕ → ℕ} (ha : OKb a) (hb : OKb b) : GI nu (tb a) (tb b) (∑ i ∈ range 5, tc i * ∑ j ∈ range 5, tc j * pw3 fun d w => rr3 (a d) (b d) d (tv i d) (tv j d) w) :=
  GI.l _ fun i _ => GI.r _ fun j _ => g_pw (r := fun d w => rr3 (a d) (b d) d (tv i d) (tv j d) w) fun d hd w =>
    (g_con (v := tv i d) (u := tv j d) (ha d hd) (hb d hd) (m := fun _ => 1) (fun _ => rfl) (fun k l => rr1 k l d (tv i d) (tv j d) w) fun k l hk hl => g_pv _ fun n hn =>
      (HR.sr (n := 3) (vc d (tv j d) l) fun m hm => pp_ok hd w (n := n + m) (by omega) hk hl le_rfl 0 0).cg (fun x => by simp [pv, sr3, GE]; ring) rfl).cg (fun _ => rfl) (by simp) rfl
theorem fr1_t {q : ℕ} (h : 0 < qa q) : Tame (fr1 q) := .sum _ fun _ _ => GE_t h _ _ _ _
theorem Fr_t {b i : ℕ} (hb : b < 2) (hi : i < nf) : Tame (Fr b i) :=
  .sr (fun j hj => have h := fun d hd => fr1_t ((F_fi i hi).2 b hb j hj d hd).2; (h 0 l03).p3 (h 1 l13) (h 2 l23)) _
theorem ff1_ok {q d a : ℕ} (hd : d < 3) (h : qd q = d ∧ 0 < qa q) (ha : a < nba) (v w : ℕ) : GI (nw1 d w) (fv d v a) (fr1 q) (ff1 q a v w) := by
  obtain ⟨rfl, h⟩ := h
  --> h : 0 < qa q;  hd : qd q < 3  ⊢ GI (nw1 (qd q) w) (fv (qd q) v a) (fr1 q) (ff1 q a v w)
  exact g_re (g_fv v fun i hi n hn => (HR.sr (n := 2) (fun _ => 1) fun j _ => pm_ok hd w (n := n) (by omega) (F_pos a ha i hi) h.le (qt q j 0) (qt q j 1) (qt q j 2) (qt q j 3)).cg
    (fun x => by simp [fr1, mul_sum]) (by simp [ff0])) (fv_pt _ _ _) (fr1_pt hd)
theorem ff2_ok {p q d : ℕ} (hd : d < 3) (k : qd p = d ∧ 0 < qa p) (h : qd q = d ∧ 0 < qa q) (w : ℕ) : GI (nw1 d w) (fr1 p) (fr1 q) (ff2 p q w) := by
  obtain ⟨rfl, h⟩ := h
  --> h : 0 < qa q;  hd : qd q < 3;  k : qd p = qd q ∧ 0 < qa p
  --> ⊢ GI (nw1 (qd q) w) (fr1 p) (fr1 q) (ff2 p q w)
  exact g_re ((HR.sr (n := 2) (fun _ => 1) fun i _ => HR.sr (n := 2) (fun _ => 1) fun j _ => gw_ok hd w (n := 0) (by omega) (add_pos k.2 h)
    (qt p i 0 + qt q j 0) (qt q j 1 - qt p i 1) (qt p i 2 + qt q j 2) (qt q j 3 - qt p i 3)).cg (fun x => by simp [fr1, sr2, GE_cmul]; ring) (by simp [ff2, k.1]))
    (by rw [← k.1]; exact fr1_pt (by omega)) (fr1_pt hd)
theorem frame1 {t j : ℕ} (ht : t < nft) (hj : j < frl t) {u u'} (h : Sob u u') :
    ∃ I, HI volume (fun x => frw (fst t + j) * g1 (fra t) (frx (fst t + j)) (x 0) * (sy (fra t) (fry t) (x 1) * sy (fra t) (frz t) (x 2)) * ((fra t - 13 / 20) * ‖u x‖ ^ 2 - kd u u' x)) I ∧
      I ≤ ∑ i ∈ range 2, fw (fst t + j) * ∑ b ∈ range 2, ‖ov (Fr b ((fst t + j) * 2 + i)) u‖ ^ 2 := by
  obtain ⟨w0, a0, q⟩ := F_fr t ht j hj
  --> w0 : 0 < frw (fst t + j);  a0 : 13 / 20 < fra t
  --> q : ∀ r < 2, (∀ d < 3, qd (fq (fst t + j) d r) = d ∧ qp (fq (fst t + j) d r) = r ∧ qa (fq (fst t + j) d r) = fra t) ∧ qz (fq (fst t + j) 0 r) = frx (fst t + j) ∧ qo (fq (fst t + j) 0 r) = fry t ∧ qz (fq (fst t + j) 1 r) = fry t ∧ qo (fq (fst t + j) 1 r) = frx (fst t + j) ∧ qz (fq (fst t + j) 2 r) = frz t
  generalize fst t + j = s at *
  --> s : ℕ;  w0 : 0 < frw s
  --> q : ∀ r < 2, (∀ d < 3, qd (fq s d r) = d ∧ qp (fq s d r) = r ∧ qa (fq s d r) = fra t) ∧ qz (fq s 0 r) = frx s ∧ qo (fq s 0 r) = fry t ∧ qz (fq s 1 r) = fry t ∧ qo (fq s 1 r) = frx s ∧ qz (fq s 2 r) = frz t
  --> ⊢ ∃ I, HI volume (fun x => frw s * g1 (fra t) (frx s) (x.ofLp 0) * … * …) I ∧ I ≤ ∑ i ∈ range 2, fw s * ∑ b ∈ range 2, ‖ov (Fr b (s * 2 + i)) u‖ ^ 2
  let L (y z : ℝ) (x : Space) : ℂ := g3 (fun _ => fra t) ![frx s, y, z] x * ph ![frx s, y, z] x
  have o : ∀ y z, HI volume (fun x => conj (L y z x) * u x) (ov (L y z) u) := fun y z => Tame.hi (h.t.mul (by
    --> y z : ℝ  ⊢ Mod' fun x => (starRingEnd ℂ) (L y z x)
    simp only [L, map_mul, Complex.conj_ofReal]
    --> ⊢ Mod' fun x => ↑(g3 (fun x => fra t) ![frx s, y, z] x) * (starRingEnd ℂ) (ph ![frx s, y, z] x)
    exact (Mod'.g3 (fun _ => by linarith) _).ofReal.mul (.bdd (by unfold ph; fun_prop) 1 fun x => by rw [Complex.norm_conj, ph, Complex.norm_exp_I_mul_ofReal])))
  choose I i1 i2 using fun y z => h.frame a0.le ![frx s, y, z]
  --> I : ℝ → ℝ → ℝ
  --> i1 : ∀ (y z : ℝ), HI volume (fun x => g3 (fun x => fra t) ![frx s, y, z] x * ((fra t - 13 / 20) * ‖u x‖ ^ 2 - kd u u' x)) (I y z)
  --> i2 : ∀ (y z : ℝ), I y z ≤ (fra t - 13 / 20) / √(Real.pi / fra t) ^ 3 * ((∫ (x : Space), ⟪↑(g3 (fun x => fra t) ![frx s, y, z] x) * ph ![frx s, y, z] x, u x⟫) ^ 2 + (∫ (x : Space), ⟪Complex.I * (↑(g3 (fun x => fra t) ![frx s, y, z] x) * ph ![frx s, y, z] x), u x⟫) ^ 2)
  have i3 : ∀ y z, I y z ≤ (fra t - 13 / 20) / √(Real.pi / fra t) ^ 3 * ‖ov (L y z) u‖ ^ 2 := fun y z => (i2 y z).trans_eq (by
    --> y z : ℝ
    --> ⊢ (fra t - 13 / 20) / √(Real.pi / fra t) ^ 3 * ((∫ (x : Space), ⟪↑(g3 (fun x => fra t) ![frx s, y, z] x) * ph ![frx s, y, z] x, u x⟫) ^ 2 + (∫ (x : Space), ⟪Complex.I * (↑(g3 (fun x => fra t) ![frx s, y, z] x) * ph ![frx s, y, z] x), u x⟫) ^ 2) = (fra t - 13 / 20) / √(Real.pi / fra t) ^ 3 * ‖ov (L y z) u‖ ^ 2
    rw [cns, ((o y z).re.cg (fun x => cip' _ _) rfl).2, (((o y z).mul (conj Complex.I)).re.cg (fun x => by rw [cip', map_mul, mul_assoc]) rfl).2]; /-> ⊢ … * ((ov (L y z) u).re ^ 2 + ((starRingEnd ℂ) Complex.I * ov (L y z) u).re ^ 2) = … * ((ov (L y z) u).re ^ 2 + (ov (L y z) u).im ^ 2) -/ simp)
  refine ⟨_, ((((i1 (fry t) (frz t)).add (i1 (-fry t) (frz t))).add ((i1 (fry t) (-frz t)).add (i1 (-fry t) (-frz t)))).mul (frw s / 4)).cg
    (fun x => by simp only [g3, Fin.prod_univ_three, Matrix.cons_val, sy]; ring) rfl, ?_⟩
  --> ⊢ frw s / 4 * (I (fry t) (frz t) + I (-fry t) (frz t) + (I (fry t) (-frz t) + I (-fry t) (-frz t))) ≤ …
  refine (mul_le_mul_of_nonneg_left (add_le_add (add_le_add (i3 _ _) (i3 _ _)) (add_le_add (i3 _ _) (i3 _ _))) (by positivity)).trans_eq ?_
  --> ⊢ frw s / 4 * ((fra t - 13 / 20) / √(Real.pi / fra t) ^ 3 * ‖ov (L (fry t) (frz t)) u‖ ^ 2 + (fra t - 13 / 20) / √(Real.pi / fra t) ^ 3 * ‖ov (L (-fry t) (frz t)) u‖ ^ 2 + ((fra t - 13 / 20) / √(Real.pi / fra t) ^ 3 * ‖ov (L (fry t) (-frz t)) u‖ ^ 2 + (fra t - 13 / 20) / √(Real.pi / fra t) ^ 3 * ‖ov (L (-fry t) (-frz t)) u‖ ^ 2)) = …
  have eL : ∀ y z x, L y z x = g1 (fra t) (frx s) (x 0) * g1 (fra t) y (x 1) * g1 (fra t) z (x 2) * (cis (13 / 20 * y * x 0) * cis (-(13 / 20 * frx s * x 1))) := fun y z x => by
    --> y z : ℝ;  x : Space
    --> ⊢ L y z x = ↑(g1 (fra t) (frx s) (x.ofLp 0)) * ↑(g1 (fra t) y (x.ofLp 1)) * ↑(g1 (fra t) z (x.ofLp 2)) * (cis (13 / 20 * y * x.ofLp 0) * cis (-(13 / 20 * frx s * x.ofLp 1)))
    rw [← cis_add]; simp only [L, ph, cis]; refine congrArg₂ (· * ·) ?_ (congrArg _ ?_)
    --> ⊢ ↑(g3 (fun x => fra t) ![frx s, y, z] x) = …
    · simp [g3, Fin.prod_univ_three]
    --> ⊢ Complex.I * ↑(13 / 20 * (![frx s, y, z] 1 * x.ofLp 0 - ![frx s, y, z] 0 * x.ofLp 1)) = ↑(13 / 20 * y * x.ofLp 0 + -(13 / 20 * frx s * x.ofLp 1)) * Complex.I
    · simp; /-> ⊢ Complex.I * (13 / 20 * (↑y * ↑(x.ofLp 0) - ↑(frx s) * ↑(x.ofLp 1))) = (13 / 20 * ↑y * ↑(x.ofLp 0) + -(13 / 20 * ↑(frx s) * ↑(x.ofLp 1))) * Complex.I -/ ring
  have eF : ∀ i < 2, ∀ b < 2, ∀ x, Fr b (s * 2 + i) x = 2 * Complex.I ^ i * (L (fry t) (frz t) x + (-1) ^ i * L (-fry t) (frz t) x + (-1) ^ b * (L (fry t) (-frz t) x + (-1) ^ i * L (-fry t) (-frz t) x)) := fun i hi b hb x => by
    --> i : ℕ;  hi : i < 2;  b : ℕ;  hb : b < 2;  x : Space
    --> ⊢ Fr b (s * 2 + i) x = 2 * Complex.I ^ i * (L (fry t) (frz t) x + (-1) ^ i * L (-fry t) (frz t) x + (-1) ^ b * (L (fry t) (-frz t) x + (-1) ^ i * L (-fry t) (-frz t) x))
    have f0 := fun r hr x => (fr1_eq _ x).1 ((q r hr).1 0 l03).1
    --> f0 : ∀ r < 2, ∀ (x : ℝ), fr1 (fq s 0 r) x = ↑(g1 (qa (fq s 0 r)) (qz (fq s 0 r)) x) * (cis (13 / 20 * qo (fq s 0 r) * x) * Complex.I ^ qp (fq s 0 r) + cis (-(13 / 20 * qo (fq s 0 r) * x)) * (-Complex.I) ^ qp (fq s 0 r))
    have f1 := fun r hr x => (fr1_eq _ x).2.1 ((q r hr).1 1 l13).1
    --> f1 : ∀ r < 2, ∀ (x : ℝ), fr1 (fq s 1 r) x = cis (-(13 / 20 * qo (fq s 1 r) * x)) * (↑(g1 (qa (fq s 1 r)) (qz (fq s 1 r)) x) * Complex.I ^ qp (fq s 1 r) + ↑(g1 (qa (fq s 1 r)) (-qz (fq s 1 r)) x) * (-Complex.I) ^ qp (fq s 1 r))
    have f2 := fun r hr x => (fr1_eq _ x).2.2 ((q r hr).1 2 l23).1
    --> f2 : ∀ r < 2, ∀ (x : ℝ), fr1 (fq s 2 r) x = ↑(g1 (qa (fq s 2 r)) (qz (fq s 2 r)) x) + ↑(g1 (qa (fq s 2 r)) (-qz (fq s 2 r)) x) * (-1) ^ qp (fq s 2 r)
    simp only [Fr, sr2, P3, fi, fg, eL, show (s * 2 + i) / 2 = s by omega, show (s * 2 + i) % 2 = i by omega]
    interval_cases i <;> interval_cases b <;> simp [f0, f1, f2, q] <;> ring_nf <;> simp only [Complex.I_sq] <;> ring
  have eo := fun i hi b hb => (((((o (fry t) (frz t)).add ((o (-fry t) (frz t)).mul ((-1) ^ i))).add (((o (fry t) (-frz t)).add ((o (-fry t) (-frz t)).mul ((-1) ^ i))).mul ((-1) ^ b))).mul
    (2 * (-Complex.I) ^ i)).cg (g := fun x => conj (Fr b (s * 2 + i) x) * u x) (fun x => by rw [eF i hi b hb]; simp [map_ofNat]; ring) rfl).2
  --> eo : ∀ i < 2, ∀ b < 2, ∫ (x : Space), (starRingEnd ℂ) (Fr b (s * 2 + i) x) * u x = 2 * (-Complex.I) ^ i * (ov (L (fry t) (frz t)) u + (-1) ^ i * ov (L (-fry t) (frz t)) u + (-1) ^ b * (ov (L (fry t) (-frz t)) u + (-1) ^ i * ov (L (-fry t) (-frz t)) u))
  simp only [← ov.eq_1] at eo
  --> eo : ∀ i < 2, ∀ b < 2, ov (Fr b (s * 2 + i)) u = …
  simp only [sr2, eo, two_pos, one_lt_two, fw, ((q 0 two_pos).1 0 l03).2.2, cns]
  generalize (fra t - 13 / 20) / √(Real.pi / fra t) ^ 3 = c; simp; /-> c : ℝ  ⊢ (long) -/ ring
def FU (c : ℕ → ℕ → ℝ) (x : Space) : ℝ := ∑ t ∈ range nft, (∑ j ∈ range (frl t), c t j * g1 (fra t) (frx (fst t + j)) (x 0)) * (sy (fra t) (fry t) (x 1) * sy (fra t) (frz t) (x 2))
def LG : Space → ℝ := g3 ![la 0, la 1, la 2] ![lz, 0, 0]
theorem nodal (x : Space) : 0 ≤ kap - 8 * (rg 3 + rg 4 + rg 5) + FU (fun t j => -frw (fst t + j)) x - lk * (1 - lc * LG x) ^ 2 ∧ 0.000001 ≤ nu x ∧
    (nu x)⁻¹ ≤ VV x + FU (fun t j => frw (fst t + j) * (fra t - 13 / 20)) x + ∑ t ∈ range 3, lk * lw t * LG x ^ t - (chem 0 + rc 3 4 + rc 4 4 + rc 5 4) := by
  obtain ⟨L, h⟩ := nod3 l03 x
  --> L : (ℕ → ℕ → ℕ → ℝ) →ₗ[ℝ] ℝ;  h : Nod 0 x L
  have e : ∀ (c : ℝ) (t : ℕ), (∑ j ∈ range 1, c * g1 (t * la 0) lz (x 0)) * (sy (t * la 1) 0 (x 1) * sy (t * la 2) 0 (x 2)) = c * LG x ^ t := fun c t => by
    --> c : ℝ;  t : ℕ
    --> ⊢ (∑ j ∈ range 1, c * g1 (↑t * la 0) lz (x.ofLp 0)) * (sy (↑t * la 1) 0 (x.ofLp 1) * sy (↑t * la 2) 0 (x.ofLp 2)) = c * LG x ^ t
    simp [LG, g3, Fin.prod_univ_three, mul_pow, g1, ← Real.exp_nat_mul, mul_assoc]
  have l0 : L low0 ≤ VV x := (h.le F_sep0 (fun t j => mc (tm t 0) j) (fun t j => uz (mu (tm t 0) j)) (fun t => uz (mu (tm t 1) 0)) (fun t => uz (mu (tm t 2) 0)) _ rfl).trans_eq
    (scg fun t ht => (tf_eq (t := t) (by omega) x).symm)
  have l1 : L low1 ≤ FU (fun t j => frw (fst t + j) * (fra t - 13 / 20)) x := h.le F_sep1 _ _ _ _ _ (by rfl)
  have l2 : L low2 ≤ FU (fun t j => -frw (fst t + j)) x := h.le F_sep2 _ _ _ _ _ (by rfl)
  have l3 := (h.le F_sep3 (fun t _ => lk * lw t) (fun _ _ => lz) (fun _ => 0) (fun _ => 0) low3 rfl).trans_eq (scg fun t _ => e _ t)
  --> l3 : L low3 ≤ ∑ i ∈ range 3, lk * lw i * LG x ^ i
  have l4 := (h.le F_sep4 (fun t _ => -lk * le t) (fun _ _ => lz) (fun _ => 0) (fun _ => 0) low4 rfl).trans_eq (scg fun t _ => e _ t)
  --> l4 : L low4 ≤ ∑ i ∈ range 3, -lk * le i * LG x ^ i
  have l5 : L low5 ≤ nu x - nuc 1 0 - nuc 2 0 := (h.le F_sep5 (fun t j => if t = 0 then nuc 0 j else nuc t 1) (fun _ j => nuz 0 j) (fun _ => 0) (fun _ => 0) low5 rfl).trans_eq (by
    --> ⊢ ∑ t ∈ range 3, (∑ j ∈ range (sn5 t), (if t = 0 then nuc 0 j else nuc t 1) * g1 (dl t 0 (nua 0 j)) (nuz 0 j) (x.ofLp 0)) * (sy (dl t 1 (nua 1 1)) 0 (x.ofLp 1) * sy (dl t 2 (nua 2 1)) 0 (x.ofLp 2)) = nu x - nuc 1 0 - nuc 2 0
    simp [sr3, sr2, sn5, dl, nu, nw1, nun, F_nuz.1, F_nuz.2.1, F_nuz.2.2.1, F_nuz.2.2.2]; /-> ⊢ ∑ x_1 ∈ range 4, nuc 0 x_1 * g1 (nua 0 x_1) (nuz 0 x_1) (x.ofLp 0) + nuc 1 1 * g1 (nua 1 1) 0 (x.ofLp 1) + nuc 2 1 * g1 (nua 2 1) 0 (x.ofLp 2) = ∑ x_1 ∈ range 4, nuc 0 x_1 * g1 (nua 0 x_1) (nuz 0 x_1) (x.ofLp 0) + (nuc 1 0 + nuc 1 1 * g1 (nua 1 1) 0 (x.ofLp 1)) + (nuc 2 0 + nuc 2 1 * g1 (nua 2 1) 0 (x.ofLp 2)) - nuc 1 0 - nuc 2 0 -/ ring)
  have k1 := h.ge (-(kap - 8 * (rg 3 + rg 4 + rg 5))) (low2 + low4) fun m a n b k c => by simp only [Pi.add_apply]; /-> m : ℕ;  a : m < gn 0 1 + 2;  n : ℕ;  b : n < gn 0 2 + 2;  k : ℕ;  c : k < gn 0 0 + 2  ⊢ -(kap - 8 * (rg 3 + rg 4 + rg 5)) ≤ low2 k m n + low4 k m n -/ linarith [F_p1 m a n b k c]
  --> k1 : -(kap - 8 * (rg 3 + rg 4 + rg 5)) ≤ L (low2 + low4)
  have k2 := h.ge (0.000001 - nuc 1 0 - nuc 2 0) low5 fun m a n b k c => by linarith [(F_p2 m a n b k c).1]
  --> k2 : 1e-6 - nuc 1 0 - nuc 2 0 ≤ L low5
  have n0 : 0 < nu x := by linarith
  have k3 := h.ge (2 * (nu x)⁻¹ - (nu x)⁻¹ ^ 2 * (nuc 1 0 + nuc 2 0) + (chem 0 + rc 3 4 + rc 4 4 + rc 5 4)) (((nu x)⁻¹ ^ 2) • low5 + low0 + low1 + low3) fun m a n b k c => by
    --> m : ℕ;  a : m < gn 0 1 + 2;  n : ℕ;  b : n < gn 0 2 + 2;  k : ℕ;  c : k < gn 0 0 + 2
    --> ⊢ 2 * (nu x)⁻¹ - (nu x)⁻¹ ^ 2 * (nuc 1 0 + nuc 2 0) + (chem 0 + rc 3 4 + rc 4 4 + rc 5 4) ≤ ((nu x)⁻¹ ^ 2 • low5 + low0 + low1 + low3) k m n
    have : ∀ s v w : ℝ, 0.000001 ≤ v ∧ 1 ≤ v * w → 2 * s ≤ s ^ 2 * v + w := fun s v w ⟨a, b⟩ => le_of_mul_le_mul_left (a := v) (by linarith [sq_nonneg (s * v - 1)]) (by linarith)
    simp only [Pi.add_apply, Pi.smul_apply, smul_eq_mul]; /-> ⊢ … ≤ (nu x)⁻¹ ^ 2 * low5 k m n + low0 k m n + low1 k m n + low3 k m n -/ linarith [this (nu x)⁻¹ _ _ (F_p2 m a n b k c)]
  --> k3 : 2 * (nu x)⁻¹ - (nu x)⁻¹ ^ 2 * (nuc 1 0 + nuc 2 0) + (chem 0 + rc 3 4 + rc 4 4 + rc 5 4) ≤ L ((nu x)⁻¹ ^ 2 • low5 + low0 + low1 + low3)
  simp only [map_add, map_smul, smul_eq_mul] at k1 k3
  --> k1 : -(kap - 8 * (rg 3 + rg 4 + rg 5)) ≤ L low2 + L low4
  --> k3 : … ≤ (nu x)⁻¹ ^ 2 * L low5 + L low0 + L low1 + L low3
  refine ⟨by norm_num [sr3, le] at l4; linarith, by linarith, ?_⟩
  --> ⊢ (nu x)⁻¹ ≤ VV x + FU (fun t j => frw (fst t + j) * (fra t - 13 / 20)) x + ∑ t ∈ range 3, lk * lw t * LG x ^ t - (chem 0 + rc 3 4 + rc 4 4 + rc 5 4)
  have e5 : (nu x)⁻¹ ^ 2 * nu x = (nu x)⁻¹ := by field_simp
  linear_combination k3 + l0 + l1 + l3 + mul_le_mul_of_nonneg_left l5 (sq_nonneg (nu x)⁻¹) + e5
theorem nu_pos (x : Space) : 0 < nu x := by linarith [(nodal x).2.1]
theorem stage1 {σ : ℕ} (hσ : σ < 2) {u u'} (h : Sob u u') : ∃ N Q, HI volume (fun x => (nu x)⁻¹ * ‖u x‖ ^ 2) N ∧
    HI volume (fun x => kap * kd u u' x + (VV x - chem σ + Vt (fun A j => rc (3 + A) j) x) * ‖u x‖ ^ 2) Q ∧ N ≤ Q + ∑ i ∈ range nf, fw (i / 2) * ∑ b ∈ range 2, ‖ov (Fr b i) u‖ ^ 2 := by
  have iN := (h.t.sq.mul (f := fun x => (nu x)⁻¹) (.bdd (Continuous.inv₀ (f := nu) (by unfold nu; simp only [nw1, one_ne_zero, if_false]; fun_prop) fun x => (nu_pos x).ne') _ fun x => by
    --> x : Space  ⊢ ‖(nu x)⁻¹‖ ≤ ?m.225
    rw [Real.norm_of_nonneg (inv_pos.2 (nu_pos x)).le]; exact (inv_anti₀ (by norm_num) (nodal x).2.1 : _ ≤ (0.000001 : ℝ)⁻¹))).hi
  --> iN : HI volume (fun x => (nu x)⁻¹ * ‖u x‖ ^ 2) (∫ (x : Space), (nu x)⁻¹ * ‖u x‖ ^ 2)
  have iQ := ((h.tk.cmul kap).add (h.t.sq.mul ((VV_m.sub (.const (chem σ))).add (Vt_m fun A j => rc (3 + A) j)))).hi
  --> iQ : HI volume (fun x => kap * kd u u' x + (VV x - chem σ + Vt (fun A j => rc (3 + A) j) x) * ‖u x‖ ^ 2) (∫ (x : Space), kap * kd u u' x + (VV x - chem σ + Vt (fun A j => rc (3 + A) j) x) * ‖u x‖ ^ 2)
  refine ⟨_, _, iN, iQ, ?_⟩
  --> ⊢ ∫ (x : Space), (nu x)⁻¹ * ‖u x‖ ^ 2 ≤ (∫ (x : Space), …) + …
  obtain ⟨k0, c0, a0, a1, a2, ch⟩ := F_lan
  --> k0 : 0 ≤ lk;  c0 : 0 ≤ lc;  a0 : 0 ≤ la 0;  a1 : la 0 ≤ la 1;  a2 : 0 ≤ la 2;  ch : chem 1 ≤ chem 0
  obtain ⟨J, J0, iL⟩ := h.landau ![la 0, la 1, la 2] ![lz, 0, 0] lc lq (f3 a0 (a0.trans a1) a2) a1 c0
  --> J : ℝ;  J0 : 0 ≤ J
  --> iL : HI volume (fun x => (1 - lc * g3 ![la 0, la 1, la 2] ![lz, 0, 0] x) ^ 2 * kd u u' x - (13 / 20 * (1 - lc * g3 ![la 0, la 1, la 2] ![lz, 0, 0] x) ^ 2 + (![la 0, la 1, la 2] 0 + ![la 0, la 1, la 2] 1) * lc * g3 ![la 0, la 1, la 2] ![lz, 0, 0] x * (1 - lc * g3 ![la 0, la 1, la 2] ![lz, 0, 0] x) - 2 * ![la 0, la 1, la 2] 1 * lc * ((lq - 1) * g3 ![la 0, la 1, la 2] ![lz, 0, 0] x + Real.exp (-lq))) * ‖u x‖ ^ 2) J
  choose! I i1 i2 using fun t j (a : t < nft) (b : j < frl t) => frame1 a b h
  --> I : ℕ → ℕ → ℝ
  --> i1 : ∀ (t j : ℕ), t < nft → j < frl t → HI volume (fun x => frw (fst t + j) * g1 (fra t) (frx (fst t + j)) (x.ofLp 0) * (sy (fra t) (fry t) (x.ofLp 1) * sy (fra t) (frz t) (x.ofLp 2)) * ((fra t - 13 / 20) * ‖u x‖ ^ 2 - kd u u' x)) (I t j)
  --> i2 : ∀ (t j : ℕ), t < nft → j < frl t → I t j ≤ ∑ i ∈ range 2, fw (fst t + j) * ∑ b ∈ range 2, ‖ov (Fr b ((fst t + j) * 2 + i)) u‖ ^ 2
  have m := fun A (hA : A < 3) => (Rf_m (r := 3 + A) (by omega) (nx A)).neg
  --> m : ∀ A < 3, Mod' fun x => -Rf (3 + A) (‖x - ax (nx A)‖ ^ 2)
  have hy := fun A hA => h.hardy (ax (nx A)) (rg (3 + A)) (abs_nonneg _) (m A hA) fun x p => by
    --> A : ℕ;  hA : A < 3;  x : Space;  p : 0 < ‖x - ax (nx A)‖
    --> ⊢ -Rf (3 + A) (‖x - ax (nx A)‖ ^ 2) ≤ rg (3 + A) / ‖x - ax (nx A)‖ ^ 2
    have := rad0 (r := 3 + A) (by omega) p
    --> this : 0 ≤ Rf (3 + A) (‖x - ax (nx A)‖ ^ 2) + rbe (3 + A) * (1 / ‖x - ax (nx A)‖) + rg (3 + A) / ‖x - ax (nx A)‖ ^ 2
    rw [show rbe (3 + A) = 0 by interval_cases A <;> simp [rbe]] at this; /-> this : 0 ≤ Rf (3 + A) (‖x - ax (nx A)‖ ^ 2) + 0 * (1 / ‖x - ax (nx A)‖) + rg (3 + A) / ‖x - ax (nx A)‖ ^ 2 -/ linarith
  --> hy : ∀ A < 3, ∫ (x : Space), -Rf (3 + A) (‖x - ax (nx A)‖ ^ 2) * ‖u x‖ ^ 2 ≤ 8 * rg (3 + A) * ∫ (x : Space), kd u u' x
  have := iN.le ((((iQ.add (HI.sr fun t a => HI.sr fun j b => i1 t j a b)).sub (iL.mul lk)).sub (h.tk.hi.mul (8 * (rg 3 + rg 4 + rg 5)))).add (HI.sr fun A hA => (h.t.sq.mul (m A hA)).hi)) fun x => by
    --> x : Space  ⊢ (long)
    obtain ⟨p1, -, p2⟩ := nodal x
    --> p1 : 0 ≤ kap - 8 * (rg 3 + rg 4 + rg 5) + FU (fun t j => -frw (fst t + j)) x - lk * (1 - lc * LG x) ^ 2
    --> p2 : (nu x)⁻¹ ≤ VV x + FU (fun t j => frw (fst t + j) * (fra t - 13 / 20)) x + ∑ t ∈ range 3, lk * lw t * LG x ^ t - (chem 0 + rc 3 4 + rc 4 4 + rc 5 4)
    --> ⊢ (long)
    have e1 : ∑ A ∈ range 3, -Rf (3 + A) (‖x - ax (nx A)‖ ^ 2) = -(Vt (fun A j => rc (3 + A) j) x + ∑ A ∈ range 3, rc (3 + A) 4) := by
      rw [Vt, ← sum_add_distrib, ← sum_neg_distrib]; refine scg fun A hA => ?_
      --> A : ℕ;  hA : A < 3
      --> ⊢ -Rf (3 + A) (‖x - ax (nx A)‖ ^ 2) = -(∑ j ∈ range 4, rc (3 + A) j * tf (ht A j) x + rc (3 + A) 4)
      obtain ⟨a, b, -, c⟩ := F_ht A hA
      --> a : rn (3 + A) = 5;  b : ra (3 + A) 4 = 0
      --> c : ∀ j < 4, ra (3 + A) j = ra A j ∧ nq A * rc A j + rc (3 + A) j < 0 ∧ ml (tm (ht A j) 0) = 1 ∧ mc (tm (ht A j) 0) 0 = 1 ∧ un (mu (tm (ht A j) 0) 0) = A ∧ uz (mu (tm (ht A j) 1) 0) = 0 ∧ uz (mu (tm (ht A j) 2) 0) = 0 ∧ ∀ d < 3, ua (mu (tm (ht A j) d) 0) = ra A j
      rw [Rf, a, sum_range_succ, b]; /-> ⊢ -(∑ x_1 ∈ range 4, rc (3 + A) x_1 * Real.exp (-ra (3 + A) x_1 * ‖x - ax (nx A)‖ ^ 2) + rc (3 + A) 4 * Real.exp (-0 * ‖x - ax (nx A)‖ ^ 2)) = … -/ exact congrArg _ (congrArg₂ _ (scg fun j hj => by rw [tf_ht hA hj, (c j hj).1]) (by simp))
    have e2 : ∑ t ∈ range nft, ∑ j ∈ range (frl t), frw (fst t + j) * g1 (fra t) (frx (fst t + j)) (x 0) * (sy (fra t) (fry t) (x 1) * sy (fra t) (frz t) (x 2)) * ((fra t - 13 / 20) * ‖u x‖ ^ 2 - kd u u' x) =
        FU (fun t j => frw (fst t + j) * (fra t - 13 / 20)) x * ‖u x‖ ^ 2 + FU (fun t j => -frw (fst t + j)) x * kd u u' x := by
      simp only [FU, sum_mul, ← sum_add_distrib]; exact scg fun _ _ => scg fun _ _ => by ring
    have cs : chem σ ≤ chem 0 := by interval_cases σ; /-> hσ : 0 < 2;  iQ : HI volume (fun x => kap * kd u u' x + (VV x - chem 0 + Vt (fun A j => rc (3 + A) j) x) * ‖u x‖ ^ 2) (∫ (x : Space), kap * kd u u' x + (VV x - chem 0 + Vt (fun A j => rc (3 + A) j) x) * ‖u x‖ ^ 2)  ⊢ chem 0 ≤ chem 0 -/ exacts [le_rfl, ch]
    rw [e2, ← sum_mul, e1, ← LG]; simp only [sr3, lw, le, Matrix.cons_val, if_true, one_ne_zero, OfNat.ofNat_ne_zero, OfNat.ofNat_ne_one, if_false, Nat.reduceAdd] at p2 ⊢
    --> p2 : (nu x)⁻¹ ≤ … + (lk * (13 / 20 * 1 + lc * (-2 * la 1 * Real.exp (-lq))) * LG x ^ 0 + lk * (13 / 20 * (-2 * lc) + lc * (la 0 + la 1 - 2 * la 1 * (lq - 1))) * LG x ^ 1 + lk * (13 / 20 * lc ^ 2 + lc * (-lc * (la 0 + la 1))) * LG x ^ 2) - (chem 0 + rc 3 4 + rc 4 4 + rc 5 4)
    --> ⊢ (long)
    linear_combination mul_le_mul_of_nonneg_right p1 (kd_nn (u := u) (u' := u') x) + mul_le_mul_of_nonneg_right (add_le_add p2 cs) (sq_nonneg ‖u x‖)
  --> this : ∫ (x : Space), (nu x)⁻¹ * ‖u x‖ ^ 2 ≤ ((∫ (x : Space), kap * kd u u' x + (VV x - chem σ + Vt (fun A j => rc (3 + A) j) x) * ‖u x‖ ^ 2) + ∑ i ∈ range nft, ∑ i_1 ∈ range (frl i), I i i_1 - lk * J - 8 * (rg 3 + rg 4 + rg 5) * ∫ (x : Space), kd u u' x) + ∑ i ∈ range 3, ∫ (x : Space), -Rf (3 + i) (‖x - ax (nx i)‖ ^ 2) * ‖u x‖ ^ 2
  have k1 : ∑ t ∈ range nft, ∑ j ∈ range (frl t), I t j ≤ ∑ i ∈ range nf, fw (i / 2) * ∑ b ∈ range 2, ‖ov (Fr b i) u‖ ^ 2 := by
    rw [nf, sum_mr, fst, sum_blk]
    --> ⊢ … ≤ ∑ t ∈ range nft, ∑ j ∈ range (frl t), ∑ j_1 ∈ range 2, fw (((∑ h ∈ range t, frl h + j) * 2 + j_1) / 2) * ∑ b ∈ range 2, ‖ov (Fr b ((∑ h ∈ range t, frl h + j) * 2 + j_1)) u‖ ^ 2
    exact sle fun t a => sle fun j b => (i2 t j a b).trans_eq (scg fun i hi => by rw [← fst, show ((fst t + j) * 2 + i) / 2 = fst t + j by omega])
  rw [sr3] at this; /-> this : ∫ (x : Space), (nu x)⁻¹ * ‖u x‖ ^ 2 ≤ … + (((∫ (x : Space), -Rf (3 + 0) (‖x - ax (nx 0)‖ ^ 2) * ‖u x‖ ^ 2) + ∫ (x : Space), -Rf (3 + 1) (‖x - ax (nx 1)‖ ^ 2) * ‖u x‖ ^ 2) + ∫ (x : Space), -Rf (3 + 2) (‖x - ax (nx 2)‖ ^ 2) * ‖u x‖ ^ 2) -/ linarith [hy 0 l03, hy 1 l13, hy 2 l23, mul_nonneg k0 J0]
end Numerics
end TabS
open Finset MeasureTheory
open scoped RealInnerProductSpace ComplexConjugate

noncomputable section
def rz : Space ≃ₗᵢ[ℝ] Space := LinearIsometryEquiv.piLpCongrRight 2 ![.refl ℝ ℝ, .refl ℝ ℝ, .neg ℝ]
@[simp] theorem rz0 (x : Space) : rz x 0 = x 0 := rfl
@[simp] theorem rz1 (x : Space) : rz x 1 = x 1 := rfl
@[simp] theorem rz2 (x : Space) : rz x 2 = -x 2 := rfl
@[simp] theorem rzz (x : Space) : rz (rz x) = x := by ext k; revert k; apply f3 <;> simp
def Par (b : ℕ) (f : Space → ℂ) : Prop := ∀ x, f (rz x) = (-1) ^ b * f x
def sk : Fin 3 → ℝ := ![1, 1, -1]
theorem HD.rfl' {k : Fin 3} {f f' : Space → ℂ} (h : HD (ev k) f f') : HD (ev k) (fun x => f (rz x)) fun x => sk k * f' (rz x) := fun x => by
  --> ⊢ HasDerivAt (fun t => (fun x => f (rz x)) (x + t • ev k)) ((fun x => ↑(sk k) * f' (rz x)) x) 0
  have e : rz (ev k) = sk k • ev k := by ext j; clear h; revert j k; /-> ⊢ ∀ {k : Fin 3} (j : Fin 3), (rz (ev k)).ofLp j = (sk k • ev k).ofLp j -/ apply f3 <;> apply f3 <;> simp [sk, ev]
  have := (h (rz x)).scomp_of_eq 0 (hasDerivAt_mul_const (sk k)) (by simp)
  --> this : HasDerivAt ((fun t => f (rz x + t • ev k)) ∘ fun x => x * sk k) (sk k • f' (rz x)) 0
  simp only [map_add, map_smul, e, smul_smul]; /-> ⊢ HasDerivAt (fun t => f (rz x + (t * sk k) • ev k)) (↑(sk k) * f' (rz x)) 0 -/ exact this
theorem Sob.rfl' {u u'} (h : Sob u u') : Sob (fun x => u (rz x)) fun k x => sk k * u' k (rz x) := by
  have t : ∀ {f : Space → ℂ}, Tame f → Tame fun x => f (rz x) := fun h => ⟨h.1.comp rz.continuous, fun k => (h.2 k).imp fun _ h x => by simpa using h (rz x)⟩
  obtain ⟨w, a, b, c⟩ := h.w
  --> w : Space → ℂ;  a : Tame w;  b : HD (ev 1) (u' 0) w;  c : HD (ev 0) (u' 1) w
  exact ⟨t h.t, fun k => (t (h.t' k)).cmul _, fun k => (h.d k).rfl', _, ((t a).cmul _).cmul _, b.rfl'.cmul _, c.rfl'.cmul _⟩
theorem Par.hi {b f u} (p : Par b f) (a : Tame f) (c : Tame u) : HI volume (fun x => conj (f x) * u (rz x)) ((-1) ^ b * ov f u) :=
  (((ov_hi a c).mul ((-1) ^ b)).mp rz.measurePreserving).cg (fun x => by have := p (rz x); rw [rzz] at this; rw [this]; simp [mul_assoc]) rfl
theorem Par.z {b c f u} (p : Par b f) (q : Par c u) (a : Tame f) (d : Tame u) (e : (-1 : ℂ) ^ b ≠ (-1) ^ c) : ov f u = 0 :=
  (mul_eq_mul_right_iff.1 ((p.hi a d).uq ((ov_hi a d).mul _) fun x => by rw [q, mul_left_comm])).resolve_left e
theorem solve {n : ℕ} {m : ℕ → ℕ → ℝ} {e : ℝ} (h : PSD n fun i j => m i j - if i = j then e else 0) (he : 0 < e) (b : ℕ → ℂ) :
    ∃ s : ℕ → ℂ, ∀ i < n, ∑ j ∈ range n, m i j • s j = b i := by
  have u := unit_of (.of fun i j : Fin n => m i j) he fun x hx => by simpa [hx] using h.fin x
  --> u : IsUnit (Matrix.of fun i j => m ↑i ↑j).det
  refine ⟨ext0 fun j => ∑ k, (Matrix.of fun i j : Fin n => m i j)⁻¹ j k • b k, fun i hi => ?_⟩
  --> i : ℕ;  hi : i < n
  --> ⊢ ∑ j ∈ range n, m i j • ext0 (fun j => ∑ k, (Matrix.of fun i j => m ↑i ↑j)⁻¹ j k • b ↑k) j = b i
  have := congrFun₂ (Matrix.mul_nonsing_inv _ u) ⟨i, hi⟩
  --> this : ∀ (b : Fin n), ((Matrix.of fun i j => m ↑i ↑j) * (Matrix.of fun i j => m ↑i ↑j)⁻¹) ⟨i, hi⟩ b = 1 ⟨i, hi⟩ b
  simp only [Matrix.mul_apply, Matrix.of_apply] at this
  --> this : ∀ (b : Fin n), ∑ j, m i ↑j * (Matrix.of fun i j => m ↑i ↑j)⁻¹ j b = 1 ⟨i, hi⟩ b
  simp only [sum_range, ext0_ap, smul_sum, smul_smul]; rw [sum_comm]; /-> ⊢ ∑ y, ∑ x, (m i ↑x * (Matrix.of fun i j => m ↑i ↑j)⁻¹ x y) • b ↑y = b i -/ simp only [← sum_smul, this, Matrix.one_apply, ite_smul, zero_smul, one_smul, sum_ite_eq, mem_univ, if_true]
theorem QF_blk {n : ℕ} (A B C : ℕ → ℕ → ℝ) (h : Numerics.psd (n + n) fun I J => if I < n then if J < n then A I J else 0 else if J < n then B (I - n) J else C (I - n) (J - n)) (s m : ℕ → ℂ) :
    0 ≤ QF n A s s + QF n B m s + QF n C m m := by
  refine (QF_nn h fun I => if I < n then s I else m (I - n)).trans_eq ?_
  --> ⊢ (QF (n + n) (fun I J => if I < n then if J < n then A I J else 0 else if J < n then B (I - n) J else C (I - n) (J - n)) (fun I => if I < n then s I else m (I - n)) fun I => if I < n then s I else m (I - n)) = …
  simp only [QF, sum_range_add]; simp [sum_range, sum_add_distrib, add_assoc, -Complex.inner]
theorem QF_neg {n : ℕ} {m : ℕ → ℕ → ℝ} {c d : ℕ → ℂ} : QF n (fun i j => -m i j) c d = -QF n m c d := by simp only [QF, neg_mul, sum_neg_distrib]
theorem ov_l {n : ℕ} {f : ℕ → Space → ℂ} {u} (a : ∀ i < n, Tame (f i)) (b : Tame u) (c : ℕ → ℝ) : ov (fun x => ∑ i ∈ range n, c i * f i x) u = ∑ i ∈ range n, c i • ov (f i) u :=
  ((HI.sr fun i hi => (ov_hi (a i hi) b).mul (c i : ℂ)).cg (fun x => by simp [sum_mul, mul_assoc]) rfl).2
theorem bessel {ν : Space → ℝ} (hν : ∀ x, 0 < ν x) {e : Space → ℂ} (te : Tame e) {N : ℝ} (hN : HI volume (fun x => (ν x)⁻¹ * ‖e x‖ ^ 2) N) {M : ℕ} {τ : ℕ → Space → ℂ}
    (tτ : ∀ I < M, Tame (τ I)) (o : ∀ I < M, ov (τ I) e = 0) (G L : ℕ → ℕ → ℝ) (hG : ∀ I < M, ∀ J < M, GI ν (τ I) (τ J) (G I J))
    (p : Numerics.psd M fun k l => (if k = l then 1 else 0) - ∑ I ∈ range (k + 1), L k I * ∑ J ∈ range (l + 1), L l J * G I J)
    (n : ℕ) (f : ℕ → Space → ℂ) (C Y R : ℕ → ℕ → ℝ) (tf : ∀ q < n, Tame (f q)) (hC : ∀ q < n, ∀ I < M, GI ν (τ I) (f q) (C q I)) (hY : ∀ q < n, ∀ r < n, GI ν (f q) (f r) (Y q r))
    (hR : ∀ q r, R q r = if r ≤ q then Y q r - ∑ k ∈ range M, (∑ I ∈ range (k + 1), L k I * C q I) * ∑ I ∈ range (k + 1), L k I * C r I else 0) (c : ℕ → ℂ) :
    2 * ∑ q ∈ range n, ⟪c q, ov (f q) e⟫ - QF n (fun q r => if r ≤ q then R q r else R r q) c c ≤ N := by
  obtain ⟨b, hb⟩ : ∃ b : ℕ → ℕ → ℝ, ∀ q k, ∑ I ∈ range (k + 1), L k I * C q I = b q k := ⟨fun q k => ∑ I ∈ range (k + 1), L k I * C q I, fun _ _ => rfl⟩
  obtain ⟨y, hy⟩ : ∃ y : ℕ → ℂ, ∀ k, ∑ q ∈ range n, b q k • c q = y k := ⟨fun k => ∑ q ∈ range n, b q k • c q, fun _ => rfl⟩
  have i2 := ov_ip (n := M) (fun k hk => Tame.sr (n := k + 1) (fun I _ => tτ I (by omega)) fun I => L k I) te y
  --> i2 : HI volume (fun x => ⟪∑ i ∈ range M, y i * ∑ i_1 ∈ range (i + 1), ↑(L i i_1) * τ i_1 x, e x⟫) (∑ i ∈ range M, ⟪y i, ov (fun x => ∑ i_1 ∈ range (i + 1), ↑(L i i_1) * τ i_1 x) e⟫)
  have i4 := gram_qf (n := M) (fun k hk q hq => GI.l (n := k + 1) (L k) fun I _ => hC q hq I (by omega)) y c
  --> i4 : HI volume (fun p => ν p * ⟪∑ q ∈ range M, y q * ∑ i ∈ range (q + 1), ↑(L q i) * τ i p, ∑ r ∈ range n, c r * f r p⟫) (∑ q ∈ range M, ∑ r ∈ range n, (∑ i ∈ range (q + 1), L q i * C r i) * ⟪y q, c r⟫)
  have i5 := gram_qf (n := M) (m := M) (fun k hk l hl => GI.l (n := k + 1) (L k) fun I _ => GI.r (n := l + 1) (L l) fun J _ => hG I (by omega) J (by omega)) y y
  --> i5 : HI volume (fun p => ν p * ⟪∑ q ∈ range M, y q * ∑ i ∈ range (q + 1), ↑(L q i) * τ i p, ∑ r ∈ range M, y r * ∑ i ∈ range (r + 1), ↑(L r i) * τ i p⟫) (∑ q ∈ range M, ∑ r ∈ range M, (∑ i ∈ range (q + 1), L q i * ∑ i_1 ∈ range (r + 1), L r i_1 * G i i_1) * ⟪y q, y r⟫)
  have k1 := ((((ov_ip tf te c).sub (i2.cg (b := 0) (fun _ => rfl) (sum_eq_zero fun k hk => by
    --> k : ℕ;  hk : k ∈ range M  ⊢ ⟪y k, ov (fun x => ∑ i ∈ range (k + 1), ↑(L k i) * τ i x) e⟫ = 0
    have := mem_range.1 hk
    --> this : k < M
    rw [ov_l (fun I _ => tτ I (by omega)) te, sum_eq_zero fun I hI => by rw [o I (by have := mem_range.1 hI; omega), smul_zero], inner_zero_right]).symm)).mul 2).sub
    (((gram_qf hY c c).sub (i4.mul 2)).add i5)).le hN fun x => by
      --> x : Space  ⊢ (long)
      have : ∀ F W : ℂ, 2 * (⟪F, e x⟫ - ⟪W, e x⟫) - (ν x * ⟪F, F⟫ - 2 * (ν x * ⟪W, F⟫) + ν x * ⟪W, W⟫) ≤ (ν x)⁻¹ * ‖e x‖ ^ 2 := fun F W => by
        --> F W : ℂ
        --> ⊢ 2 * (⟪F, e x⟫ - ⟪W, e x⟫) - (ν x * ⟪F, F⟫ - 2 * (ν x * ⟪W, F⟫) + ν x * ⟪W, W⟫) ≤ (ν x)⁻¹ * ‖e x‖ ^ 2
        have := amgm (e x) (W - F) _ (hν x); simp only [cip, cns, Complex.sub_re, Complex.sub_im] at this ⊢; /-> this : 0 ≤ 2 * ((e x).re * (W.re - F.re) + (e x).im * (W.im - F.im)) + ((e x).re ^ 2 + (e x).im ^ 2) / ν x + ν x * ((W.re - F.re) ^ 2 + (W.im - F.im) ^ 2)  ⊢ 2 * (F.re * (e x).re + F.im * (e x).im - (W.re * (e x).re + W.im * (e x).im)) - (ν x * (F.re * F.re + F.im * F.im) - 2 * (ν x * (W.re * F.re + W.im * F.im)) + ν x * (W.re * W.re + W.im * W.im)) ≤ (ν x)⁻¹ * ((e x).re ^ 2 + (e x).im ^ 2) -/ linear_combination this
      exact this _ _
  --> k1 : 2 * (∑ i ∈ range n, ⟪c i, ov (f i) e⟫ - 0) - (∑ q ∈ range n, ∑ r ∈ range n, Y q r * ⟪c q, c r⟫ - 2 * ∑ q ∈ range M, ∑ r ∈ range n, (∑ i ∈ range (q + 1), L q i * C r i) * ⟪y q, c r⟫ + ∑ q ∈ range M, ∑ r ∈ range M, (∑ i ∈ range (q + 1), L q i * ∑ i_1 ∈ range (r + 1), L r i_1 * G i i_1) * ⟪y q, y r⟫) ≤ N
  have k2 := QF_nn p y
  --> k2 : 0 ≤ QF M (fun k l => (if k = l then 1 else 0) - ∑ I ∈ range (k + 1), L k I * ∑ J ∈ range (l + 1), L l J * G I J) y y
  rw [QF_sub, QF_d, QF] at k2
  --> k2 : 0 ≤ ∑ i ∈ range M, 1 * ⟪y i, y i⟫ - ∑ i ∈ range M, ∑ j ∈ range M, (∑ I ∈ range (i + 1), L i I * ∑ J ∈ range (j + 1), L j J * G I J) * ⟪y i, y j⟫
  have k3 : ∀ k, ∑ q ∈ range n, b q k * ⟪y k, c q⟫ = ⟪y k, y k⟫ := fun k => by simp only [← real_inner_smul_right, ← inner_sum, hy]
  simp only [hb, k3, one_mul] at k1 k2 hR
  --> k1 : … - (… - 2 * ∑ x ∈ range M, ⟪y x, y x⟫ + …) ≤ N;  k2 : 0 ≤ ∑ x ∈ range M, ⟪y x, y x⟫ - …
  --> hR : ∀ (q r : ℕ), R q r = if r ≤ q then Y q r - ∑ x ∈ range M, b q x * b r x else 0
  have k4 : QF n (fun q r => if r ≤ q then R q r else R r q) c c = QF n (fun q r => Y q r - ∑ k ∈ range M, b q k * b r k) c c := scg fun q hq => scg fun r hr => by
    --> q : ℕ;  hq : q < n;  r : ℕ;  hr : r < n
    --> ⊢ … q r * ⟪c q, c r⟫ = (fun q r => Y q r - ∑ k ∈ range M, b q k * b r k) q r * ⟪c q, c r⟫
    simp only [hR]; split_ifs; rfl; swap; /-> h✝¹ : ¬r ≤ q;  h✝ : ¬q ≤ r  ⊢ 0 * ⟪c q, c r⟫ = (Y q r - ∑ x ∈ range M, b q x * b r x) * ⟪c q, c r⟫ -/ omega
    --> h✝¹ : ¬r ≤ q;  h✝ : q ≤ r
    --> ⊢ (Y r q - ∑ x ∈ range M, b r x * b q x) * ⟪c q, c r⟫ = (Y q r - ∑ x ∈ range M, b q x * b r x) * ⟪c q, c r⟫
    simp only [(hY q hq r hr).uq (hY r hr q hq).symm, mul_comm (b r _)]
  rw [k4, QF_sub, QF_sum]; simp only [QF, ← isum, hy]; /-> ⊢ … - (∑ i ∈ range n, ∑ j ∈ range n, Y i j * ⟪c i, c j⟫ - ∑ k ∈ range M, ⟪y k, y k⟫) ≤ N -/ linarith
theorem tight {c r : ℝ} (h : c + r < 0) (p e : ℂ) : c * ‖p + e‖ ^ 2 + -c * r / (c + r) * ⟪p, p⟫ + r * ‖e‖ ^ 2 ≤ 0 := by
  refine le_of_eq_of_le ?_ (div_nonpos_of_nonneg_of_nonpos (sq_nonneg ‖c • p + (c + r) • e‖) h.le)
  --> ⊢ c * ‖p + e‖ ^ 2 + -c * r / (c + r) * ⟪p, p⟫ + r * ‖e‖ ^ 2 = ‖c • p + (c + r) • e‖ ^ 2 / (c + r)
  have := h.ne
  --> this : c + r ≠ 0
  simp only [cip, cns, Complex.add_re, Complex.add_im, Complex.smul_re, Complex.smul_im, smul_eq_mul]; field_simp; /-> ⊢ c * (((p.re + e.re) ^ 2 + (p.im + e.im) ^ 2) * (c + r) + -(r * (p.re ^ 2 + p.im ^ 2))) + r * (c + r) * (e.re ^ 2 + e.im ^ 2) = (c * p.re + e.re * (c + r)) ^ 2 + (c * p.im + e.im * (c + r)) ^ 2 -/ ring
namespace Numerics
def Q1 (σ : ℕ) (u : Space → ℂ) (u' : Fin 3 → Space → ℂ) : ℝ := ∫ y, kap * kd u u' y + (VF y - chem σ) * ‖u y‖ ^ 2
def vg (g : ℕ) (a : ℕ → ℕ) (x : Space) : ℂ := ∑ t ∈ range (gl g), tf (gst g + t) x * bas a x
variable [Fact Facts]
theorem Q1_hi (σ : ℕ) {u u'} (h : Sob u u') : HI volume (fun y => kap * kd u u' y + (VF y - chem σ) * ‖u y‖ ^ 2) (Q1 σ u u') := ((h.tk.cmul kap).add (h.t.sq.mul (VF_m.sub (.const _)))).hi
theorem bas_par {a : ℕ → ℕ} {b : ℕ} (h : OKb a) (k : fp (a 2) = b ∧ fct 2 (a 2) = 0) : Par b (bas a) := fun x => by
  --> ⊢ bas a (_root_.rz x) = (-1) ^ b * bas a x
  have := fv_rf l23 (h 2 l23) (x 2)
  --> this : fv 2 0 (a 2) (rf 2 (fct 2 (a 2)) (x.ofLp 2)) = (-1) ^ fp (a 2) * Complex.exp (↑(fk 2 (2 * fct 2 (a 2)) * x.ofLp 2) * Complex.I) * fv 2 0 (a 2) (x.ofLp 2)
  simp [k.1, k.2, rf, fk] at this; simp [bas, P3, this]; /-> this : fv 2 0 (a 2) (-x.ofLp 2) = (-1) ^ b * fv 2 0 (a 2) (x.ofLp 2)  ⊢ fv 0 0 (a 0) (x.ofLp 0) * fv 1 0 (a 1) (x.ofLp 1) * ((-1) ^ b * fv 2 0 (a 2) (x.ofLp 2)) = (-1) ^ b * (fv 0 0 (a 0) (x.ofLp 0) * fv 1 0 (a 1) (x.ofLp 1) * fv 2 0 (a 2) (x.ofLp 2)) -/ ring
theorem Fr_par {b i : ℕ} (hb : b < 2) (hi : i < nf) : Par b (Fr b i) := fun x => by
  --> ⊢ Fr b i (_root_.rz x) = (-1) ^ b * Fr b i x
  have : ∀ n s, s < fst n → ∃ t < n, ∃ j < frl t, s = fst t + j := fun n s => by
    --> n s : ℕ  ⊢ s < fst n → ∃ t < n, ∃ j < frl t, s = fst t + j
    induction n with
    --> ⊢ s < fst 0 → ∃ t < 0, ∃ j < frl t, s = fst t + j
    | zero => simp [fst]
    | succ n ih =>
      --> ih : s < fst n → ∃ t < n, ∃ j < frl t, s = fst t + j
      --> ⊢ s < fst (n + 1) → ∃ t < n + 1, ∃ j < frl t, s = fst t + j
      intro h; rw [fst, sum_range_succ, ← fst] at h
      --> h : s < fst n + frl n
      by_cases e : s < fst n
      --> e : s < fst n
      exacts [(ih e).imp fun _ a => ⟨by omega, a.2⟩, ⟨n, by omega, s - fst n, by omega, by omega⟩]
  obtain ⟨t, a, j, c, e⟩ := this nft (i / 2) (by unfold nf at hi; /-> hi : i < fst nft * 2  ⊢ i / 2 < fst nft -/ omega)
  --> t : ℕ;  a : t < nft;  j : ℕ;  c : j < frl t;  e : i / 2 = fst t + j
  obtain ⟨q1, q2, -⟩ := ((F_fr t a j c).2.2 b hb).1 2 l23
  --> q1 : qd (fq (fst t + j) 2 b) = 2;  q2 : qp (fq (fst t + j) 2 b) = b
  simp only [Fr, mul_sum]; refine scg fun j _ => ?_
  --> c : j✝ < frl t;  e : i / 2 = fst t + j✝;  q1 : qd (fq (fst t + j✝) 2 b) = 2
  --> q2 : qp (fq (fst t + j✝) 2 b) = b;  x✝ : j < 2
  --> ⊢ ↑(fg i j) * P3 (fun d => fr1 (fi b i j d)) (_root_.rz x) = (-1) ^ b * (↑(fg i j) * P3 (fun d => fr1 (fi b i j d)) x)
  interval_cases b <;> simp [P3, fi, e, (fr1_eq _ _).2.2 q1, q2, g1_neg, -mul_eq_mul_left_iff] <;> ring
theorem vg_one (a : ℕ → ℕ) : vg ngr a = bas a := by ext x; /-> x : Space  ⊢ vg ngr a x = bas a x -/ simp [vg, F_one.1, ← nv.eq_1, tf_one]
theorem vg_t {g : ℕ} (hg : g < ngr + 1) {a} (h : OKb a) : Tame (vg g a) := .sum _ fun _ k => (bas_ts h).s.t.mul (tf_m (gst_lt hg (mem_range.1 k))).ofReal
theorem split {M b : ℕ} {a : ℕ → ℕ → ℕ} (ok : ∀ I < M, OKb (a I)) (pa : ∀ I < M, Par b (bas (a I))) (T : ℕ → ℕ → ℝ) (P : ℕ → ℕ → ℕ → ℝ)
    (gT : ∀ I < M, ∀ J < M, GI (fun _ => 1) (tb (a I)) (bas (a J)) (T I J)) (gP : ∀ t < nv + 13, ∀ I < M, ∀ J < M, GI (tf t) (bas (a I)) (bas (a J)) (P t I J))
    (ps : PSD M fun i j => T i j - if i = j then 0.0000000000001 else 0) {u u'} (h : Sob u u') (pu : Par b u) : ∃ (s : ℕ → ℂ) (e : Space → ℂ) (N : ℝ), Tame e ∧ Par b e ∧
    HI volume (fun x => (nu x)⁻¹ * ‖e x‖ ^ 2) N ∧ (∀ I < M, ov (tb (a I)) e = 0) ∧ (∀ I < M, ov (bas (a I)) e = ov (bas (a I)) u - ∑ J ∈ range M, P nv I J • s J) ∧
    kap * QF M T s s + (∑ t ∈ range nv, QF M (P t) s s + ∑ A ∈ range 3, ∑ j ∈ range 4, hr A j * QF M (P (ht A j)) s s) - chem 0 * QF M (P nv) s s +
      2 * (∑ g ∈ range ngr, ∑ I ∈ range M, ⟪s I, ov (vg g (a I)) e⟫ - chem 0 * ∑ I ∈ range M, ⟪s I, ov (bas (a I)) e⟫) + N ≤
      Q1 0 u u' + ∑ i ∈ range nf, fw (i / 2) * ∑ b ∈ range 2, ‖ov (Fr b i) e‖ ^ 2 := by
  obtain ⟨s, hs⟩ := solve ps (by norm_num) fun I => ov (tb (a I)) u
  --> s : ℕ → ℂ;  hs : ∀ i < M, ∑ j ∈ range M, T i j • s j = ov (tb (a i)) u
  have ts := fun I hI => bas_ts (ok I hI)
  --> ts : ∀ I < M, TS (bas (a I)) (bas' (a I)) (tb (a I))
  have tP := TS.sr ts s
  --> tP : TS (fun x => ∑ i ∈ range M, s i * bas (a i) x) (fun k x => ∑ i ∈ range M, s i * bas' (a i) k x) fun x => ∑ i ∈ range M, s i * tb (a i) x
  have se := h.add tP.s (-1)
  --> se : Sob (fun x => u x + -1 * ∑ i ∈ range M, s i * bas (a i) x) fun k x => u' k x + -1 * ∑ i ∈ range M, s i * bas' (a i) k x
  have ove : ∀ {f : Space → ℂ} (r : ℕ → ℝ), Tame f → (∀ J < M, GI (fun _ => 1) f (bas (a J)) (r J)) → ov f (fun x => u x + -1 * ∑ I ∈ range M, s I * bas (a I) x) = ov f u - ∑ J ∈ range M, r J • s J :=
    fun r t g => (((ov_hi t h.t).sub (HI.sr fun J hJ => (g J hJ).one.mul (s J))).cg (fun x => by simp only [mul_left_comm (s _), ← mul_sum]; ring) (by simp [mul_comm])).2
  --> ove : ∀ {f : Space → ℂ} (r : ℕ → ℝ), Tame f → (∀ J < M, GI (fun x => 1) f (bas (a J)) (r J)) → (ov f fun x => u x + -1 * ∑ I ∈ range M, s I * bas (a I) x) = ov f u - ∑ J ∈ range M, r J • s J
  have o := fun I hI => (ove _ (ts I hI).tt (gT I hI)).trans (sub_eq_zero.2 (hs I hI).symm)
  --> o : ∀ I < M, (ov (tb (a I)) fun x => u x + -1 * ∑ I ∈ range M, s I * bas (a I) x) = 0
  obtain ⟨N, Q, iN, iQ, l⟩ := stage1 two_pos se
  --> N Q : ℝ;  iN : HI volume (fun x => (nu x)⁻¹ * ‖u x + -1 * ∑ i ∈ range M, s i * bas (a i) x‖ ^ 2) N
  --> iQ : HI volume (fun x => kap * kd (fun x => u x + -1 * ∑ i ∈ range M, s i * bas (a i) x) (fun k x => u' k x + -1 * ∑ i ∈ range M, s i * bas' (a i) k x) x + (VV x - chem 0 + Vt (fun A j => rc (3 + A) j) x) * ‖u x + -1 * ∑ i ∈ range M, s i * bas (a i) x‖ ^ 2) Q
  --> l : N ≤ Q + ∑ i ∈ range nf, fw (i / 2) * ∑ b ∈ range 2, ‖ov (Fr b i) fun x => u x + -1 * ∑ i ∈ range M, s i * bas (a i) x‖ ^ 2
  refine ⟨s, _, N, se.t, fun x => ?_, iN, o, fun I hI => ove _ (ts I hI).s.t fun J hJ => by simpa only [funext tf_one] using gP nv (by omega) I hI J hJ, ?_⟩
  --> x : Space
  --> ⊢ (fun x => u x + -1 * ∑ i ∈ range M, s i * bas (a i) x) (_root_.rz x) = (-1) ^ b * (fun x => u x + -1 * ∑ i ∈ range M, s i * bas (a i) x) x
  · dsimp only; rw [pu x, scg fun I hI => (congrArg (s I * ·) (pa I hI x)).trans (mul_left_comm ..), ← mul_sum]; /-> ⊢ (-1) ^ b * u x + -1 * ((-1) ^ b * ∑ i ∈ range M, s i * bas (a i) x) = (-1) ^ b * (u x + …) -/ ring
  --> ⊢ … + 2 * (∑ g ∈ range ngr, ∑ I ∈ range M, ⟪s I, ov (vg g (a I)) fun x => u x + -1 * ∑ i ∈ range M, s i * bas (a i) x⟫ - chem 0 * ∑ I ∈ range M, ⟪s I, ov (bas (a I)) fun x => u x + -1 * ∑ i ∈ range M, s i * bas (a i) x⟫) + N ≤ Q1 0 u u' + ∑ i ∈ range nf, fw (i / 2) * ∑ b ∈ range 2, ‖ov (Fr b i) fun x => u x + -1 * ∑ i ∈ range M, s i * bas (a i) x‖ ^ 2
  have iK := tP.kin; have iX := tP.re se
  --> iK : HI volume (kd (fun x => ∑ i ∈ range M, s i * bas (a i) x) fun k x => ∑ i ∈ range M, s i * bas' (a i) k x) (∫ (x : Space), ⟪∑ i ∈ range M, s i * tb (a i) x, ∑ i ∈ range M, s i * bas (a i) x⟫)
  --> iX : HI volume (fun x => ∑ k, ⟪Dm (fun x => ∑ i ∈ range M, s i * bas (a i) x) (fun k x => ∑ i ∈ range M, s i * bas' (a i) k x) k x, Dm (fun x => u x + -1 * ∑ i ∈ range M, s i * bas (a i) x) (fun k x => u' k x + -1 * ∑ i ∈ range M, s i * bas' (a i) k x) k x⟫ / 2) (∫ (x : Space), ⟪∑ i ∈ range M, s i * tb (a i) x, u x + -1 * ∑ i ∈ range M, s i * bas (a i) x⟫)
  rw [((gram_qf gT s s).cg (fun _ => (one_mul _).symm) rfl).2] at iK
  --> iK : HI volume … (∑ q ∈ range M, ∑ r ∈ range M, T q r * ⟪s q, s r⟫)
  rw [(ov_ip (fun I hI => (ts I hI).tt) se.t s).2, sum_eq_zero (s := range M) fun I hI => by rw [o I (mem_range.1 hI), inner_zero_right]] at iX
  --> iX : HI volume … 0
  have iV := fun t ht => gram_qf (gP t ht) s s
  --> iV : ∀ t < nv + 13, HI volume (fun p => tf t p * ⟪∑ q ∈ range M, s q * bas (a q) p, ∑ r ∈ range M, s r * bas (a r) p⟫) (∑ q ∈ range M, ∑ r ∈ range M, P t q r * ⟪s q, s r⟫)
  have := ((((((iK.mul kap).add ((HI.sr (n := nv) fun t _ => iV t (by omega)).add (HI.sr fun A hA => HI.sr fun j hj => (iV _ (ht_lt hA hj)).mul (hr A j)))).sub ((iV nv (by omega)).mul (chem 0))).add
    (((HI.sr (n := ngr) fun g _ => ov_ip (fun I hI => vg_t (g := g) (by omega) (ok I hI)) se.t s).sub ((ov_ip (fun I hI => (ts I hI).s.t) se.t s).mul (chem 0))).mul 2)).add iQ).add (iX.mul (2 * kap))).le (Q1_hi 0 h) fun x => by
    --> x : Space  ⊢ (long)
    have e1 : ∀ g, ∑ I ∈ range M, s I * vg g (a I) x = (∑ t ∈ range (gl g), tf (gst g + t) x) • ∑ I ∈ range M, s I * bas (a I) x := fun g => by
      --> g : ℕ
      --> ⊢ ∑ I ∈ range M, s I * vg g (a I) x = (∑ t ∈ range (gl g), tf (gst g + t) x) • ∑ I ∈ range M, s I * bas (a I) x
      rw [smul_sum]; /-> ⊢ ∑ I ∈ range M, s I * vg g (a I) x = ∑ x_1 ∈ range M, … • (s x_1 * bas (a x_1) x) -/ exact scg fun _ _ => by simp only [vg, ← sum_mul, Complex.real_smul]; push_cast; /-> x✝ : x✝¹ < M  ⊢ s x✝¹ * ((∑ i ∈ range (gl g), ↑(tf (gst g + i) x)) * bas (a x✝¹) x) = (∑ i ∈ range (gl g), ↑(tf (gst g + i) x)) * (s x✝¹ * bas (a x✝¹) x) -/ ring
    have e2 : ∑ g ∈ range ngr, ∑ t ∈ range (gl g), tf (gst g + t) x = VV x := (sum_blk gl (tf · x) ngr).symm
    simp only [e1, real_inner_smul_left, ← mul_assoc (hr _ _), ← sum_mul, e2, kd, Dm, Fin.sum_univ_three]; rw [← VV, ← Vt]
    generalize ∑ I ∈ range M, s I * bas (a I) x = p
    --> p : ℂ  ⊢ (long)
    have : Vt (fun A j => nq A * rc A j) x * ‖p + (u x - p)‖ ^ 2 + Vt hr x * ⟪p, p⟫ + Vt (fun A j => rc (3 + A) j) x * ‖u x - p‖ ^ 2 ≤ 0 := by
      simp only [Vt, sum_mul, ← sum_add_distrib]; refine sum_nonpos fun A hA => sum_nonpos fun j hj => ?_
      --> A : ℕ;  hA : A ∈ range 3;  j : ℕ;  hj : j ∈ range 4
      --> ⊢ nq A * rc A j * tf (ht A j) x * ‖p + (u x - p)‖ ^ 2 + hr A j * tf (ht A j) x * ⟪p, p⟫ + rc (3 + A) j * tf (ht A j) x * ‖u x - p‖ ^ 2 ≤ 0
      rw [mem_range] at hA hj; unfold hr
      --> hA : A < 3;  hj : j < 4
      --> ⊢ … + -nq A * rc A j * rc (3 + A) j / (nq A * rc A j + rc (3 + A) j) * tf (ht A j) x * ⟪p, p⟫ + … ≤ 0
      linear_combination mul_le_mul_of_nonneg_left (tight ((F_ht A hA).2.2.2 j hj).2.1 p (u x - p)) (show 0 ≤ tf (ht A j) x by rw [tf_ht hA hj]; /-> ⊢ 0 ≤ Real.exp (-ra A j * ‖x - ax (nx A)‖ ^ 2) -/ positivity)
    simp only [VF, tf_one, neg_one_mul, cip, cns, Complex.add_re, Complex.add_im, Complex.sub_re, Complex.sub_im, Complex.neg_re, Complex.neg_im, Complex.mul_re, Complex.mul_im, Complex.I_re, Complex.I_im, Complex.ofReal_im] at this ⊢
    --> this : Vt (fun A j => nq A * rc A j) x * ((p.re + ((u x).re - p.re)) ^ 2 + (p.im + ((u x).im - p.im)) ^ 2) + Vt hr x * (p.re * p.re + p.im * p.im) + Vt (fun A j => rc (3 + A) j) x * (((u x).re - p.re) ^ 2 + ((u x).im - p.im) ^ 2) ≤ 0
    --> ⊢ (long)
    linear_combination this
  unfold QF; /-> ⊢ kap * ∑ i ∈ range M, ∑ j ∈ range M, T i j * ⟪s i, s j⟫ + (∑ t ∈ range nv, ∑ i ∈ range M, ∑ j ∈ range M, P t i j * ⟪s i, s j⟫ + ∑ A ∈ range 3, ∑ j ∈ range 4, hr A j * ∑ i ∈ range M, ∑ j_1 ∈ range M, P (ht A j) i j_1 * ⟪s i, s j_1⟫) - chem 0 * ∑ i ∈ range M, ∑ j ∈ range M, P nv i j * ⟪s i, s j⟫ + … + N ≤ … -/ linarith
theorem blk0 {σ : ℕ} (hσ : σ < 2) {u u'} (h : Sob u u') (pu : Par 0 u) (m : ℕ → ℂ) (hm : ∀ I < mm0, ov (bas (bx0 I)) u = m I) :
    0 ≤ Q1 0 u u' + QF mm0 (fun I J => zt σ (0 + I) (0 + J)) m m := by
  have ok : ∀ I < mm0, OKb (bx0 I) := fun I hI => F_ix (0 + I) (by omega)
  obtain ⟨s, e, N, te, pe, iN, o, ot, l⟩ := split ok (fun I hI => bas_par (ok I hI) (F_par0 I hI)) bt0 bp0 (fun I hI J hJ => GI.l tc fun j _ => to_ok (ok I hI) (ok J hJ) (tv j))
    (fun t ht I hI J hJ => (tq_ok ht (ok I hI) (ok J hJ) fun _ => 0).1.mv) F_bt0 h pu
  --> s : ℕ → ℂ;  e : Space → ℂ;  N : ℝ;  te : Tame e;  pe : Par 0 e
  --> iN : HI volume (fun x => (nu x)⁻¹ * ‖e x‖ ^ 2) N;  o : ∀ I < mm0, ov (tb (bx0 I)) e = 0
  --> ot : ∀ I < mm0, ov (bas (bx0 I)) e = ov (bas (bx0 I)) u - ∑ J ∈ range mm0, bp0 nv I J • s J
  --> l : kap * QF mm0 bt0 s s + (∑ t ∈ range nv, QF mm0 (bp0 t) s s + ∑ A ∈ range 3, ∑ j ∈ range 4, hr A j * QF mm0 (bp0 (ht A j)) s s) - chem 0 * QF mm0 (bp0 nv) s s + 2 * (∑ g ∈ range ngr, ∑ I ∈ range mm0, ⟪s I, ov (vg g (bx0 I)) e⟫ - chem 0 * ∑ I ∈ range mm0, ⟪s I, ov (bas (bx0 I)) e⟫) + N ≤ Q1 0 u u' + ∑ i ∈ range nf, fw (i / 2) * ∑ b ∈ range 2, ‖ov (Fr b i) e‖ ^ 2
  have be := bessel nu_pos te iN (fun I hI => (bas_ts (ok I hI)).tt) o bn0 bm0 (fun I hI J hJ => by unfold bn0; split_ifs; exacts [rr_ok (ok I hI) (ok J hJ), (rr_ok (ok J hJ) (ok I hI)).symm]) F_bq0
  have bv : ∀ g < ngr + 1, ∀ c : ℕ → ℂ, 2 * ∑ I ∈ range mm0, ⟪c I, ov (vg g (bx0 I)) e⟫ - QF mm0 (br0 g) c c ≤ N := fun g hg =>
    be mm0 (fun I => vg g (bx0 I)) (bv0 g) (fun I J => ∑ s ∈ range (gl g), ∑ t ∈ range (gl g), bj0 (gst g + s) (gst g + t) I J) (bg0 g) (fun I hI => vg_t hg (ok I hI))
      (fun J hJ I hI => GI.l tc fun j _ => GI.r1 fun t ht => (tq_ok (gst_lt hg ht) (ok I hI) (ok J hJ) (tv j)).2)
      (fun I hI J hJ => GI.l1 fun s hs => GI.r1 fun t ht => jj_ok hg hs ht (ok I hI) (ok J hJ)) fun _ _ => rfl
  have fq := fun i hi j hj => (F_fi i hi).2 0 (by omega) j hj
  --> fq : ∀ i < nf, ∀ j < 2, ∀ d < 3, qd (fi 0 i j d) = d ∧ 0 < qa (fi 0 i j d)
  obtain ⟨th, t1⟩ := F_gth
  --> th : ∀ g < ngr + 2, 0 < gth g;  t1 : ∑ g ∈ range (ngr + 2), gth g ≤ 1
  have k1 : ∑ i ∈ range nf, fw (i / 2) * ∑ b ∈ range 2, ‖ov (Fr b i) e‖ ^ 2 ≤ gth (ngr + 1) * N := by
    have t0 := th (ngr + 1) (by omega)
    --> t0 : 0 < gth (ngr + 1)
    have a := be nf (Fr 0) bf0 (fun a b => ∑ i ∈ range 2, fg a i * ∑ j ∈ range 2, fg b j * pw3 fun d w => ff2 (fi 0 a i d) (fi 0 b j d) w) bd0 (fun _ hi => Fr_t (by omega) hi)
      (fun a ha I hI => GI.l tc fun i _ => GI.r (fg a) fun j hj => g_pw fun d hd => ff1_ok hd (fq a ha j hj d hd) (ok I hI d hd) (tv i d))
      (fun a ha b hb => GI.l (fg a) fun i hi => GI.r (fg b) fun j hj => g_pw fun d hd => ff2_ok hd (fq a ha i hi d hd) (fq b hb j hj d hd)) (fun _ _ => rfl)
      fun i => (fw (i / 2) / gth (ngr + 1)) • ov (Fr 0 i) e
    --> a : (2 * ∑ q ∈ range nf, ⟪(fw (q / 2) / gth (ngr + 1)) • ov (Fr 0 q) e, ov (Fr 0 q) e⟫ - QF nf (fun q r => if r ≤ q then bd0 q r else bd0 r q) (fun i => (fw (i / 2) / gth (ngr + 1)) • ov (Fr 0 i) e) fun i => (fw (i / 2) / gth (ngr + 1)) • ov (Fr 0 i) e) ≤ N
    have b := QF_nn F_bd0 fun i => (fw (i / 2) / gth (ngr + 1)) • ov (Fr 0 i) e
    --> b : 0 ≤ QF nf (fun a b => (if a = b then gth (ngr + 1) / fw (a / 2) else 0) - if b ≤ a then bd0 a b else bd0 b a) (fun i => (fw (i / 2) / gth (ngr + 1)) • ov (Fr 0 i) e) fun i => (fw (i / 2) / gth (ngr + 1)) • ov (Fr 0 i) e
    rw [QF_sub, QF_d, sub_nonneg] at b
    --> b : (QF nf (fun a b => if b ≤ a then bd0 a b else bd0 b a) … …) ≤ ∑ i ∈ range nf, gth (ngr + 1) / fw (i / 2) * ⟪(fw (i / 2) / gth (ngr + 1)) • ov (Fr 0 i) e, (fw (i / 2) / gth (ngr + 1)) • ov (Fr 0 i) e⟫
    refine le_trans (le_of_eq ?_) (mul_le_mul_of_nonneg_left ((sub_le_sub_left b _).trans a) t0.le)
    --> ⊢ … = gth (ngr + 1) * (2 * ∑ q ∈ range nf, ⟪(fw (q / 2) / gth (ngr + 1)) • ov (Fr 0 q) e, ov (Fr 0 q) e⟫ - ∑ i ∈ range nf, gth (ngr + 1) / fw (i / 2) * ⟪(fw (i / 2) / gth (ngr + 1)) • ov (Fr 0 i) e, (fw (i / 2) / gth (ngr + 1)) • ov (Fr 0 i) e⟫)
    rw [mul_sum, ← sum_sub_distrib, mul_sum]; refine scg fun i hi => ?_
    --> i : ℕ;  hi : i < nf
    --> ⊢ … = gth (ngr + 1) * (2 * ⟪…, ov (Fr 0 i) e⟫ - gth (ngr + 1) / fw (i / 2) * ⟪…, (fw (i / 2) / gth (ngr + 1)) • ov (Fr 0 i) e⟫)
    have := (F_fi i hi).1
    --> this : 0 < fw (i / 2)
    rw [sr2, (Fr_par (b := 1) (by omega) hi).z pe (Fr_t (by omega) hi) te (by norm_num), norm_zero, real_inner_smul_left, real_inner_smul_left, real_inner_smul_right, real_inner_self_eq_norm_sq]; field_simp; /-> ⊢ ‖ov (Fr 0 i) e‖ ^ 2 + 0 ^ 2 = ‖ov (Fr 0 i) e‖ ^ 2 * (2 - 1) -/ ring
  have k2 : ∑ g ∈ range ngr, (-2 * ∑ I ∈ range mm0, ⟪s I, ov (vg g (bx0 I)) e⟫ - 1 / gth g * QF mm0 (br0 g) s s) ≤ ∑ g ∈ range ngr, gth g * N := sle fun g hg => by
    --> g : ℕ;  hg : g < ngr
    --> ⊢ -2 * ∑ I ∈ range mm0, ⟪s I, ov (vg g (bx0 I)) e⟫ - 1 / gth g * QF mm0 (br0 g) s s ≤ gth g * N
    have t0 := th g (by omega)
    --> t0 : 0 < gth g
    refine le_trans (le_of_eq ?_) (mul_le_mul_of_nonneg_left (bv g (by omega) fun I => (-1 / gth g) • s I) t0.le)
    --> ⊢ … = gth g * (2 * ∑ I ∈ range mm0, ⟪(-1 / gth g) • s I, ov (vg g (bx0 I)) e⟫ - QF mm0 (br0 g) (fun I => (-1 / gth g) • s I) fun I => (-1 / gth g) • s I)
    simp only [QF, real_inner_smul_left, real_inner_smul_right, mul_left_comm (br0 _ _ _), ← mul_sum]; /-> ⊢ … - 1 / gth g * ∑ i ∈ range mm0, ∑ j ∈ range mm0, br0 g i j * ⟪s i, s j⟫ = gth g * (2 * (-1 / gth g * ∑ I ∈ range mm0, ⟪s I, ov (vg g (bx0 I)) e⟫) - -1 / gth g * (-1 / gth g * ∑ i ∈ range mm0, ∑ i_1 ∈ range mm0, br0 g i i_1 * ⟪s i, s i_1⟫)) -/ field_simp
  have k3 : QF mm0 b20 (fun I => ov (bas (bx0 I)) e) (fun I => ov (bas (bx0 I)) e) ≤ gth ngr * N := by
    refine le_trans (le_of_eq ?_) (mul_le_mul_of_nonneg_left (bv ngr (by omega) fun K => ∑ I ∈ range mm0, bk0 I K • ov (bas (bx0 I)) e) (th _ (by omega)).le)
    --> ⊢ … = gth ngr * (2 * ∑ I ∈ range mm0, ⟪∑ I_1 ∈ range mm0, bk0 I_1 I • ov (bas (bx0 I_1)) e, ov (vg ngr (bx0 I)) e⟫ - QF mm0 (br0 ngr) (fun K => ∑ I ∈ range mm0, bk0 I K • ov (bas (bx0 I)) e) fun K => ∑ I ∈ range mm0, bk0 I K • ov (bas (bx0 I)) e)
    unfold b20; rw [QF_mul, QF_sub, QF_mul, QF_r, QF_l]; refine congrArg _ (congrArg₂ _ (congrArg _ (scg fun I _ => ?_)) rfl)
    --> I : ℕ;  x✝ : I < mm0
    --> ⊢ ∑ j ∈ range mm0, (fun I J => bk0 J I) I j * ⟪(fun I => ov (bas (bx0 I)) e) I, (fun I => ov (bas (bx0 I)) e) j⟫ = …
    rw [vg_one, sum_inner]; /-> ⊢ … = ∑ i ∈ range mm0, ⟪bk0 i I • ov (bas (bx0 i)) e, ov (bas (bx0 I)) e⟫ -/ exact scg fun J _ => by rw [real_inner_smul_left, real_inner_comm]
  have k4 := QF_blk (fun I J => b50 I J + chem 0 * b30 J I) (fun I J => -b40 J I - dl I J (2 * chem 0)) (fun I J => zt σ (0 + I) (0 + J) + b20 I J) (F_fin0 σ hσ) s m
  --> k4 : 0 ≤ QF mm0 (fun I J => b50 I J + chem 0 * b30 J I) s s + QF mm0 (fun I J => -b40 J I - dl I J (2 * chem 0)) m s + QF mm0 (fun I J => zt σ (0 + I) (0 + J) + b20 I J) m m
  obtain ⟨y, hy⟩ : ∃ y : ℕ → ℂ, (fun K => ∑ J ∈ range mm0, b30 J K • s J) = y := ⟨_, rfl⟩
  have e1 : ∀ c, QF mm0 (fun I J => b40 J I) c s = QF mm0 b20 c y + QF mm0 b20 y c := fun c => by unfold b40; /-> c : ℕ → ℂ  ⊢ QF mm0 (fun I J => ∑ K ∈ range mm0, b30 J K * (b20 I K + b20 K I)) c s = QF mm0 b20 c y + QF mm0 b20 y c -/ rw [← QF_r b30, hy, QF_add, QF_t (m := b20)]
  have e2 : QF mm0 (fun I J => ∑ K ∈ range mm0, b30 I K * b40 J K) s s = QF mm0 b20 y y + QF mm0 b20 y y := by rw [← QF_l b30, hy, e1]
  have e3 : QF mm0 (fun I J => b30 J I) s s = ∑ I ∈ range mm0, ⟪s I, y I⟫ := by simp only [← hy, inner_sum, real_inner_smul_right, QF]
  have e4 : ∀ I < mm0, ov (bas (bx0 I)) e = m I - y I := fun I hI => by rw [ot I hI, hm I hI, ← hy]; /-> I : ℕ;  hI : I < mm0  ⊢ m I - ∑ J ∈ range mm0, bp0 nv I J • s J = m I - (fun K => ∑ J ∈ range mm0, b30 J K • s J) I -/ rfl
  rw [show QF mm0 (bp0 nv) s s = _ from e3, scg fun I hI => (congrArg (⟪s I, ·⟫) (e4 I hI)).trans (inner_sub_right ..), sum_sub_distrib] at l
  --> l : … - chem 0 * ∑ I ∈ range mm0, ⟪s I, y I⟫ + 2 * (… - chem 0 * (∑ x ∈ range mm0, ⟪s x, m x⟫ - ∑ x ∈ range mm0, ⟪s x, y x⟫)) + N ≤ …
  rw [show QF mm0 b20 (fun I => ov (bas (bx0 I)) e) (fun I => ov (bas (bx0 I)) e) = QF mm0 b20 m m - QF mm0 b20 m y - (QF mm0 b20 y m - QF mm0 b20 y y) by
    simp only [QF, ← sum_sub_distrib]; exact scg fun I hI => scg fun J hJ => by rw [e4 I hI, e4 J hJ]; simp only [inner_sub_left, inner_sub_right]; ring] at k3
  --> k3 : QF mm0 b20 m m - QF mm0 b20 m y - (QF mm0 b20 y m - QF mm0 b20 y y) ≤ gth ngr * N
  simp only [b50, dl, QF_add, QF_sub, QF_mul, QF_neg, QF_d, e1, e2, e3] at k4
  simp only [QF_sum, QF_mul, ← mul_sum, fun i => real_inner_comm (s i) (m i)] at k4
  --> k4 : 0 ≤ kap * QF mm0 bt0 s s + (∑ k ∈ range nv, QF mm0 (bp0 k) s s + ∑ x ∈ range 3, ∑ x_1 ∈ range 4, hr x x_1 * QF mm0 (bp0 (ht x x_1)) s s) - ∑ x ∈ range ngr, 1 / gth x * QF mm0 (br0 x) s s + 1 / 2 * (QF mm0 b20 y y + QF mm0 b20 y y) + chem 0 * ∑ I ∈ range mm0, ⟪s I, y I⟫ + (-(QF mm0 b20 m y + QF mm0 b20 y m) - 2 * chem 0 * ∑ i ∈ range mm0, ⟪s i, m i⟫) + (QF mm0 (fun i j => zt σ (0 + i) (0 + j)) m m + QF mm0 b20 m m)
  rw [sum_sub_distrib, ← mul_sum, ← sum_mul] at k2
  --> k2 : -2 * ∑ i ∈ range ngr, ∑ I ∈ range mm0, ⟪s I, ov (vg i (bx0 I)) e⟫ - ∑ x ∈ range ngr, 1 / gth x * QF mm0 (br0 x) s s ≤ (∑ i ∈ range ngr, gth i) * N
  rw [sum_range_succ, sum_range_succ] at t1
  --> t1 : ∑ x ∈ range ngr, gth x + gth ngr + gth (ngr + 1) ≤ 1
  linear_combination l + k1 + k2 + k3 + k4 + mul_le_mul_of_nonneg_right t1 (iN.nn fun x => by have := nu_pos x; /-> x : Space;  this : 0 < nu x  ⊢ 0 ≤ (nu x)⁻¹ * ‖e x‖ ^ 2 -/ positivity)
theorem blk1 {σ : ℕ} (hσ : σ < 2) {u u'} (h : Sob u u') (pu : Par 1 u) (m : ℕ → ℂ) (hm : ∀ I < mm1, ov (bas (bx1 I)) u = m I) :
    0 ≤ Q1 0 u u' + QF mm1 (fun I J => zt σ (mm0 + I) (mm0 + J)) m m := …  -- left out, as it's much like another proof
theorem onebody {σ : ℕ} (hσ : σ < 2) {u u'} (h : Sob u u') : 0 ≤ Q1 σ u u' + QF (mm0 + mm1) (zr σ) (fun I => ov (bas (ix I)) u) fun I => ov (bas (ix I)) u := by
  have k : 0 ≤ Q1 0 u u' + QF (mm0 + mm1) (zt σ) (fun I => ov (bas (ix I)) u) fun I => ov (bas (ix I)) u := by
    have o : ∀ {b f} (c : ℂ), Par b f → Tame f → c * (-1) ^ b = 1 → ov f (fun x => u x + c * u (_root_.rz x)) = (2 : ℝ) • ov f u := fun c p t e =>
      (((ov_hi t h.t).add ((p.hi t h.t).mul c)).cg (fun _ => by ring) (by rw [← mul_assoc, e, two_smul, one_mul])).2
    have a := blk0 hσ (h.add h.rfl' 1) (fun x => by simp [add_comm]) (fun I => (2 : ℝ) • ov (bas (ix (0 + I))) u) fun I hI => o _ (bas_par (F_ix (0 + I) (by omega)) (F_par0 I hI)) (ix_t _ (by omega)) (by simp)
    --> a : 0 ≤ (Q1 0 (fun x => u x + 1 * u (_root_.rz x)) fun k x => u' k x + 1 * (↑(sk k) * u' k (_root_.rz x))) + QF mm0 (fun I J => zt σ (0 + I) (0 + J)) (fun I => 2 • ov (bas (ix (0 + I))) u) fun I => 2 • ov (bas (ix (0 + I))) u
    have b := blk1 hσ (h.add h.rfl' (-1)) (fun x => by simp [add_comm]) (fun I => (2 : ℝ) • ov (bas (ix (mm0 + I))) u) fun I hI => o _ (bas_par (F_ix (mm0 + I) (by omega)) (F_par1 I hI)) (ix_t _ (by omega)) (by simp)
    --> b : 0 ≤ (Q1 0 (fun x => u x + -1 * u (_root_.rz x)) fun k x => u' k x + -1 * (↑(sk k) * u' k (_root_.rz x))) + QF mm1 (fun I J => zt σ (mm0 + I) (mm0 + J)) (fun I => 2 • ov (bas (ix (mm0 + I))) u) fun I => 2 • ov (bas (ix (mm0 + I))) u
    have c := ((Q1_hi 0 (h.add h.rfl' 1)).add (Q1_hi 0 (h.add h.rfl' (-1)))).uq (((Q1_hi 0 h).add ((Q1_hi 0 h).mp _root_.rz.measurePreserving)).mul 2) fun x => by
      --> x : Space  ⊢ (long)
      have e : ∀ t < nv + 13, tf t (_root_.rz x) = tf t x := fun t h => by simp [tf_eq h]
      rw [show VF (_root_.rz x) = VF x from congrArg₂ _ (scg fun t _ => e t (by omega)) (scg fun A a => scg fun j b => congrArg _ (e _ (ht_lt a b)))]
      simp only [kd, Dm, Fin.sum_univ_three, Av0, Av1, Av2, rz0, rz1, cns]; simp [sk]; ring
    --> c : ((Q1 0 (fun x => u x + 1 * u (_root_.rz x)) fun k x => u' k x + 1 * (↑(sk k) * u' k (_root_.rz x))) + Q1 0 (fun x => u x + -1 * u (_root_.rz x)) fun k x => u' k x + -1 * (↑(sk k) * u' k (_root_.rz x))) = 2 * (Q1 0 u u' + Q1 0 u u')
    simp only [QF, real_inner_smul_left, real_inner_smul_right, mul_left_comm (zt _ _ _), ← mul_sum, zero_add] at a b
    --> a : 0 ≤ … + 2 * (2 * ∑ i ∈ range mm0, ∑ i_1 ∈ range mm0, zt σ i i_1 * ⟪ov (bas (ix i)) u, ov (bas (ix i_1)) u⟫)
    --> b : 0 ≤ … + 2 * (2 * ∑ i ∈ range mm1, ∑ i_1 ∈ range mm1, zt σ (mm0 + i) (mm0 + i_1) * ⟪ov (bas (ix (mm0 + i))) u, ov (bas (ix (mm0 + i_1))) u⟫)
    simp only [QF, sum_range_add, sum_add_distrib]
    have z1 := fun I (a : I ∈ range mm0) J (b : J ∈ range mm1) => F_zt I (mem_range.1 a) J (mem_range.1 b) σ hσ
    --> z1 : ∀ I ∈ range mm0, ∀ J ∈ range mm1, zt σ I (mm0 + J) = 0 ∧ zt σ (mm0 + J) I = 0  ⊢ (long)
    simp +contextual only [z1, zero_mul, sum_const_zero]; /-> ⊢ 0 ≤ Q1 0 u u' + (∑ x ∈ range mm0, ∑ x_1 ∈ range mm0, zt σ x x_1 * ⟪ov (bas (ix x)) u, ov (bas (ix x_1)) u⟫ + 0 + (0 + ∑ x ∈ range mm1, ∑ x_1 ∈ range mm1, zt σ (mm0 + x) (mm0 + x_1) * ⟪ov (bas (ix (mm0 + x))) u, ov (bas (ix (mm0 + x_1))) u⟫)) -/ linarith
  unfold zt at k; interval_cases σ; /-> hσ : 0 < 2;  k : 0 ≤ Q1 0 u u' + QF (mm0 + mm1) (fun I J => if 0 = 0 then zr 0 I J else zr 0 I J + (chem 0 - chem 1) * ∑ k ∈ range nxv, xv k I * xv k J) (fun I => ov (bas (ix I)) u) fun I => ov (bas (ix I)) u  ⊢ 0 ≤ Q1 0 u u' + QF (mm0 + mm1) (zr 0) (fun I => ov (bas (ix I)) u) fun I => ov (bas (ix I)) u -/ · simpa using k
  --> hσ : 1 < 2
  --> k : 0 ≤ Q1 0 u u' + QF (mm0 + mm1) (fun I J => if 1 = 0 then zr 1 I J else zr 1 I J + (chem 0 - chem 1) * ∑ k ∈ range nxv, xv k I * xv k J) (fun I => ov (bas (ix I)) u) fun I => ov (bas (ix I)) u
  --> ⊢ 0 ≤ Q1 1 u u' + QF (mm0 + mm1) (zr 1) (fun I => ov (bas (ix I)) u) fun I => ov (bas (ix I)) u
  simp only [one_ne_zero, if_false, QF_add, QF_mul, QF_sum] at k
  --> k : 0 ≤ Q1 0 u u' + ((QF (mm0 + mm1) (zr 1) (fun I => ov (bas (ix I)) u) fun I => ov (bas (ix I)) u) + (chem 0 - chem 1) * ∑ k ∈ range nxv, QF (mm0 + mm1) (fun i j => xv k i * xv k j) (fun I => ov (bas (ix I)) u) fun I => ov (bas (ix I)) u)
  have e := (Q1_hi 1 h).uq ((Q1_hi 0 h).add (h.t.sq.hi.mul (chem 0 - chem 1))) fun _ => by ring
  --> e : Q1 1 u u' = Q1 0 u u' + (chem 0 - chem 1) * ∫ (x : Space), ‖u x‖ ^ 2
  have a := dualineq (w := fun _ => 1) (fun _ => one_pos) (n := nxv) (fun k _ l _ => GI.l (xv k) fun I hI => GI.r (xv l) fun J hJ => to_ok (F_ix I hI) (F_ix J hJ) fun _ => 0)
    (fun k _ => (ov_hi (Tame.sr ix_t fun I => xv k I) h.t).cg (fun _ => rfl) (ov_l ix_t h.t _).symm) (h.t.sq.hi.cg (by simp) rfl) fun k => ∑ I ∈ range (mm0 + mm1), xv k I • ov (bas (ix I)) u
  have b := QF_nn F_xv fun k => ∑ I ∈ range (mm0 + mm1), xv k I • ov (bas (ix I)) u
  --> b : 0 ≤ QF nxv (fun k l => dl k l 1 - ∑ I ∈ range (mm0 + mm1), xv k I * xs l I) (fun k => ∑ I ∈ range (mm0 + mm1), xv k I • ov (bas (ix I)) u) fun k => ∑ I ∈ range (mm0 + mm1), xv k I • ov (bas (ix I)) u
  unfold dl at b; rw [QF_sub, QF_d, sub_nonneg] at b
  --> b : (QF nxv (fun k l => …) … …) ≤ ∑ i ∈ range nxv, 1 * ⟪∑ I ∈ range (mm0 + mm1), xv i I • ov (bas (ix I)) u, ∑ I ∈ range (mm0 + mm1), xv i I • ov (bas (ix I)) u⟫
  have c := mul_le_mul_of_nonneg_left ((sub_le_sub_left b _).trans a) (sub_nonneg.2 F_lan.2.2.2.2.2)
  --> c : (chem 0 - chem 1) * (2 * ∑ q ∈ range nxv, ⟪∑ i ∈ range (mm0 + mm1), xv q i • ov (bas (ix i)) u, ∑ I ∈ range (mm0 + mm1), xv q I • ov (bas (ix I)) u⟫ - ∑ i ∈ range nxv, 1 * ⟪∑ I ∈ range (mm0 + mm1), xv i I • ov (bas (ix I)) u, ∑ I ∈ range (mm0 + mm1), xv i I • ov (bas (ix I)) u⟫) ≤ (chem 0 - chem 1) * ∫ (x : Space), ‖u x‖ ^ 2
  simp only [one_mul, isum] at c; unfold QF at k ⊢; linarith
end Numerics
end
open Finset MeasureTheory
open scoped RealInnerProductSpace ComplexConjugate

noncomputable section
section
variable {F : Type} [SeminormedAddCommGroup F] [InnerProductSpace ℝ F]
def mvv (sp : ℕ → ℕ) (X : ℕ → ℕ → F) (n : ℕ) (α : ℕ → ℕ → ℕ → ℝ) (σ τ q : ℕ) : F := ∑ P ∈ range n ×ˢ range n, (if sp P.1 = σ ∧ sp P.2 = τ then α P.1 P.2 q else 0) • X P.1 P.2
def Q4 (X : ℕ → ℕ → F) (n m : ℕ) (z : ℕ → ℕ → ℕ → ℕ → ℝ) : ℝ := ∑ k ∈ range n, ∑ l ∈ range n, ∑ i ∈ range m, ∑ j ∈ range m, z k l i j * ⟪X k l, X i j⟫
theorem spin_sum {sp : ℕ → ℕ} (hs : ∀ k, sp k < 2) (X : ℕ → ℕ → F) (n a b : ℕ) (Y : ℕ → ℕ → ℝ) (α β : ℕ → ℕ → ℕ → ℝ) (z : ℕ → ℕ → ℕ → ℕ → ℝ)
    (h : ∀ k < a, ∀ l < a, ∀ i < b, ∀ j < b, ∑ q ∈ range n, α k l q * ∑ r ∈ range n, β i j r * Y q r = z k l i j) :
    ∑ σ ∈ range 2, ∑ τ ∈ range 2, QF n Y (mvv sp X a α σ τ) (mvv sp X b β σ τ) = Q4 X a b fun k l i j => if sp k = sp i ∧ sp l = sp j then z k l i j else 0 := by
  simp only [QF, mvv, isum, mul_sum, sum_comm (γ := ℕ) (α := ℕ × ℕ)]; simp only [sum_product]
  --> ⊢ ∑ x ∈ range a, ∑ x_1 ∈ range a, ∑ x_2 ∈ range b, ∑ x_3 ∈ range b, ∑ x_4 ∈ range 2, ∑ x_5 ∈ range 2, ∑ x_6 ∈ range n, ∑ x_7 ∈ range n, Y x_6 x_7 * (((if sp x = x_4 ∧ sp x_1 = x_5 then α x x_1 x_6 else 0) * if sp x_2 = x_4 ∧ sp x_3 = x_5 then β x_2 x_3 x_7 else 0) * ⟪X x x_1, X x_2 x_3⟫) = …
  refine scg fun k hk => scg fun l hl => scg fun i hi => scg fun j hj => ?_
  --> k : ℕ;  hk : k < a;  l : ℕ;  hl : l < a;  i : ℕ;  hi : i < b;  j : ℕ;  hj : j < b
  --> ⊢ ∑ x ∈ range 2, ∑ x_1 ∈ range 2, ∑ x_2 ∈ range n, ∑ x_3 ∈ range n, Y x_2 x_3 * (((if sp k = x ∧ sp l = x_1 then α k l x_2 else 0) * if sp i = x ∧ sp j = x_1 then β i j x_3 else 0) * ⟪X k l, X i j⟫) = (fun k l i j => …) k l i j * ⟪X k l, X i j⟫
  rw [sum_eq_single_of_mem (sp k) (mem_range.2 (hs k)) fun _ _ e => by simp [e.symm], sum_eq_single_of_mem (sp l) (mem_range.2 (hs l)) fun _ _ e => by simp [e.symm]]
  --> ⊢ ∑ x ∈ range n, ∑ x_1 ∈ range n, Y x x_1 * (((if sp k = sp k ∧ sp l = sp l then α k l x else 0) * if sp i = sp k ∧ sp j = sp l then β i j x_1 else 0) * ⟪X k l, X i j⟫) = …
  simp only [and_self, if_true, @eq_comm _ (sp i), @eq_comm _ (sp j), ← h k hk l hl i hi j hj]; split_ifs; swap; /-> h✝ : ¬(sp k = sp i ∧ sp l = sp j)  ⊢ ∑ x ∈ range n, ∑ x_1 ∈ range n, Y x x_1 * (α k l x * 0 * ⟪X k l, X i j⟫) = 0 * ⟪X k l, X i j⟫ -/ simp
  --> h✝ : sp k = sp i ∧ sp l = sp j
  --> ⊢ ∑ x ∈ range n, ∑ x_1 ∈ range n, Y x x_1 * (α k l x * β i j x_1 * ⟪X k l, X i j⟫) = (∑ q ∈ range n, α k l q * ∑ r ∈ range n, β i j r * Y q r) * ⟪X k l, X i j⟫
  simp only [mul_sum, sum_mul]; /-> ⊢ … = ∑ x ∈ range n, ∑ i_1 ∈ range n, α k l x * (β i j i_1 * Y x i_1) * ⟪X k l, X i j⟫ -/ exact scg fun _ _ => scg fun _ _ => by ring
theorem Q4_as {X : ℕ → ℕ → F} {n m : ℕ} (h : ∀ k < m + n, ∀ l < m + n, X l k = -X k l) (z : ℕ → ℕ → ℕ → ℕ → ℝ) :
    Q4 X (m + n) m (fun k l i j => (z k l i j - z l k i j - z k l j i + z l k j i) / 4) = Q4 X (m + n) m z := by
  have a : ∀ z : ℕ → ℕ → ℕ → ℕ → ℝ, Q4 X (m + n) m (fun k l i j => z l k i j) = -Q4 X (m + n) m z := fun z => by
    --> ⊢ (Q4 X (m + n) m fun k l i j => z l k i j) = -Q4 X (m + n) m z
    rw [Q4, sum_comm]; simp only [Q4, ← sum_neg_distrib]; /-> ⊢ ∑ y ∈ range (m + n), ∑ x ∈ range (m + n), ∑ i ∈ range m, ∑ j ∈ range m, z y x i j * ⟪X x y, X i j⟫ = ∑ x ∈ range (m + n), ∑ x_1 ∈ range (m + n), ∑ x_2 ∈ range m, ∑ x_3 ∈ range m, -(z x x_1 x_2 x_3 * ⟪X x x_1, X x_2 x_3⟫) -/ exact scg fun k hk => scg fun l hl => by rw [h k hk l hl]; /-> k : ℕ;  hk : k < m + n;  l : ℕ;  hl : l < m + n  ⊢ ∑ i ∈ range m, ∑ j ∈ range m, z k l i j * ⟪-X k l, X i j⟫ = ∑ x ∈ range m, ∑ x_1 ∈ range m, -(z k l x x_1 * ⟪X k l, X x x_1⟫) -/ simp only [inner_neg_left, mul_neg]
  have b : Q4 X (m + n) m (fun k l i j => z k l j i) = -Q4 X (m + n) m z := by
    simp only [Q4, ← sum_neg_distrib]; /-> ⊢ ∑ x ∈ range (m + n), ∑ x_1 ∈ range (m + n), ∑ x_2 ∈ range m, ∑ x_3 ∈ range m, z x x_1 x_3 x_2 * ⟪X x x_1, X x_2 x_3⟫ = ∑ x ∈ range (m + n), ∑ x_1 ∈ range (m + n), ∑ x_2 ∈ range m, ∑ x_3 ∈ range m, -(z x x_1 x_2 x_3 * ⟪X x x_1, X x_2 x_3⟫) -/ exact scg fun _ _ => scg fun _ _ => sum_comm.trans (scg fun i _ => scg fun j _ => by rw [h i (by omega) j (by omega)]; /-> x✝⁴ : x✝⁵ < m + n;  x✝² : x✝³ < m + n;  i : ℕ;  x✝¹ : i < m;  j : ℕ;  x✝ : j < m  ⊢ z x✝⁵ x✝³ i j * ⟪X x✝⁵ x✝³, -X i j⟫ = -(z x✝⁵ x✝³ i j * ⟪X x✝⁵ x✝³, X i j⟫) -/ simp)
  have c := a z; have d := a fun k l i j => z k l j i
  --> c : (Q4 X (m + n) m fun k l i j => z l k i j) = -Q4 X (m + n) m z
  --> d : (Q4 X (m + n) m fun k l i j => z l k j i) = -Q4 X (m + n) m fun k l i j => z k l j i
  simp only [Q4, div_mul_eq_mul_div, ← sum_div, add_mul, sub_mul, sum_add_distrib, sum_sub_distrib] at b c d ⊢; linarith
theorem Q4_az (X : ℕ → ℕ → F) (n m : ℕ) (sp : ℕ → ℕ) (g y : ℕ → ℕ → ℕ → ℕ → ℝ) :
    Q4 X (m + n) m (fun k l i j => if sp k = sp i ∧ sp l = sp j then if k < m ∧ l < m then g k l i j - y k l i j / 2 else g k l i j else 0) =
    Q4 X (m + n) m (fun k l i j => if sp k = sp i ∧ sp l = sp j then g k l i j else 0) - Q4 X m m (fun k l i j => if sp k = sp i ∧ sp l = sp j then y k l i j else 0) / 2 := by
  have : ∀ z, Q4 X m m z = Q4 X (m + n) m fun k l i j => if k < m ∧ l < m then z k l i j else 0 := fun z => by simp only [Q4, sum_range_add]; /-> z : ℕ → ℕ → ℕ → ℕ → ℝ  ⊢ (long) -/ simp [sum_range]
  rw [this]; simp only [Q4, sum_div, ← sum_sub_distrib]; exact scg fun _ _ => scg fun _ _ => scg fun _ _ => scg fun _ _ => by split_ifs <;> ring
theorem zb_eq {sp : ℕ → ℕ} (hs : ∀ k, sp k < 2) (M n : ℕ) (A : ℕ → ℕ → F) (E z : ℕ → ℕ → ℝ) (hz : ∀ k l, sp l ≠ sp k → z k l = 0) :
    ∑ σ ∈ range 2, QF M (fun I J => ∑ k ∈ range n, if sp k = σ then E k I * ∑ l ∈ range n, E l J * z k l else 0) (A σ) (A σ) =
    QF n z (fun k => ∑ I ∈ range M, E k I • A (sp k) I) fun k => ∑ I ∈ range M, E k I • A (sp k) I := by
  simp only [QF_sum]; rw [sum_comm]; refine scg fun k _ => ?_
  --> k : ℕ;  x✝ : k < n
  --> ⊢ ∑ x ∈ range 2, QF M (fun i j => if sp k = x then E k i * ∑ l ∈ range n, E l j * z k l else 0) (A x) (A x) = ∑ j ∈ range n, z k j * ⟪… k, (fun k => ∑ I ∈ range M, E k I • A (sp k) I) j⟫
  rw [sum_eq_single_of_mem (sp k) (mem_range.2 (hs k)) fun _ _ e => by simp [e.symm, QF]]
  --> ⊢ QF M (fun i j => if sp k = sp k then … else 0) (A (sp k)) (A (sp k)) = …
  simp only [if_true, mul_sum, QF_sum]; refine scg fun l _ => ?_
  --> l : ℕ;  x✝ : l < n
  --> ⊢ QF M (fun i j => E k i * (E l j * z k l)) (A (sp k)) (A (sp k)) = z k l * ⟪∑ I ∈ range M, E k I • A (sp k) I, ∑ I ∈ range M, E l I • A (sp l) I⟫
  by_cases e : sp l = sp k; swap; /-> e : ¬sp l = sp k -/ simp [QF, hz k l e]
  --> e : sp l = sp k
  simp only [isum, mul_sum, e]; /-> ⊢ … = ∑ x ∈ range M, ∑ i ∈ range M, z k l * (E k x * E l i * ⟪A (sp k) x, A (sp k) i⟫) -/ exact scg fun _ _ => scg fun _ _ => by ring
end
namespace Numerics
variable [Fact Facts]
theorem car0 {up : ℕ} {ψ : (Fin 24 → Space) → ℂ} {x} (S : St up ψ x) : ∑ σ ∈ range 2, QF (mm0 + mm1) (zb0 σ) (fun I => Aop σ (bas (ix I)) x) (fun I => Aop σ (bas (ix I)) x) ≤
    1 / 2 * (Ex ψ fun x => ∑ i, ∑ j, if i = j then 0 else vv 0 (x i, x j)) + cc0 := by
  obtain ⟨n0, n1, pm⟩ := F_pm0
  --> n0 : n20 ≤ 2000;  n1 : n20 = cn0 * 2
  --> pm : ∀ k < n20, pos0 k < n20 ∧ inv0 k < n20 ∧ inv0 (pos0 k) = k ∧ pos0 (inv0 k) = k
  have hs : ∀ k, sp0 k < 2 := fun k => Nat.mod_lt _ two_pos
  obtain ⟨B, hB⟩ : ∃ B : ℕ → Fk Om →ₗ[ℝ] Fk Om, ∀ k, B k = ∑ I ∈ range (mm0 + mm1), eb0 (mo0 k) I • Aop (sp0 k) (bas (ix I)) := ⟨fun k => ∑ I ∈ range (mm0 + mm1), eb0 (mo0 k) I • Aop (sp0 k) (bas (ix I)), fun _ => rfl⟩
  obtain ⟨a, c, car, b1, b2⟩ := dilate S.anc n20 n0 _ _ ix_t sf (fun k => eb0 (mo0 k)) ws0 sf_ok sp0 hs (e := 0.0000000000001) (by norm_num) F_dil0 B hB
  --> a c : ℕ → Fk Om →ₗ[ℝ] Fk Om;  car : CAR (fun i => a ↑i) fun i => c ↑i
  --> b1 : ∀ k < n20, (B k) x = ∑ m ∈ range n20, ws0 k m • (a m) x
  --> b2 : ∀ k < n20, ∀ l < n20, (B l) ((B k) x) = ∑ m ∈ range n20, ws0 k m • ∑ j ∈ range n20, ws0 l j • (a j) ((a m) x)
  have e1 : ∀ σ < 2, ∀ I < cnc 0, ∃ k < n20, Aop σ (cf 0 I) = B k ∧ ∀ m, ws0 k m = if sp0 m = σ then wt0 (mo0 m) I else 0 := fun σ hσ I hI => by
    --> σ : ℕ;  hσ : σ < 2;  I : ℕ;  hI : I < cnc 0
    --> ⊢ ∃ k < n20, Aop σ (cf 0 I) = B k ∧ ∀ (m : ℕ), ws0 k m = if sp0 m = σ then wt0 (mo0 m) I else 0
    obtain ⟨-, p1, -, p2⟩ := pm ((hs0 + I) * 2 + σ) (by rw [n1, cn0]; /-> ⊢ (hs0 + I) * 2 + σ < (hs0 + cnc 0) * 2 -/ omega)
    --> p1 : inv0 ((hs0 + I) * 2 + σ) < n20;  p2 : pos0 (inv0 ((hs0 + I) * 2 + σ)) = (hs0 + I) * 2 + σ
    have q1 : sp0 (inv0 ((hs0 + I) * 2 + σ)) = σ := by rw [sp0, p2]; /-> ⊢ ((hs0 + I) * 2 + σ) % 2 = σ -/ omega
    have q2 : mo0 (inv0 ((hs0 + I) * 2 + σ)) = hs0 + I := by rw [mo0, p2]; /-> ⊢ ((hs0 + I) * 2 + σ) / 2 = hs0 + I -/ omega
    refine ⟨_, p1, ?_, fun m => by rw [ws0, q1, q2, wt0]⟩
    --> ⊢ Aop σ (cf 0 I) = B (inv0 ((hs0 + I) * 2 + σ))
    rw [hB, q1, q2, show cf 0 I = bas (ix (cp0 I)) by ext x; simp [cf, bas, P3, (F_cp0 I hI).2]]; /-> ⊢ Aop σ (bas (ix (cp0 I))) = ∑ I_1 ∈ range (mm0 + mm1), eb0 (hs0 + I) I_1 • Aop σ (bas (ix I_1)) -/ simp [eb0, dl, (F_cp0 I hI).1]
  have e4 : ∀ i < hn0, ∀ j < hn0, ∀ f : ℕ → ℝ, ∑ q ∈ range (cnq 0), (∑ t ∈ range (qn0 (mo0 i) (mo0 j)), dl (ql0 (mo0 i) (mo0 j) t) q (qc0 (mo0 i) (mo0 j) t)) * f q =
      ∑ t ∈ range (qn0 (mo0 i) (mo0 j)), qc0 (mo0 i) (mo0 j) t * f (ql0 (mo0 i) (mo0 j) t) := fun i hi j hj f => by
    --> i : ℕ;  hi : i < hn0;  j : ℕ;  hj : j < hn0;  f : ℕ → ℝ
    --> ⊢ ∑ q ∈ range (cnq 0), (∑ t ∈ range (qn0 (mo0 i) (mo0 j)), dl (ql0 (mo0 i) (mo0 j) t) q (qc0 (mo0 i) (mo0 j) t)) * f q = ∑ t ∈ range (qn0 (mo0 i) (mo0 j)), qc0 (mo0 i) (mo0 j) t * f (ql0 (mo0 i) (mo0 j) t)
    simp only [sum_mul]; rw [sum_comm]; /-> ⊢ ∑ y ∈ range (qn0 (mo0 i) (mo0 j)), ∑ x ∈ range (cnq 0), dl (ql0 (mo0 i) (mo0 j) y) x (qc0 (mo0 i) (mo0 j) y) * f x = … -/ exact scg fun t ht => by simp [dl, F_ql0 i hi j hj t ht]
  let C (i j q : ℕ) := ∑ t ∈ range (qn0 (mo0 i) (mo0 j)), dl (ql0 (mo0 i) (mo0 j) t) q (qc0 (mo0 i) (mo0 j) t)
  let X (k l : ℕ) := a l (a k x)
  have k1 : 2 * Q4 X (hn0 + pn0) hn0 aa0 ≤ _ := le_trans (le_of_eq ?_) (dual l03 S (mvv sp0 X hn0 C))
  rotate_left
  --> ⊢ 2 * Q4 X (hn0 + pn0) hn0 aa0 = ∑ σ ∈ range 2, ∑ τ ∈ range 2, (2 * ∑ q ∈ range (cnq 0), ⟪∑ e ∈ range (cne 0 (crb 0 q)), cg 0 q e • (Aop τ (cf 0 (ceJ 0 (crb 0 q) e))) ((Aop σ (cf 0 (ceI 0 (crb 0 q) e))) x), mvv sp0 X hn0 C σ τ q⟫ - QF (cnq 0) (fun p q => cy 0 p q + dl p q (cep 0)) (mvv sp0 X hn0 C σ τ) (mvv sp0 X hn0 C σ τ))
  · rw [show Q4 X (hn0 + pn0) hn0 aa0 = _ from (Q4_as (fun k hk l hl => car.aa ⟨k, hk⟩ ⟨l, hl⟩ x) az0).trans
      (Q4_az X pn0 hn0 sp0 (fun k l i j => gm0 (mo0 k) (mo0 l) (mo0 i) (mo0 j)) fun k l i j => ym0 (mo0 k) (mo0 l) (mo0 i) (mo0 j)),
      ← spin_sum hs X (cnq 0) (hn0 + pn0) hn0 (fun p q => if p = q then 1 else 0) (fun k l q => gb0 (mo0 l) q (mo0 k)) C (fun k l i j => gm0 (mo0 k) (mo0 l) (mo0 i) (mo0 j)) fun k _ l _ i hi j hj =>
        (scg fun q hq => by simp [hq, mul_comm, C]).trans (e4 i hi j hj fun q => gb0 (mo0 l) q (mo0 k)),
      ← spin_sum hs X (cnq 0) hn0 hn0 (fun p q => cy 0 p q + dl p q (cep 0)) C C (fun k l i j => ym0 (mo0 k) (mo0 l) (mo0 i) (mo0 j)) fun k hk l hl i hi j hj => by simp only [C, e4 i hi j hj, e4 k hk l hl, ym0],
      mul_sub, mul_div_cancel₀ _ two_ne_zero]
    simp only [mul_sum (range 2), ← sum_sub_distrib]
    refine scg fun σ hσ => scg fun τ hτ => congrArg₂ _ (congrArg _ ((QF_d _).trans (scg fun q hq => (one_mul _).trans (congrArg₂ _ ?_ rfl)))) rfl
    --> σ : ℕ;  hσ : σ < 2;  τ : ℕ;  hτ : τ < 2;  q : ℕ;  hq : q < cnq 0
    --> ⊢ mvv sp0 X (hn0 + pn0) (fun k l q => gb0 (mo0 l) q (mo0 k)) σ τ q = …
    have r7 := F_cq 0 l03 q hq
    --> r7 : crb 0 q < 7
    trans ∑ e ∈ range (cne 0 (crb 0 q)), cg 0 q e • mvv sp0 X n20 (fun k l _ => wt0 (mo0 k) (ceI 0 (crb 0 q) e) * wt0 (mo0 l) (ceJ 0 (crb 0 q) e)) σ τ q
    --> ⊢ … = ∑ e ∈ range (cne 0 (crb 0 q)), cg 0 q e • mvv sp0 X n20 (fun k l x => wt0 (mo0 k) (ceI 0 (crb 0 q) e) * wt0 (mo0 l) (ceJ 0 (crb 0 q) e)) σ τ q
    · simp only [mvv, smul_sum, smul_smul]; rw [sum_comm]; refine sum_congr rfl fun P _ => ?_
      --> P : ℕ × ℕ;  x✝ : P ∈ range n20 ×ˢ range n20
      --> ⊢ (if sp0 P.1 = σ ∧ sp0 P.2 = τ then gb0 (mo0 P.2) q (mo0 P.1) else 0) • X P.1 P.2 = ∑ x ∈ range (cne 0 (crb 0 q)), (cg 0 q x * if sp0 P.1 = σ ∧ sp0 P.2 = τ then wt0 (mo0 P.1) (ceI 0 (crb 0 q) x) * wt0 (mo0 P.2) (ceJ 0 (crb 0 q) x) else 0) • X P.1 P.2
      rw [← sum_smul]; refine congrArg₂ _ ?_ rfl; split_ifs; swap; /-> h✝ : ¬(sp0 P.1 = σ ∧ sp0 P.2 = τ)  ⊢ 0 = ∑ x ∈ range (cne 0 (crb 0 q)), cg 0 q x * 0 -/ simp
      --> h✝ : sp0 P.1 = σ ∧ sp0 P.2 = τ
      --> ⊢ gb0 (mo0 P.2) q (mo0 P.1) = ∑ x ∈ range (cne 0 (crb 0 q)), cg 0 q x * (wt0 (mo0 P.1) (ceI 0 (crb 0 q) x) * wt0 (mo0 P.2) (ceJ 0 (crb 0 q) x))
      rw [cne, cst, sum_blk]; refine scg fun I hI => ?_
      --> I : ℕ;  hI : I < cnc 0
      --> ⊢ wt0 (mo0 P.1) I * ga0 q (mo0 P.2) I = ∑ j ∈ range (cln 0 (crb 0 q) I), cg 0 q (∑ h ∈ range I, cln 0 (crb 0 q) h + j) * (wt0 (mo0 P.1) (ceI 0 (crb 0 q) (∑ h ∈ range I, cln 0 (crb 0 q) h + j)) * wt0 (mo0 P.2) (ceJ 0 (crb 0 q) (∑ h ∈ range I, cln 0 (crb 0 q) h + j)))
      rw [ga0, mul_sum, ← cst]; /-> ⊢ ∑ i ∈ range (cln 0 (crb 0 q) I), wt0 (mo0 P.1) I * (cg 0 q (cst 0 (crb 0 q) I + i) * wt0 (mo0 P.2) (ceJ 0 (crb 0 q) (cst 0 (crb 0 q) I + i))) = ∑ j ∈ range (cln 0 (crb 0 q) I), cg 0 q (cst 0 (crb 0 q) I + j) * (wt0 (mo0 P.1) (ceI 0 (crb 0 q) (cst 0 (crb 0 q) I + j)) * wt0 (mo0 P.2) (ceJ 0 (crb 0 q) (cst 0 (crb 0 q) I + j))) -/ exact scg fun j hj => by rw [F_cs 0 l03 _ r7 I hI j hj]; /-> j : ℕ;  hj : j < cln 0 (crb 0 q) I  ⊢ wt0 (mo0 P.1) I * (cg 0 q (cst 0 (crb 0 q) I + j) * …) = cg 0 q (cst 0 (crb 0 q) I + j) * (wt0 (mo0 P.1) I * wt0 (mo0 P.2) (ceJ 0 (crb 0 q) (cst 0 (crb 0 q) I + j))) -/ ring
    --> ⊢ ∑ e ∈ range (cne 0 (crb 0 q)), cg 0 q e • mvv sp0 X n20 (fun k l x => wt0 (mo0 k) (ceI 0 (crb 0 q) e) * wt0 (mo0 l) (ceJ 0 (crb 0 q) e)) σ τ q = …
    refine scg fun e he => congrArg _ ?_
    --> e : ℕ;  he : e < cne 0 (crb 0 q)
    --> ⊢ mvv sp0 X n20 (fun k l x => wt0 (mo0 k) (ceI 0 (crb 0 q) e) * wt0 (mo0 l) (ceJ 0 (crb 0 q) e)) σ τ q = (Aop τ (cf 0 (ceJ 0 (crb 0 q) e))) ((Aop σ (cf 0 (ceI 0 (crb 0 q) e))) x)
    obtain ⟨k, hk, k1, k2⟩ := e1 σ hσ _ (F_ce 0 l03 _ r7 e he).1; obtain ⟨l, hl, l1, l2⟩ := e1 τ hτ _ (F_ce 0 l03 _ r7 e he).2.1
    --> k : ℕ;  hk : k < n20;  k1 : Aop σ (cf 0 (ceI 0 (crb 0 q) e)) = B k
    --> k2 : ∀ (m : ℕ), ws0 k m = if sp0 m = σ then wt0 (mo0 m) (ceI 0 (crb 0 q) e) else 0;  l : ℕ
    --> hl : l < n20;  l1 : Aop τ (cf 0 (ceJ 0 (crb 0 q) e)) = B l
    --> l2 : ∀ (m : ℕ), ws0 l m = if sp0 m = τ then wt0 (mo0 m) (ceJ 0 (crb 0 q) e) else 0
    rw [k1, l1, b2 k hk l hl]; /-> ⊢ … = ∑ m ∈ range n20, ws0 k m • ∑ j ∈ range n20, ws0 l j • (a j) ((a m) x) -/ simp only [mvv, sum_product, smul_sum, smul_smul, k2, l2, ite_zero_mul_ite_zero, X]
  --> k1 : 2 * Q4 X (hn0 + pn0) hn0 aa0 ≤ Ex ψ fun x => ∑ i, ∑ j, if i = j then 0 else vv 0 (x i, x j)
  have ch := F_ch0
  --> ch : ∀ k < n20, ∀ l < n20, ∀ i < hn0, ∀ j < hn0, ch0 k = ck0 l i j ∨ aa0 k l i j = 0
  have k2 := carmain hn0 pn0 a c car x S.n aa0 (fun _ _ _ _ => by unfold aa0; ring) (fun _ _ _ _ => by unfold aa0; ring) pw0 pe0 pf0 eta0 pv0 pu0 ps0 pl0 ka0 ma0 _ mb0 kk0 F_pw0 F_pv0 F_hh0
    (scg fun p hp => scg fun q hq => scg fun i hi => scg fun j hj => by
      --> p : ℕ;  hp : p < pn0;  q : ℕ;  hq : q < pn0;  i : ℕ;  hi : i < hn0;  j : ℕ;  hj : j < hn0
      --> ⊢ (if ch0 (hn0 + p) = ck0 (hn0 + q) i j then (aa0 (hn0 + p) (hn0 + q) i j / (pe0 (hn0 + p) + pe0 (hn0 + q) + pe0 i + pe0 j)) ^ 2 * (2 * pe0 (hn0 + p) / (pw0 i + pw0 j) + 4 * (pe0 (hn0 + p) + pe0 i) / (pw0 (hn0 + q) + pw0 j)) else 0) = (aa0 (hn0 + p) (hn0 + q) i j / (pe0 (hn0 + p) + pe0 (hn0 + q) + pe0 i + pe0 j)) ^ 2 * (2 * pe0 (hn0 + p) / (pw0 i + pw0 j) + 4 * (pe0 (hn0 + p) + pe0 i) / (pw0 (hn0 + q) + pw0 j))
      rcases ch (hn0 + p) (Nat.add_lt_add_left hp _) (hn0 + q) (Nat.add_lt_add_left hq _) i hi j hj with e | e <;> simp [e])
    (fun i hi j hj => scg fun p hp => scg fun q hq => by
      --> i : ℕ;  hi : i < hn0;  j : ℕ;  hj : j < hn0;  p : ℕ;  hp : p < pn0;  q : ℕ;  hq : q < pn0
      --> ⊢ (if ch0 (hn0 + p) = ck0 (hn0 + q) i j then (aa0 (hn0 + p) (hn0 + q) i j / (pe0 (hn0 + p) + pe0 (hn0 + q) + pe0 i + pe0 j)) ^ 2 * (2 * pe0 i / (pu0 i j p + pu0 i j q)) else 0) = (aa0 (hn0 + p) (hn0 + q) i j / (pe0 (hn0 + p) + pe0 (hn0 + q) + pe0 i + pe0 j)) ^ 2 * (2 * pe0 i / (pu0 i j p + pu0 i j q))
      rcases ch (hn0 + p) (Nat.add_lt_add_left hp _) (hn0 + q) (Nat.add_lt_add_left hq _) i hi j hj with e | e <;> simp [e]) (fun _ _ => rfl) (fun _ _ _ _ => rfl) (fun _ => rfl) fun _ _ => rfl
  rw [← show ee0 = ∑ p ∈ range pn0, ∑ q ∈ range pn0, ∑ i ∈ range hn0, ∑ j ∈ range hn0, aa0 (hn0 + p) (hn0 + q) i j ^ 2 / (pe0 (hn0 + p) + pe0 (hn0 + q) + pe0 i + pe0 j) from
    scg fun p hp => scg fun q hq => scg fun i hi => scg fun j hj => by
      --> p : ℕ;  hp : p < pn0;  q : ℕ;  hq : q < pn0;  i : ℕ;  hi : i < hn0;  j : ℕ;  hj : j < hn0
      --> ⊢ (if ch0 (hn0 + p) = ck0 (hn0 + q) i j then aa0 (hn0 + p) (hn0 + q) i j ^ 2 / (pe0 (hn0 + p) + pe0 (hn0 + q) + pe0 i + pe0 j) else 0) = aa0 (hn0 + p) (hn0 + q) i j ^ 2 / (pe0 (hn0 + p) + pe0 (hn0 + q) + pe0 i + pe0 j)
      rcases ch (hn0 + p) (Nat.add_lt_add_left hp _) (hn0 + q) (Nat.add_lt_add_left hq _) i hi j hj with e | e <;> simp [e], ← cc0] at k2
  refine le_trans ?_ (k2.trans (add_le_add (show Q4 X (hn0 + pn0) hn0 aa0 ≤ _ by linarith only [k1]) le_rfl))
  --> ⊢ … ≤ ∑ m ∈ range (hn0 + pn0), ∑ n ∈ range (hn0 + pn0), (if n < hn0 then if m < hn0 then 4 * ∑ k ∈ range hn0, aa0 m k n k + ma0 n m + if m = n then eta0 m else 0 else 4 * ∑ k ∈ range hn0, aa0 m k n k - 2 * pl0 (m - hn0) n else -if m = n then pe0 m + kk0 * pw0 m + ∑ i ∈ range hn0, ∑ j ∈ range hn0, ka0 i j * pu0 i j (m - hn0) + (2 * pf0 (m - hn0) - 1) * pv0 m else 0) * ⟪(a m) x, (a n) x⟫
  have k3 := QF_nn F_z0 fun m => a m x
  --> k3 : 0 ≤ QF n20 (fun m n => zz0 m n - ∑ k ∈ range n20, ws0 k m * zw0 n k) (fun m => (a m) x) fun m => (a m) x
  rw [QF_sub, sub_nonneg] at k3
  --> k3 : (QF n20 (fun m n => ∑ k ∈ range n20, ws0 k m * zw0 n k) (fun m => (a m) x) fun m => (a m) x) ≤ QF n20 zz0 (fun m => (a m) x) fun m => (a m) x
  refine le_trans (le_of_eq ?_) k3
  --> ⊢ … = QF n20 (fun m n => ∑ k ∈ range n20, ws0 k m * zw0 n k) (fun m => (a m) x) fun m => (a m) x
  · refine (zb_eq hs _ n20 (fun σ I => Aop σ (bas (ix I)) x) (fun k => eb0 (mo0 k)) zs0 fun _ _ e => if_neg e).trans ?_
    --> ⊢ (QF n20 zs0 (fun k => ∑ I ∈ range (mm0 + mm1), eb0 (mo0 k) I • (Aop (sp0 k) (bas (ix I))) x) fun k => ∑ I ∈ range (mm0 + mm1), eb0 (mo0 k) I • (Aop (sp0 k) (bas (ix I))) x) = …
    unfold zw0; rw [← QF_l fun m k => ws0 k m, ← QF_r fun m k => ws0 k m]
    --> ⊢ … = QF n20 zs0 (fun K => ∑ J ∈ range n20, ws0 K J • (a J) x) fun K => ∑ J ∈ range n20, ws0 K J • (a J) x
    exact scg fun k hk => scg fun l hl => by dsimp only; rw [← b1 k hk, ← b1 l hl, hB, hB]; /-> k : ℕ;  hk : k < n20;  l : ℕ;  hl : l < n20  ⊢ zs0 k l * ⟪…, ∑ I ∈ range (mm0 + mm1), eb0 (mo0 l) I • (Aop (sp0 l) (bas (ix I))) x⟫ = zs0 k l * ⟪(∑ I ∈ range (mm0 + mm1), eb0 (mo0 k) I • Aop (sp0 k) (bas (ix I))) x, (∑ I ∈ range (mm0 + mm1), eb0 (mo0 l) I • Aop (sp0 l) (bas (ix I))) x⟫ -/ simp only [LinearMap.sum_apply, LinearMap.smul_apply]
theorem car1 {up : ℕ} {ψ : (Fin 24 → Space) → ℂ} {x} (S : St up ψ x) : ∑ σ ∈ range 2, QF (mm0 + mm1) (zb1 σ) (fun I => Aop σ (bas (ix I)) x) (fun I => Aop σ (bas (ix I)) x) ≤
    1 / 2 * (Ex ψ fun x => ∑ i, ∑ j, if i = j then 0 else vv 1 (x i, x j)) + cc1 := …  -- left out, as it's much like another proof
theorem car2 {up : ℕ} {ψ : (Fin 24 → Space) → ℂ} {x} (S : St up ψ x) : ∑ σ ∈ range 2, QF (mm0 + mm1) (zb2 σ) (fun I => Aop σ (bas (ix I)) x) (fun I => Aop σ (bas (ix I)) x) ≤
    1 / 2 * (Ex ψ fun x => ∑ i, ∑ j, if i = j then 0 else vv 2 (x i, x j)) + cc2 := …  -- left out, as it's much like another proof
end Numerics
end
open Finset MeasureTheory
open scoped RealInnerProductSpace ComplexConjugate

namespace Numerics
theorem lowerb [Fact Facts] {up : ℕ} (hu : up ≤ 24) {ψ : (Fin 24 → Space) → ℂ} (h : Test ψ) (p : Pau up ψ) (n1 : ∫ x, ‖ψ x‖ ^ 2 = 1) :
    lower + up * chem 1 + (24 - up) * chem 0 ≤ En ψ := by
  obtain ⟨x, S⟩ : ∃ x, St up ψ x := st_ex (n := 22) h p n1
  have k1 : _ ≤ _ + ∑ σ ∈ range 2, QF (mm0 + mm1) (zr σ) (fun I => Aop σ (bas (ix I)) x) (fun I => Aop σ (bas (ix I)) x) := S.one _ _ VF kap chem zr ix_t VF_m fun σ hσ u u' s => onebody hσ s
  --> k1 : ∑ i, chem (spn up ↑i) ≤ (kap * Kin ψ + Ex ψ fun x => ∑ i, VF (x i)) + ∑ σ ∈ range 2, QF (mm0 + mm1) (zr σ) (fun I => (Aop σ (bas (ix I))) x) fun I => (Aop σ (bas (ix I))) x
  have e1 : ∀ n, up ≤ n → ∑ i ∈ range n, chem (spn up i) = up * chem 1 + (n - up) * chem 0 := fun n h => by
    --> n : ℕ;  h : up ≤ n  ⊢ ∑ i ∈ range n, chem (spn up i) = ↑up * chem 1 + (↑n - ↑up) * chem 0
    obtain ⟨k, rfl⟩ := Nat.exists_eq_add_of_le h; rw [sum_range_add]; /-> k : ℕ;  h : up ≤ up + k  ⊢ ∑ x ∈ range up, chem (spn up x) + ∑ x ∈ range k, chem (spn up (up + x)) = ↑up * chem 1 + (↑(up + k) - ↑up) * chem 0 -/ simp [sum_range, spn]
  rw [← sum_range fun i => chem (spn up i), e1 _ hu] at k1
  --> k1 : ↑up * chem 1 + (↑24 - ↑up) * chem 0 ≤ …
  unfold zr at k1; simp only [QF_add, QF_sum, sum_add_distrib] at k1
  have k2 : ∑ σ ∈ range 2, ∑ k ∈ range (nw σ), QF (mm0 + mm1) (fun I J => wv σ k I * wv σ k J) (fun I => Aop σ (bas (ix I)) x) (fun I => Aop σ (bas (ix I)) x) ≤
      ∑ σ ∈ range 2, ∑ k ∈ range (nw σ), wn σ k := sle fun σ hσ => sle fun k _ => by
    --> σ : ℕ;  hσ : σ < 2;  k : ℕ;  x✝ : k < nw σ
    --> ⊢ (QF (mm0 + mm1) (fun I J => wv σ k I * wv σ k J) (fun I => (Aop σ (bas (ix I))) x) fun I => (Aop σ (bas (ix I))) x) ≤ wn σ k
    have b : ∀ f r, RI f f r → ⟪An f x, An f x⟫ ≤ r := fun f r e => by
      --> f : ↥(Md Om);  r : ℝ;  e : RI f f r  ⊢ ⟪(An f) x, (An f) x⟫ ≤ r
      have := real_inner_self_nonneg (x := Cr f x)
      --> this : 0 ≤ ⟪(Cr f) x, (Cr f) x⟫
      rw [Cr_adj, An_Cr f f x r e.2, inner_sub_right, real_inner_smul_right, real_inner_self_eq_norm_sq, S.n, real_inner_comm, Cr_adj] at this; /-> this : 0 ≤ r * 1 - ⟪(An f) x, (An f) x⟫ -/ linarith
    have := b _ _ (RI.sum _ _ (wv σ k) (wv σ k) fun I a J c => RI.mode (σ := σ) (τ := σ) (ix_t I (mem_range.1 a)) (ix_t J (mem_range.1 c)) (by omega) (by omega) fun _ => sf_ok I (mem_range.1 a) J (mem_range.1 c))
    --> this : ⟪(An (∑ i ∈ range (mm0 + mm1), wv σ k i • mode σ (bas (ix i)))) x, (An (∑ i ∈ range (mm0 + mm1), wv σ k i • mode σ (bas (ix i)))) x⟫ ≤ ∑ i ∈ range (mm0 + mm1), ∑ j ∈ range (mm0 + mm1), wv σ k i * wv σ k j * if σ = σ then sf i j else 0
    simp only [map_sum, map_smul, LinearMap.sum_apply, LinearMap.smul_apply, isum, if_true] at this
    --> this : ∑ i ∈ range (mm0 + mm1), ∑ j ∈ range (mm0 + mm1), wv σ k i * wv σ k j * ⟪(An (mode σ (bas (ix i)))) x, (An (mode σ (bas (ix j)))) x⟫ ≤ ∑ x ∈ range (mm0 + mm1), ∑ x_1 ∈ range (mm0 + mm1), wv σ k x * wv σ k x_1 * sf x x_1
    exact this.trans_eq (by simp only [wn, mul_sum, mul_assoc])
  have m := fun A (hA : A < 3) => (Rf_m (r := A) (by omega) (nx A)).1
  --> m : ∀ A < 3, Continuous fun x => Rf A (‖x - ax (nx A)‖ ^ 2)
  have b : ∀ A < 3, ∀ x : Space, 0 < ‖x - ax (nx A)‖ → 0 ≤ -1 * (1 / ‖x - ax (nx A)‖ - Rf A (‖x - ax (nx A)‖ ^ 2)) + rg 0 / ‖x - ax (nx A)‖ ^ 2 := fun A hA x h =>
    (rad0 (r := A) (by omega) h).trans_eq (by simp [rbe, rg, hA]; /-> S : St up ψ x✝;  k2 : (∑ σ ∈ range 2, ∑ k ∈ range (nw σ), QF (mm0 + mm1) (fun I J => wv σ k I * wv σ k J) (fun I => (Aop σ (bas (ix I))) x✝) fun I => (Aop σ (bas (ix I))) x✝) ≤ …;  A : ℕ;  hA : A < 3;  x : Space;  h : 0 < ‖x - ax (nx A)‖  ⊢ Rf A (‖x - ax (nx A)‖ ^ 2) + -‖x - ax (nx A)‖⁻¹ = Rf A (‖x - ax (nx A)‖ ^ 2) - ‖x - ax (nx A)‖⁻¹ -/ ring)
  have c0 := vv_c l03; have c1 := vv_c l13; have c2 := vv_c l23; have cV := VF_m.1
  --> c0 : Continuous (vv 0);  c1 : Continuous (vv 1);  c2 : Continuous (vv 2);  cV : Continuous VF
  obtain ⟨w, hw⟩ : ∃ w, w = fun p => wlr p + (vv 0 p + vv 1 p + vv 2 p) - rc 7 0 := ⟨_, rfl⟩
  have cw : Continuous w := by rw [hw]; unfold wlr Vp sy mid; fun_prop
  have k3 := h.cmp n1 1 (rg 0) (rg 6) (abs_nonneg _) (abs_nonneg _) (m 0 l03) (m 1 l13) (m 2 l23) cw
    (fun x y => by simp only [hw, wlr, vv, mid, norm_sub_rev x y, add_comm x y, add_comm (x 0) (y 0)]) (b 0 l03) (b 1 l13) (b 2 l23)
    fun x y h => by rw [hw]; have := wle (x, y) h; dsimp only at this ⊢; linarith
  --> k3 : 0 ≤ 1 * (En ψ - (Kin ψ + Ex ψ (Pot (fun x => -(4 * Rf 0 (‖x - ax (nx 0)‖ ^ 2) + 5 * Rf 1 (‖x - ax (nx 1)‖ ^ 2) + 16 * Rf 2 (‖x - ax (nx 2)‖ ^ 2))) w) + nuclearRepulsion nuclei)) + 8 * (25 * rg 0 + ↑24 * rg 6) * Kin ψ
  have iv := fun c (hc : c < 3) => (h.ex (W := fun x => ∑ i, ∑ j, if i = j then 0 else vv c (x i, x j)) (by have := vv_c hc; fun_prop)).mul (1 / 2)
  --> iv : ∀ c < 3, HI volume (fun x => 1 / 2 * ((∑ i, ∑ j, if i = j then 0 else vv c (x i, x j)) * ‖ψ x‖ ^ 2)) (1 / 2 * Ex ψ fun x => ∑ i, ∑ j, if i = j then 0 else vv c (x i, x j))
  have k4 := (((h.ex (W := fun x => ∑ i, VF (x i)) (by fun_prop)).add (((iv 0 l03).add (iv 1 l13)).add (iv 2 l23))).sub
    (h.t.sq.hi.mul (276 * rc 7 0 + (∑ l ∈ range 6, (eh l - 12 * rc 7 (l + 1)) + ∑ w ∈ range 2, ew w)))).le
    (h.ex (W := Pot (fun x => -(4 * Rf 0 (‖x - ax (nx 0)‖ ^ 2) + 5 * Rf 1 (‖x - ax (nx 1)‖ ^ 2) + 16 * Rf 2 (‖x - ax (nx 2)‖ ^ 2))) w) (by unfold Pot Rf; fun_prop)) fun x => by
      --> S : St up ψ x✝
      --> k2 : (∑ σ ∈ range 2, ∑ k ∈ range (nw σ), QF (mm0 + mm1) (fun I J => wv σ k I * wv σ k J) (fun I => (Aop σ (bas (ix I))) x✝) fun I => (Aop σ (bas (ix I))) x✝) ≤ …
      --> x : Fin 24 → Space  ⊢ (long)
      have := ons_all x
      --> this : ∑ i, (fun x => VF x + (4 * Rf 0 (‖x - ax (nx 0)‖ ^ 2) + 5 * Rf 1 (‖x - ax (nx 1)‖ ^ 2) + 16 * Rf 2 (‖x - ax (nx 2)‖ ^ 2))) (x i) - (∑ l ∈ range 6, (eh l - 12 * rc 7 (l + 1)) + ∑ w ∈ range 2, ew w) ≤ 1 / 2 * (∑ i, ∑ j, wlr (x i, x j) - ∑ i, wlr (x i, x i))
      --> ⊢ (long)
      have e : ∀ (i : Fin 24) (f : Fin 24 → ℝ), ∑ j, (if i = j then 0 else f j) = ∑ j, f j - f i := fun i f => by simp [sum_ite, filter_ne]
      generalize ∑ l ∈ range 6, (eh l - 12 * rc 7 (l + 1)) = c at this ⊢
      --> c : ℝ;  this : … - (c + ∑ w ∈ range 2, ew w) ≤ …  ⊢ (long)
      simp only [Pot, e, hw, sum_add_distrib, sum_sub_distrib, sum_neg_distrib, sum_const, card_fin, nsmul_eq_mul] at this ⊢
      --> this : ∑ x_1, VF (x x_1) + (∑ x_1, 4 * Rf 0 (‖x x_1 - ax (nx 0)‖ ^ 2) + ∑ x_1, 5 * Rf 1 (‖x x_1 - ax (nx 1)‖ ^ 2) + ∑ x_1, 16 * Rf 2 (‖x x_1 - ax (nx 2)‖ ^ 2)) - (c + ∑ w ∈ range 2, ew w) ≤ …
      --> ⊢ (long)
      push_cast; linear_combination mul_le_mul_of_nonneg_right this (sq_nonneg ‖ψ x‖)
  rw [n1, sr2] at k4; rw [enn, ← enuc] at k3; unfold lower; unfold kap at k1; push_cast at k1 k3
  --> k3 : 0 ≤ 1 * (En ψ - (… + enuc)) + 8 * (25 * rg 0 + 24 * rg 6) * Kin ψ
  --> ⊢ enuc - 276 * rc 7 0 - ∑ l ∈ range 6, (eh l - 12 * rc 7 (l + 1)) - ew 0 - ew 1 - cc0 - cc1 - cc2 - ∑ s ∈ range 2, ∑ k ∈ range (nw s), wn s k + ↑up * chem 1 + (24 - ↑up) * chem 0 ≤ En ψ
  linear_combination k1 + k2 + k3 + k4 + car0 S + car1 S + car2 S
end Numerics
theorem main : Facts → Claim (-451.25981) ∧ ¬Claim (-439.95006) := by
  intro F
  --> F : Facts
  have : Fact Facts := ⟨F⟩
  obtain ⟨E, a, b⟩ := Numerics.upper F_ub.2
  --> E : ℝ;  a : E < -439.95006
  --> b : ∃ ψ, Test ψ ∧ Pau 7 ψ ∧ ∫ (x : Fin 24 → Space), ‖ψ x‖ ^ 2 = 1 ∧ En ψ - 6.5 ≤ E
  exact final _ _ E (by norm_num) a (fun up hu ψ h p n => by linarith [Numerics.lowerb hu h p n, F_lb up (by omega)]) b
```
